# Energy of the nickel ion Ni¹⁶⁺: bounds proved in Lean

## Problem

I want rigorous lower and upper bounds on the ground-state energy of the nickel ion Ni¹⁶⁺, in hartree. It has 12 electrons, whose total spin is free. The Hamiltonian is the nonrelativistic Coulomb one, with a fixed point nucleus.

## Result

The exact value is between -1381.426615 and -1381.398403. The bounds differ by 0.002% of the size of the lower one.

## The claim in Lean 4

```lean
import Mathlib

open MeasureTheory

abbrev Space := EuclideanSpace ℝ (Fin 3)

/-- `N` quantum particles: their masses, their potential energy, and a condition on their wave function. -/
structure Particles (N : ℕ) where
  mass : Fin N → ℝ
  potential : (Fin N → Space) → ℝ
  Allowed : ((Fin N → Space) → ℝ) → Prop

def Particles.IsState {N : ℕ} (S : Particles N) (ψ : (Fin N → Space) → ℝ) : Prop :=
  ContDiff ℝ (⊤ : ℕ∞) ψ ∧ HasCompactSupport ψ ∧ S.Allowed ψ ∧ ∫ x, ψ x ^ 2 = 1

noncomputable def kinetic {N : ℕ} (mass : Fin N → ℝ) (ψ : (Fin N → Space) → ℝ)
    (x : Fin N → Space) : ℝ :=
  ∑ i, ∑ k, fderiv ℝ ψ x (Pi.single i (EuclideanSpace.single k 1)) ^ 2 / (2 * mass i)

noncomputable def Particles.energy {N : ℕ} (S : Particles N) (ψ : (Fin N → Space) → ℝ) : ℝ :=
  ∫ x, (kinetic S.mass ψ x + S.potential x * ψ x ^ 2)

noncomputable def Particles.groundEnergy {N : ℕ} (S : Particles N) : ℝ :=
  sInf (S.energy '' {ψ | S.IsState ψ})

/-- The Pauli principle for electrons, of which the first `up` have spin up and the rest spin down. -/
def Pauli {N : ℕ} (up : ℕ) (ψ : (Fin N → Space) → ℝ) : Prop :=
  ∀ i j : Fin N, i ≠ j → (i.val < up ↔ j.val < up) → ∀ x, ψ (x ∘ Equiv.swap i j) = -ψ x

/-- The Coulomb energy of electrons at `x`, among nuclei given as (charge, position). -/
noncomputable def coulomb {N : ℕ} (nuclei : List (ℝ × Space)) (x : Fin N → Space) : ℝ :=
  ∑ i, ((∑ j ∈ Finset.Iio i, 1 / ‖x i - x j‖) - (nuclei.map fun n => n.1 / ‖x i - n.2‖).sum)

/-- The Coulomb repulsion of the nuclei, with each pair counted once. -/
noncomputable def nuclearRepulsion : List (ℝ × Space) → ℝ
  | [] => 0
  | n :: rest => (rest.map fun m => n.1 * m.1 / ‖n.2 - m.2‖).sum + nuclearRepulsion rest

/-- `N` electrons, `up` of them with spin up, among fixed nuclei. -/
noncomputable def molecule (N up : ℕ) (nuclei : List (ℝ × Space)) : Particles N where
  mass _ := 1
  potential x := coulomb nuclei x + nuclearRepulsion nuclei
  Allowed := Pauli up

/-- The same particles, with a further condition on their wave function. -/
def Particles.restrict {N : ℕ} (S : Particles N) (P : ((Fin N → Space) → ℝ) → Prop) : Particles N :=
  { S with Allowed := fun ψ => S.Allowed ψ ∧ P ψ }

/-- The same particles, with `V` added to their potential energy. -/
def Particles.perturb {N : ℕ} (S : Particles N) (V : (Fin N → Space) → ℝ) : Particles N :=
  { S with potential := fun x => S.potential x + V x }

/-- The energy levels, by the min-max principle. They are counted from 0, with multiplicity. -/
noncomputable def Particles.level {N : ℕ} (S : Particles N) (k : ℕ) : ℝ :=
  sInf {E | ∃ ψ : Fin (k + 1) → (Fin N → Space) → ℝ, ∀ c : Fin (k + 1) → ℝ, ∑ a, c a ^ 2 = 1 →
    S.IsState (∑ a, c a • ψ a) ∧ S.energy (∑ a, c a • ψ a) ≤ E}

noncomputable def mean {N : ℕ} (f ψ : (Fin N → Space) → ℝ) : ℝ :=
  ∫ x, f x * ψ x ^ 2

/-- The value of `A` in the ground state, or its least value if there are several: the lower limit of
`A ψ` as the energy of `ψ` tends to the lowest. -/
noncomputable def Particles.groundValue {N : ℕ} (S : Particles N) (A : ((Fin N → Space) → ℝ) → ℝ) : ℝ :=
  sSup {a | ∃ ε > 0, ∀ ψ, S.IsState ψ → S.energy ψ ≤ S.groundEnergy + ε → a ≤ A ψ}

noncomputable def nuclei : List (ℝ × Space) :=
  [(28, !₂[0, 0, 0])]

noncomputable def quantity : ℝ :=
  (molecule 12 6 nuclei).groundEnergy

def Claim (bound : ℝ) : Prop :=
  bound ≤ quantity
```

## Numerical facts

These assertions were checked in ball arithmetic. The proof assumes them, as the proposition `Facts` about exact real numbers, with their definitions in the namespace `Numerics`. A body of `...` stands for an array in the certificate.

```python
bits = 256
def th(n: Nat, i: Nat) -> Real:
    return (2 * real(i) + 1) / (2 * real(n)) * pi
def nd(n: Nat, i: Nat) -> Real:
    return cos(th(n, i))
def lc(n: Nat, i: Nat, k: Nat) -> Real:
    return (real(1) if k == 0 else real(2)) / real(n) * cos(real(k) * th(n, i))
def cmo(k: Nat) -> Real:
    return 0 if k == 1 else (1 + (-1) ** k) / (1 - real(k) ** 2)
def fw(n: Nat, i: Nat) -> Real:
    return sum(lc(n, i, k) * cmo(k) for k in range(n))
@table(221)
def xg(g: Nat) -> Real:
    return nd(172, g) if g < 172 else nd(49, g - 172)
@table(172)
def wg(g: Nat) -> Real:
    return fw(172, g) * ((1 - xg(g) ** 2) / 4)
@table(49)
def wh(g: Nat) -> Real:
    return fw(49, g)
@table(48, 73, 221)
def lft(m: Nat, j: Nat, g: Nat) -> Real:
    return prod(2 * real(i) + 1 for i in range(m)) if j == 0 else (2 * real(m) + 1) * xg(g) * lft(m, j - 1, g) if j == 1 else ((2 * real(j) + 2 * real(m) - 1) * xg(g) * lft(m, j - 1, g) - (real(j) + 2 * real(m) - 1) * lft(m, j - 2, g)) / real(j)
@table(48, 73)
def nc(m: Nat, j: Nat) -> Real:
    return sqrt((2 * real(j) + 2 * real(m) + 1) * factorial(j) / (2 * factorial(j + 2 * m)))
@table(24, 73, 221)
def FRt(l: Nat, n: Nat, g: Nat) -> Real:
    return (1 - xg(g) ** 2) ** l * (2 * (nc(2 * l + 1, n) * lft(2 * l + 1, n, g)))
def KK(l: Nat, n: Nat) -> Real:
    return (real(n) + 2 * real(l) + 1) * (real(n) + 2 * real(l) + 2) / 2
@table(24, 73)
def iK(l: Nat, n: Nat) -> Real:
    return 2 * pi / KK(l, n)
@table(100)
def mo(n: Nat) -> Real:
    return (1 + (-1) ** n) / (real(n) + 1)
@table(100)
def L1(i: Nat) -> Real:
    return ((1 + (-1) ** i) * log(2) - sum(mo(k) for k in range(i + 1))) / (real(i) + 1)
@table(100)
def L2(i: Nat) -> Real:
    return ((1 + (-1) ** i) * log(2) - sum(mo(k) * (-1) ** (i - k) for k in range(i + 1))) / (real(i) + 1)
def LA(i: Nat, j: Nat) -> Real:
    return (L1(j) - L1(i + j + 1) + (-1) ** i * L2(j) + L2(i + j + 1) - sum(mo(k) * mo(i - k + j) for k in range(i + 1))) / (real(i) + 1)
def LB(i: Nat, j: Nat) -> Real:
    return (sum(mo(k) ** 2 for k in range(i + 1)) - pi ** 2 / 2 - 2 * L1(i)) / (real(i) + 1) if i == j else (1 + (-1) ** (i + j)) * (L1(i) - L1(j)) / (real(i) - real(j))
@table(49, 49)
def LC(i: Nat, j: Nat) -> Real:
    return -2 * (LA(i, j) + LB(i, j))
@table(49, 49)
def tc(k: Nat, p: Nat) -> Real:
    return (1 if p == k else 0) if k < 2 else (0 if p == 0 else 2 * tc(k - 1, p - 1)) - tc(k - 2, p)
@table(49, 49)
def lmo(i: Nat, p: Nat) -> Real:
    return sum(lc(49, i, k) * tc(k, p) for k in range(49))
@table(49, 49)
def O0(i: Nat, j: Nat) -> Real:
    return sum(lmo(i, p) * sum(lmo(j, q) * LC(p, q) for q in range(49)) for p in range(49))
def be(x: Real, y: Real) -> Real:
    return (1 - x ** 2) * (1 - y ** 2) / 2
def al(x: Real, y: Real) -> Real:
    return (1 + x ** 2) * (1 + y ** 2) / 2 - 2 * x * y
@table(11, 49, 49)
def OO(J: Nat, i: Nat, j: Nat) -> Real:
    return (O0(i, j) if J == 0 else al(nd(49, i), nd(49, j)) * OO(J - 1, i, j) - 2 * (wh(i) * wh(j)) if J == 1 else ((2 * real(J) - 1) * (al(nd(49, i), nd(49, j)) * OO(J - 1, i, j)) - (real(J) - 1) * (be(nd(49, i), nd(49, j)) * OO(J - 2, i, j))) / real(J)) / be(nd(49, i), nd(49, j))
def am(l: Nat, m: Nat) -> Nat:
    return (m - l) + (l - m)
def sn(l: Nat, m: Nat) -> Nat:
    return 0 if l <= m else 1
def cq(k: Nat) -> Real:
    return 1 if k % 4 == 0 else -1 if k % 4 == 2 else 0
def az(a: Nat, b: Nat, c: Nat, i: Nat, j: Nat, k: Nat) -> Real:
    return (cq(sn(a, i) + sn(b, j) + sn(c, k)) if i + j + k == a + b + c else 0) + (cq(sn(a, i) + sn(b, j) + 3 * sn(c, k)) if i + j + c == a + b + k else 0) + (cq(sn(a, i) + 3 * sn(b, j) + sn(c, k)) if i + b + k == a + j + c else 0) + (cq(sn(a, i) + 3 * sn(b, j) + 3 * sn(c, k)) if i + b + c == a + j + k else 0)
@table(24, 24, 49)
def Pn(l: Nat, m: Nat, g: Nat) -> Real:
    return sqrt(1 / ((real(2) if m == 0 else real(1)) * pi)) * (nc(m, l - m) * lft(m, l - m, 172 + g))
def pol(a: Nat, b: Nat, c: Nat, i: Nat, j: Nat, k: Nat) -> Real:
    return pi / 2 * sum(wh(g) * ((1 - xg(172 + g) ** 2) ** ((i + j + k) // 2) * (Pn(a, i, g) * Pn(b, j, g) * Pn(c, k, g))) for g in range(49)) if i <= a and j <= b and k <= c and ((c <= a + b and a <= b + c and b <= a + c) and (a + b + c) % 2 == 0) else 0
@table(24, 6, 24, 24, 6, 2)
def polt(a: Nat, b: Nat, c: Nat, i: Nat, j: Nat, t: Nat) -> Real:
    return pol(a, b, c, i, j, i + j if t == 0 else am(i, j))
def Gat(a: Nat, b: Nat, c: Nat, i: Nat, j: Nat, k: Nat) -> Real:
    return az(a, b, c, i, j, k) * polt(a, b, c, am(a, i), am(b, j), 0) if am(c, k) == am(a, i) + am(b, j) else az(a, b, c, i, j, k) * polt(a, b, c, am(a, i), am(b, j), 1) if am(c, k) == am(am(a, i), am(b, j)) else 0
@table(24, 47, 3, 47)
def G1(a: Nat, i: Nat, x: Nat, p: Nat) -> Real:
    return Gat(a, 1, a - 1, i, x, p) if i < 2 * a + 1 else 0
def eps(x: Nat, y: Nat, z: Nat) -> Real:
    return (real(x) - y) * (real(y) - z) * (real(z) - x)
def Wu(a: Nat, b: Nat, c: Nat, i: Nat, j: Nat, k: Nat) -> Real:
    return sum(0 if G1(a, i, x, p) == 0 else G1(a, i, x, p) * sum(0 if G1(b, j, y, q) == 0 else G1(b, j, y, q) * sum(0 if eps(x, y, z) == 0 else eps(x, y, z) * sum(0 if G1(c, k, z, r) == 0 else G1(c, k, z, r) * Gat(a - 1, b - 1, c - 1, p, q, r) for r in range(2 * (c - 1) + 1)) for z in range(2 * 1 + 1)) for y in range(2 * 1 + 1) for q in range(2 * (b - 1) + 1)) for x in range(2 * 1 + 1) for p in range(2 * (a - 1) + 1))
def W3(a: Nat, b: Nat, c: Nat, i: Nat, j: Nat, k: Nat) -> Real:
    return (Gat(a, b, c, i, j, k) if (a + b + c) % 2 == 0 else Wu(a, b, c, i, j, k)) if (c <= a + b and a <= b + c and b <= a + c) else 0
@table(19, 6, 24)
def nW(a: Nat, b: Nat, c: Nat) -> Real:
    return sum(W3(a, b, c, i, j, c) * W3(a, b, c, i, j, c) for i in range(2 * a + 1) for j in range(2 * b + 1))
assert all(not (c <= a + b and a <= b + c and b <= a + c) or 0 < nW(a, b, c) for a in range(19) for b in range(6) for c in range(24)) #@ok
@table(19, 6, 24)
def gc(a: Nat, b: Nat, c: Nat) -> Real:
    return sqrt(nW(a, b, c)) if ((c <= a + b and a <= b + c and b <= a + c) and (a + b + c) % 2 == 0) else 0
@table(19, 6, 11, 37, 11, 21)
def CG(a: Nat, b: Nat, c: Nat, i: Nat, j: Nat, k: Nat) -> Real:
    return W3(a, b, c, i, j, k) / sqrt(nW(a, b, c)) if i < 2 * a + 1 and j < 2 * b + 1 and k < 2 * c + 1 and (c <= a + b and a <= b + c and b <= a + c) else 0
@table(19, 6, 6, 6, 11, 11)
def sj(a: Nat, b: Nat, d: Nat, e: Nat, J: Nat, k: Nat) -> Real:
    return sum(sum(CG(d, e, J, r, s, J) * CG(b, e, k, j, s, m) for s in range(2 * e + 1)) * sum(CG(a, b, J, i, j, J) * CG(a, d, k, i, r, m) for i in range(2 * a + 1)) for j in range(2 * b + 1) for r in range(2 * d + 1) for m in range(2 * k + 1)) if ((J <= a + b and a <= b + J and b <= a + J) and (J <= d + e and d <= e + J and e <= d + J) and (a + b) % 2 == (d + e) % 2) and (k <= a + d and a <= d + k and d <= a + k) and (k <= b + e and b <= e + k and e <= b + k) else 0
def yp(l: Nat) -> Real:
    return sqrt((2 * real(l) + 1) / (4 * pi))
def zz(a: Nat, b: Nat, d: Nat, k: Nat, l: Nat, J: Nat) -> Real:
    return sum(Gat(b, d, J, i, j, J) * sum(Gat(a, b, k, x, i, k) * Gat(a, d, l, x, j, l) for x in range(2 * a + 1)) for i in range(2 * b + 1) for j in range(2 * d + 1)) * yp(k) * yp(l) / (yp(J) * nW(b, d, J))
@table(19, 6, 6, 6, 6, 11)
def zt(a: Nat, b: Nat, d: Nat, i: Nat, j: Nat, J: Nat) -> Real:
    return zz(a, b, d, a + b - 2 * i, a + d - 2 * j, J) if i < min(a, b) + 1 and j < min(a, d) + 1 and ((J <= b + d and b <= d + J and d <= b + J) and (b + d + J) % 2 == 0) else 0

def dnA() -> Nat: ...
nA = dnA()
def dnK() -> Nat: ...
nK = dnK()
def dnB() -> Nat: ...
nB = dnB()
def dnC() -> Nat: ...
nC = dnC()
def dnG() -> Nat: ...
nG = dnG()
def dwA() -> Nat: ...
wA = dwA()
def dwK() -> Nat: ...
wK = dwK()
def dnT() -> Nat: ...
nT = dnT()
def lA(i: Nat) -> Nat: ...
def gi(i: Nat, j: Nat, k: Nat) -> Nat: ...
def gk(i: Nat) -> Nat: ...
def gp(i: Nat) -> Nat: ...
def gq(i: Nat) -> Nat: ...
def cK(i: Nat) -> Nat: ...
def rt(i: Nat, j: Nat) -> Nat: ...
def tR(i: Nat) -> Nat: ...
def ti(i: Nat) -> Nat: ...
def isI(i: Nat) -> Nat: ...
def ptc(i: Nat, j: Nat) -> Real: ...
def pcr(i: Nat, j: Nat) -> Real: ...
def rfc(i: Nat, j: Nat) -> Real: ...
def gmc(i: Nat, j: Nat) -> Real: ...
def hAd(i: Nat, j: Nat) -> Real: ...
def bmd(i: Nat, j: Nat) -> Real: ...
def dwt(i: Nat) -> Real: ...
assert all(lA(P) < 6 for P in range(nA)) #@lt
assert all(0 < dwt(P) for P in range(nA)) #@dw
assert all(tR(rt(R, i)) == R and ti(rt(R, i)) == i for R in range(nA) for i in range(lA(R) + 1)) #@rt
assert all(not (J <= lA(P) + lA(Q) and lA(P) <= lA(Q) + J and lA(Q) <= lA(P) + J) or (gk(gi(J, P, Q)) == 2 * J + (lA(P) + lA(Q)) % 2 and gp(gi(J, P, Q)) == P and gq(gi(J, P, Q)) == Q) for J in range(11) for P in range(nA) for Q in range(nA)) #@row
def cB(l: Nat) -> Nat:
    return 38 - 2 * l
def cC(l: Nat) -> Nat:
    return 73 - 2 * l if l < 16 else 0
def lK(i: Nat) -> Nat: ...
def nnK(i: Nat) -> Nat: ...
def izK(i: Nat, j: Nat) -> Nat: ...
assert all(lK(P) < 19 and nnK(P) < cK(lK(P)) and izK(lK(P), nnK(P)) == P for P in range(nK)) and all(izK(l, n) < nK and lK(izK(l, n)) == l and nnK(izK(l, n)) == n for l in range(19) for n in range(cK(l))) #@eK
def lB(i: Nat) -> Nat: ...
def nnB(i: Nat) -> Nat: ...
def izB(i: Nat, j: Nat) -> Nat: ...
assert all(lB(P) < 19 and nnB(P) < cB(lB(P)) and izB(lB(P), nnB(P)) == P for P in range(nB)) and all(izB(l, n) < nB and lB(izB(l, n)) == l and nnB(izB(l, n)) == n for l in range(19) for n in range(cB(l))) #@eB
def lC(i: Nat) -> Nat: ...
def nnC(i: Nat) -> Nat: ...
def izC(i: Nat, j: Nat) -> Nat: ...
assert all(lC(P) < 19 and nnC(P) < cC(lC(P)) and izC(lC(P), nnC(P)) == P for P in range(nC)) and all(izC(l, n) < nC and lC(izC(l, n)) == l and nnC(izC(l, n)) == n for l in range(19) for n in range(cC(l))) #@eC
def mA(i: Nat) -> Nat: ...
def pA(i: Nat, j: Nat) -> Nat: ...
def qA(i: Nat, j: Nat) -> Nat: ...
def ixA(i: Nat, j: Nat, k: Nat) -> Nat: ...
assert all(not (J <= lA(P) + lA(Q) and lA(P) <= lA(Q) + J and lA(Q) <= lA(P) + J) or (ixA(J, P, Q) < mA(2 * J + (lA(P) + lA(Q)) % 2) and pA(2 * J + (lA(P) + lA(Q)) % 2, ixA(J, P, Q)) == P and qA(2 * J + (lA(P) + lA(Q)) % 2, ixA(J, P, Q)) == Q) for J in range(11) for P in range(nA) for Q in range(nA)) #@aA
assert all(pA(c, i) < nA and qA(c, i) < nA and (c // 2 <= lA(pA(c, i)) + lA(qA(c, i)) and lA(pA(c, i)) <= lA(qA(c, i)) + c // 2 and lA(qA(c, i)) <= lA(pA(c, i)) + c // 2) and (lA(pA(c, i)) + lA(qA(c, i))) % 2 == c % 2 and ixA(c // 2, pA(c, i), qA(c, i)) == i for c in range(22) for i in range(mA(c))) #@bA
def mK(i: Nat) -> Nat: ...
def pK(i: Nat, j: Nat) -> Nat: ...
def qK(i: Nat, j: Nat) -> Nat: ...
def ixK(i: Nat, j: Nat, k: Nat) -> Nat: ...
assert all(not (J <= lK(P) + lA(Q) and lK(P) <= lA(Q) + J and lA(Q) <= lK(P) + J) or (ixK(J, P, Q) < mK(2 * J + (lK(P) + lA(Q)) % 2) and pK(2 * J + (lK(P) + lA(Q)) % 2, ixK(J, P, Q)) == P and qK(2 * J + (lK(P) + lA(Q)) % 2, ixK(J, P, Q)) == Q) for J in range(11) for P in range(nK) for Q in range(nA)) #@aK
assert all(pK(c, i) < nK and qK(c, i) < nA and (c // 2 <= lK(pK(c, i)) + lA(qK(c, i)) and lK(pK(c, i)) <= lA(qK(c, i)) + c // 2 and lA(qK(c, i)) <= lK(pK(c, i)) + c // 2) and (lK(pK(c, i)) + lA(qK(c, i))) % 2 == c % 2 and ixK(c // 2, pK(c, i), qK(c, i)) == i for c in range(22) for i in range(mK(c))) #@bK
@table(172)
def wf(g: Nat) -> Real:
    return fw(172, g)
@table(6, 25, 25)
def Mg(l: Nat, i: Nat, j: Nat) -> Real:
    return sum(wf(g) * ((1 - xg(g)) ** 4 / 4 * (FRt(l, i, g) * FRt(l, j, g))) for g in range(172))
@table(nA, 25)
def gs(P: Nat, n: Nat) -> Real:
    return pcr(P, n) - sum(sum(pcr(P, i) * gs(Q, j) * Mg(lA(P), i, j) for i in range(25 - 2 * lA(P)) for j in range(25 - 2 * lA(P))) / sum(gs(Q, i) * gs(Q, j) * Mg(lA(P), i, j) for i in range(25 - 2 * lA(P)) for j in range(25 - 2 * lA(P))) * gs(Q, n) if lA(Q) == lA(P) else 0 for Q in range(P))
@table(nA)
def gn(P: Nat) -> Real:
    return sum(gs(P, i) * gs(P, j) * Mg(lA(P), i, j) for i in range(25 - 2 * lA(P)) for j in range(25 - 2 * lA(P)))
assert all(0 < gn(P) for P in range(nA)) #@gn
@table(nA, 38)
def pcf(P: Nat, n: Nat) -> Real:
    return gs(P, n) / sqrt(gn(P)) if n < 25 - 2 * lA(P) else 0
@table(nA, 221)
def vG(P: Nat, g: Nat) -> Real:
    return 1 / 8 * sum(ptc(P, n) * FRt(lA(P), n, g) for n in range(22 - 2 * lA(P))) * (1 + xg(g))
@table(nA, 221)
def vT(P: Nat, g: Nat) -> Real:
    return 1 / 8 * sum(ptc(P, n) * FRt(lA(P), n, g) for n in range(22 - 2 * lA(P))) * (1 - xg(g)) ** 3
@table(nA, 172)
def vP(P: Nat, g: Nat) -> Real:
    return sum(pcf(P, n) * FRt(lA(P), n, g) for n in range(25 - 2 * lA(P)))
@table(nK, 172)
def vK(P: Nat, g: Nat) -> Real:
    return sum(rfc(P, n) * FRt(lK(P), n, g) for n in range(38 - 2 * lK(P)))
@table(nB, 172)
def vY(P: Nat, g: Nat) -> Real:
    return sum(gmc(P, n) * FRt(lB(P), n, g) for n in range(35 - 2 * lB(P)))
@table(nB, 172)
def vQ(P: Nat, g: Nat) -> Real:
    return (50 * (1 - xg(g)) ** 3 - 76 * (1 - xg(g)) + 40) * vY(P, g)
@table(nA, 38)
def Ptc(P: Nat, n: Nat) -> Real:
    return sum(wg(g) * (vT(P, g) * FRt(lA(P), n, g)) for g in range(172))
@table(nB, nB)
def Fm(P: Nat, Q: Nat) -> Real:
    return (KK(lB(P), nnB(P)) - 50 if P == Q else 0) + 2 * sum(wg(g) * (vQ(P, g) * FRt(lB(P), nnB(Q), g)) for g in range(172)) - sum(wg(g) * (vQ(P, g) * ((1 - xg(g)) ** 3 * vY(Q, g))) for g in range(172)) if lB(P) == lB(Q) else 0
@table(nA, nB)
def o1(P: Nat, Q: Nat) -> Real:
    return sum(hAd(P, K) * pcf(K, nnB(Q)) if lA(K) == lA(P) else 0 for K in range(nA)) if lA(P) == lB(Q) else 0
@table(nK, nB)
def o2(P: Nat, Q: Nat) -> Real:
    return sum(bmd(P, K) * pcf(K, nnB(Q)) if lA(K) == lK(P) else 0 for K in range(nA)) if lK(P) == lB(Q) else 0
@table(nB, nB)
def o3(P: Nat, Q: Nat) -> Real:
    return Fm(P, Q) - sum(pcf(K, nnB(P)) * o1(K, Q) if lA(K) == lB(P) else 0 for K in range(nA)) + sum(o2(K, P) * o2(K, Q) if lK(K) == lB(P) else 0 for K in range(nK)) if lB(P) == lB(Q) else 0
@table(nB, nB)
def o4(P: Nat, Q: Nat) -> Real:
    return (real(1) if P == Q else real(0)) - sum(pcf(K, nnB(P)) * Ptc(K, nnB(Q)) if lA(K) == lB(P) else 0 for K in range(nA)) + sum(o2(K, P) * rfc(K, nnB(Q)) if lK(K) == lB(P) else 0 for K in range(nK)) if lB(P) == lB(Q) else 0
@table(nB, nB)
def o5(P: Nat, Q: Nat) -> Real:
    return sum(rfc(K, nnB(P)) * rfc(K, nnB(Q)) if lK(K) == lB(P) else 0 for K in range(nK)) + 1 / 100000000000000 * (real(1) if P == Q else real(0)) if lB(P) == lB(Q) else 0
assert psd(nB + nB, lambda i, j: (o3(i, j) if j < nB else 2 * o4(i, j - nB)) if i < nB else (0 if j < nB else o5(i - nB, j - nB))) #@ob
@table(nK, nA, 172)
def pzK(P: Nat, R: Nat, g: Nat) -> Real:
    return wg(g) * (vK(P, g) * vG(R, g) * (1 - xg(g)))
@table(nK, nA, 6, 61)
def mzK(P: Nat, R: Nat, j: Nat, n: Nat) -> Real:
    k = lK(P) + lA(R) - 2 * j
    return sum(pzK(P, R, g) * FRt(k, n, g) for g in range(172)) if j < min(lK(P), lA(R)) + 1 and k < 24 and n < 61 - 2 * k else 0
@table(nB, nA, 172)
def pzB(P: Nat, R: Nat, g: Nat) -> Real:
    return wg(g) * (FRt(lB(P), nnB(P), g) * vG(R, g) * (1 - xg(g)))
@table(nB, nA, 6, 61)
def mzB(P: Nat, R: Nat, j: Nat, n: Nat) -> Real:
    k = lB(P) + lA(R) - 2 * j
    return sum(pzB(P, R, g) * FRt(k, n, g) for g in range(172)) if j < min(lB(P), lA(R)) + 1 and k < 24 and n < 61 - 2 * k else 0
@table(nC, nA, 172)
def pzC(P: Nat, R: Nat, g: Nat) -> Real:
    return wg(g) * (FRt(lC(P), nnC(P), g) * vG(R, g) * (1 - xg(g)))
@table(nC, nA, 6, 50)
def mzC(P: Nat, R: Nat, j: Nat, n: Nat) -> Real:
    k = lC(P) + lA(R) - 2 * j
    return sum(pzC(P, R, g) * FRt(k, n, g) for g in range(172)) if j < min(lC(P), lA(R)) + 1 and k < 11 and n < 50 - 2 * k else 0
@table(nA, nA, 172)
def pzA(P: Nat, R: Nat, g: Nat) -> Real:
    return wg(g) * (vT(P, g) * vG(R, g) * (1 - xg(g)))
@table(nA, nA, 6, 50)
def mzA(P: Nat, R: Nat, j: Nat, n: Nat) -> Real:
    k = lA(P) + lA(R) - 2 * j
    return sum(pzA(P, R, g) * FRt(k, n, g) for g in range(172)) if j < min(lA(P), lA(R)) + 1 and k < 11 and n < 50 - 2 * k else 0
@table(nA, nA, 172)
def pzG(P: Nat, R: Nat, g: Nat) -> Real:
    return wg(g) * (vG(P, g) * vT(R, g) * (1 - xg(g)))
@table(nA, nA, 6, 50)
def mzG(P: Nat, R: Nat, j: Nat, n: Nat) -> Real:
    k = lA(P) + lA(R) - 2 * j
    return sum(pzG(P, R, g) * FRt(k, n, g) for g in range(172)) if j < min(lA(P), lA(R)) + 1 and k < 11 and n < 50 - 2 * k else 0
@table(nA, nA, 172)
def pzP(P: Nat, R: Nat, g: Nat) -> Real:
    return wg(g) * (vP(P, g) * vT(R, g) * (1 - xg(g)))
@table(nA, nA, 6, 50)
def mzP(P: Nat, R: Nat, j: Nat, n: Nat) -> Real:
    k = lA(P) + lA(R) - 2 * j
    return sum(pzP(P, R, g) * FRt(k, n, g) for g in range(172)) if j < min(lA(P), lA(R)) + 1 and k < 11 and n < 50 - 2 * k else 0
@table(nA, nA, 11, 50)
def miG(Q: Nat, S: Nat, J: Nat, n: Nat) -> Real:
    return iK(J, n) * mzG(Q, S, (lA(Q) + lA(S) - J) // 2, n)
@table(nA, nA, 11, 50)
def miP(Q: Nat, S: Nat, J: Nat, n: Nat) -> Real:
    return iK(J, n) * mzP(Q, S, (lA(Q) + lA(S) - J) // 2, n)
@table(nA, nA, 11, 50)
def miS(Q: Nat, S: Nat, J: Nat, n: Nat) -> Real:
    return miG(Q, S, J, n) + miP(Q, S, J, n)
def xtV0(J: Nat, P: Nat, Q: Nat, R: Nat, S: Nat) -> Real:
    return gc(lA(P), lA(Q), J) * gc(lA(R), lA(S), J) * sum(mzA(P, Q, (lA(P) + lA(Q) - J) // 2, n) * miG(R, S, J, n) for n in range(50 - 2 * J)) if (lA(P) + lA(Q) + J) % 2 == 0 else 0
@table(nG, wA)
def tV0(g: Nat, j: Nat) -> Real:
    return xtV0(gk(g) // 2, pA(gk(g), j), qA(gk(g), j), gp(g), gq(g)) if j < mA(gk(g)) else 0
def xtV(J: Nat, P: Nat, Q: Nat, R: Nat, S: Nat) -> Real:
    return sum(sj(lA(P), lA(Q), lA(R), lA(S), J, k) * tV0(gi(k, Q, S), ixA(k, P, R)) if (k <= lA(P) + lA(R) and lA(P) <= lA(R) + k and lA(R) <= lA(P) + k) and (k <= lA(Q) + lA(S) and lA(Q) <= lA(S) + k and lA(S) <= lA(Q) + k) else 0 for k in range(11))
@table(nG, wA)
def tV(g: Nat, j: Nat) -> Real:
    return xtV(gk(g) // 2, pA(gk(g), j), qA(gk(g), j), gp(g), gq(g)) if j < mA(gk(g)) else 0
def xtG0(J: Nat, P: Nat, Q: Nat, R: Nat, S: Nat) -> Real:
    return gc(lK(P), lA(Q), J) * gc(lA(R), lA(S), J) * sum(mzK(P, Q, (lK(P) + lA(Q) - J) // 2, n) * miG(R, S, J, n) for n in range(50 - 2 * J)) if (lK(P) + lA(Q) + J) % 2 == 0 else 0
@table(nG, wK)
def tG0(g: Nat, j: Nat) -> Real:
    return xtG0(gk(g) // 2, pK(gk(g), j), qK(gk(g), j), gp(g), gq(g)) if j < mK(gk(g)) else 0
def xtP0(J: Nat, P: Nat, Q: Nat, R: Nat, S: Nat) -> Real:
    return gc(lK(P), lA(Q), J) * gc(lA(R), lA(S), J) * sum(mzK(P, Q, (lK(P) + lA(Q) - J) // 2, n) * miP(R, S, J, n) for n in range(50 - 2 * J)) if (lK(P) + lA(Q) + J) % 2 == 0 else 0
@table(nG, wK)
def tP0(g: Nat, j: Nat) -> Real:
    return xtP0(gk(g) // 2, pK(gk(g), j), qK(gk(g), j), gp(g), gq(g)) if j < mK(gk(g)) else 0
def xtG(J: Nat, P: Nat, Q: Nat, R: Nat, S: Nat) -> Real:
    return sum(sj(lK(P), lA(Q), lA(R), lA(S), J, k) * tG0(gi(k, Q, S), ixK(k, P, R)) if (k <= lK(P) + lA(R) and lK(P) <= lA(R) + k and lA(R) <= lK(P) + k) and (k <= lA(Q) + lA(S) and lA(Q) <= lA(S) + k and lA(S) <= lA(Q) + k) else 0 for k in range(11)) + 2 / 11 * (bmd(P, R) * (real(1) if Q == S else real(0)) if lK(P) == lA(R) and lA(Q) == lA(S) else 0)
@table(nG, wK)
def tG(g: Nat, j: Nat) -> Real:
    return xtG(gk(g) // 2, pK(gk(g), j), qK(gk(g), j), gp(g), gq(g)) if j < mK(gk(g)) else 0
def xtP(J: Nat, P: Nat, Q: Nat, R: Nat, S: Nat) -> Real:
    return sum(sj(lK(P), lA(Q), lA(R), lA(S), J, k) * tP0(gi(k, Q, S), ixK(k, P, R)) if (k <= lK(P) + lA(R) and lK(P) <= lA(R) + k and lA(R) <= lK(P) + k) and (k <= lA(Q) + lA(S) and lA(Q) <= lA(S) + k and lA(S) <= lA(Q) + k) else 0 for k in range(11))
@table(nG, wK)
def tP(g: Nat, j: Nat) -> Real:
    return xtP(gk(g) // 2, pK(gk(g), j), qK(gk(g), j), gp(g), gq(g)) if j < mK(gk(g)) else 0
def xtS(J: Nat, P: Nat, Q: Nat, R: Nat, S: Nat) -> Real:
    return tG(gi(J, R, S), ixK(J, P, Q)) + tP(gi(J, R, S), ixK(J, P, Q))
@table(nG, wK)
def tS(g: Nat, j: Nat) -> Real:
    return xtS(gk(g) // 2, pK(gk(g), j), qK(gk(g), j), gp(g), gq(g)) if j < mK(gk(g)) else 0
def dS(c: Nat, g: Nat, h: Nat) -> Real:
    return sum(tS(g, i) * tS(h, i) for i in range(mK(c)))
def xsS(J: Nat, P: Nat, Q: Nat, R: Nat, S: Nat) -> Real:
    return dS(2 * J + (lA(P) + lA(Q)) % 2, gi(J, P, Q), gi(J, R, S)) if ixA(J, P, Q) <= ixA(J, R, S) else 0
@table(nG, wA)
def sS(g: Nat, j: Nat) -> Real:
    return xsS(gk(g) // 2, pA(gk(g), j), qA(gk(g), j), gp(g), gq(g)) if j < mA(gk(g)) else 0
def dP(c: Nat, g: Nat, h: Nat) -> Real:
    return sum(tP(g, i) * tP(h, i) for i in range(mK(c)))
def xsP(J: Nat, P: Nat, Q: Nat, R: Nat, S: Nat) -> Real:
    return dP(2 * J + (lA(P) + lA(Q)) % 2, gi(J, P, Q), gi(J, R, S)) if ixA(J, P, Q) <= ixA(J, R, S) else 0
@table(nG, wA)
def sP(g: Nat, j: Nat) -> Real:
    return xsP(gk(g) // 2, pA(gk(g), j), qA(gk(g), j), gp(g), gq(g)) if j < mA(gk(g)) else 0
def dI(c: Nat, g: Nat, h: Nat) -> Real:
    return sum(tS(g, i) * tS(h, i) if isI(qK(c, i)) == 1 else 0 for i in range(mK(c)))
def xtSI(J: Nat, P: Nat, Q: Nat, R: Nat, S: Nat) -> Real:
    return dI(2 * J + (lA(P) + lA(Q)) % 2, gi(J, P, Q), gi(J, R, S))
@table(nG, wA)
def tSI(g: Nat, j: Nat) -> Real:
    return xtSI(gk(g) // 2, pA(gk(g), j), qA(gk(g), j), gp(g), gq(g)) if j < mA(gk(g)) else 0
@table(24, 172, 61)
def FKt(k: Nat, g: Nat, n: Nat) -> Real:
    return iK(k, n) * FRt(k, n, g)
def v2K(P: Nat, R: Nat, i: Nat, k: Nat, g: Nat) -> Real:
    return sum(mzK(P, R, i, n) * FKt(k, g, n) for n in range(61 - 2 * k))
@table(172, nT, nK)
def uzK(g: Nat, t: Nat, P: Nat) -> Real:
    return v2K(P, tR(t), ti(t), lK(P) + lA(tR(t)) - 2 * ti(t), g)
def v2B(P: Nat, R: Nat, i: Nat, k: Nat, g: Nat) -> Real:
    return sum(mzB(P, R, i, n) * FKt(k, g, n) for n in range(61 - 2 * k))
@table(172, nT, nB)
def uzB(g: Nat, t: Nat, P: Nat) -> Real:
    return v2B(P, tR(t), ti(t), lB(P) + lA(tR(t)) - 2 * ti(t), g)
@table(172, nT, nT, 19)
def kk(g: Nat, t: Nat, u: Nat, a: Nat) -> Real:
    return sum(uzK(g, t, izK(a, n)) * uzK(g, u, izK(a, n)) for n in range(cK(a))) + (1 / 100000000000000 - 1 / 730) * sum(uzB(g, t, izB(a, n)) * uzB(g, u, izB(a, n)) for n in range(cB(a))) if t <= u else 0
@table(nA, nA, 11, 172)
def KJ(R: Nat, S: Nat, J: Nat, g: Nat) -> Real:
    return sum(zt(a, lA(R), lA(S), i, j, J) * (kk(g, rt(R, i), rt(S, j), a) if rt(R, i) <= rt(S, j) else kk(g, rt(S, j), rt(R, i), a)) for a in range(19) for i in range(min(a, lA(R)) + 1) for j in range(min(a, lA(S)) + 1)) if ((J <= lA(R) + lA(S) and lA(R) <= lA(S) + J and lA(S) <= lA(R) + J) and (lA(R) + lA(S) + J) % 2 == 0) else 0
@table(nA, nA, 49)
def j1(P: Nat, Q: Nat, i: Nat) -> Real:
    return vG(P, 172 + i) * vG(Q, 172 + i) * (1 - xg(172 + i)) * (1 - xg(172 + i) ** 2) * (1 - xg(172 + i))
@table(nA, nA, 49)
def j2(P: Nat, Q: Nat, i: Nat) -> Real:
    return vG(P, 172 + i) * vT(Q, 172 + i) * (1 - xg(172 + i)) * (1 - xg(172 + i) ** 2) * (1 - xg(172 + i))
@table(nA, nA, 11, 49)
def oj(R: Nat, S: Nat, J: Nat, i: Nat) -> Real:
    return sum(j2(R, S, j) * OO(J, i, j) for j in range(49))
def xtC0(J: Nat, P: Nat, Q: Nat, R: Nat, S: Nat) -> Real:
    return gc(lA(P), lA(Q), J) * gc(lA(R), lA(S), J) * (sum(KJ(P, Q, J, g) * ((1 - xg(g)) * pzG(R, S, g)) for g in range(172)) + 1 / 730 * (pi / 8 * sum(j1(P, Q, i) * oj(R, S, J, i) for i in range(49)))) if (lA(P) + lA(Q) + J) % 2 == 0 else 0
@table(nG, wA)
def tC0(g: Nat, j: Nat) -> Real:
    return xtC0(gk(g) // 2, pA(gk(g), j), qA(gk(g), j), gp(g), gq(g)) if j < mA(gk(g)) else 0
def xtSt(J: Nat, P: Nat, Q: Nat, R: Nat, S: Nat) -> Real:
    return sum(sj(lA(P), lA(Q), lA(R), lA(S), J, k) * tC0(gi(k, Q, S), ixA(k, P, R)) if (k <= lA(P) + lA(R) and lA(P) <= lA(R) + k and lA(R) <= lA(P) + k) and (k <= lA(Q) + lA(S) and lA(Q) <= lA(S) + k and lA(S) <= lA(Q) + k) else 0 for k in range(11)) + ((sS(gi(J, R, S), ixA(J, P, Q)) if ixA(J, P, Q) <= ixA(J, R, S) else sS(gi(J, P, Q), ixA(J, R, S))) - (sP(gi(J, R, S), ixA(J, P, Q)) if ixA(J, P, Q) <= ixA(J, R, S) else sP(gi(J, P, Q), ixA(J, R, S))))
@table(nG, wA)
def tSt(g: Nat, j: Nat) -> Real:
    return xtSt(gk(g) // 2, pA(gk(g), j), qA(gk(g), j), gp(g), gq(g)) if j < mA(gk(g)) else 0
def xT(J: Nat, P: Nat, Q: Nat, R: Nat, S: Nat) -> Real:
    return gc(lC(P), lA(Q), J) * gc(lA(R), lA(S), J) * sum(mzC(P, Q, (lC(P) + lA(Q) - J) // 2, n) * miS(R, S, J, n) for n in range(50 - 2 * J)) if (lC(P) + lA(Q) + J) % 2 == 0 else 0
tau = show(sum((1 / 100000000000000 if nnC(P) < cB(lC(P)) else 1 / 730) * (7 / 6 + 12 * (real(1) if isI(R) == 1 else real(0))) * (dwt(Q) * dwt(S)) * sum((2 * J + 1) * xT(J, P, Q, R, S) ** 2 if (J <= lC(P) + lA(Q) and lC(P) <= lA(Q) + J and lA(Q) <= lC(P) + J) and (J <= lA(R) + lA(S) and lA(R) <= lA(S) + J and lA(S) <= lA(R) + J) and (lC(P) + lA(Q)) % 2 == (lA(R) + lA(S)) % 2 else 0 for J in range(11)) for P in range(nC) for Q in range(nA) for R in range(nA) for S in range(nA)))

def zig(v: Nat) -> Real:
    return real(v // 2) if v % 2 == 0 else -real(v // 2 + 1)
def zsxB(k: Nat, i: Nat) -> Nat: ...
def zsxN() -> Nat: ...
def zsxS(g: Nat) -> Real: ...
def zsxO(g: Nat) -> Nat: ...
@table(nG, wA)
def zsx(g: Nat, j: Nat) -> Real:
    return zig(sum(zsxB(k, zsxO(g) + j) * 256 ** k for k in range(zsxN()))) * zsxS(g) if zsxO(g) + j < zsxO(g + 1) else 0
def xzsA(J: Nat, P: Nat, Q: Nat, R: Nat, S: Nat) -> Real:
    return sum(zsx(gi(J, P, Q), i) * zsx(gi(J, R, S), i) for i in range(mA(2 * J + (lA(P) + lA(Q)) % 2))) if ixA(J, P, Q) <= ixA(J, R, S) else 0
@table(nG, wA)
def zsA(g: Nat, j: Nat) -> Real:
    return xzsA(gk(g) // 2, pA(gk(g), j), qA(gk(g), j), gp(g), gq(g)) if j < mA(gk(g)) else 0
def zsyB(k: Nat, i: Nat) -> Nat: ...
def zsyN() -> Nat: ...
def zsyS(g: Nat) -> Real: ...
def zsyO(g: Nat) -> Nat: ...
@table(nG, wA)
def zsy(g: Nat, j: Nat) -> Real:
    return zig(sum(zsyB(k, zsyO(g) + j) * 256 ** k for k in range(zsyN()))) * zsyS(g) if zsyO(g) + j < zsyO(g + 1) else 0
def xzsB(J: Nat, P: Nat, Q: Nat, R: Nat, S: Nat) -> Real:
    return sum(zsy(gi(J, P, Q), i) * zsy(gi(J, R, S), i) for i in range(mA(2 * J + (lA(P) + lA(Q)) % 2))) if ixA(J, P, Q) <= ixA(J, R, S) else 0
@table(nG, wA)
def zsB(g: Nat, j: Nat) -> Real:
    return xzsB(gk(g) // 2, pA(gk(g), j), qA(gk(g), j), gp(g), gq(g)) if j < mA(gk(g)) else 0
def zsn(P: Nat, Q: Nat) -> Real: ...
@table(nA, nA)
def zsXn(P: Nat, Q: Nat) -> Real:
    return (sum((zsn(w1_, P)) * (zsn(w1_, Q)) if lA(w1_) == lA(P) else 0 for w1_ in range(nA))) if lA(P) == lA(Q) else 0
def xzsC(J: Nat, P: Nat, Q: Nat, R: Nat, S: Nat) -> Real:
    return ((zsA(gi(J, R, S), ixA(J, P, Q)) if ixA(J, P, Q) <= ixA(J, R, S) else zsA(gi(J, P, Q), ixA(J, R, S))) - ((1 / 2) * (zsB(gi(J, R, S), ixA(J, P, Q)) if ixA(J, P, Q) <= ixA(J, R, S) else zsB(gi(J, P, Q), ixA(J, R, S)))))
@table(nG, wA)
def zsC(g: Nat, j: Nat) -> Real:
    return xzsC(gk(g) // 2, pA(gk(g), j), qA(gk(g), j), gp(g), gq(g)) if j < mA(gk(g)) else 0
def xzsR(J: Nat, P: Nat, Q: Nat, R: Nat, S: Nat) -> Real:
    return ((((zsXn(P, R)) * (real(1) if Q == S else real(0)) if lA(P) == lA(R) and lA(Q) == lA(S) else 0) - ((1 / 4) * (tSt(gi(J, R, S), ixA(J, P, Q))))) - ((sum(sj(lA(P), lA(Q), lA(R), lA(S), J, w2_) * ((zsC(gi(w2_, S, Q), ixA(w2_, P, R))) if (lA(Q) + lA(S) + w2_) % 2 == 0 else -(zsC(gi(w2_, S, Q), ixA(w2_, P, R)))) if (w2_ <= lA(P) + lA(R) and lA(P) <= lA(R) + w2_ and lA(R) <= lA(P) + w2_) and (w2_ <= lA(Q) + lA(S) and lA(Q) <= lA(S) + w2_ and lA(S) <= lA(Q) + w2_) else 0 for w2_ in range(11))) - ((sum(sj(lA(P), lA(Q), lA(S), lA(R), J, w3_) * ((zsB(gi(w3_, R, Q), ixA(w3_, P, S)) if ixA(w3_, P, S) <= ixA(w3_, R, Q) else zsB(gi(w3_, P, S), ixA(w3_, R, Q))) if (lA(Q) + lA(R) + w3_) % 2 == 0 else -(zsB(gi(w3_, R, Q), ixA(w3_, P, S)) if ixA(w3_, P, S) <= ixA(w3_, R, Q) else zsB(gi(w3_, P, S), ixA(w3_, R, Q)))) if (w3_ <= lA(P) + lA(S) and lA(P) <= lA(S) + w3_ and lA(S) <= lA(P) + w3_) and (w3_ <= lA(Q) + lA(R) and lA(Q) <= lA(R) + w3_ and lA(R) <= lA(Q) + w3_) else 0 for w3_ in range(11))) if (lA(R) + lA(S) + J) % 2 == 0 else -(sum(sj(lA(P), lA(Q), lA(S), lA(R), J, w4_) * ((zsB(gi(w4_, R, Q), ixA(w4_, P, S)) if ixA(w4_, P, S) <= ixA(w4_, R, Q) else zsB(gi(w4_, P, S), ixA(w4_, R, Q))) if (lA(Q) + lA(R) + w4_) % 2 == 0 else -(zsB(gi(w4_, R, Q), ixA(w4_, P, S)) if ixA(w4_, P, S) <= ixA(w4_, R, Q) else zsB(gi(w4_, P, S), ixA(w4_, R, Q)))) if (w4_ <= lA(P) + lA(S) and lA(P) <= lA(S) + w4_ and lA(S) <= lA(P) + w4_) and (w4_ <= lA(Q) + lA(R) and lA(Q) <= lA(R) + w4_ and lA(R) <= lA(Q) + w4_) else 0 for w4_ in range(11))))))
@table(nG, wA)
def zsR(g: Nat, j: Nat) -> Real:
    return xzsR(gk(g) // 2, pA(gk(g), j), qA(gk(g), j), gp(g), gq(g)) if j < mA(gk(g)) else 0
def yzsR(J: Nat, P: Nat, Q: Nat, R: Nat, S: Nat) -> Real:
    return ((zsR(gi(J, R, S), ixA(J, P, Q))) + ((zsR(gi(J, S, R), ixA(J, Q, P)))))
assert all(psd(mA(c), lambda i, j: yzsR(c // 2, pA(c, i), qA(c, i), pA(c, j), qA(c, j))) for c in range(22)) #@pzsR
@table(nA, nA)
def zsg(P: Nat, Q: Nat) -> Real:
    return (((sum(real(2 * w6_ + 1) / real(2 * lA(P) + 1) * ((zsA(gi(w6_, w5_, Q), ixA(w6_, w5_, P)) if ixA(w6_, w5_, P) <= ixA(w6_, w5_, Q) else zsA(gi(w6_, w5_, P), ixA(w6_, w5_, Q)))) if (w6_ <= lA(P) + lA(w5_) and lA(P) <= lA(w5_) + w6_ and lA(w5_) <= lA(P) + w6_) else 0 for w5_ in range(nA) for w6_ in range(11))) + ((3 / 2) * (sum(real(2 * w8_ + 1) / real(2 * lA(P) + 1) * ((zsB(gi(w8_, w7_, Q), ixA(w8_, w7_, P)) if ixA(w8_, w7_, P) <= ixA(w8_, w7_, Q) else zsB(gi(w8_, w7_, P), ixA(w8_, w7_, Q)))) if (w8_ <= lA(P) + lA(w7_) and lA(P) <= lA(w7_) + w8_ and lA(w7_) <= lA(P) + w8_) else 0 for w7_ in range(nA) for w8_ in range(11))))) + ((10) * (zsXn(P, Q)))) if lA(P) == lA(Q) else 0
@table(nA, nA)
def zbb(P: Nat, Q: Nat) -> Real:
    return (sum((bmd(w9_, P)) * (bmd(w9_, Q)) if lK(w9_) == lA(P) else 0 for w9_ in range(nK))) if lA(P) == lA(Q) else 0
def xzW(J: Nat, P: Nat, Q: Nat, R: Nat, S: Nat) -> Real:
    return (((((((1 / 2) * (tV(gi(J, R, S), ixA(J, P, Q)))) - ((7 / 24) * (tSt(gi(J, R, S), ixA(J, P, Q))))) - ((33) * (tSI(gi(J, R, S), ixA(J, P, Q))))) + ((7 / 6) * ((zsg(P, R)) * ((real(1) if isI(Q) == 1 else real(0)) if Q == S else 0) if lA(P) == lA(R) and lA(Q) == lA(S) else 0))) + ((17 / 11) * ((zbb(P, R)) * (real(1) if Q == S else real(0)) if lA(P) == lA(R) and lA(Q) == lA(S) else 0))) - ((11 / 4 * tau) * (((1 / dwt(P)) if P == R else 0) * ((1 / dwt(Q)) if Q == S else 0) if lA(P) == lA(R) and lA(Q) == lA(S) else 0)))
@table(nG, wA)
def zW(g: Nat, j: Nat) -> Real:
    return xzW(gk(g) // 2, pA(gk(g), j), qA(gk(g), j), gp(g), gq(g)) if j < mA(gk(g)) else 0
@table(nA, nA)
def zh(P: Nat, Q: Nat) -> Real:
    return (((hAd(P, Q)) - ((77 / 6) * (zsg(P, Q)))) - ((17) * (zbb(P, Q)))) if lA(P) == lA(Q) else 0
lowB = -1381.426615
def zeQB(k: Nat, i: Nat) -> Nat: ...
def zeQN() -> Nat: ...
def zeQS(g: Nat) -> Real: ...
def zeQO(g: Nat) -> Nat: ...
@table(nG, wA)
def zeQ(g: Nat, j: Nat) -> Real:
    return zig(sum(zeQB(k, zeQO(g) + j) * 256 ** k for k in range(zeQN()))) * zeQS(g) if zeQO(g) + j < zeQO(g + 1) else 0
def zexB(k: Nat, i: Nat) -> Nat: ...
def zexN() -> Nat: ...
def zexS(g: Nat) -> Real: ...
def zexO(g: Nat) -> Nat: ...
@table(nG, wA)
def zex(g: Nat, j: Nat) -> Real:
    return zig(sum(zexB(k, zexO(g) + j) * 256 ** k for k in range(zexN()))) * zexS(g) if zexO(g) + j < zexO(g + 1) else 0
def zeyB(k: Nat, i: Nat) -> Nat: ...
def zeyN() -> Nat: ...
def zeyS(g: Nat) -> Real: ...
def zeyO(g: Nat) -> Nat: ...
@table(nG, wA)
def zey(g: Nat, j: Nat) -> Real:
    return zig(sum(zeyB(k, zeyO(g) + j) * 256 ** k for k in range(zeyN()))) * zeyS(g) if zeyO(g) + j < zeyO(g + 1) else 0
def zecB(k: Nat, i: Nat) -> Nat: ...
def zecN() -> Nat: ...
def zecS(g: Nat) -> Real: ...
def zecO(g: Nat) -> Nat: ...
@table(nG, wA)
def zec(g: Nat, j: Nat) -> Real:
    return zig(sum(zecB(k, zecO(g) + j) * 256 ** k for k in range(zecN()))) * zecS(g) if zecO(g) + j < zecO(g + 1) else 0
def zeu(P: Nat, Q: Nat) -> Real: ...
def zev(P: Nat, Q: Nat) -> Real: ...
def zex0(P: Nat, Q: Nat) -> Real: ...
def zeqg(P: Nat, Q: Nat) -> Real: ...
def zen(P: Nat, Q: Nat) -> Real: ...
def zeld() -> Real: ...
zel = zeld()
def xzec2(J: Nat, P: Nat, Q: Nat, R: Nat, S: Nat) -> Real:
    return (sum(sj(lA(P), lA(Q), lA(R), lA(S), J, w10_) * ((zec(gi(w10_, S, Q), ixA(w10_, P, R))) if (lA(Q) + lA(S) + w10_) % 2 == 0 else -(zec(gi(w10_, S, Q), ixA(w10_, P, R)))) if (w10_ <= lA(P) + lA(R) and lA(P) <= lA(R) + w10_ and lA(R) <= lA(P) + w10_) and (w10_ <= lA(Q) + lA(S) and lA(Q) <= lA(S) + w10_ and lA(S) <= lA(Q) + w10_) else 0 for w10_ in range(11)))
@table(nG, wA)
def zec2(g: Nat, j: Nat) -> Real:
    return xzec2(gk(g) // 2, pA(gk(g), j), qA(gk(g), j), gp(g), gq(g)) if j < mA(gk(g)) else 0
def xzec1(J: Nat, P: Nat, Q: Nat, R: Nat, S: Nat) -> Real:
    return ((sum(sj(lA(P), lA(Q), lA(R), lA(S), J, w11_) * (zec(gi(w11_, Q, S), ixA(w11_, P, R))) if (w11_ <= lA(P) + lA(R) and lA(P) <= lA(R) + w11_ and lA(R) <= lA(P) + w11_) and (w11_ <= lA(Q) + lA(S) and lA(Q) <= lA(S) + w11_ and lA(S) <= lA(Q) + w11_) else 0 for w11_ in range(11))) - ((1 / 2) * (zec2(gi(J, R, S), ixA(J, P, Q)))))
@table(nG, wA)
def zec1(g: Nat, j: Nat) -> Real:
    return xzec1(gk(g) // 2, pA(gk(g), j), qA(gk(g), j), gp(g), gq(g)) if j < mA(gk(g)) else 0
def xzeTQ(J: Nat, P: Nat, Q: Nat, R: Nat, S: Nat) -> Real:
    return sum(zeQ(gi(J, P, Q), i) * zeQ(gi(J, R, S), i) for i in range(mA(2 * J + (lA(P) + lA(Q)) % 2))) if ixA(J, P, Q) <= ixA(J, R, S) else 0
@table(nG, wA)
def zeTQ(g: Nat, j: Nat) -> Real:
    return xzeTQ(gk(g) // 2, pA(gk(g), j), qA(gk(g), j), gp(g), gq(g)) if j < mA(gk(g)) else 0
def xzeA0(J: Nat, P: Nat, Q: Nat, R: Nat, S: Nat) -> Real:
    return sum(zex(gi(J, P, Q), i) * zex(gi(J, R, S), i) for i in range(mA(2 * J + (lA(P) + lA(Q)) % 2))) if ixA(J, P, Q) <= ixA(J, R, S) else 0
@table(nG, wA)
def zeA0(g: Nat, j: Nat) -> Real:
    return xzeA0(gk(g) // 2, pA(gk(g), j), qA(gk(g), j), gp(g), gq(g)) if j < mA(gk(g)) else 0
def xzeA1(J: Nat, P: Nat, Q: Nat, R: Nat, S: Nat) -> Real:
    return sum(zey(gi(J, P, Q), i) * zey(gi(J, R, S), i) for i in range(mA(2 * J + (lA(P) + lA(Q)) % 2))) if ixA(J, P, Q) <= ixA(J, R, S) else 0
@table(nG, wA)
def zeA1(g: Nat, j: Nat) -> Real:
    return xzeA1(gk(g) // 2, pA(gk(g), j), qA(gk(g), j), gp(g), gq(g)) if j < mA(gk(g)) else 0
def xzeM0(J: Nat, P: Nat, Q: Nat, R: Nat, S: Nat) -> Real:
    return sum(zec1(gi(J, P, Q), i) * zec1(gi(J, R, S), i) for i in range(mA(2 * J + (lA(P) + lA(Q)) % 2))) if ixA(J, P, Q) <= ixA(J, R, S) else 0
@table(nG, wA)
def zeM0(g: Nat, j: Nat) -> Real:
    return xzeM0(gk(g) // 2, pA(gk(g), j), qA(gk(g), j), gp(g), gq(g)) if j < mA(gk(g)) else 0
def xzeM1(J: Nat, P: Nat, Q: Nat, R: Nat, S: Nat) -> Real:
    return sum(zec2(gi(J, P, Q), i) * zec2(gi(J, R, S), i) for i in range(mA(2 * J + (lA(P) + lA(Q)) % 2))) if ixA(J, P, Q) <= ixA(J, R, S) else 0
@table(nG, wA)
def zeM1(g: Nat, j: Nat) -> Real:
    return xzeM1(gk(g) // 2, pA(gk(g), j), qA(gk(g), j), gp(g), gq(g)) if j < mA(gk(g)) else 0
def xzeCC(J: Nat, P: Nat, Q: Nat, R: Nat, S: Nat) -> Real:
    return sum(zec(gi(J, P, Q), i) * zec(gi(J, R, S), i) for i in range(mA(2 * J + (lA(P) + lA(Q)) % 2))) if ixA(J, P, Q) <= ixA(J, R, S) else 0
@table(nG, wA)
def zeCC(g: Nat, j: Nat) -> Real:
    return xzeCC(gk(g) // 2, pA(gk(g), j), qA(gk(g), j), gp(g), gq(g)) if j < mA(gk(g)) else 0
def xzeB(J: Nat, P: Nat, Q: Nat, R: Nat, S: Nat) -> Real:
    return ((zeA1(gi(J, R, S), ixA(J, P, Q)) if ixA(J, P, Q) <= ixA(J, R, S) else zeA1(gi(J, P, Q), ixA(J, R, S))) + (zeM1(gi(J, R, S), ixA(J, P, Q)) if ixA(J, P, Q) <= ixA(J, R, S) else zeM1(gi(J, P, Q), ixA(J, R, S))))
@table(nG, wA)
def zeB(g: Nat, j: Nat) -> Real:
    return xzeB(gk(g) // 2, pA(gk(g), j), qA(gk(g), j), gp(g), gq(g)) if j < mA(gk(g)) else 0
def xzeA(J: Nat, P: Nat, Q: Nat, R: Nat, S: Nat) -> Real:
    return (((zeA0(gi(J, R, S), ixA(J, P, Q)) if ixA(J, P, Q) <= ixA(J, R, S) else zeA0(gi(J, P, Q), ixA(J, R, S))) + ((2) * (zeM0(gi(J, R, S), ixA(J, P, Q)) if ixA(J, P, Q) <= ixA(J, R, S) else zeM0(gi(J, P, Q), ixA(J, R, S))))) - ((1 / 2) * (zeB(gi(J, R, S), ixA(J, P, Q)))))
@table(nG, wA)
def zeA(g: Nat, j: Nat) -> Real:
    return xzeA(gk(g) // 2, pA(gk(g), j), qA(gk(g), j), gp(g), gq(g)) if j < mA(gk(g)) else 0
def xzeR(J: Nat, P: Nat, Q: Nat, R: Nat, S: Nat) -> Real:
    return ((zW(gi(J, R, S), ixA(J, P, Q))) - (((((zeTQ(gi(J, R, S), ixA(J, P, Q)) if ixA(J, P, Q) <= ixA(J, R, S) else zeTQ(gi(J, P, Q), ixA(J, R, S))) + ((sum(sj(lA(P), lA(Q), lA(R), lA(S), J, w12_) * ((zeA(gi(w12_, S, Q), ixA(w12_, P, R))) if (lA(Q) + lA(S) + w12_) % 2 == 0 else -(zeA(gi(w12_, S, Q), ixA(w12_, P, R)))) if (w12_ <= lA(P) + lA(R) and lA(P) <= lA(R) + w12_ and lA(R) <= lA(P) + w12_) and (w12_ <= lA(Q) + lA(S) and lA(Q) <= lA(S) + w12_ and lA(S) <= lA(Q) + w12_) else 0 for w12_ in range(11))) - ((sum(sj(lA(P), lA(Q), lA(S), lA(R), J, w13_) * ((zeB(gi(w13_, R, Q), ixA(w13_, P, S))) if (lA(Q) + lA(R) + w13_) % 2 == 0 else -(zeB(gi(w13_, R, Q), ixA(w13_, P, S)))) if (w13_ <= lA(P) + lA(S) and lA(P) <= lA(S) + w13_ and lA(S) <= lA(P) + w13_) and (w13_ <= lA(Q) + lA(R) and lA(Q) <= lA(R) + w13_ and lA(R) <= lA(Q) + w13_) else 0 for w13_ in range(11))) if (lA(R) + lA(S) + J) % 2 == 0 else -(sum(sj(lA(P), lA(Q), lA(S), lA(R), J, w14_) * ((zeB(gi(w14_, R, Q), ixA(w14_, P, S))) if (lA(Q) + lA(R) + w14_) % 2 == 0 else -(zeB(gi(w14_, R, Q), ixA(w14_, P, S)))) if (w14_ <= lA(P) + lA(S) and lA(P) <= lA(S) + w14_ and lA(S) <= lA(P) + w14_) and (w14_ <= lA(Q) + lA(R) and lA(Q) <= lA(R) + w14_ and lA(R) <= lA(Q) + w14_) else 0 for w14_ in range(11)))))) + (zeCC(gi(J, R, S), ixA(J, P, Q)) if ixA(J, P, Q) <= ixA(J, R, S) else zeCC(gi(J, P, Q), ixA(J, R, S)))) - ((zen(P, R)) * (real(1) if Q == S else real(0)) if lA(P) == lA(R) and lA(Q) == lA(S) else 0)) + ((2) * (sum(((zeu(w15_, P)) - (zev(w15_, P))) * (zec(gi(J, R, S), ixA(J, w15_, Q))) if lA(w15_) == lA(P) else 0 for w15_ in range(nA))))))
@table(nG, wA)
def zeR(g: Nat, j: Nat) -> Real:
    return xzeR(gk(g) // 2, pA(gk(g), j), qA(gk(g), j), gp(g), gq(g)) if j < mA(gk(g)) else 0
def yzeR(J: Nat, P: Nat, Q: Nat, R: Nat, S: Nat) -> Real:
    return ((zeR(gi(J, R, S), ixA(J, P, Q))) + ((zeR(gi(J, S, R), ixA(J, Q, P)))))
assert all(psd(mA(c), lambda i, j: yzeR(c // 2, pA(c, i), qA(c, i), pA(c, j), qA(c, j))) for c in range(22)) #@pzeR
@table(nA, nA)
def zetq(P: Nat, Q: Nat) -> Real:
    return (((sum(real(2 * w17_ + 1) / real(2 * lA(P) + 1) * ((zeTQ(gi(w17_, w16_, Q), ixA(w17_, P, w16_)) if ixA(w17_, P, w16_) <= ixA(w17_, w16_, Q) else zeTQ(gi(w17_, P, w16_), ixA(w17_, w16_, Q))) if (lA(Q) + lA(w16_) + w17_) % 2 == 0 else -(zeTQ(gi(w17_, w16_, Q), ixA(w17_, P, w16_)) if ixA(w17_, P, w16_) <= ixA(w17_, w16_, Q) else zeTQ(gi(w17_, P, w16_), ixA(w17_, w16_, Q)))) if (w17_ <= lA(P) + lA(w16_) and lA(P) <= lA(w16_) + w17_ and lA(w16_) <= lA(P) + w17_) else 0 for w16_ in range(nA) for w17_ in range(11))) + (sum(real(2 * w19_ + 1) / real(2 * lA(P) + 1) * (((zeTQ(gi(w19_, Q, w18_), ixA(w19_, w18_, P)) if ixA(w19_, w18_, P) <= ixA(w19_, Q, w18_) else zeTQ(gi(w19_, w18_, P), ixA(w19_, Q, w18_))) if (lA(w18_) + lA(Q) + w19_) % 2 == 0 else -(zeTQ(gi(w19_, Q, w18_), ixA(w19_, w18_, P)) if ixA(w19_, w18_, P) <= ixA(w19_, Q, w18_) else zeTQ(gi(w19_, w18_, P), ixA(w19_, Q, w18_))))) if (w19_ <= lA(P) + lA(w18_) and lA(P) <= lA(w18_) + w19_ and lA(w18_) <= lA(P) + w19_) else 0 for w18_ in range(nA) for w19_ in range(11)))) - ((2) * ((sum(real(2 * w21_ + 1) / real(2 * lA(P) + 1) * (zeTQ(gi(w21_, Q, w20_), ixA(w21_, P, w20_)) if ixA(w21_, P, w20_) <= ixA(w21_, Q, w20_) else zeTQ(gi(w21_, P, w20_), ixA(w21_, Q, w20_))) if (w21_ <= lA(P) + lA(w20_) and lA(P) <= lA(w20_) + w21_ and lA(w20_) <= lA(P) + w21_) else 0 for w20_ in range(nA) for w21_ in range(11))) + (sum(real(2 * w23_ + 1) / real(2 * lA(P) + 1) * ((zeTQ(gi(w23_, w22_, Q), ixA(w23_, w22_, P)) if ixA(w23_, w22_, P) <= ixA(w23_, w22_, Q) else zeTQ(gi(w23_, w22_, P), ixA(w23_, w22_, Q)))) if (w23_ <= lA(P) + lA(w22_) and lA(P) <= lA(w22_) + w23_ and lA(w22_) <= lA(P) + w23_) else 0 for w22_ in range(nA) for w23_ in range(11)))))) if lA(P) == lA(Q) else 0
@table(nA, nA)
def zet1(P: Nat, Q: Nat) -> Real:
    return (sum(real(2 * w25_ + 1) / real(2 * lA(P) + 1) * ((sum((zex0(w26_, w24_)) * (sum(sj(lA(w26_), lA(P), lA(w24_), lA(Q), w25_, w27_) * (zex(gi(w27_, P, Q), ixA(w27_, w26_, w24_))) if (w27_ <= lA(w26_) + lA(w24_) and lA(w26_) <= lA(w24_) + w27_ and lA(w24_) <= lA(w26_) + w27_) and (w27_ <= lA(P) + lA(Q) and lA(P) <= lA(Q) + w27_ and lA(Q) <= lA(P) + w27_) else 0 for w27_ in range(11))) if lA(w26_) == lA(w24_) else 0 for w26_ in range(nA)))) if (w25_ <= lA(P) + lA(w24_) and lA(P) <= lA(w24_) + w25_ and lA(w24_) <= lA(P) + w25_) else 0 for w24_ in range(nA) for w25_ in range(11))) if lA(P) == lA(Q) else 0
@table(nA, nA)
def zet2(P: Nat, Q: Nat) -> Real:
    return (sum(real(2 * w29_ + 1) / real(2 * lA(P) + 1) * ((sum((zev(w30_, w28_)) * (sum(sj(lA(w30_), lA(P), lA(w28_), lA(Q), w29_, w31_) * (zec1(gi(w31_, P, Q), ixA(w31_, w30_, w28_))) if (w31_ <= lA(w30_) + lA(w28_) and lA(w30_) <= lA(w28_) + w31_ and lA(w28_) <= lA(w30_) + w31_) and (w31_ <= lA(P) + lA(Q) and lA(P) <= lA(Q) + w31_ and lA(Q) <= lA(P) + w31_) else 0 for w31_ in range(11))) if lA(w30_) == lA(w28_) else 0 for w30_ in range(nA)))) if (w29_ <= lA(P) + lA(w28_) and lA(P) <= lA(w28_) + w29_ and lA(w28_) <= lA(P) + w29_) else 0 for w28_ in range(nA) for w29_ in range(11))) if lA(P) == lA(Q) else 0
@table(nA, nA)
def zet(P: Nat, Q: Nat) -> Real:
    return ((zh(P, Q)) - ((((((((((((zetq(P, Q)) + (sum(real(2 * w33_ + 1) / real(2 * lA(P) + 1) * ((zeA0(gi(w33_, w32_, Q), ixA(w33_, w32_, P)) if ixA(w33_, w32_, P) <= ixA(w33_, w32_, Q) else zeA0(gi(w33_, w32_, P), ixA(w33_, w32_, Q)))) if (w33_ <= lA(P) + lA(w32_) and lA(P) <= lA(w32_) + w33_ and lA(w32_) <= lA(P) + w33_) else 0 for w32_ in range(nA) for w33_ in range(11)))) + ((3 / 2) * (sum(real(2 * w35_ + 1) / real(2 * lA(P) + 1) * ((zeA1(gi(w35_, w34_, Q), ixA(w35_, w34_, P)) if ixA(w35_, w34_, P) <= ixA(w35_, w34_, Q) else zeA1(gi(w35_, w34_, P), ixA(w35_, w34_, Q)))) if (w35_ <= lA(P) + lA(w34_) and lA(P) <= lA(w34_) + w35_ and lA(w34_) <= lA(P) + w35_) else 0 for w34_ in range(nA) for w35_ in range(11))))) + (sum(real(2 * w37_ + 1) / real(2 * lA(P) + 1) * (zeM0(gi(w37_, Q, w36_), ixA(w37_, P, w36_)) if ixA(w37_, P, w36_) <= ixA(w37_, Q, w36_) else zeM0(gi(w37_, P, w36_), ixA(w37_, Q, w36_))) if (w37_ <= lA(P) + lA(w36_) and lA(P) <= lA(w36_) + w37_ and lA(w36_) <= lA(P) + w37_) else 0 for w36_ in range(nA) for w37_ in range(11)))) + ((3 / 4) * (sum(real(2 * w39_ + 1) / real(2 * lA(P) + 1) * (zeM1(gi(w39_, Q, w38_), ixA(w39_, P, w38_)) if ixA(w39_, P, w38_) <= ixA(w39_, Q, w38_) else zeM1(gi(w39_, P, w38_), ixA(w39_, Q, w38_))) if (w39_ <= lA(P) + lA(w38_) and lA(P) <= lA(w38_) + w39_ and lA(w38_) <= lA(P) + w39_) else 0 for w38_ in range(nA) for w39_ in range(11))))) + ((2) * (zet1(P, Q)))) + ((4) * (zet2(P, Q)))) + (sum((zeu(w40_, P)) * (zeu(w40_, Q)) if lA(w40_) == lA(P) else 0 for w40_ in range(nA)))) - (sum((zev(w41_, P)) * (zev(w41_, Q)) if lA(w41_) == lA(P) else 0 for w41_ in range(nA)))) + ((11) * (zen(P, Q)))) - ((zel) * (real(1) if P == Q else real(0)))) - (sum((zeqg(w42_, P)) * (zeqg(w42_, Q)) if lA(w42_) == lA(P) else 0 for w42_ in range(nA))))) if lA(P) == lA(Q) else 0
@table(nA, nA)
def zee(P: Nat, Q: Nat) -> Real:
    return ((((sum((zex0(w43_, P)) * (zex0(w43_, Q)) if lA(w43_) == lA(P) else 0 for w43_ in range(nA))) + ((2) * (sum((zev(w44_, P)) * (zev(w44_, Q)) if lA(w44_) == lA(P) else 0 for w44_ in range(nA))))) + ((2) * (sum((zeqg(w45_, P)) * (zeqg(w45_, Q)) if lA(w45_) == lA(P) else 0 for w45_ in range(nA))))) - (zetq(P, Q))) if lA(P) == lA(Q) else 0
assert psd(nA, lambda P, Q: zet(P, Q) if lA(P) == lA(Q) else 0) #@pzet
assert lowB <= show(-real(240) - sum(real(2 * lA(P) + 1) * zee(P, P) for P in range(nA)) - 12 * zel) #@zeE
def zfQB(k: Nat, i: Nat) -> Nat: ...
def zfQN() -> Nat: ...
def zfQS(g: Nat) -> Real: ...
def zfQO(g: Nat) -> Nat: ...
@table(nG, wA)
def zfQ(g: Nat, j: Nat) -> Real:
    return zig(sum(zfQB(k, zfQO(g) + j) * 256 ** k for k in range(zfQN()))) * zfQS(g) if zfQO(g) + j < zfQO(g + 1) else 0
def zfxB(k: Nat, i: Nat) -> Nat: ...
def zfxN() -> Nat: ...
def zfxS(g: Nat) -> Real: ...
def zfxO(g: Nat) -> Nat: ...
@table(nG, wA)
def zfx(g: Nat, j: Nat) -> Real:
    return zig(sum(zfxB(k, zfxO(g) + j) * 256 ** k for k in range(zfxN()))) * zfxS(g) if zfxO(g) + j < zfxO(g + 1) else 0
def zfyB(k: Nat, i: Nat) -> Nat: ...
def zfyN() -> Nat: ...
def zfyS(g: Nat) -> Real: ...
def zfyO(g: Nat) -> Nat: ...
@table(nG, wA)
def zfy(g: Nat, j: Nat) -> Real:
    return zig(sum(zfyB(k, zfyO(g) + j) * 256 ** k for k in range(zfyN()))) * zfyS(g) if zfyO(g) + j < zfyO(g + 1) else 0
def zfcB(k: Nat, i: Nat) -> Nat: ...
def zfcN() -> Nat: ...
def zfcS(g: Nat) -> Real: ...
def zfcO(g: Nat) -> Nat: ...
@table(nG, wA)
def zfc(g: Nat, j: Nat) -> Real:
    return zig(sum(zfcB(k, zfcO(g) + j) * 256 ** k for k in range(zfcN()))) * zfcS(g) if zfcO(g) + j < zfcO(g + 1) else 0
def zfu(P: Nat, Q: Nat) -> Real: ...
def zfv(P: Nat, Q: Nat) -> Real: ...
def zfx0(P: Nat, Q: Nat) -> Real: ...
def zfqg(P: Nat, Q: Nat) -> Real: ...
def zfn(P: Nat, Q: Nat) -> Real: ...
def zfld() -> Real: ...
zfl = zfld()
@table(nA, nA)
def zfXn(P: Nat, Q: Nat) -> Real:
    return (sum((zfn(w46_, P)) * (zfn(w46_, Q)) if lA(w46_) == lA(P) else 0 for w46_ in range(nA))) if lA(P) == lA(Q) else 0
def xzfc2(J: Nat, P: Nat, Q: Nat, R: Nat, S: Nat) -> Real:
    return (sum(sj(lA(P), lA(Q), lA(R), lA(S), J, w47_) * ((zfc(gi(w47_, S, Q), ixA(w47_, P, R))) if (lA(Q) + lA(S) + w47_) % 2 == 0 else -(zfc(gi(w47_, S, Q), ixA(w47_, P, R)))) if (w47_ <= lA(P) + lA(R) and lA(P) <= lA(R) + w47_ and lA(R) <= lA(P) + w47_) and (w47_ <= lA(Q) + lA(S) and lA(Q) <= lA(S) + w47_ and lA(S) <= lA(Q) + w47_) else 0 for w47_ in range(11)))
@table(nG, wA)
def zfc2(g: Nat, j: Nat) -> Real:
    return xzfc2(gk(g) // 2, pA(gk(g), j), qA(gk(g), j), gp(g), gq(g)) if j < mA(gk(g)) else 0
def xzfc1(J: Nat, P: Nat, Q: Nat, R: Nat, S: Nat) -> Real:
    return ((sum(sj(lA(P), lA(Q), lA(R), lA(S), J, w48_) * (zfc(gi(w48_, Q, S), ixA(w48_, P, R))) if (w48_ <= lA(P) + lA(R) and lA(P) <= lA(R) + w48_ and lA(R) <= lA(P) + w48_) and (w48_ <= lA(Q) + lA(S) and lA(Q) <= lA(S) + w48_ and lA(S) <= lA(Q) + w48_) else 0 for w48_ in range(11))) - ((1 / 2) * (zfc2(gi(J, R, S), ixA(J, P, Q)))))
@table(nG, wA)
def zfc1(g: Nat, j: Nat) -> Real:
    return xzfc1(gk(g) // 2, pA(gk(g), j), qA(gk(g), j), gp(g), gq(g)) if j < mA(gk(g)) else 0
def xzfTQ(J: Nat, P: Nat, Q: Nat, R: Nat, S: Nat) -> Real:
    return sum(zfQ(gi(J, P, Q), i) * zfQ(gi(J, R, S), i) for i in range(mA(2 * J + (lA(P) + lA(Q)) % 2))) if ixA(J, P, Q) <= ixA(J, R, S) else 0
@table(nG, wA)
def zfTQ(g: Nat, j: Nat) -> Real:
    return xzfTQ(gk(g) // 2, pA(gk(g), j), qA(gk(g), j), gp(g), gq(g)) if j < mA(gk(g)) else 0
def xzfA0(J: Nat, P: Nat, Q: Nat, R: Nat, S: Nat) -> Real:
    return sum(zfx(gi(J, P, Q), i) * zfx(gi(J, R, S), i) for i in range(mA(2 * J + (lA(P) + lA(Q)) % 2))) if ixA(J, P, Q) <= ixA(J, R, S) else 0
@table(nG, wA)
def zfA0(g: Nat, j: Nat) -> Real:
    return xzfA0(gk(g) // 2, pA(gk(g), j), qA(gk(g), j), gp(g), gq(g)) if j < mA(gk(g)) else 0
def xzfA1(J: Nat, P: Nat, Q: Nat, R: Nat, S: Nat) -> Real:
    return sum(zfy(gi(J, P, Q), i) * zfy(gi(J, R, S), i) for i in range(mA(2 * J + (lA(P) + lA(Q)) % 2))) if ixA(J, P, Q) <= ixA(J, R, S) else 0
@table(nG, wA)
def zfA1(g: Nat, j: Nat) -> Real:
    return xzfA1(gk(g) // 2, pA(gk(g), j), qA(gk(g), j), gp(g), gq(g)) if j < mA(gk(g)) else 0
def xzfM0(J: Nat, P: Nat, Q: Nat, R: Nat, S: Nat) -> Real:
    return sum(zfc1(gi(J, P, Q), i) * zfc1(gi(J, R, S), i) for i in range(mA(2 * J + (lA(P) + lA(Q)) % 2))) if ixA(J, P, Q) <= ixA(J, R, S) else 0
@table(nG, wA)
def zfM0(g: Nat, j: Nat) -> Real:
    return xzfM0(gk(g) // 2, pA(gk(g), j), qA(gk(g), j), gp(g), gq(g)) if j < mA(gk(g)) else 0
def xzfM1(J: Nat, P: Nat, Q: Nat, R: Nat, S: Nat) -> Real:
    return sum(zfc2(gi(J, P, Q), i) * zfc2(gi(J, R, S), i) for i in range(mA(2 * J + (lA(P) + lA(Q)) % 2))) if ixA(J, P, Q) <= ixA(J, R, S) else 0
@table(nG, wA)
def zfM1(g: Nat, j: Nat) -> Real:
    return xzfM1(gk(g) // 2, pA(gk(g), j), qA(gk(g), j), gp(g), gq(g)) if j < mA(gk(g)) else 0
def xzfCC(J: Nat, P: Nat, Q: Nat, R: Nat, S: Nat) -> Real:
    return sum(zfc(gi(J, P, Q), i) * zfc(gi(J, R, S), i) for i in range(mA(2 * J + (lA(P) + lA(Q)) % 2))) if ixA(J, P, Q) <= ixA(J, R, S) else 0
@table(nG, wA)
def zfCC(g: Nat, j: Nat) -> Real:
    return xzfCC(gk(g) // 2, pA(gk(g), j), qA(gk(g), j), gp(g), gq(g)) if j < mA(gk(g)) else 0
def xzfB(J: Nat, P: Nat, Q: Nat, R: Nat, S: Nat) -> Real:
    return ((zfA1(gi(J, R, S), ixA(J, P, Q)) if ixA(J, P, Q) <= ixA(J, R, S) else zfA1(gi(J, P, Q), ixA(J, R, S))) + (zfM1(gi(J, R, S), ixA(J, P, Q)) if ixA(J, P, Q) <= ixA(J, R, S) else zfM1(gi(J, P, Q), ixA(J, R, S))))
@table(nG, wA)
def zfB(g: Nat, j: Nat) -> Real:
    return xzfB(gk(g) // 2, pA(gk(g), j), qA(gk(g), j), gp(g), gq(g)) if j < mA(gk(g)) else 0
def xzfA(J: Nat, P: Nat, Q: Nat, R: Nat, S: Nat) -> Real:
    return (((zfA0(gi(J, R, S), ixA(J, P, Q)) if ixA(J, P, Q) <= ixA(J, R, S) else zfA0(gi(J, P, Q), ixA(J, R, S))) + ((2) * (zfM0(gi(J, R, S), ixA(J, P, Q)) if ixA(J, P, Q) <= ixA(J, R, S) else zfM0(gi(J, P, Q), ixA(J, R, S))))) - ((1 / 2) * (zfB(gi(J, R, S), ixA(J, P, Q)))))
@table(nG, wA)
def zfA(g: Nat, j: Nat) -> Real:
    return xzfA(gk(g) // 2, pA(gk(g), j), qA(gk(g), j), gp(g), gq(g)) if j < mA(gk(g)) else 0
def xzfR(J: Nat, P: Nat, Q: Nat, R: Nat, S: Nat) -> Real:
    return ((zW(gi(J, R, S), ixA(J, P, Q))) - (((((zfTQ(gi(J, R, S), ixA(J, P, Q)) if ixA(J, P, Q) <= ixA(J, R, S) else zfTQ(gi(J, P, Q), ixA(J, R, S))) + ((sum(sj(lA(P), lA(Q), lA(R), lA(S), J, w49_) * ((zfA(gi(w49_, S, Q), ixA(w49_, P, R))) if (lA(Q) + lA(S) + w49_) % 2 == 0 else -(zfA(gi(w49_, S, Q), ixA(w49_, P, R)))) if (w49_ <= lA(P) + lA(R) and lA(P) <= lA(R) + w49_ and lA(R) <= lA(P) + w49_) and (w49_ <= lA(Q) + lA(S) and lA(Q) <= lA(S) + w49_ and lA(S) <= lA(Q) + w49_) else 0 for w49_ in range(11))) - ((sum(sj(lA(P), lA(Q), lA(S), lA(R), J, w50_) * ((zfB(gi(w50_, R, Q), ixA(w50_, P, S))) if (lA(Q) + lA(R) + w50_) % 2 == 0 else -(zfB(gi(w50_, R, Q), ixA(w50_, P, S)))) if (w50_ <= lA(P) + lA(S) and lA(P) <= lA(S) + w50_ and lA(S) <= lA(P) + w50_) and (w50_ <= lA(Q) + lA(R) and lA(Q) <= lA(R) + w50_ and lA(R) <= lA(Q) + w50_) else 0 for w50_ in range(11))) if (lA(R) + lA(S) + J) % 2 == 0 else -(sum(sj(lA(P), lA(Q), lA(S), lA(R), J, w51_) * ((zfB(gi(w51_, R, Q), ixA(w51_, P, S))) if (lA(Q) + lA(R) + w51_) % 2 == 0 else -(zfB(gi(w51_, R, Q), ixA(w51_, P, S)))) if (w51_ <= lA(P) + lA(S) and lA(P) <= lA(S) + w51_ and lA(S) <= lA(P) + w51_) and (w51_ <= lA(Q) + lA(R) and lA(Q) <= lA(R) + w51_ and lA(R) <= lA(Q) + w51_) else 0 for w51_ in range(11)))))) + (zfCC(gi(J, R, S), ixA(J, P, Q)) if ixA(J, P, Q) <= ixA(J, R, S) else zfCC(gi(J, P, Q), ixA(J, R, S)))) - ((zfXn(P, R)) * (real(1) if Q == S else real(0)) if lA(P) == lA(R) and lA(Q) == lA(S) else 0)) + ((2) * (sum(((zfu(w52_, P)) - (zfv(w52_, P))) * (zfc(gi(J, R, S), ixA(J, w52_, Q))) if lA(w52_) == lA(P) else 0 for w52_ in range(nA))))))
@table(nG, wA)
def zfR(g: Nat, j: Nat) -> Real:
    return xzfR(gk(g) // 2, pA(gk(g), j), qA(gk(g), j), gp(g), gq(g)) if j < mA(gk(g)) else 0
def yzfR(J: Nat, P: Nat, Q: Nat, R: Nat, S: Nat) -> Real:
    return ((zfR(gi(J, R, S), ixA(J, P, Q))) + ((zfR(gi(J, S, R), ixA(J, Q, P)))))
assert all(psd(mA(c), lambda i, j: yzfR(c // 2, pA(c, i), qA(c, i), pA(c, j), qA(c, j))) for c in range(22)) #@pzfR
@table(nA, nA)
def zftq(P: Nat, Q: Nat) -> Real:
    return (((sum(real(2 * w54_ + 1) / real(2 * lA(P) + 1) * ((zfTQ(gi(w54_, w53_, Q), ixA(w54_, P, w53_)) if ixA(w54_, P, w53_) <= ixA(w54_, w53_, Q) else zfTQ(gi(w54_, P, w53_), ixA(w54_, w53_, Q))) if (lA(Q) + lA(w53_) + w54_) % 2 == 0 else -(zfTQ(gi(w54_, w53_, Q), ixA(w54_, P, w53_)) if ixA(w54_, P, w53_) <= ixA(w54_, w53_, Q) else zfTQ(gi(w54_, P, w53_), ixA(w54_, w53_, Q)))) if (w54_ <= lA(P) + lA(w53_) and lA(P) <= lA(w53_) + w54_ and lA(w53_) <= lA(P) + w54_) else 0 for w53_ in range(nA) for w54_ in range(11))) + (sum(real(2 * w56_ + 1) / real(2 * lA(P) + 1) * (((zfTQ(gi(w56_, Q, w55_), ixA(w56_, w55_, P)) if ixA(w56_, w55_, P) <= ixA(w56_, Q, w55_) else zfTQ(gi(w56_, w55_, P), ixA(w56_, Q, w55_))) if (lA(w55_) + lA(Q) + w56_) % 2 == 0 else -(zfTQ(gi(w56_, Q, w55_), ixA(w56_, w55_, P)) if ixA(w56_, w55_, P) <= ixA(w56_, Q, w55_) else zfTQ(gi(w56_, w55_, P), ixA(w56_, Q, w55_))))) if (w56_ <= lA(P) + lA(w55_) and lA(P) <= lA(w55_) + w56_ and lA(w55_) <= lA(P) + w56_) else 0 for w55_ in range(nA) for w56_ in range(11)))) - ((2) * ((sum(real(2 * w58_ + 1) / real(2 * lA(P) + 1) * (zfTQ(gi(w58_, Q, w57_), ixA(w58_, P, w57_)) if ixA(w58_, P, w57_) <= ixA(w58_, Q, w57_) else zfTQ(gi(w58_, P, w57_), ixA(w58_, Q, w57_))) if (w58_ <= lA(P) + lA(w57_) and lA(P) <= lA(w57_) + w58_ and lA(w57_) <= lA(P) + w58_) else 0 for w57_ in range(nA) for w58_ in range(11))) + (sum(real(2 * w60_ + 1) / real(2 * lA(P) + 1) * ((zfTQ(gi(w60_, w59_, Q), ixA(w60_, w59_, P)) if ixA(w60_, w59_, P) <= ixA(w60_, w59_, Q) else zfTQ(gi(w60_, w59_, P), ixA(w60_, w59_, Q)))) if (w60_ <= lA(P) + lA(w59_) and lA(P) <= lA(w59_) + w60_ and lA(w59_) <= lA(P) + w60_) else 0 for w59_ in range(nA) for w60_ in range(11)))))) if lA(P) == lA(Q) else 0
@table(nA, nA)
def zft1(P: Nat, Q: Nat) -> Real:
    return (sum(real(2 * w62_ + 1) / real(2 * lA(P) + 1) * ((sum((zfx0(w63_, w61_)) * (sum(sj(lA(w63_), lA(P), lA(w61_), lA(Q), w62_, w64_) * (zfx(gi(w64_, P, Q), ixA(w64_, w63_, w61_))) if (w64_ <= lA(w63_) + lA(w61_) and lA(w63_) <= lA(w61_) + w64_ and lA(w61_) <= lA(w63_) + w64_) and (w64_ <= lA(P) + lA(Q) and lA(P) <= lA(Q) + w64_ and lA(Q) <= lA(P) + w64_) else 0 for w64_ in range(11))) if lA(w63_) == lA(w61_) else 0 for w63_ in range(nA)))) if (w62_ <= lA(P) + lA(w61_) and lA(P) <= lA(w61_) + w62_ and lA(w61_) <= lA(P) + w62_) else 0 for w61_ in range(nA) for w62_ in range(11))) if lA(P) == lA(Q) else 0
@table(nA, nA)
def zft2(P: Nat, Q: Nat) -> Real:
    return (sum(real(2 * w66_ + 1) / real(2 * lA(P) + 1) * ((sum((zfv(w67_, w65_)) * (sum(sj(lA(w67_), lA(P), lA(w65_), lA(Q), w66_, w68_) * (zfc1(gi(w68_, P, Q), ixA(w68_, w67_, w65_))) if (w68_ <= lA(w67_) + lA(w65_) and lA(w67_) <= lA(w65_) + w68_ and lA(w65_) <= lA(w67_) + w68_) and (w68_ <= lA(P) + lA(Q) and lA(P) <= lA(Q) + w68_ and lA(Q) <= lA(P) + w68_) else 0 for w68_ in range(11))) if lA(w67_) == lA(w65_) else 0 for w67_ in range(nA)))) if (w66_ <= lA(P) + lA(w65_) and lA(P) <= lA(w65_) + w66_ and lA(w65_) <= lA(P) + w66_) else 0 for w65_ in range(nA) for w66_ in range(11))) if lA(P) == lA(Q) else 0
@table(nA, nA)
def zft(P: Nat, Q: Nat) -> Real:
    return ((zh(P, Q)) - ((((((((((((zftq(P, Q)) + (sum(real(2 * w70_ + 1) / real(2 * lA(P) + 1) * ((zfA0(gi(w70_, w69_, Q), ixA(w70_, w69_, P)) if ixA(w70_, w69_, P) <= ixA(w70_, w69_, Q) else zfA0(gi(w70_, w69_, P), ixA(w70_, w69_, Q)))) if (w70_ <= lA(P) + lA(w69_) and lA(P) <= lA(w69_) + w70_ and lA(w69_) <= lA(P) + w70_) else 0 for w69_ in range(nA) for w70_ in range(11)))) + ((3 / 2) * (sum(real(2 * w72_ + 1) / real(2 * lA(P) + 1) * ((zfA1(gi(w72_, w71_, Q), ixA(w72_, w71_, P)) if ixA(w72_, w71_, P) <= ixA(w72_, w71_, Q) else zfA1(gi(w72_, w71_, P), ixA(w72_, w71_, Q)))) if (w72_ <= lA(P) + lA(w71_) and lA(P) <= lA(w71_) + w72_ and lA(w71_) <= lA(P) + w72_) else 0 for w71_ in range(nA) for w72_ in range(11))))) + (sum(real(2 * w74_ + 1) / real(2 * lA(P) + 1) * (zfM0(gi(w74_, Q, w73_), ixA(w74_, P, w73_)) if ixA(w74_, P, w73_) <= ixA(w74_, Q, w73_) else zfM0(gi(w74_, P, w73_), ixA(w74_, Q, w73_))) if (w74_ <= lA(P) + lA(w73_) and lA(P) <= lA(w73_) + w74_ and lA(w73_) <= lA(P) + w74_) else 0 for w73_ in range(nA) for w74_ in range(11)))) + ((3 / 4) * (sum(real(2 * w76_ + 1) / real(2 * lA(P) + 1) * (zfM1(gi(w76_, Q, w75_), ixA(w76_, P, w75_)) if ixA(w76_, P, w75_) <= ixA(w76_, Q, w75_) else zfM1(gi(w76_, P, w75_), ixA(w76_, Q, w75_))) if (w76_ <= lA(P) + lA(w75_) and lA(P) <= lA(w75_) + w76_ and lA(w75_) <= lA(P) + w76_) else 0 for w75_ in range(nA) for w76_ in range(11))))) + ((2) * (zft1(P, Q)))) + ((4) * (zft2(P, Q)))) + (sum((zfu(w77_, P)) * (zfu(w77_, Q)) if lA(w77_) == lA(P) else 0 for w77_ in range(nA)))) - (sum((zfv(w78_, P)) * (zfv(w78_, Q)) if lA(w78_) == lA(P) else 0 for w78_ in range(nA)))) + ((11) * (zfXn(P, Q)))) - ((zfl) * (real(1) if P == Q else real(0)))) - (sum((zfqg(w79_, P)) * (zfqg(w79_, Q)) if lA(w79_) == lA(P) else 0 for w79_ in range(nA))))) if lA(P) == lA(Q) else 0
@table(nA, nA)
def zfe(P: Nat, Q: Nat) -> Real:
    return ((((sum((zfx0(w80_, P)) * (zfx0(w80_, Q)) if lA(w80_) == lA(P) else 0 for w80_ in range(nA))) + ((2) * (sum((zfv(w81_, P)) * (zfv(w81_, Q)) if lA(w81_) == lA(P) else 0 for w81_ in range(nA))))) + ((2) * (sum((zfqg(w82_, P)) * (zfqg(w82_, Q)) if lA(w82_) == lA(P) else 0 for w82_ in range(nA))))) - (zftq(P, Q))) if lA(P) == lA(Q) else 0
assert psd(nA, lambda P, Q: zft(P, Q) if lA(P) == lA(Q) else 0) #@pzft
assert lowB <= show(-real(240) - sum(real(2 * lA(P) + 1) * zfe(P, P) for P in range(nA)) - 11 * zfl) #@zfE
assert 0 <= zfl #@pos

def dnS() -> Nat: ...
def dnO() -> Nat: ...
def dnX() -> Nat: ...
def uL(P: Nat) -> Nat: ...
def uS(p: Nat) -> Nat: ...
def uM(p: Nat) -> Nat: ...
def uU(p: Nat) -> Nat: ...
def uUl(u: Nat) -> Nat: ...
def uUm(u: Nat) -> Nat: ...
def uP(x: Nat) -> Nat: ...
def uQ(x: Nat) -> Nat: ...
def uX(P: Nat, Q: Nat) -> Nat: ...
def uNt(u: Nat, v: Nat) -> Nat: ...
def uMu(u: Nat, v: Nat, t: Nat) -> Nat: ...
def uNz(u: Nat, v: Nat, n: Nat) -> Nat: ...
def uC(P: Nat, n: Nat) -> Real: ...
unS = dnS()
unO = dnO()
unX = dnX()
@table(10)
def uO(l: Nat) -> Nat:
    return sum(1 if uL(P) < l else 0 for P in range(unS))
@table(10)
def uN(l: Nat) -> Nat:
    return sum(1 if uL(P) == l else 0 for P in range(unS))
assert all(uL(uO(uL(P)) + i) == uL(P) for P in range(unS) for i in range(uN(uL(P)))) #@sh
assert all(uS(p) < unS and uL(uS(p)) < 10 and uM(p) < 2 * uL(uS(p)) + 1 and uU(p) < 100 and uUl(uU(p)) == uL(uS(p)) and uUm(uU(p)) == uM(p) for p in range(unO)) #@orb
assert all(uS(p) != uS(q) or uM(p) != uM(q) or p == q for p in range(unO) for q in range(unO)) #@inj
assert all((uP(uX(P, Q)) == P and uQ(uX(P, Q)) == Q) or (uP(uX(P, Q)) == Q and uQ(uX(P, Q)) == P) for P in range(unS) for Q in range(unS)) #@pr
@table(200)
def um(n: Nat) -> Real:
    return factorial(n) / real(56) ** (n + 1)
@table(200)
def um2(n: Nat) -> Real:
    return factorial(n) / real(112) ** (n + 1)
@table(95, 95)
def uA(a: Nat, n: Nat) -> Real:
    return (um2(a) if n == 0 else um2(a + n) + real(n) * uA(a, n - 1)) / 56
@table(20, 73, 73)
def uR0(k: Nat, n: Nat, m: Nat) -> Real:
    return 4 * pi / (2 * real(k) + 1) * (um(n + 2 + k) * um(m + 1 - k) - uA(m + 1 - k, n + 2 + k) + uA(m + 2 + k, n + 1 - k))
@table(unS, 37)
def uar(P: Nat, i: Nat) -> Real:
    return sum(uC(P, n) * choose(n + 2 * uL(P) + 2, i + 2 * uL(P) + 2) for n in range(37)) * (0 - real(56)) ** i / factorial(i)
@table(10, 16, 16)
def uG(l: Nat, i: Nat, j: Nat) -> Real:
    return sum(uar(uO(l) + i, m) * uar(uO(l) + j, n) * um(2 * l + m + n + 2) for m in range(37 - l) for n in range(37 - l)) if i < uN(l) and j < uN(l) else 0
def ua(P: Nat, i: Nat) -> Real:
    return 1 if uO(uL(P)) + i == P else 0
@table(unS, 16)
def ug(P: Nat, k: Nat) -> Real:
    return ua(P, k) - sum(sum(ua(P, i) * ug(Q, j) * uG(uL(P), i, j) for i in range(uN(uL(P))) for j in range(uN(uL(P)))) / sum(ug(Q, i) * ug(Q, j) * uG(uL(P), i, j) for i in range(uN(uL(P))) for j in range(uN(uL(P)))) * ug(Q, k) if uL(Q) == uL(P) else 0 for Q in range(P))
@table(unS)
def un2(P: Nat) -> Real:
    return sum(ug(P, i) * ug(P, j) * uG(uL(P), i, j) for i in range(uN(uL(P))) for j in range(uN(uL(P))))
assert all(0 < un2(P) for P in range(unS)) #@pos
@table(unS, 16)
def ugn(P: Nat, i: Nat) -> Real:
    return ug(P, i) / sqrt(un2(P))
@table(unS, unS)
def uhr(P: Nat, Q: Nat) -> Real:
    return sum(uar(P, m) * uar(Q, n) * (real(m) * real(n) / 2 * um(2 * uL(P) + m + n) - (14 * real(m) + 14 * real(n) + 28) * um(2 * uL(P) + m + n + 1) + 392 * um(2 * uL(P) + m + n + 2)) for m in range(37 - uL(P)) for n in range(37 - uL(P)))
@table(unS, unS)
def uh(P: Nat, Q: Nat) -> Real:
    return sum(ugn(P, i) * ugn(Q, j) * uhr(uO(uL(P)) + i, uO(uL(Q)) + j) for i in range(uN(uL(P))) for j in range(uN(uL(Q)))) / 11
@table(unS, unS, 73)
def udr(P: Nat, Q: Nat, k: Nat) -> Real:
    return sum(uar(P, m) * uar(Q, n) if uL(P) + m + (uL(Q) + n) == k else 0 for m in range(37 - uL(P)) for n in range(37 - uL(Q)))
@table(unS, unS, 10, 73)
def uTr(P: Nat, Q: Nat, k: Nat, n: Nat) -> Real:
    return sum(udr(P, Q, m) * uR0(2 * k + (uL(P) + uL(Q)) % 2, n, m) for m in range(73))
@table(unX, 73)
def ud(x: Nat, n: Nat) -> Real:
    return sum(ugn(uP(x), i) * sum(ugn(uQ(x), j) * udr(uO(uL(uP(x))) + i, uO(uL(uQ(x))) + j, n) for j in range(uN(uL(uQ(x))))) for i in range(uN(uL(uP(x)))))
@table(unX, 20)
def ukv(x: Nat, k: Nat) -> Nat:
    return 1 if k <= uL(uP(x)) + uL(uQ(x)) and uL(uP(x)) <= uL(uQ(x)) + k and uL(uQ(x)) <= uL(uP(x)) + k and (uL(uP(x)) + uL(uQ(x)) + k) % 2 == 0 else 0
def ukk(x: Nat, k: Nat) -> Nat:
    return 2 * k + (uL(uP(x)) + uL(uQ(x))) % 2
@table(unX, 10, 73)
def uT(x: Nat, k: Nat, n: Nat) -> Real:
    return sum(ugn(uP(x), i) * sum(ugn(uQ(x), j) * uTr(uO(uL(uP(x))) + i, uO(uL(uQ(x))) + j, k, n) for j in range(uN(uL(uQ(x))))) for i in range(uN(uL(uP(x))))) if ukv(x, ukk(x, k)) == 1 else 0
@table(unX, unX, 10)
def uRt(x: Nat, y: Nat, k: Nat) -> Real:
    return sum(ud(y, n) * uT(x, k, n) for n in range(73)) if ukv(x, ukk(x, k)) == 1 and ukv(y, ukk(x, k)) == 1 else 0
def uGa(a: Nat, b: Nat, c: Nat, i: Nat, j: Nat, k: Nat) -> Real:
    return az(a, b, c, i, j, k) * pol(a, b, c, am(a, i), am(b, j), am(a, i) + am(b, j)) if am(c, k) == am(a, i) + am(b, j) else az(a, b, c, i, j, k) * pol(a, b, c, am(a, i), am(b, j), am(am(a, i), am(b, j))) if am(c, k) == am(am(a, i), am(b, j)) else 0
@table(100, 100, 37, 19)
def uGx(u: Nat, v: Nat, n: Nat, k: Nat) -> Real:
    return uGa(uUl(u), uUl(v), k, uUm(u), uUm(v), n + k - 18) if 18 <= n + k and n <= 18 + k else 0
assert all((uNz(u, v, n) == 0 and all(uGx(u, v, n, k) == 0 for k in range(19))) or (uNz(u, v, n) != 0 and sum(1 if uMu(u, v, t) == n else 0 for t in range(uNt(u, v))) == 1) for u in range(100) for v in range(100) for n in range(37)) #@nz
assert all(uMu(u, v, t) < 37 for u in range(100) for v in range(100) for t in range(uNt(u, v))) #@mu
def uks(x: Nat, y: Nat, u: Nat, v: Nat, w: Nat, z: Nat, n: Nat, a: Nat, b: Nat) -> Real:
    return sum(uRt(x, y, (b - 2 * j) // 2) * (uGx(u, v, n, b - 2 * j) * uGx(w, z, n, b - 2 * j)) for j in range((b + 2 - a) // 2))
def ue(p: Nat, q: Nat, r: Nat, s: Nat) -> Real:
    return sum(0 if uNz(uU(r), uU(s), uMu(uU(p), uU(q), t)) == 0 else uks(uX(uS(p), uS(q)), uX(uS(r), uS(s)), uU(p), uU(q), uU(r), uU(s), uMu(uU(p), uU(q), t), max(am(uL(uS(p)), uL(uS(q))), am(uL(uS(r)), uL(uS(s)))), min(uL(uS(p)) + uL(uS(q)), uL(uS(r)) + uL(uS(s)))) for t in range(uNt(uU(p), uU(q))))
def u1(p: Nat, q: Nat) -> Real:
    return uh(uS(p), uS(q)) if uL(uS(p)) == uL(uS(q)) and uM(p) == uM(q) else 0

def dnD() -> Nat: ...
def yDt(i: Nat, D: Nat) -> Nat: ...
def yC(D: Nat) -> Real: ...
def yH(p: Nat) -> Nat: ...
def yIJ(t: Nat) -> Nat: ...
ynD = dnD()
ynE = ynD * 66
@table(ynD, 12)
def yD(D: Nat, i: Nat) -> Nat:
    return yDt(i, D)
assert all(all(yD(D, i) < yD(D, i + 1) for i in range(11)) and all(yD(D, i) < 2 * unO for i in range(12)) and sum(yD(D, i) % 2 for i in range(12)) == 6 for D in range(ynD)) #@det
def ydl(i: Nat, t: Nat) -> Nat:
    return t if t < i else t + 1
def yK(e: Nat, t: Nat) -> Nat:
    return yD(e // 256, ydl(e % 16, ydl(e // 16 % 16, t)))
def ykey(e: Nat) -> Nat:
    return sum(yH(yK(e, t)) for t in range(10)) % 34359738368
@table(ynE)
def ys0(a: Nat) -> Nat:
    return ykey(a // 66 * 256 + yIJ(a % 66)) * 268435456 + (a // 66 * 256 + yIJ(a % 66))
# not stored
def ys1(a: Nat) -> Nat:
    k = a % 2
    b = a - k
    m = min(1, ynE - (b + 1))
    i1 = k - m
    j = min(k, 1)
    i0 = i1 + 1 if i1 + 1 <= j and ys0(b + i1 + 0) < ys0(a + 0 - i1) else i1
    i = i0
    return ys0(b + i) if m + i <= k else ys0(a) if i == 1 else min(ys0(b + i), ys0(a + 1 - i))
# Left out here: 575 repetitive lines, which define ys2, ys3, ys4, ys5, ys6, ys7, ys8, ys9, ys10, ys11, ys12, ys13 and more.

def ye(a: Nat) -> Nat:
    return ys26(a) % 268435456
def yk(a: Nat) -> Nat:
    return ys26(a) // 268435456
@table(ynE)
def yw(a: Nat) -> Nat:
    i19 = 0
    i18 = i19 + 262144 if i19 + 262144 <= a and yk(a - i19 - 262144) == yk(a) else i19
    i17 = i18 + 131072 if i18 + 131072 <= a and yk(a - i18 - 131072) == yk(a) else i18
    i16 = i17 + 65536 if i17 + 65536 <= a and yk(a - i17 - 65536) == yk(a) else i17
    i15 = i16 + 32768 if i16 + 32768 <= a and yk(a - i16 - 32768) == yk(a) else i16
    i14 = i15 + 16384 if i15 + 16384 <= a and yk(a - i15 - 16384) == yk(a) else i15
    i13 = i14 + 8192 if i14 + 8192 <= a and yk(a - i14 - 8192) == yk(a) else i14
    … (12 more lines like those above)
    i0 = i1 + 1 if i1 + 1 <= a and yk(a - i1 - 1) == yk(a) else i1
    return i0
assert all(yk(a) < yk(a + 1) or (yk(a) == yk(a + 1) and ye(a) < ye(a + 1)) for a in range(ynE - 1)) #@srt
assert all((ye(a) // 256 < ynD and ye(a) % 16 < 12 and ye(a) // 16 % 16 < ye(a) % 16) and yk(a) == ykey(ye(a)) and yw(a) <= a and (yw(a) == a or yk(a - yw(a) - 1) < yk(a)) for a in range(ynE)) #@ent
def yg(p: Nat, q: Nat, r: Nat, s: Nat) -> Real:
    return ((ue(p // 2, q // 2, r // 2, s // 2) + (u1(p // 2, q // 2) if r == s else 0) + (u1(r // 2, s // 2) if p == q else 0)) if p == q or r == s else ue(p // 2, q // 2, r // 2, s // 2)) if p % 2 == q % 2 and r % 2 == s % 2 else 0
def yp1(e: Nat) -> Nat:
    return yD(e // 256, e % 16)
def yp2(e: Nat) -> Nat:
    return yD(e // 256, e // 16 % 16)
def yW(e: Nat, f: Nat) -> Real:
    return yg(yp1(e), yp1(f), yp2(e), yp2(f)) - yg(yp1(e), yp2(f), yp2(e), yp1(f))
@table(ynD, 2)
def yc(D: Nat, s: Nat) -> Real:
    return yC(D) * (-1) ** s
def ysg(e: Nat) -> Nat:
    return (e % 16 + e // 16 % 16) % 2
def ysame(e: Nat, f: Nat) -> Nat:
    return 1 if sum(0 if yK(e, t) == yK(f, t) else 1 for t in range(10)) == 0 else 0
def yov(e: Nat, f: Nat) -> Nat:
    return 1 if (yp1(e) == yp1(f) and yp2(e) == yp2(f)) or (yp1(e) == yp2(f) and yp2(e) == yp1(f)) else 0
assert all(yov(ye(a), ye(a - 1 - t)) == 0 or ysame(ye(a), ye(a - 1 - t)) == 0 for a in range(ynE) for t in range(yw(a))) #@dis
yN = sum(yc(ye(a) // 256, ysg(ye(a))) * yc(ye(a) // 256, ysg(ye(a))) for a in range(ynE)) / 66
yE = sum(yc(ye(a) // 256, ysg(ye(a))) * (yc(ye(a) // 256, ysg(ye(a))) * yW(ye(a), ye(a)) + 2 * sum(yc(ye(a - 1 - t) // 256, ysg(ye(a - 1 - t))) * yW(ye(a), ye(a - 1 - t)) if ysame(ye(a), ye(a - 1 - t)) == 1 else 0 for t in range(yw(a)))) for a in range(ynE))
upB = -1381.398403
assert 0 < yN and show(yE / yN) < upB #@up
```

The certificate's arrays, by value or by size: dnS = 69; dnO = 513; dnX = 2415; uL: 69; uS: 513; uM: 513; uC: 69 × 37; uP: 2415; uQ: 2415; uX: 69 × 69; uNt: 100 × 100; uMu: 100 × 100 × 2; uNz: 100 × 100 × 37; uU: 513; uUl: 100; uUm: 100; dnD = 146968; yDt: 12 × 146968; yC: 146968; yH: 2048; yIJ: 66; mA = [275, 0, 175, 432, 481, 252, 260, 452, 376, 226, 157, 266, 157, 84, 40, 84, 40, 16, 4, 16, 4, 0]; pA: 22 × 481; qA: 22 × 481; ixA: 11 × 37 × 37; lK: 343; nnK: 343; izK: 19 × 73; dnK = 343; lB: 380; nnB: 380; izB: 19 × 73; dnB = 380; lC: 928; nnC: 928; izC: 19 × 73; dnC = 928; mK: 22; pK: 22 × 2574; qK: 22 × 2574; ixK: 11 × 343 × 37; dnA = 37; dnG = 3797; dwA = 481; dwK = 2574; dnT = 101; lA = [0, 0, 0, 0, 0, 0, 0, 0, 0, 0, 1, 1, 1, 1, 1, 1, 1, 1, 1, 2, 2, 2, 2, 2, 2, 2, 3, 3, 3, 3, 3, 4, 4, 4, 4, 5, 5]; gi: 11 × 37 × 37; gk: 3797; gp: 3797; gq: 3797; cK = [28, 27, 27, 27, 26, 26, 26, 24, 22, 20, 18, 16, 14, 12, 10, 8, 6, 4, 2]; rt: 37 × 6; tR: 101; ti: 101; isI = [1, 1, 1, 0, 0, 0, 0, 0, 0, 0, 1, 1, 0, 0, 0, 0, 0, 0, 0, 0, 0, 0, 0, 0, 0, 0, 0, 0, 0, 0, 0, 0, 0, 0, 0, 0, 0]; dwt: 37; ptc: 37 × 22; pcr: 37 × 25; rfc: 343 × 38; gmc: 380 × 35; hAd: 37 × 37; bmd: 343 × 37; zsxB: 3 × 27991; zsxN = 3; zsxS: 3797; zsxO: 3798; zsyB: 3 × 27829; zsyN = 3; zsyS: 3797; zsyO: 3798; zsn: 37 × 37; zexB: 5 × 29516; zexN = 5; zexS: 3797; zexO: 3798; zeyB: 5 × 26617; zeyN = 5; zeyS: 3797; zeyO: 3798; ….

The calls to `show` printed:

```text
[2.586650273654380563367604e-8 +/- 4.19e-33]
[-1381.426380846727694000026 +/- 1.61e-22]
[-1381.070438010430981338946 +/- 2.05e-22]
[-1381.398405683111978342641 +/- 1.16e-22]
```

## Proof

Comments that start with `-->` or `/->` are Lean's own output: what is new in the first goal and its hypotheses before the next tactic, apart from very long entries. In them, … is a subterm that hasn't changed since that goal or hypothesis was last shown.

```lean
-- Left out here: 1101 repetitive declarations (Config, unit, unitOf, …, F1).
section
open MeasureTheory
noncomputable section
namespace Ni
open Finset

def δ {ι : Type*} [DecidableEq ι] (i j : ι) : ℝ := if i = j then 1 else 0
section
variable {ι : Type*}
@[simp] theorem δ_self [DecidableEq ι] (i : ι) : δ i i = 1 := by simp [δ]
theorem δ_comm [DecidableEq ι] (i j : ι) : δ i j = δ j i := by simp [δ, eq_comm]
theorem δ_ne [DecidableEq ι] {i j : ι} (h : i ≠ j) : δ i j = 0 := by simp [δ, h]
theorem sum_δ₁ [Fintype ι] [DecidableEq ι] (j : ι) (f : ι → ℝ) : ∑ i, δ i j * f i = f j := by simp [δ]
theorem sum_δ₂ [Fintype ι] [DecidableEq ι] (j : ι) (f : ι → ℝ) : ∑ i, δ j i * f i = f j := by simp [δ]
theorem sum_ext (s : Finset ι) (f g : ι → ℝ) (h : ∀ i, f i = g i) : ∑ i ∈ s, f i = ∑ i ∈ s, g i :=
  sum_congr rfl fun i _ => h i
theorem sum_pull (s : Finset ι) (f g : ι → ℝ) (c : ℝ) (h : ∀ i, f i = c * g i) :
    ∑ i ∈ s, f i = c * ∑ i ∈ s, g i := by simp only [h, mul_sum]
theorem sum_swap {κ : Type*} (s : Finset ι) (t : Finset κ) (f : ι → κ → ℝ) :
    ∑ i ∈ s, ∑ j ∈ t, f i j = ∑ j ∈ t, ∑ i ∈ s, f i j := sum_comm
@[irreducible] def neg1 : ℝ := -1
theorem neg1_eq : neg1 = -1 := by unfold neg1; /-> ⊢ -1 = -1 -/ rfl
theorem ein_neg (a : ℝ) : -a = neg1 * a := by simp [neg1]
theorem ein_sub (a b : ℝ) : a - b = a + neg1 * b := by simp [neg1, sub_eq_add_neg]
end

namespace Ein
open Lean Meta
def mkS (o : List (Expr × Expr)) (b : Expr) : MetaM Expr :=
  o.foldrM (fun (x, S) b => do return mkApp S (← mkLambdaFVars #[x] b)) b
def under (o : List (Expr × Expr)) (a b h : Expr) : MetaM Expr := do
  let r ← o.foldrM (init := (a, b, h)) fun (x, S) (a, b, h) => do
    let f ← mkLambdaFVars #[x] a
    let g ← mkLambdaFVars #[x] b
    return (mkApp S f, mkApp S g, mkAppN (.const ``sum_ext [S.getAppFn.constLevels!.head!])
      #[S.getAppArgs[0]!, S.appArg!, f, g, ← mkLambdaFVars #[x] h])
  return r.2.2
def reorder (o : List (Expr × Expr)) (tgt : List (Expr × Expr)) (b : Expr) : MetaM Expr := do
  let mut o := o.toArray
  let mut h ← mkEqRefl (← mkS o.toList b)
  let rk := fun (x : Expr × Expr) => tgt.findIdx (·.1 == x.1)
  for _ in [0:o.size] do
    for j in [0:o.size - 1] do
      let x := o[j]!
      let y := o[j+1]!
      if rk y < rk x then
        let r ← mkS (o.toList.drop (j + 2)) b
        let p := mkAppN (.const ``sum_swap [x.2.getAppFn.constLevels!.head!, y.2.getAppFn.constLevels!.head!])
          #[x.2.getAppArgs[0]!, y.2.getAppArgs[0]!, x.2.appArg!, y.2.appArg!, ← mkLambdaFVars #[x.1, y.1] r]
        h ← mkEqTrans h (← under (o.toList.take j) (← mkS [x, y] r) (← mkS [y, x] r) p)
        o := (o.set! j y).set! (j + 1) x
  return h
def factors : Nat → Expr → List Expr
  | 0, e => [e]
  | n + 1, e => if e.isAppOfArity ``HMul.hMul 6 then factors n e.appFn!.appArg! ++ factors n e.appArg! else [e]
def mkP (l : List Expr) : MetaM Expr := do
  match l with
  | [] => mkNumeral (.const ``Real []) 1
  | a :: l => l.foldlM mkMul a
def byRing (a b : Expr) : MetaM Expr := do
  let g ← mkFreshExprMVar (← mkEq a b)
  Mathlib.Tactic.AtomM.run .reducible (Mathlib.Tactic.Ring.proveEq g.mvarId!)
  instantiateMVars g
def perms {α : Type} : List (Nat × α) → List (List (Nat × α))
  | [] => [[]]
  | a :: l => (perms l).flatMap fun p => (List.range' (p.countP (·.1 < a.1)) (p.countP (·.1 == a.1) + 1)).map fun i => p.take i ++ a :: p.drop i
def canon : Nat → List (Expr × Expr) → Expr → MetaM (Expr × Expr)
  | 0, _, _ => throwError "ein: fuel"
  | n + 1, o, b => do
    let dep := fun (e : Expr) => o.any fun x => e.containsFVar x.1.fvarId!
    if b.isAppOfArity ``Finset.sum 5 && !dep b.appFn! then
      withLocalDeclD `i b.getAppArgs[0]! fun x => canon n (o ++ [(x, b.appFn!)]) (b.appArg!.beta #[x])
    else
      let fs := factors 100 b
      for f in fs do
        if f.isAppOfArity ``δ 4 then
          for (x, y, nm) in [(f.appFn!.appArg!, f.appArg!, ``sum_δ₁), (f.appArg!, f.appFn!.appArg!, ``sum_δ₂)] do
            if let some v := o.find? (·.1 == x) then
              if !y.containsFVar x.fvarId! && v.2.appArg!.isAppOfArity ``Finset.univ 2 then
                let o' := o.filter (·.1 != x)
                let r ← mkP (fs.erase f)
                let b' ← mkMul f r
                let h1 ← reorder o (o' ++ [v]) b
                let h2 ← under (o' ++ [v]) b b' (← byRing b b')
                let F ← mkLambdaFVars #[x] r
                let h3 ← under o' (← mkS [v] b') (F.beta #[y]) (mkAppN (.const nm f.getAppFn.constLevels!)
                  #[f.getAppArgs[0]!, v.2.appArg!.appArg!, f.getAppArgs[1]!, y, F])
                let (e, h4) ← canon n o' (F.beta #[y])
                return (e, ← mkEqTrans h1 (← mkEqTrans h2 (← mkEqTrans h3 h4)))
      let (vs, cs) := fs.partition dep
      let key := fun (p : List (Expr × Expr)) (f : Expr) => (f.abstract (p.map (·.1)).toArray).hash.toNat
      let mut best := o
      let mut bk : Option (List Nat) := none
      let xs := (o.map (·.1)).toArray
      let sg := fun (x : Expr) => (vs.map fun f => (f.replaceFVars xs (xs.map fun y => mkRawNatLit (if y == x then 1 else 0))).hash.toNat).sum
      for p' in perms (o.map fun x => (sg x.1, x)) do
        let p := p'.map (·.2)
        let k := (vs.map (key p)).mergeSort
        if bk.all (fun k' => decide (k < k')) then
          best := p
          bk := some k
      let m ← mkP (vs.mergeSort fun a b => key best a ≤ key best b)
      let c ← mkP cs
      let h1 ← reorder o best b
      let r ← best.foldrM (init := (b, m, ← byRing b (← mkMul c m))) fun (x, S) (a, b, h) => do
        let f ← mkLambdaFVars #[x] a
        let g ← mkLambdaFVars #[x] b
        return (mkApp S f, mkApp S g, mkAppN (.const ``sum_pull [S.getAppFn.constLevels!.head!])
          #[S.getAppArgs[0]!, S.appArg!, f, g, c, ← mkLambdaFVars #[x] h])
      return (← mkMul c r.2.1, ← mkEqTrans h1 r.2.2)
end Ein

open Lean Meta in
simproc_decl einCanon (Finset.sum _ _) := fun e => do
  unless e.isAppOfArity ``Finset.sum 5 && e.getAppArgs[1]!.isConstOf ``Real do return .continue
  let (r, h) ← Ein.canon 100 [] (← instantiateMVars e)
  return .done { expr := r, proof? := some h }

set_option hygiene true in
macro "ein_nf" loc:(Lean.Parser.Tactic.location)? : tactic => `(tactic| (
  (try simp -implicitDefEqProofs (maxSteps := 10000000) only [mul_add, add_mul, Finset.mul_sum, Finset.sum_mul, Finset.sum_add_distrib, ein_neg, ein_sub, div_eq_mul_inv, pow_two] $[$loc]?) <;>
  (try simp +singlePass (maxSteps := 10000000) only [↓einCanon] $[$loc]?) <;> (try simp only [neg1_eq] $[$loc]?)))
macro "einsum" : tactic => `(tactic| (ein_nf <;> ring1))

abbrev T2 (α β : Type) := α → β → ℝ
abbrev T4 (α β γ ε : Type) := α → β → γ → ε → ℝ
abbrev TT (ι : Type) := T4 ι ι ι ι
section
variable {α β γ ε κ μ ι : Type} [Fintype α] [Fintype β] [Fintype γ] [Fintype ε] [Fintype κ] [Fintype μ] [Fintype ι]
def dot (A B : T4 α β γ ε) : ℝ := ∑ p, ∑ q, ∑ r, ∑ s, A p q r s * B p q r s
def dot2 (A B : T2 α β) : ℝ := ∑ p, ∑ q, A p q * B p q
def qf (G : T4 α β γ ε) (x : T2 α β) (y : T2 γ ε) : ℝ := ∑ p, ∑ q, ∑ r, ∑ s, x p q * y r s * G p q r s
def qf1 (g : T2 α β) (x : α → ℝ) (y : β → ℝ) : ℝ := ∑ p, ∑ q, x p * y q * g p q
def mm (A : T4 κ μ α β) (B : T4 κ μ γ ε) : T4 α β γ ε := fun p q r s => ∑ k, ∑ l, A k l p q * B k l r s
def mm2 (A : T2 κ α) (B : T2 κ β) : T2 α β := fun p q => ∑ k, A k p * B k q
def opS (A : T4 α β γ ε) : T4 α β ε γ := fun p q r s => A p q s r
def opX (A : T4 α β γ ε) : T4 α γ β ε := fun p q r s => A p r q s
def opT (A : T4 α β γ ε) : T4 γ ε α β := fun p q r s => A r s p q
def opW (A : T4 α β γ ε) : T4 β α ε γ := fun p q r s => A q p s r
def tr13 (A : T4 α β γ β) : T2 α γ := fun p r => ∑ q, A p q r q
def ct (v : T2 α β) (A : T4 α β γ ε) : T2 γ ε := fun r s => ∑ p, ∑ q, v p q * A p q r s
def leg (w : T2 κ α) (A : T4 κ β γ ε) : T4 α β γ ε := fun p q r s => ∑ k, w k p * A k q r s
def kron (a : T2 α γ) (b : T2 β ε) : T4 α β γ ε := fun p q r s => a p r * b q s
def diag [DecidableEq ι] (d : ι → ℝ) : T2 ι ι := fun p q => δ p q * d p

theorem dot_mm (A : T4 κ μ α β) (B : T4 κ μ γ ε) (G) : dot (mm A B) G = ∑ k, ∑ l, qf G (A k l) (B k l) := by
  simp only [dot, mm, qf]; /-> ⊢ ∑ p, ∑ q, ∑ r, ∑ s, (∑ k, ∑ l, A k l p q * B k l r s) * G p q r s = ∑ k, ∑ l, ∑ p, ∑ q, ∑ r, ∑ s, A k l p q * B k l r s * G p q r s -/ einsum
theorem dot2_mm2 (A : T2 κ α) (B : T2 κ β) (g) : dot2 (mm2 A B) g = ∑ k, qf1 g (A k) (B k) := by
  simp only [dot2, mm2, qf1]; /-> ⊢ ∑ p, ∑ q, (∑ k, A k p * B k q) * g p q = ∑ k, ∑ p, ∑ q, A k p * B k q * g p q -/ einsum
theorem dot_kron_δ [DecidableEq β] (a : T2 α γ) (G : T4 α β γ β) : dot (kron a δ) G = dot2 a (tr13 G) := by
  simp only [dot, dot2, kron, tr13]; /-> ⊢ ∑ p, ∑ q, ∑ r, ∑ s, a p r * δ q s * G p q r s = ∑ p, ∑ q, a p q * ∑ q_1, G p q_1 q q_1 -/ einsum
theorem dot_add (A B G : T4 α β γ ε) : dot (A + B) G = dot A G + dot B G := by
  simp only [dot, Pi.add_apply]; /-> ⊢ ∑ x, ∑ x_1, ∑ x_2, ∑ x_3, (A x x_1 x_2 x_3 + B x x_1 x_2 x_3) * G x x_1 x_2 x_3 = ∑ p, ∑ q, ∑ r, ∑ s, A p q r s * G p q r s + ∑ p, ∑ q, ∑ r, ∑ s, B p q r s * G p q r s -/ einsum
theorem dot_sub (A B G : T4 α β γ ε) : dot (A - B) G = dot A G - dot B G := by
  simp only [dot, Pi.sub_apply]; /-> ⊢ ∑ x, ∑ x_1, ∑ x_2, ∑ x_3, (A x x_1 x_2 x_3 - B x x_1 x_2 x_3) * G x x_1 x_2 x_3 = ∑ p, ∑ q, ∑ r, ∑ s, A p q r s * G p q r s - ∑ p, ∑ q, ∑ r, ∑ s, B p q r s * G p q r s -/ einsum
theorem dot_smul (c : ℝ) (A G : T4 α β γ ε) : dot (c • A) G = c * dot A G := by
  simp only [dot, Pi.smul_apply, smul_eq_mul]; /-> ⊢ ∑ x, ∑ x_1, ∑ x_2, ∑ x_3, c * A x x_1 x_2 x_3 * G x x_1 x_2 x_3 = c * ∑ p, ∑ q, ∑ r, ∑ s, A p q r s * G p q r s -/ einsum
theorem dot2_add (A B G : T2 α β) : dot2 (A + B) G = dot2 A G + dot2 B G := by
  simp only [dot2, Pi.add_apply]; /-> ⊢ ∑ x, ∑ x_1, (A x x_1 + B x x_1) * G x x_1 = ∑ p, ∑ q, A p q * G p q + ∑ p, ∑ q, B p q * G p q -/ einsum
theorem dot2_sub (A B G : T2 α β) : dot2 (A - B) G = dot2 A G - dot2 B G := by
  simp only [dot2, Pi.sub_apply]; /-> ⊢ ∑ x, ∑ x_1, (A x x_1 - B x x_1) * G x x_1 = ∑ p, ∑ q, A p q * G p q - ∑ p, ∑ q, B p q * G p q -/ einsum
theorem dot2_smul (c : ℝ) (A G : T2 α β) : dot2 (c • A) G = c * dot2 A G := by
  simp only [dot2, Pi.smul_apply, smul_eq_mul]; /-> ⊢ ∑ x, ∑ x_1, c * A x x_1 * G x x_1 = c * ∑ p, ∑ q, A p q * G p q -/ einsum
end
end Ni
end
end

-- Module HInt
section
open MeasureTheory
set_option maxRecDepth 10000
set_option maxHeartbeats 800000
noncomputable section
namespace Ni
open Finset
structure HasInt {α : Type} [MeasurableSpace α] (μ : Measure α) (f : α → ℝ) (a : ℝ) : Prop where
  i : Integrable f μ
  e : ∫ x, f x ∂μ = a
namespace HasInt
variable {α κ : Type} [MeasurableSpace α] {μ : Measure α} {f g : α → ℝ} {a b : ℝ}
theorem of (h : Integrable f μ) : HasInt μ f (∫ x, f x ∂μ) := ⟨h, rfl⟩
theorem add (hf : HasInt μ f a) (hg : HasInt μ g b) : HasInt μ (fun x => f x + g x) (a + b) := ⟨hf.i.add hg.i, by rw [integral_add hf.i hg.i, hf.e, hg.e]⟩
theorem sub (hf : HasInt μ f a) (hg : HasInt μ g b) : HasInt μ (fun x => f x - g x) (a - b) := ⟨hf.i.sub hg.i, by rw [integral_sub hf.i hg.i, hf.e, hg.e]⟩
theorem mul (hf : HasInt μ f a) (c : ℝ) : HasInt μ (fun x => c * f x) (c * a) := ⟨hf.i.const_mul c, by rw [integral_const_mul, hf.e]⟩
theorem sum (s : Finset κ) {f : κ → α → ℝ} {a : κ → ℝ} (h : ∀ k, HasInt μ (f k) (a k)) : HasInt μ (fun x => ∑ k ∈ s, f k x) (∑ k ∈ s, a k) :=
  ⟨integrable_finset_sum _ fun k _ => (h k).i, by rw [integral_finset_sum _ fun k _ => (h k).i]; /-> ⊢ ∑ i ∈ s, ∫ (a : α), f i a ∂μ = ∑ k ∈ s, a k -/ exact sum_congr rfl fun k _ => (h k).e⟩
theorem congr (hf : HasInt μ f a) (h : ∀ x, f x = g x) (e : a = b) : HasInt μ g b := by rwa [← e, ← funext h]
theorem le (hf : HasInt μ f a) (hg : HasInt μ g b) (h : ∀ x, f x ≤ g x) : a ≤ b := by rw [← hf.e, ← hg.e]; /-> ⊢ ∫ (x : α), f x ∂μ ≤ ∫ (x : α), g x ∂μ -/ exact integral_mono hf.i hg.i h
end HasInt
end Ni
end
end

-- Module Pol
section
open MeasureTheory
set_option maxRecDepth 10000
set_option maxHeartbeats 800000
noncomputable section
namespace Ni
open Finset QM QM.Harmonic Real

def IsP (d : ℕ) (f : ℝ → ℝ) : Prop := ∃ F : Polynomial ℝ, F.natDegree ≤ d ∧ ∀ x, f x = F.eval x
namespace IsP
variable {d e : ℕ} {f g : ℝ → ℝ}
theorem const (c : ℝ) : IsP d fun _ => c := ⟨.C c, by simp, by simp⟩
theorem X : IsP 1 fun x => x := ⟨.X, by simp, by simp⟩
theorem mono (h : IsP d f) (l : d ≤ e) : IsP e f := let ⟨F, a, b⟩ := h; ⟨F, a.trans l, b⟩
theorem congr (h : IsP d f) (l : ∀ x, f x = g x) : IsP d g := funext l ▸ h
theorem add (h : IsP d f) (k : IsP d g) : IsP d fun x => f x + g x :=
  let ⟨F, a, b⟩ := h; let ⟨G, c, e⟩ := k; ⟨F + G, Polynomial.natDegree_add_le_of_degree_le a c, by simp [b, e]⟩
theorem mul (h : IsP d f) (k : IsP e g) : IsP (d + e) fun x => f x * g x :=
  let ⟨F, a, b⟩ := h; let ⟨G, c, e⟩ := k; ⟨F * G, Polynomial.natDegree_mul_le_of_le a c, by simp [b, e]⟩
theorem cmul (h : IsP d f) (c : ℝ) : IsP d fun x => c * f x := ((const (d := 0) c).mul h).mono (by omega)
theorem sub (h : IsP d f) (k : IsP d g) : IsP d fun x => f x - g x := (h.add (k.cmul (-1))).congr fun x => by ring
theorem sum {κ : Type} (s : Finset κ) {f : κ → ℝ → ℝ} (h : ∀ k ∈ s, IsP d (f k)) : IsP d fun x => ∑ k ∈ s, f k x := by
  classical
  induction s using Finset.induction_on with
  | empty => simpa using const 0
  | insert a s ha ih => simp only [sum_insert ha]; exact (h a (by simp)).add (ih fun k hk => h k (by simp [hk]))
theorem pow (h : IsP d f) (n : ℕ) : IsP (d * n) fun x => f x ^ n := by
  induction n with
  | zero => simpa using const 1
  | succ n ih => simpa [pow_succ, mul_add] using ih.mul h
theorem s : IsP 2 fun x => 1 - x ^ 2 := (const 1).sub (X.pow 2)
theorem v : IsP 1 fun x => 1 - x := (const 1).sub X
theorem u : IsP 1 fun x => 1 + x := (const 1).add X
theorem smooth (h : IsP d f) : ContDiff ℝ (⊤ : ℕ∞) f := by
  obtain ⟨F, -, b⟩ := h; rw [funext b]; simp only [Polynomial.eval_eq_sum_range]; /-> F : Polynomial ℝ;  b : ∀ (x : ℝ), f x = Polynomial.eval x F  ⊢ ContDiff ℝ ↑⊤ fun x => ∑ i ∈ range (F.natDegree + 1), F.coeff i * x ^ i -/ fun_prop
theorem cont (h : IsP d f) : Continuous f := h.smooth.continuous
/-- Induction over a family with a three-term recurrence. -/
theorem ind (h : IsP d f) {g : ℕ → ℝ → ℝ} (g0 : ∃ a, ∀ x, 1 = a * g 0 x)
    (g1 : ∀ j, ∃ a b, ∀ x, x * g j x = a * g (j + 1) x + b * g (j - 1) x) : ∃ c : ℕ → ℝ, ∀ x, f x = ∑ j ∈ range (d + 1), c j * g j x := by
  let V (d : ℕ) := Submodule.span ℝ (g '' (range (d + 1) : Finset ℕ))
  have m {j d} (h : j ≤ d) : g j ∈ V d := Submodule.subset_span ⟨j, by simp; omega, rfl⟩
  have k (n) : (fun x => x ^ n) ∈ V n := by
    induction n with
    --> ⊢ (fun x => x ^ 0) ∈ V 0
    | zero => obtain ⟨a, ha⟩ := g0; convert (V 0).smul_mem a (m le_rfl) using 1; ext x; /-> a : ℝ;  ha : ∀ (x : ℝ), 1 = a * g 0 x;  x : ℝ  ⊢ x ^ 0 = (a • g 0) x -/ simpa using ha x
    | succ n ih =>
      --> ih : (fun x => x ^ n) ∈ V n  ⊢ (fun x => x ^ (n + 1)) ∈ V (n + 1)
      have : V n ≤ (V (n + 1)).comap (LinearMap.mulLeft ℝ fun x => x) := Submodule.span_le.2 (by
        --> ⊢ g '' ↑(range (n + 1)) ⊆ ↑(Submodule.comap (LinearMap.mulLeft ℝ fun x => x) (V (n + 1)))
        rintro _ ⟨j, hj, rfl⟩
        --> j : ℕ;  hj : j ∈ ↑(range (n + 1))
        --> ⊢ g j ∈ ↑(Submodule.comap (LinearMap.mulLeft ℝ fun x => x) (V (n + 1)))
        have hj := mem_range.1 (mem_coe.1 hj)
        --> hj : j < n + 1
        obtain ⟨a, b, e⟩ := g1 j
        --> a b : ℝ;  e : ∀ (x : ℝ), x * g j x = a * g (j + 1) x + b * g (j - 1) x
        show (fun x => x * g j x) ∈ V (n + 1)
        rw [funext e]
        --> ⊢ (fun x => a * g (j + 1) x + b * g (j - 1) x) ∈ V (n + 1)
        exact (V _).add_mem ((V _).smul_mem a (m (j := j + 1) (by omega))) ((V _).smul_mem b (m (j := j - 1) (by omega))))
      simp only [_root_.pow_succ']; /-> ⊢ (fun x => x * x ^ n) ∈ V (n + 1) -/ exact this ih
  obtain ⟨F, a, b⟩ := h
  --> F : Polynomial ℝ;  a : F.natDegree ≤ d;  b : ∀ (x : ℝ), f x = Polynomial.eval x F
  have : f ∈ V d := by
    have e : f = ∑ n ∈ range (d + 1), F.coeff n • fun x : ℝ => x ^ n := by
      ext x; rw [b, Polynomial.eval_eq_sum_range' (Nat.lt_succ_of_le a)]; /-> x : ℝ  ⊢ ∑ i ∈ range d.succ, F.coeff i * x ^ i = (∑ n ∈ range (d + 1), F.coeff n • fun x => x ^ n) x -/ simp
    rw [e]
    --> ⊢ (∑ n ∈ range (d + 1), F.coeff n • fun x => x ^ n) ∈ V d
    exact (V d).sum_mem fun n hn => (V d).smul_mem _ (Submodule.span_mono (Set.image_mono (coe_subset.2 (range_mono (mem_range.1 hn)))) (k n))
  obtain ⟨c, hc⟩ := (Submodule.mem_span_image_finset_iff_exists_fun' ℝ).1 this
  --> c : ℕ → ℝ;  hc : ∑ i ∈ range (d + 1), c i • g i = f
  exact ⟨c, fun x => by simp [← hc]⟩
end IsP

def lP (m : ℕ) : ℕ → Polynomial ℝ
  | 0 => .C (∏ i ∈ range m, (2 * i + 1 : ℝ))
  | 1 => .C ((2 * m + 1) * ∏ i ∈ range m, (2 * i + 1 : ℝ)) * .X
  | j + 2 => .C ((2 * j + 2 * m + 3) / (j + 2) : ℝ) * .X * lP m (j + 1) - .C ((j + 2 * m + 1) / (j + 2) : ℝ) * lP m j
def lf (m j : ℕ) (x : ℝ) : ℝ := legendreFactor m x 1 j
theorem lf_rec (m j : ℕ) (x) : lf m (j + 2) x = ((2 * j + 2 * m + 3) * x * lf m (j + 1) x - (j + 2 * m + 1) * lf m j x) / (j + 2) := by
  simp [lf, legendreFactor]
theorem lf_one (m : ℕ) (x) : lf m 1 x = (2 * m + 1) * x * lf m 0 x := by simp [lf, legendreFactor]
theorem lf_zero (m : ℕ) (x) : lf m 0 x = ∏ i ∈ range m, (2 * i + 1 : ℝ) := by simp [lf, legendreFactor]
theorem lf_eq (m j x) : lf m j x = (lP m j).eval x := by
  induction j using Nat.twoStepInduction with
  --> ⊢ lf m 0 x = Polynomial.eval x (lP m 0)
  | zero => simp only [lf_zero, lP, Polynomial.eval_C]
  --> ⊢ lf m 1 x = Polynomial.eval x (lP m 1)
  | one => simp only [lf_one, lf_zero, lP, Polynomial.eval_C, Polynomial.eval_mul, Polynomial.eval_X]; /-> ⊢ (2 * ↑m + 1) * x * ∏ i ∈ range m, (2 * ↑i + 1) = ((2 * ↑m + 1) * ∏ i ∈ range m, (2 * ↑i + 1)) * x -/ ring
  --> a : lf m j x = Polynomial.eval x (lP m j);  b : lf m (j + 1) x = Polynomial.eval x (lP m (j + 1))
  --> ⊢ lf m (j + 2) x = Polynomial.eval x (lP m (j + 2))
  | more j a b => simp only [lf_rec, lP, Polynomial.eval_C, Polynomial.eval_mul, Polynomial.eval_X, Polynomial.eval_sub, ← a, ← b]; /-> ⊢ ((2 * ↑j + 2 * ↑m + 3) * x * lf m (j + 1) x - (↑j + 2 * ↑m + 1) * lf m j x) / (↑j + 2) = (2 * ↑j + 2 * ↑m + 3) / (↑j + 2) * x * lf m (j + 1) x - (↑j + 2 * ↑m + 1) / (↑j + 2) * lf m j x -/ ring
theorem lf_P (m j) : IsP j (lf m j) := by
  induction j using Nat.twoStepInduction with
  --> ⊢ IsP 0 (lf m 0)
  | zero => exact (IsP.const _).congr fun x => (lf_zero m x).symm
  --> ⊢ IsP 1 (lf m 1)
  | one => exact (IsP.X.cmul ((2 * m + 1) * lf m 0 0)).congr fun x => by simp only [lf_one, lf_zero]; /-> x : ℝ  ⊢ ((2 * ↑m + 1) * ∏ i ∈ range m, (2 * ↑i + 1)) * x = (2 * ↑m + 1) * x * ∏ i ∈ range m, (2 * ↑i + 1) -/ ring
  --> a : IsP j (lf m j);  b : IsP (j + 1) (lf m (j + 1))  ⊢ IsP (j + 2) (lf m (j + 2))
  | more j a b => exact ((((b.mul .X).cmul (2 * j + 2 * m + 3)).sub ((a.cmul (j + 2 * m + 1)).mono (by omega))).cmul (1 / (j + 2))).congr fun x => by rw [lf_rec]; /-> x : ℝ  ⊢ 1 / (↑j + 2) * ((2 * ↑j + 2 * ↑m + 3) * (lf m (j + 1) x * x) - (↑j + 2 * ↑m + 1) * lf m j x) = ((2 * ↑j + 2 * ↑m + 3) * x * lf m (j + 1) x - (↑j + 2 * ↑m + 1) * lf m j x) / (↑j + 2) -/ ring
@[fun_prop] theorem lf_cont (m j) : Continuous (lf m j) := (lf_P m j).cont
open Polynomial in
theorem lP_ode (m j : ℕ) (x : ℝ) : (1 - x ^ 2) * (lP m j).derivative.derivative.eval x = 2 * (m + 1) * x * (lP m j).derivative.eval x - j * (j + 2 * m + 1) * (lP m j).eval x := by
  have k (j : ℕ) (x : ℝ) : (lP m (j + 1)).derivative.eval x = x * (lP m j).derivative.eval x + (j + 2 * m + 1) * (lP m j).eval x ∧
      (lP m (j + 1)).eval x = ((j + 2 * m + 1) * x * (lP m j).eval x - (1 - x ^ 2) * (lP m j).derivative.eval x) / (j + 1) := by
    induction j with
    --> ⊢ eval x (derivative (lP m (0 + 1))) = x * eval x (derivative (lP m 0)) + (↑0 + 2 * ↑m + 1) * eval x (lP m 0) ∧ eval x (lP m (0 + 1)) = ((↑0 + 2 * ↑m + 1) * x * eval x (lP m 0) - (1 - x ^ 2) * eval x (derivative (lP m 0))) / (↑0 + 1)
    | zero => simp only [zero_add, lP]; generalize ∏ i ∈ range m, (2 * i + 1 : ℝ) = c; simp; /-> c : ℝ  ⊢ (2 * ↑m + 1) * c * x = (2 * ↑m + 1) * x * c -/ ring
    | succ j ih =>
      --> ih : eval x (derivative (lP m (j + 1))) = x * eval x (derivative (lP m j)) + (↑j + 2 * ↑m + 1) * eval x (lP m j) ∧ eval x (lP m (j + 1)) = ((↑j + 2 * ↑m + 1) * x * eval x (lP m j) - (1 - x ^ 2) * eval x (derivative (lP m j))) / (↑j + 1)
      --> ⊢ eval x (derivative (lP m (j + 1 + 1))) = x * eval x (derivative (lP m (j + 1))) + (↑(j + 1) + 2 * ↑m + 1) * eval x (lP m (j + 1)) ∧ eval x (lP m (j + 1 + 1)) = ((↑(j + 1) + 2 * ↑m + 1) * x * eval x (lP m (j + 1)) - (1 - x ^ 2) * eval x (derivative (lP m (j + 1)))) / (↑(j + 1) + 1)
      simp only [lP, derivative_sub, derivative_mul, derivative_C, derivative_X, eval_sub, eval_add, eval_mul, eval_C, eval_X, eval_zero, eval_one, ih.1, ih.2]
      push_cast; constructor <;> field_simp <;> ring
  have e : C (j + 1 : ℝ) * lP m (j + 1) = C (j + 2 * m + 1 : ℝ) * X * lP m j - (1 - X * X) * (lP m j).derivative :=
    Polynomial.funext fun x => by simp [(k j x).2]; /-> ⊢ (↑j + 1) * (((↑j + 2 * ↑m + 1) * x * eval x (lP m j) - (1 - x ^ 2) * eval x (derivative (lP m j))) / (↑j + 1)) = (↑j + 2 * ↑m + 1) * x * eval x (lP m j) - (1 - x * x) * eval x (derivative (lP m j)) -/ field_simp
  have := congrArg (fun p : ℝ[X] => p.derivative.eval x) e
  --> this : eval x (derivative (C (↑j + 1) * lP m (j + 1))) = eval x (derivative (C (↑j + 2 * ↑m + 1) * X * lP m j - (1 - X * X) * derivative (lP m j)))
  simp [(k j x).1] at this
  --> this : (↑j + 1) * (x * eval x (derivative (lP m j)) + (↑j + 2 * ↑m + 1) * eval x (lP m j)) = (↑j + 2 * ↑m + 1) * eval x (lP m j) + (↑j + 2 * ↑m + 1) * x * eval x (derivative (lP m j)) - ((-x + -x) * eval x (derivative (lP m j)) + (1 - x * x) * eval x (derivative (derivative (lP m j))))
  linear_combination this

theorem int_cos {f : ℝ → ℝ} (hf : Continuous f) : ∫ θ in 0..π, sin θ * f (cos θ) = ∫ x in (-1)..1, f x := by
  have := intervalIntegral.integral_comp_mul_deriv (a := 0) (b := π) (fun x _ => hasDerivAt_cos x) (by fun_prop) hf
  rw [intervalIntegral.integral_symm 1]; simp at this; rw [← this]; simp [mul_comm]

def nc (m j : ℕ) : ℝ := √((2 * j + 2 * m + 1) * j.factorial / (2 * (j + 2 * m).factorial))
def NP (m j : ℕ) (x : ℝ) : ℝ := nc m j * lf m j x
theorem nc_pos (m j) : 0 < nc m j := by unfold nc; /-> ⊢ 0 < √((2 * ↑j + 2 * ↑m + 1) * ↑j.factorial / (2 * ↑(j + 2 * m).factorial)) -/ positivity
theorem NP_P (m j) : IsP j (NP m j) := (lf_P m j).cmul _
@[fun_prop] theorem NP_cont (m j) : Continuous (NP m j) := (NP_P m j).cont
def tn (m : ℤ) : ℝ := √(1 / ((if m = 0 then 2 else 1) * π))
theorem norm_dir (θ φ) : ‖direction θ φ‖ = 1 := by
  rw [EuclideanSpace.norm_eq, Real.sqrt_eq_one]; simp [direction, Fin.sum_univ_three, mul_pow, ← mul_add]
theorem sh_dir (m : ℤ) (j : ℕ) (θ φ) : solidHarmonic (m.natAbs + j) m (direction θ φ) = sin θ ^ m.natAbs * NP m.natAbs j (cos θ) * (tn m * trig m φ) := by
  have : scale (m.natAbs + j) m = nc m.natAbs j * tn m := by
    rw [nc, tn, ← sqrt_mul (by positivity), scale, Nat.add_sub_cancel_left, show m.natAbs + j + m.natAbs = j + 2 * m.natAbs by ring, Nat.cast_add]
    --> ⊢ √((2 * (↑m.natAbs + ↑j) + 1) * ↑j.factorial / ((if m = 0 then 4 else 2) * π * ↑(j + 2 * m.natAbs).factorial)) = √((2 * ↑j + 2 * ↑m.natAbs + 1) * ↑j.factorial / (2 * ↑(j + 2 * m.natAbs).factorial) * (1 / ((if m = 0 then 2 else 1) * π)))
    congr 1; /-> ⊢ (2 * (↑m.natAbs + ↑j) + 1) * ↑j.factorial / ((if m = 0 then 4 else 2) * π * ↑(j + 2 * m.natAbs).factorial) = (2 * ↑j + 2 * ↑m.natAbs + 1) * ↑j.factorial / (2 * ↑(j + 2 * m.natAbs).factorial) * (1 / ((if m = 0 then 2 else 1) * π)) -/ split_ifs <;> field_simp <;> ring
  simp only [solid_eq, raw, planar_direction, norm_dir, this, NP, lf, Nat.add_sub_cancel_left, one_pow]
  --> ⊢ nc m.natAbs j * tn m * (legendreFactor m.natAbs ((direction θ φ).ofLp 2) 1 j * (sin θ ^ m.natAbs * trig m φ)) = sin θ ^ m.natAbs * (nc m.natAbs j * legendreFactor m.natAbs (cos θ) 1 j) * (tn m * trig m φ)
  rw [show direction θ φ 2 = cos θ from rfl]; /-> ⊢ nc m.natAbs j * tn m * (legendreFactor m.natAbs (cos θ) 1 j * (sin θ ^ m.natAbs * trig m φ)) = … -/ ring
theorem int_sep {F : Space → ℝ} (hF : Continuous F) {f g : ℝ → ℝ} (hf : Continuous f) (h : ∀ θ φ, F (direction θ φ) = f (cos θ) * g φ) :
    ∫ ω, F ω ∂solidAngle = (∫ x in (-1)..1, f x) * ∫ φ in -π..π, g φ := by
  simp only [integral_solidAngle hF, h, ← mul_assoc, intervalIntegral.integral_const_mul, intervalIntegral.integral_mul_const, int_cos hf]
theorem NP_orth (m i j : ℕ) : ∫ x in (-1)..1, (1 - x ^ 2) ^ m * (NP m i x * NP m j x) = δ i j := by
  have := solidHarmonic_orthonormal (l := m + i) (l' := m + j) (m := m) (m' := m) (by simp; omega) (by simp; /-> ⊢ -↑j ≤ ↑m + ↑m -/ omega)
  --> this : ∫ (ω : Space), solidHarmonic (m + i) (↑m) ω * solidHarmonic (m + j) (↑m) ω ∂solidAngle = if m + i = m + j ∧ ↑m = ↑m then 1 else 0
  rw [int_sep (by fun_prop) (f := fun x => (1 - x ^ 2) ^ m * (NP m i x * NP m j x)) (g := fun φ => tn m * tn m * (trig m φ * trig m φ)) (by fun_prop)] at this
  --> this : (∫ (x : ℝ) in -1..1, (1 - x ^ 2) ^ m * (NP m i x * NP m j x)) * ∫ (φ : ℝ) in -π..π, tn ↑m * tn ↑m * (trig (↑m) φ * trig (↑m) φ) = …
  · rw [intervalIntegral.integral_const_mul, integral_trig, if_pos rfl, tn, mul_self_sqrt (by positivity), one_div_mul_cancel (by positivity)] at this
    --> this : (∫ (x : ℝ) in -1..1, (1 - x ^ 2) ^ m * (NP m i x * NP m j x)) * 1 = if m + i = m + j ∧ ↑m = ↑m then 1 else 0
    simpa [δ] using this
  --> ⊢ ∀ (θ φ : ℝ), solidHarmonic (m + i) (↑m) (direction θ φ) * solidHarmonic (m + j) (↑m) (direction θ φ) = (1 - cos θ ^ 2) ^ m * (NP m i (cos θ) * NP m j (cos θ)) * (tn ↑m * tn ↑m * (trig (↑m) φ * trig (↑m) φ))
  · intro θ φ
    --> θ φ : ℝ
    have := sh_dir m; simp only [Int.natAbs_natCast] at this
    --> this : ∀ (j : ℕ) (θ φ : ℝ), solidHarmonic (m + j) (↑m) (direction θ φ) = sin θ ^ m * NP m j (cos θ) * (tn ↑m * trig (↑m) φ)
    simp only [this, ← sin_sq]; /-> ⊢ sin θ ^ m * NP m i (cos θ) * (tn ↑m * trig (↑m) φ) * (sin θ ^ m * NP m j (cos θ) * (tn ↑m * trig (↑m) φ)) = (sin θ ^ 2) ^ m * (NP m i (cos θ) * NP m j (cos θ)) * … -/ ring
theorem IsP.np {d f} (h : IsP d f) (m) : ∃ c : ℕ → ℝ, ∀ x, f x = ∑ j ∈ range (d + 1), c j * NP m j x := by
  obtain ⟨c, hc⟩ := h.ind (g := lf m) ⟨(∏ i ∈ range m, (2 * i + 1 : ℝ))⁻¹, fun x => by rw [lf_zero, inv_mul_cancel₀ (by positivity)]⟩ (by
    --> ⊢ ∀ (j : ℕ), ∃ a b, ∀ (x : ℝ), x * lf m j x = a * lf m (j + 1) x + b * lf m (j - 1) x
    rintro (_ | j)
    --> ⊢ ∃ a b, ∀ (x : ℝ), x * lf m 0 x = a * lf m (0 + 1) x + b * lf m (0 - 1) x
    · exact ⟨1 / (2 * m + 1), 0, fun x => by rw [zero_add, lf_one]; field_simp; /-> x : ℝ  ⊢ x * lf m 0 x = lf m 0 x * (x + 0) -/ ring⟩
    --> j : ℕ  ⊢ ∃ a b, ∀ (x : ℝ), x * lf m (j + 1) x = a * lf m (j + 1 + 1) x + b * lf m (j + 1 - 1) x
    · exact ⟨(j + 2) / (2 * j + 2 * m + 3), (j + 2 * m + 1) / (2 * j + 2 * m + 3), fun x => by rw [lf_rec, Nat.add_sub_cancel]; field_simp; /-> x : ℝ  ⊢ x * lf m (j + 1) x * (2 * (↑j + ↑m) + 3) = x * lf m (j + 1) x * (2 * (↑j + ↑m) + 3) - (↑j + 2 * ↑m + 1) * lf m j x + (↑j + 2 * ↑m + 1) * lf m j x -/ ring⟩)
  --> c : ℕ → ℝ;  hc : ∀ (x : ℝ), f x = ∑ j ∈ range (d + 1), c j * lf m j x
  exact ⟨fun j => c j / nc m j, fun x => by rw [hc]; /-> x : ℝ  ⊢ ∑ j ∈ range (d + 1), c j * lf m j x = ∑ j ∈ range (d + 1), (fun j => c j / nc m j) j * NP m j x -/ exact sum_ext _ _ _ fun j => by have := nc_pos m j; unfold NP; /-> j : ℕ;  this : 0 < nc m j  ⊢ c j * lf m j x = (fun j => c j / nc m j) j * (nc m j * lf m j x) -/ field_simp⟩
theorem iint_sum {κ : Type} (s : Finset κ) (c : κ → ℝ) {g : κ → ℝ → ℝ} {f : ℝ → ℝ} (hg : ∀ k, Continuous (g k)) (h : ∀ x, f x = ∑ k ∈ s, c k * g k x) :
    ∫ x in (-1)..1, f x = ∑ k ∈ s, c k * ∫ x in (-1)..1, g k x := by
  simp only [h, ← intervalIntegral.integral_const_mul]
  --> ⊢ ∫ (x : ℝ) in -1..1, ∑ k ∈ s, c k * g k x = ∑ x ∈ s, ∫ (x_1 : ℝ) in -1..1, c x * g x x_1
  exact intervalIntegral.integral_finset_sum fun k _ => (continuous_const.mul (hg k)).intervalIntegrable _ _
theorem IsP.exp {d f} (h : IsP d f) (m) : (∀ x, f x = ∑ j ∈ range (d + 1), (∫ y in (-1)..1, (1 - y ^ 2) ^ m * (f y * NP m j y)) * NP m j x) ∧
    ∀ j, d < j → ∫ y in (-1)..1, (1 - y ^ 2) ^ m * (f y * NP m j y) = 0 := by
  obtain ⟨c, hc⟩ := h.np m
  --> c : ℕ → ℝ;  hc : ∀ (x : ℝ), f x = ∑ j ∈ range (d + 1), c j * NP m j x
  have k (j) : ∫ y in (-1)..1, (1 - y ^ 2) ^ m * (f y * NP m j y) = if j ∈ range (d + 1) then c j else 0 := by
    rw [iint_sum (range (d + 1)) c (g := fun i y => (1 - y ^ 2) ^ m * (NP m i y * NP m j y)) (by fun_prop) fun x => by rw [hc]; /-> x : ℝ  ⊢ (1 - x ^ 2) ^ m * ((∑ j ∈ range (d + 1), c j * NP m j x) * NP m j x) = ∑ k ∈ range (d + 1), c k * ((1 - x ^ 2) ^ m * (NP m k x * NP m j x)) -/ einsum]
    --> ⊢ ∑ k ∈ range (d + 1), c k * ∫ (x : ℝ) in -1..1, (1 - x ^ 2) ^ m * (NP m k x * NP m j x) = …
    simp [NP_orth, δ]
  simp only [k]
  --> ⊢ (∀ (x : ℝ), f x = ∑ x_1 ∈ range (d + 1), (if x_1 ∈ range (d + 1) then c x_1 else 0) * NP m x_1 x) ∧ ∀ (j : ℕ), d < j → (if j ∈ range (d + 1) then c j else 0) = 0
  exact ⟨fun x => (hc x).trans (sum_congr rfl fun j hj => by rw [if_pos hj]), fun j hj => if_neg (by simp; /-> j : ℕ;  hj : d < j  ⊢ d < j -/ omega)⟩

def cT (k : ℕ) (x : ℝ) : ℝ := (Polynomial.Chebyshev.T ℝ k).eval x
theorem cT_rec (k x) : cT (k + 2) x = 2 * x * cT (k + 1) x - cT k x := by simp [cT, Polynomial.Chebyshev.T_add_two]
theorem cT0 (x) : cT 0 x = 1 := by simp [cT]
theorem cT1 (x) : cT 1 x = x := by simp [cT]
theorem cT_cos (k θ) : cT k (cos θ) = cos (k * θ) := by simp [cT]
@[fun_prop] theorem cT_cont (k) : Continuous (cT k) := Polynomial.continuous _
def th (n i : ℕ) : ℝ := (2 * i + 1) / (2 * n) * π
def nd (n i : ℕ) : ℝ := cos (th n i)
def lc (n i k : ℕ) : ℝ := (if k = 0 then 1 else 2) / n * cos (k * th n i)
def lag (n i : ℕ) (x : ℝ) : ℝ := ∑ k ∈ range n, lc n i k * cT k x
theorem IsP.interp {d f n} (h : IsP d f) (hn : d < n) (x) : f x = ∑ i ∈ range n, f (nd n i) * lag n i x := by
  obtain ⟨c, hc⟩ := h.ind (g := cT) ⟨1, by simp [cT0]⟩ (by
    --> ⊢ ∀ (j : ℕ), ∃ a b, ∀ (x : ℝ), x * cT j x = a * cT (j + 1) x + b * cT (j - 1) x
    rintro (_ | j)
    --> ⊢ ∃ a b, ∀ (x : ℝ), x * cT 0 x = a * cT (0 + 1) x + b * cT (0 - 1) x
    · exact ⟨1, 0, by simp [cT0, cT1]⟩
    --> j : ℕ  ⊢ ∃ a b, ∀ (x : ℝ), x * cT (j + 1) x = a * cT (j + 1 + 1) x + b * cT (j + 1 - 1) x
    · exact ⟨1 / 2, 1 / 2, fun x => by rw [cT_rec, Nat.add_sub_cancel]; /-> ⊢ x * cT (j + 1) x = 1 / 2 * (2 * x * cT (j + 1) x - cT j x) + 1 / 2 * cT j x -/ ring⟩)
  --> c : ℕ → ℝ;  hc : ∀ (x : ℝ), f x = ∑ j ∈ range (d + 1), c j * cT j x
  have n0 : (n : ℝ) ≠ 0 := by norm_cast; /-> ⊢ ¬n = 0 -/ omega
  have z (k : ℤ) (hk : |k| < 2 * n) : ∑ i ∈ range n, cos (k * th n i) = if k = 0 then (n : ℝ) else 0 := by
    split_ifs with e
    --> e : k = 0  ⊢ ∑ i ∈ range n, cos (↑k * th n i) = ↑n
    · simp [e]
    --> e : ¬k = 0  ⊢ ∑ i ∈ range n, cos (↑k * th n i) = 0
    · have := Polynomial.Chebyshev.sumZeroes_T_of_not_dvd (n := n) (k := k) fun h => e (Int.eq_zero_of_abs_lt_dvd h hk)
      --> this : Polynomial.Chebyshev.sumZeroes n (Polynomial.Chebyshev.T ℝ k) = 0
      simp only [Polynomial.Chebyshev.sumZeroes, Polynomial.Chebyshev.T_real_cos] at this
      --> this : π / ↑n * ∑ x ∈ range n, cos (↑k * ((2 * ↑x + 1) / (2 * ↑n) * π)) = 0
      exact (mul_eq_zero.1 this).resolve_left (by positivity)
  have o (j k) (hj : j < n) (hk : k < n) : ∑ i ∈ range n, cT j (nd n i) * lc n i k = if j = k then 1 else 0 := by
    trans (if k = 0 then 1 else 2) / n / 2 * (∑ i ∈ range n, cos (((j + k : ℤ) : ℝ) * th n i) + ∑ i ∈ range n, cos (((j - k : ℤ) : ℝ) * th n i))
    --> ⊢ … = (if k = 0 then 1 else 2) / ↑n / 2 * (∑ i ∈ range n, cos (↑(↑j + ↑k) * th n i) + ∑ i ∈ range n, cos (↑(↑j - ↑k) * th n i))
    · rw [← sum_add_distrib, mul_sum]; refine sum_ext _ _ _ fun i => ?_
      --> i : ℕ
      --> ⊢ cT j (nd n i) * lc n i k = (if k = 0 then 1 else 2) / ↑n / 2 * (cos (↑(↑j + ↑k) * th n i) + cos (↑(↑j - ↑k) * th n i))
      push_cast; simp only [nd, cT_cos, lc, add_mul, sub_mul, cos_add, cos_sub]; /-> ⊢ cos (↑j * th n i) * ((if k = 0 then 1 else 2) / ↑n * cos (↑k * th n i)) = (if k = 0 then 1 else 2) / ↑n / 2 * (cos (↑j * th n i) * cos (↑k * th n i) - sin (↑j * th n i) * sin (↑k * th n i) + (cos (↑j * th n i) * cos (↑k * th n i) + sin (↑j * th n i) * sin (↑k * th n i))) -/ ring
    --> ⊢ (if k = 0 then 1 else 2) / ↑n / 2 * (∑ i ∈ range n, cos (↑(↑j + ↑k) * th n i) + ∑ i ∈ range n, cos (↑(↑j - ↑k) * th n i)) = if j = k then 1 else 0
    · rw [z _ (by rw [abs_lt]; omega), z _ (by rw [abs_lt]; /-> ⊢ -(2 * ↑n) < ↑j - ↑k ∧ ↑j - ↑k < 2 * ↑n -/ omega)]
      --> ⊢ (if k = 0 then 1 else 2) / ↑n / 2 * ((if ↑j + ↑k = 0 then ↑n else 0) + if ↑j - ↑k = 0 then ↑n else 0) = if j = k then 1 else 0
      split_ifs <;> first | omega | (field_simp <;> ring)
  trans ∑ j ∈ range (d + 1), c j * ∑ k ∈ range n, (∑ i ∈ range n, cT j (nd n i) * lc n i k) * cT k x
  --> ⊢ f x = ∑ j ∈ range (d + 1), c j * ∑ k ∈ range n, (∑ i ∈ range n, cT j (nd n i) * lc n i k) * cT k x
  · rw [hc]; refine sum_congr rfl fun j hj => ?_
    --> j : ℕ;  hj : j ∈ range (d + 1)
    --> ⊢ c j * cT j x = c j * ∑ k ∈ range n, (∑ i ∈ range n, cT j (nd n i) * lc n i k) * cT k x
    have hj : j < n := by simp at hj; /-> hj : j ≤ d -/ omega
    rw [sum_congr rfl fun k hk => by rw [o j k hj (mem_range.1 hk)]]; /-> ⊢ c j * cT j x = c j * ∑ k ∈ range n, (if j = k then 1 else 0) * cT k x -/ simp [hj]
  --> ⊢ ∑ j ∈ range (d + 1), c j * ∑ k ∈ range n, (∑ i ∈ range n, cT j (nd n i) * lc n i k) * cT k x = …
  · simp only [hc, lag]; /-> ⊢ … = ∑ i ∈ range n, (∑ j ∈ range (d + 1), c j * cT j (nd n i)) * ∑ k ∈ range n, lc n i k * cT k x -/ einsum
def cmo (k : ℕ) : ℝ := if k = 1 then 0 else (1 + (-1) ^ k) / (1 - (k : ℝ) ^ 2)
theorem cT_int (k) : ∫ x in (-1)..1, cT k x = cmo k := by
  unfold cmo; split_ifs with h
  --> h : k = 1  ⊢ ∫ (x : ℝ) in -1..1, cT k x = 0
  · simp [h, cT1]
  --> h : ¬k = 1  ⊢ ∫ (x : ℝ) in -1..1, cT k x = (1 + (-1) ^ k) / (1 - ↑k ^ 2)
  have h1 : 1 - (k : ℝ) ^ 2 ≠ 0 := by
    rw [sub_ne_zero]; norm_cast; intro e; /-> e : 1 = k ^ 2  ⊢ False -/ exact h (by nlinarith)
  rw [← int_cos (cT_cont k), intervalIntegral.integral_eq_sub_of_hasDerivAt (f := fun θ => -(k * sin (k * θ) * sin θ + cos (k * θ) * cos θ) / (1 - (k : ℝ) ^ 2))
    _ (Continuous.intervalIntegrable (by fun_prop) _ _)]
  --> ⊢ -(↑k * sin (↑k * π) * sin π + cos (↑k * π) * cos π) / (1 - ↑k ^ 2) - -(↑k * sin (↑k * 0) * sin 0 + cos (↑k * 0) * cos 0) / (1 - ↑k ^ 2) = (1 + (-1) ^ k) / (1 - ↑k ^ 2)
  · simp [cos_nat_mul_pi]; /-> ⊢ (-1) ^ k / (1 - ↑k ^ 2) - -1 / (1 - ↑k ^ 2) = (1 + (-1) ^ k) / (1 - ↑k ^ 2) -/ ring
  --> ⊢ ∀ x ∈ Set.uIcc 0 π, HasDerivAt (fun θ => -(↑k * sin (↑k * θ) * sin θ + cos (↑k * θ) * cos θ) / (1 - ↑k ^ 2)) (sin x * cT k (cos x)) x
  · intro θ _
    --> θ : ℝ;  a✝ : θ ∈ Set.uIcc 0 π  ⊢ HasDerivAt … (sin θ * cT k (cos θ)) θ
    have a := (hasDerivAt_id' θ).const_mul (k : ℝ)
    --> a : HasDerivAt (fun y => ↑k * y) (↑k * 1) θ
    refine (((((a.sin.const_mul (k : ℝ)).fun_mul (hasDerivAt_sin θ)).fun_add (a.cos.fun_mul (hasDerivAt_cos θ))).fun_neg).div_const _).congr_deriv ?_
    --> ⊢ -(↑k * (cos (↑k * θ) * (↑k * 1)) * sin θ + ↑k * sin (↑k * θ) * cos θ + (-sin (↑k * θ) * (↑k * 1) * cos θ + cos (↑k * θ) * -sin θ)) / (1 - ↑k ^ 2) = sin θ * cT k (cos θ)
    rw [cT_cos, div_eq_iff h1]; /-> ⊢ … = sin θ * cos (↑k * θ) * (1 - ↑k ^ 2) -/ ring
def fw (n i : ℕ) : ℝ := ∑ k ∈ range n, lc n i k * cmo k
theorem IsP.quad {d f n} (h : IsP d f) (hn : d < n) : ∫ x in (-1)..1, f x = ∑ i ∈ range n, fw n i * f (nd n i) := by
  rw [iint_sum _ _ (g := lag n) (by unfold lag; fun_prop) (h.interp hn)]
  --> ⊢ ∑ k ∈ range n, f (nd n k) * ∫ (x : ℝ) in -1..1, lag n k x = ∑ i ∈ range n, fw n i * f (nd n i)
  refine sum_ext _ _ _ fun i => ?_
  --> i : ℕ  ⊢ f (nd n i) * ∫ (x : ℝ) in -1..1, lag n i x = fw n i * f (nd n i)
  rw [iint_sum (range n) (lc n i) (f := lag n i) cT_cont fun _ => rfl]; /-> ⊢ f (nd n i) * ∑ k ∈ range n, lc n i k * ∫ (x : ℝ) in -1..1, cT k x = fw n i * f (nd n i) -/ simp only [cT_int, fw, mul_comm]
end Ni
end
end

-- Module Ang
section
open MeasureTheory
set_option maxRecDepth 10000
set_option maxHeartbeats 800000
noncomputable section
namespace Ni
open Finset QM QM.Harmonic Real
open scoped RealInnerProductSpace

abbrev M (l : ℕ) := Fin (2 * l + 1)
abbrev O3 := Space ≃ₗᵢ[ℝ] Space
def Y (l m : ℕ) : Space → ℝ := solidHarmonic l (m - l)
@[fun_prop] theorem Y_cont (l m) : Continuous (Y l m) := continuous_solidHarmonic _ _
theorem M_mem {l} (m : M l) : ((m : ℕ) - l : ℤ) ∈ Icc (-l : ℤ) l := by have := m.2; simp; /-> this : ↑m < 2 * l + 1  ⊢ ↑↑m ≤ ↑l + ↑l -/ omega
def SI (f : Space → ℝ) : ℝ := ∫ ω, f ω ∂solidAngle
theorem SI_congr {f g : Space → ℝ} (h : ∀ ω, ‖ω‖ = 1 → f ω = g ω) : SI f = SI g := solidAngle_congr h
theorem SI_mul (c : ℝ) (f : Space → ℝ) : SI (fun ω => c * f ω) = c * SI f := integral_const_mul _ _
theorem SI_lin {κ : Type} (s : Finset κ) (c : κ → ℝ) (g : κ → Space → ℝ) {f : Space → ℝ} (h : ∀ ω, ‖ω‖ = 1 → f ω = ∑ k ∈ s, c k * g k ω)
    (hg : ∀ k, Continuous (g k) := by fun_prop) : SI f = ∑ k ∈ s, c k * SI (g k) :=
  (SI_congr h).trans (HasInt.sum s fun k => (HasInt.of (integrable_solidAngle (hg k))).mul (c k)).e
theorem Y_on {l} (m n : M l) : SI (fun ω => Y l m ω * Y l n ω) = δ m n := by
  simp [SI, Y, solidHarmonic_orthonormal (M_mem m) (M_mem n), δ, Fin.ext_iff]
theorem Y_ne {l k} (h : l ≠ k) (m : M l) (n : M k) : SI (fun ω => Y l m ω * Y k n ω) = 0 := by
  simp [SI, Y, solidHarmonic_orthonormal (M_mem m) (M_mem n), h]
def dir (x : Space) : Space := ‖x‖⁻¹ • x
theorem dir_norm {x : Space} (h : x ≠ 0) : ‖dir x‖ = 1 := by simp [dir, norm_smul, h]
theorem norm_rs {r : ℝ} {ω : Space} (hr : 0 < r) (h : ‖ω‖ = 1) : ‖r • ω‖ = r := by simp [norm_smul, h, hr.le]
theorem dir_rs {r : ℝ} {ω : Space} (hr : 0 < r) (h : ‖ω‖ = 1) : dir (r • ω) = ω := by rw [dir, norm_rs hr h, inv_smul_smul₀ hr.ne']
@[fun_prop] theorem dir_meas : Measurable dir := by unfold dir; fun_prop
theorem dir_bd {g : Space → ℝ} (hg : Continuous g) : ∃ C, ∀ x, ‖g (dir x)‖ ≤ C := by
  obtain ⟨C, hC⟩ := (isCompact_closedBall (0 : Space) 1).exists_bound_of_continuousOn hg.continuousOn
  refine ⟨C, fun x => hC _ ?_⟩
  by_cases h : x = 0
  · simp [h, dir]
  · simp [dir_norm h]
theorem SI_ball : ∃ c : ℝ, c ≠ 0 ∧ ∀ g : Space → ℝ, Continuous g → HasInt volume (fun x => (if ‖x‖ < 2 then 1 else 0) * g (dir x)) (c * SI g) := by
  have e : (fun x : Space => if ‖x‖ < 2 then (1:ℝ) else 0) = (Metric.ball 0 2).indicator 1 := by ext x; /-> x : Space  ⊢ (if ‖x‖ < 2 then 1 else 0) = (Metric.ball 0 2).indicator 1 x -/ simp [Set.indicator]
  have i : Integrable fun x : Space => if ‖x‖ < 2 then (1:ℝ) else 0 := by
    rw [e, integrable_indicator_iff measurableSet_ball]; /-> ⊢ IntegrableOn 1 (Metric.ball 0 2) volume -/ exact integrableOn_const measure_ball_lt_top.ne
  have k (g : Space → ℝ) (hg : Continuous g) : HasInt volume (fun x => (if ‖x‖ < 2 then 1 else 0) * g (dir x))
      ((∫ r in Set.Ioi (0:ℝ), r ^ 2 * if r < 2 then 1 else 0) * SI g) := by
    obtain ⟨C, hC⟩ := dir_bd hg
    --> C : ℝ;  hC : ∀ (x : Space), ‖g (dir x)‖ ≤ C
    have j := i.mul_bdd (g := fun x => g (dir x)) (hg.measurable.comp dir_meas).aestronglyMeasurable (ae_of_all _ hC)
    --> j : Integrable (fun x => (if ‖x‖ < 2 then 1 else 0) * g (dir x)) volume
    refine ⟨j, ?_⟩
    --> ⊢ ∫ (x : Space), … = … * SI g
    rw [integral_radius_solidAngle j, ← integral_mul_const]
    --> ⊢ ∫ (r : ℝ) in Set.Ioi 0, r ^ 2 * ∫ (ω : Space), (if ‖r • ω‖ < 2 then 1 else 0) * g (dir (r • ω)) ∂solidAngle = ∫ (a : ℝ) in Set.Ioi 0, (a ^ 2 * if a < 2 then 1 else 0) * SI g
    refine setIntegral_congr_fun measurableSet_Ioi fun r hr => ?_
    --> r : ℝ;  hr : r ∈ Set.Ioi 0  ⊢ … = (r ^ 2 * if r < 2 then 1 else 0) * SI g
    simp only [mul_assoc, ← SI_mul _ g]; simp only [SI_mul (r ^ 2)]; congr 1
    --> ⊢ … = SI fun ω => (if r < 2 then 1 else 0) * g ω
    exact SI_congr fun ω h => by rw [norm_rs hr h, dir_rs hr h]
  refine ⟨_, fun h => ?_, k⟩
  --> h : (∫ (r : ℝ) in Set.Ioi 0, r ^ 2 * if r < 2 then 1 else 0) = 0  ⊢ False
  have := (k (fun _ => 1) continuous_const).e
  --> this : ∫ (x : Space), (if ‖x‖ < 2 then 1 else 0) * 1 = (∫ (r : ℝ) in Set.Ioi 0, r ^ 2 * if r < 2 then 1 else 0) * SI fun x => 1
  simp only [h, zero_mul, mul_one] at this
  --> this : (∫ (x : Space), if ‖x‖ < 2 then 1 else 0) = 0
  rw [e, integral_indicator_one measurableSet_ball, measureReal_eq_zero_iff measure_ball_lt_top.ne] at this
  --> this : volume (Metric.ball 0 2) = 0
  exact (Metric.measure_ball_pos _ _ two_pos).ne' this
theorem SI_rot (R : O3) {g : Space → ℝ} (hg : Continuous g) : SI (fun ω => g (R ω)) = SI g := by
  obtain ⟨c, hc, k⟩ := SI_ball
  --> c : ℝ;  hc : c ≠ 0
  --> k : ∀ (g : Space → ℝ), Continuous g → HasInt volume (fun x => (if ‖x‖ < 2 then 1 else 0) * g (dir x)) (c * SI g)
  apply mul_left_cancel₀ hc
  --> ⊢ (c * SI fun ω => g (R ω)) = c * SI g
  rw [← (k g hg).e, ← (k _ (by fun_prop)).e]
  --> ⊢ ∫ (x : Space), (if ‖x‖ < 2 then 1 else 0) * g (R (dir x)) = ∫ (x : Space), (if ‖x‖ < 2 then 1 else 0) * g (dir x)
  refine Eq.trans ?_ (R.measurePreserving.integral_comp R.toHomeomorph.measurableEmbedding _)
  --> ⊢ … = ∫ (x : Space), (if ‖R x‖ < 2 then 1 else 0) * g (dir (R x)) ∂volume
  simp [dir]
theorem SI_zero {g : Space → ℝ} (hg : Continuous g) (h : ∀ l (m : M l), SI (fun ω => Y l m ω * g ω) = 0) {ω} (hω : ‖ω‖ = 1) : g ω = 0 := by
  have z := solidHarmonic_basis.complete g ((memLp_two_iff_integrable_sq hg.aestronglyMeasurable).2 (integrable_solidAngle (by fun_prop))) (by
    --> ⊢ ∀ (i : (l : ℕ) × ↥(Icc (-↑l) ↑l)), ∫ (x : Space), solidHarmonic i.fst (↑i.snd) x * g x ∂solidAngle = 0
    rintro ⟨l, m, hm⟩
    --> l : ℕ;  m : ℤ;  hm : m ∈ Icc (-↑l) ↑l
    --> ⊢ ∫ (x : Space), solidHarmonic ⟨l, ⟨m, hm⟩⟩.fst (↑⟨l, ⟨m, hm⟩⟩.snd) x * g x ∂solidAngle = 0
    have hm := mem_Icc.1 hm
    --> hm : -↑l ≤ m ∧ m ≤ ↑l
    --> ⊢ ∫ (x : Space), solidHarmonic ⟨l, ⟨m, hm✝⟩⟩.fst (↑⟨l, ⟨m, hm✝⟩⟩.snd) x * g x ∂solidAngle = 0
    have := h l ⟨(m + l).toNat, by omega⟩
    --> this : (SI fun ω => Y l (↑⟨(m + ↑l).toNat, ⋯⟩) ω * g ω) = 0
    rwa [Y, show (((⟨(m + l).toNat, by omega⟩ : M l) : ℕ) - l : ℤ) = m by simp only; omega] at this)
  --> z : g =ᵐ[solidAngle] 0
  obtain ⟨c, -, k⟩ := SI_ball
  --> c : ℝ
  --> k : ∀ (g : Space → ℝ), Continuous g → HasInt volume (fun x => (if ‖x‖ < 2 then 1 else 0) * g (dir x)) (c * SI g)
  have k := k (fun x => g x ^ 2) (by fun_prop)
  --> k : HasInt volume (fun x => (if ‖x‖ < 2 then 1 else 0) * g (dir x) ^ 2) (c * SI fun x => g x ^ 2)
  have e := k.e
  --> e : ∫ (x : Space), (if ‖x‖ < 2 then 1 else 0) * g (dir x) ^ 2 = c * SI fun x => g x ^ 2
  rw [show SI (fun x => g x ^ 2) = 0 from integral_eq_zero_of_ae (z.mono fun x hx => by simp_all), mul_zero,
    integral_eq_zero_iff_of_nonneg (fun x => by simp only [Pi.zero_apply]; positivity) k.i] at e
  --> e : (fun x => (if ‖x‖ < 2 then 1 else 0) * g (dir x) ^ 2) =ᵐ[volume] 0
  have o : IsOpen {x : Space | ‖x‖ ∈ Set.Ioo 0 2} := isOpen_Ioo.preimage continuous_norm
  have := Measure.eqOn_open_of_ae_eq (μ := volume) (f := fun x => g (dir x)) (g := fun _ => 0)
    ((ae_restrict_iff' o.measurableSet).2 (e.mono fun x hx h => by simpa [h.2] using hx)) o
    (hg.comp_continuousOn ((continuous_norm.continuousOn.inv₀ fun x hx => hx.1.ne').smul continuousOn_id)) continuousOn_const
    (x := ω) (by constructor <;> (rw [hω]; norm_num))
  --> this : (fun x => g (dir x)) ω = (fun x => 0) ω
  simpa [dir, hω] using this
theorem Y_exp {f : Space → ℝ} (hf : Continuous f) (s : Finset ℕ) (h : ∀ l ∉ s, ∀ m : M l, SI (fun ω => f ω * Y l m ω) = 0) {ω} (hω : ‖ω‖ = 1) :
    f ω = ∑ l ∈ s, ∑ m : M l, SI (fun ω => f ω * Y l m ω) * Y l m ω := by
  refine sub_eq_zero.1 (SI_zero (g := fun ω => f ω - ∑ l ∈ s, ∑ m : M l, SI (fun ω => f ω * Y l m ω) * Y l m ω) (by fun_prop) (fun k n => ?_) hω)
  --> k : ℕ;  n : M k
  --> ⊢ (SI fun ω => Y k (↑n) ω * (f ω - ∑ l ∈ s, ∑ m, (SI fun ω => f ω * Y l (↑m) ω) * Y l (↑m) ω)) = 0
  have I {g : Space → ℝ} (hg : Continuous g) : HasInt solidAngle g (SI g) := .of (integrable_solidAngle hg)
  refine (((I (g := fun ω => f ω * Y k n ω) (by fun_prop)).sub (.sum s fun l => .sum univ fun m : M l =>
    (I (g := fun ω => Y l m ω * Y k n ω) (by fun_prop)).mul (SI fun ω => f ω * Y l m ω))).congr (g := fun ω => Y k n ω * (f ω - ∑ l ∈ s, ∑ m : M l, SI (fun ω => f ω * Y l m ω) * Y l m ω))
      (fun x => by rw [mul_comm (Y k n x)]; simp only [sub_mul, sum_mul, mul_assoc]) ?_).e
  --> ⊢ ((SI fun ω => f ω * Y k (↑n) ω) - ∑ k_1 ∈ s, ∑ k_2, (SI fun ω => f ω * Y k_1 (↑k_2) ω) * SI fun ω => Y k_1 (↑k_2) ω * Y k (↑n) ω) = 0
  rw [sum_eq_single k (fun l _ hl => by simp [Y_ne hl]) (fun hk => by simp [h k hk])]
  --> ⊢ ((SI fun ω => f ω * Y k (↑n) ω) - ∑ k_1, (SI fun ω => f ω * Y k (↑k_1) ω) * SI fun ω => Y k (↑k_1) ω * Y k (↑n) ω) = 0
  simp [Y_on, δ]

def DD (l : ℕ) (R : O3) : T2 (M l) (M l) := fun m n => SI fun ω => Y l m (R ω) * Y l n ω
theorem Y_rot (R : O3) {l} (m : M l) {ω} (hω : ‖ω‖ = 1) : Y l m (R ω) = ∑ n, DD l R m n * Y l n ω := by
  have sm (l m) : ContDiff ℝ (⊤ : ℕ∞) (Y l m) := contDiff_solidHarmonic _ _
  have E {l} (m : M l) {f} (hf : ContDiff ℝ (⊤ : ℕ∞) f) : SI (fun ω => ∑ k, pd (unit k) (Y l m) ω * pd (unit k) f ω - pd ω (Y l m) ω * pd ω f ω) =
      l * (l + 1) * SI fun ω => Y l m ω * f ω :=
    (sum_tangent (sm l m) hf).symm.trans (eigen (sm l m) (solidHarmonic_smul (M_mem m)) (lap_solidHarmonic _ _) hf)
  have P (R : O3) (f : Space → ℝ) (v x) : pd v (fun y => f (R y)) x = pd (R v) f (R x) :=
    congrArg (fun A : Space →L[ℝ] ℝ => A v) (R.toContinuousLinearEquiv.comp_right_fderiv (f := f) (x := x))
  have Q (R : O3) (A B : Space →L[ℝ] ℝ) : ∑ k, A (R (unit k)) * B (R (unit k)) = ⟪(InnerProductSpace.toDual ℝ Space).symm A, (InnerProductSpace.toDual ℝ Space).symm B⟫ := by
    rw [← ((EuclideanSpace.basisFun (Fin 3) ℝ).map R).sum_inner_mul_inner]
    --> ⊢ … = ∑ i, ⟪…, ((EuclideanSpace.basisFun (Fin 3) ℝ).map R) i⟫ * ⟪((EuclideanSpace.basisFun (Fin 3) ℝ).map R) i, …⟫
    refine sum_ext _ _ _ fun k => ?_
    --> k : Fin 3  ⊢ A (R (unit k)) * B (R (unit k)) = ⟪…, … k⟫ * ⟪… k, …⟫
    rw [real_inner_comm ((InnerProductSpace.toDual ℝ Space).symm B)]; /-> ⊢ A (R (unit k)) * B (R (unit k)) = … * ⟪…, ((EuclideanSpace.basisFun (Fin 3) ℝ).map R) k⟫ -/ simp [unit]
  refine (Y_exp (f := fun ω => Y l m (R ω)) (by fun_prop) {l} (fun k hk n => ?_) hω).trans (by simp [DD])
  --> k : ℕ;  hk : k ∉ {l};  n : M k  ⊢ (SI fun ω => Y l (↑m) (R ω) * Y k (↑n) ω) = 0
  have a := E n (f := fun y => Y l m (R y)) ((sm l m).comp R.contDiff)
  --> a : (SI fun ω => ∑ k_1, pd (unit k_1) (Y k ↑n) ω * pd (unit k_1) (fun y => Y l (↑m) (R y)) ω - pd ω (Y k ↑n) ω * pd ω (fun y => Y l (↑m) (R y)) ω) = ↑k * (↑k + 1) * SI fun ω => Y k (↑n) ω * Y l (↑m) (R ω)
  have s2 : ContDiff ℝ (⊤ : ℕ∞) fun y => Y k n (R.symm y) := (sm k n).comp R.symm.contDiff
  have b := E m s2
  --> b : (SI fun ω => ∑ k_1, pd (unit k_1) (Y l ↑m) ω * pd (unit k_1) (fun y => Y k (↑n) ((LinearIsometryEquiv.symm R) y)) ω - pd ω (Y l ↑m) ω * pd ω (fun y => Y k (↑n) ((LinearIsometryEquiv.symm R) y)) ω) = ↑l * (↑l + 1) * SI fun ω => Y l (↑m) ω * Y k (↑n) ((LinearIsometryEquiv.symm R) ω)
  have c1 := (sm l m).continuous_fderiv (by simp)
  --> c1 : Continuous (fderiv ℝ (Y l ↑m))
  have c2 := s2.continuous_fderiv (by simp)
  --> c2 : Continuous (fderiv ℝ fun y => Y k (↑n) ((LinearIsometryEquiv.symm R) y))
  rw [← SI_rot R (by unfold pd; fun_prop), ← SI_rot R (g := fun ω => Y l m ω * Y k n (R.symm ω)) (by fun_prop)] at b
  --> b : (SI fun ω => ∑ k_1, pd (unit k_1) (Y l ↑m) (R ω) * pd (unit k_1) … (R ω) - pd (R ω) (Y l ↑m) (R ω) * pd (R ω) … (R ω)) = ↑l * (↑l + 1) * SI fun ω => Y l (↑m) (R ω) * Y k (↑n) ((LinearIsometryEquiv.symm R) (R ω))
  simp only [P, R.symm_apply_apply] at a b
  --> a : (SI fun ω => ∑ x, pd (unit x) (Y k ↑n) ω * pd (R (unit x)) (Y l ↑m) (R ω) - pd ω (Y k ↑n) ω * pd (R ω) (Y l ↑m) (R ω)) = …
  --> b : (SI fun ω => ∑ x, pd (unit x) (Y l ↑m) (R ω) * pd ((LinearIsometryEquiv.symm R) (unit x)) (Y k ↑n) ω - pd (R ω) (Y l ↑m) (R ω) * pd ω (Y k ↑n) ω) = ↑l * (↑l + 1) * SI fun ω => Y l (↑m) (R ω) * Y k (↑n) ω
  have : (k * (k + 1) : ℝ) * SI (fun ω => Y k n ω * Y l m (R ω)) = l * (l + 1) * SI fun ω => Y l m (R ω) * Y k n ω := by
    rw [← a, ← b]; refine SI_congr fun ω _ => ?_
    --> hω : ‖ω✝‖ = 1
    --> ⊢ ∑ x, pd (unit x) (Y k ↑n) ω * pd (R (unit x)) (Y l ↑m) (R ω) - pd ω (Y k ↑n) ω * pd (R ω) (Y l ↑m) (R ω) = ∑ x, pd (unit x) (Y l ↑m) (R ω) * pd ((LinearIsometryEquiv.symm R) (unit x)) (Y k ↑n) ω - pd (R ω) (Y l ↑m) (R ω) * pd ω (Y k ↑n) ω
    have := (Q R (fderiv ℝ (Y l m) (R ω)) ((fderiv ℝ (Y k n) ω).comp (R.symm : Space →L[ℝ] Space))).trans (Q (.refl _ _) _ _).symm
    --> this : ∑ k_1, (fderiv ℝ (Y l ↑m) (R ω)) (R (unit k_1)) * (fderiv ℝ (Y k ↑n) ω ∘SL ↑↑(LinearIsometryEquiv.symm R)) (R (unit k_1)) = ∑ k_1, (fderiv ℝ (Y l ↑m) (R ω)) ((LinearIsometryEquiv.refl ℝ Space) (unit k_1)) * (fderiv ℝ (Y k ↑n) ω ∘SL ↑↑(LinearIsometryEquiv.symm R)) ((LinearIsometryEquiv.refl ℝ Space) (unit k_1))
    simp at this; simp only [pd, ← this]; simp only [mul_comm]
  simp only [mul_comm (Y k n _)] at this
  --> this : (↑k * (↑k + 1) * …) = ↑l * (↑l + 1) * SI fun ω => Y l (↑m) (R ω) * Y k (↑n) ω
  refine (mul_eq_mul_right_iff.1 this).resolve_left ?_
  --> ⊢ ¬↑k * (↑k + 1) = ↑l * (↑l + 1)
  norm_cast; intro e; /-> e : k * (k + 1) = l * (l + 1)  ⊢ False -/ exact hk (mem_singleton.2 (by nlinarith))
theorem DD_row (l R) (m n) : ∑ k, DD l R m k * DD l R n k = δ m n := by
  rw [← Y_on, ← SI_rot R (by fun_prop)]
  --> ⊢ ∑ k, DD l R m k * DD l R n k = SI fun ω => Y l (↑m) (R ω) * Y l (↑n) (R ω)
  exact (SI_lin univ (DD l R m) (fun k ω => Y l n (R ω) * Y l k ω) fun ω h => by rw [Y_rot R m h]; einsum).symm
theorem col_of_row {ι : Type} [Fintype ι] [DecidableEq ι] {D : T2 ι ι} (h : ∀ m n, ∑ k, D m k * D n k = δ m n) (m n) : ∑ k, D k m * D k n = δ m n := by
  have : Matrix.of D * (Matrix.of D).transpose = 1 := by ext m n; /-> ⊢ (Matrix.of D * (Matrix.of D).transpose) m n = 1 m n -/ exact h m n
  have h2 : (Matrix.of D).transpose * Matrix.of D = 1 := mul_eq_one_comm.1 this
  exact congrFun (congrFun h2 m) n
theorem ker_rot (R : O3) (l) {ω ν} (h : ‖ω‖ = 1) (k : ‖ν‖ = 1) : ∑ m : M l, Y l m (R ω) * Y l m (R ν) = ∑ m : M l, Y l m ω * Y l m ν := by
  trans ∑ m : M l, ∑ n : M l, (∑ k, DD l R k m * DD l R k n) * (Y l m ω * Y l n ν)
  --> ⊢ ∑ m, Y l (↑m) (R ω) * Y l (↑m) (R ν) = ∑ m, ∑ n, (∑ k, DD l R k m * DD l R k n) * (Y l (↑m) ω * Y l (↑n) ν)
  · simp only [Y_rot R _ h, Y_rot R _ k]; /-> ⊢ ∑ x, (∑ n, DD l R x n * Y l (↑n) ω) * ∑ n, DD l R x n * Y l (↑n) ν = … -/ einsum
  --> ⊢ ∑ m, ∑ n, (∑ k, DD l R k m * DD l R k n) * (Y l (↑m) ω * Y l (↑n) ν) = ∑ m, Y l (↑m) ω * Y l (↑m) ν
  · simp only [col_of_row (DD_row l R)]; /-> ⊢ ∑ x, ∑ x_1, δ x x_1 * (Y l (↑x) ω * Y l (↑x_1) ν) = ∑ m, Y l (↑m) ω * Y l (↑m) ν -/ einsum

def pole : Space := direction 0 0
theorem pole_norm : ‖pole‖ = 1 := norm_dir _ _
theorem inner_pole (x : Space) : ⟪x, pole⟫ = x 2 := by simp [pole, direction, PiLp.inner_apply, Fin.sum_univ_three]
def mid (l) : M l := ⟨l, by omega⟩
def yp (l : ℕ) : ℝ := √((2 * l + 1) / (4 * π))
theorem yp_pos (l) : 0 < yp l := by unfold yp; /-> ⊢ 0 < √((2 * ↑l + 1) / (4 * π)) -/ positivity
theorem yp_sq (l) : yp l * yp l = (2 * l + 1) / (4 * π) := mul_self_sqrt (by positivity)
theorem Y_mid (l) {ω} (h : ‖ω‖ = 1) : Y l (mid l) ω = yp l * lf 0 l (ω 2) := by
  simp only [Y, mid, sub_self, solidHarmonic, Int.natAbs_zero, Nat.sub_zero, add_zero, if_true, h, one_pow]
  --> ⊢ √((2 * ↑l + 1) * ↑l.factorial / (4 * π * ↑l.factorial)) * (legendreFactor 0 (ω.ofLp 2) 1 l * ((if 0 ≤ 0 then 1 else -Complex.I) * (↑(ω.ofLp 0) + ↑(ω.ofLp 1) * Complex.I) ^ 0).re) = yp l * lf 0 l (ω.ofLp 2)
  rw [mul_div_mul_right _ _ (by positivity)]; /-> ⊢ √((2 * ↑l + 1) / (4 * π)) * … = yp l * lf 0 l (ω.ofLp 2) -/ simp [yp, lf]
theorem Y_pole {l} (m : M l) : Y l m pole = δ m (mid l) * yp l := by
  by_cases h : m = mid l
  --> h : m = mid l
  · have this (k) : lf 0 k 1 = 1 := by
      induction k using Nat.twoStepInduction with
      --> ⊢ lf 0 0 1 = 1
      | zero => simp [lf_zero]
      --> ⊢ lf 0 1 1 = 1
      | one => simp [lf_one, lf_zero]
      --> j : ℕ;  a : lf 0 j 1 = 1;  b : lf 0 (j + 1) 1 = 1  ⊢ lf 0 (j + 2) 1 = 1
      | more j a b => rw [lf_rec, a, b]; field_simp; /-> ⊢ 2 * (↑j + ↑0) + 3 - (↑j + 2 * ↑0 + 1) = ↑j + 2 -/ ring
    rw [h, Y_mid _ pole_norm]; /-> ⊢ yp l * lf 0 l (pole.ofLp 2) = δ (mid l) (mid l) * yp l -/ simp [pole, direction, this]
  --> h : ¬m = mid l
  · have : ((m : ℕ) - l : ℤ).natAbs ≠ 0 := by simp only [Fin.ext_iff, mid] at h; /-> h : ¬↑m = l -/ omega
    simp [Y, solidHarmonic, δ_ne h, pole, direction, zero_pow this]
theorem ex_rot {x y : Space} (h : ‖x‖ = ‖y‖) : ∃ R : O3, R x = y ∧ ∀ z, ⟪x, z⟫ = ⟪y, z⟫ → R z = z :=
  ⟨_, Submodule.reflection_sub h, fun z hz => Submodule.reflection_mem_subspace_eq_self (by
    --> ⊢ z ∈ (ℝ ∙ (x - y))ᗮ
    rw [Submodule.mem_orthogonal_singleton_iff_inner_right, inner_sub_left, hz, sub_self])⟩
theorem Y_add (l) {ω ν} (h : ‖ω‖ = 1) (k : ‖ν‖ = 1) : ∑ m : M l, Y l m ω * Y l m ν = yp l * yp l * lf 0 l ⟪ω, ν⟫ := by
  obtain ⟨R, e, -⟩ := ex_rot (k.trans pole_norm.symm)
  --> R : O3;  e : R ν = pole
  rw [← ker_rot R l h k, ← R.inner_map_map, e, inner_pole, mul_assoc, ← Y_mid l (by simpa using h)]
  --> ⊢ ∑ m, Y l (↑m) (R ω) * Y l (↑m) pole = yp l * Y l (↑(mid l)) (R ω)
  simp only [Y_pole]; /-> ⊢ ∑ x, Y l (↑x) (R ω) * (δ x (mid l) * yp l) = yp l * Y l (↑(mid l)) (R ω) -/ einsum
def am (l m : ℕ) : ℕ := (m - l) + (l - m)
theorem am_eq (l m : ℕ) : ((m : ℤ) - l).natAbs = am l m := by unfold am; omega
theorem Y_dir {l} (m : M l) (θ φ) : Y l m (direction θ φ) = sin θ ^ am l m * NP (am l m) (l - am l m) (cos θ) * (tn ((m : ℕ) - l) * trig ((m : ℕ) - l) φ) := by
  rw [← am_eq, ← sh_dir, Y]; congr 1; have := m.2; /-> this : ↑m < 2 * l + 1  ⊢ l = (↑↑m - ↑l).natAbs + (l - (↑↑m - ↑l).natAbs) -/ omega
theorem zonal {F : ℝ → ℝ} (hF : Continuous F) {l} (m : M l) : SI (fun ω => F (ω 2) * Y l m ω) = (2 * π * ∫ c in (-1)..1, F c * lf 0 l c) * Y l m pole := by
  rw [Y_pole]
  --> ⊢ (SI fun ω => F (ω.ofLp 2) * Y l (↑m) ω) = (2 * π * ∫ (c : ℝ) in -1..1, F c * lf 0 l c) * (δ m (mid l) * yp l)
  by_cases h : m = mid l
  --> h : m = mid l
  · rw [h, SI, int_sep (by fun_prop) (f := fun c => F c * lf 0 l c) (g := fun _ => yp l) (by fun_prop)]
    --> ⊢ (∫ (x : ℝ) in -1..1, F x * lf 0 l x) * ∫ (φ : ℝ) in -π..π, yp l = … * (δ (mid l) (mid l) * yp l)
    · simp; /-> ⊢ (∫ (x : ℝ) in -1..1, F x * lf 0 l x) * ((π + π) * yp l) = (2 * π * ∫ (x : ℝ) in -1..1, F x * lf 0 l x) * yp l -/ ring
    --> ⊢ ∀ (θ φ : ℝ), F ((direction θ φ).ofLp 2) * Y l (↑(mid l)) (direction θ φ) = F (cos θ) * lf 0 l (cos θ) * yp l
    · intro θ φ; rw [Y_mid l (norm_dir θ φ), show direction θ φ 2 = cos θ from rfl]; /-> θ φ : ℝ  ⊢ F (cos θ) * (yp l * lf 0 l (cos θ)) = F (cos θ) * lf 0 l (cos θ) * yp l -/ ring
  --> h : ¬m = mid l
  · have : ((m : ℕ) - l : ℤ) ≠ 0 := by simp only [Fin.ext_iff, mid] at h; omega
    have z := integral_trig ((m : ℕ) - l) 0
    --> z : ∫ (φ : ℝ) in -π..π, trig (↑↑m - ↑l) φ * trig 0 φ = if ↑↑m - ↑l = 0 then (if ↑↑m - ↑l = 0 then 2 else 1) * π else 0
    simp only [if_neg this, show ∀ φ, trig 0 φ = 1 by simp [trig], mul_one] at z
    --> z : ∫ (φ : ℝ) in -π..π, trig (↑↑m - ↑l) φ = 0
    rw [SI, integral_solidAngle (by fun_prop)]
    --> ⊢ ∫ (θ : ℝ) in 0..π, ∫ (φ : ℝ) in -π..π, sin θ * (F ((direction θ φ).ofLp 2) * Y l (↑m) (direction θ φ)) = …
    simp [Y_dir, show ∀ θ φ, direction θ φ 2 = cos θ from fun _ _ => rfl, z, δ_ne h]
theorem funk {F : ℝ → ℝ} (hF : ContinuousOn F (Set.Icc (-1) 1)) {l} (m : M l) {ν} (h : ‖ν‖ = 1) :
    SI (fun ω => F ⟪ω, ν⟫ * Y l m ω) = (2 * π * ∫ c in (-1)..1, F c * lf 0 l c) * Y l m ν := by
  obtain ⟨G, hG, e⟩ : ∃ G : ℝ → ℝ, Continuous G ∧ ∀ c ∈ Set.Icc (-1 : ℝ) 1, F c = G c :=
    ⟨fun c => F (Set.projIcc (-1) 1 (by norm_num) c), hF.comp_continuous (by fun_prop) fun c => Subtype.prop _, fun c hc => by simp [Set.projIcc_of_mem _ hc]⟩
  rw [SI_congr (g := fun ω => G ⟪ω, ν⟫ * Y l m ω) fun ω k => by rw [e _ (abs_le.1 (by simpa [h, k] using abs_real_inner_le_norm ω ν))],
    intervalIntegral.integral_congr (g := fun c => G c * lf 0 l c) fun c hc => by simp only [e c (by simpa using hc)]]
  --> ⊢ (SI fun ω => G ⟪ω, ν⟫ * Y l (↑m) ω) = (2 * π * ∫ (x : ℝ) in -1..1, G x * lf 0 l x) * Y l (↑m) ν
  obtain ⟨R, rfl, -⟩ := ex_rot (pole_norm.trans h.symm)
  --> R : O3;  h : ‖R pole‖ = 1
  --> ⊢ (SI fun ω => G ⟪ω, R pole⟫ * Y l (↑m) ω) = (2 * π * ∫ (x : ℝ) in -1..1, G x * lf 0 l x) * Y l (↑m) (R pole)
  rw [← SI_rot R (by fun_prop), SI_lin univ (DD l R m) (fun k ω => G (ω 2) * Y l k ω) fun ω k => by rw [R.inner_map_map, inner_pole, Y_rot R m k]; /-> ω : Space;  k : ‖ω‖ = 1  ⊢ G (ω.ofLp 2) * ∑ n, DD l R m n * Y l (↑n) ω = ∑ k, DD l R m k * (G (ω.ofLp 2) * Y l (↑k) ω) -/ einsum,
    Y_rot R m pole_norm]
  --> ⊢ (∑ k, DD l R m k * SI fun ω => G (ω.ofLp 2) * Y l (↑k) ω) = … * ∑ n, DD l R m n * Y l (↑n) pole
  simp only [zonal hG]; /-> ⊢ ∑ x, DD l R m x * ((2 * π * ∫ (c : ℝ) in -1..1, G c * lf 0 l c) * Y l (↑x) pole) = (2 * π * ∫ (c : ℝ) in -1..1, G c * lf 0 l c) * ∑ n, DD l R m n * Y l (↑n) pole -/ einsum

theorem schur {l} {A : T2 (M l) (M l)} (h : ∀ R m n, ∑ k, A m k * DD l R k n = ∑ k, DD l R m k * A k n) : ∃ c, ∀ m n, A m n = c * δ m n := by
  let K (ω ν : Space) := ∑ m : M l, ∑ n : M l, A m n * Y l m ω * Y l n ν
  have inv (R : O3) {ω ν} (a : ‖ω‖ = 1) (b : ‖ν‖ = 1) : K (R ω) (R ν) = K ω ν := by
    trans ∑ m, ∑ n : M l, (∑ k, A m k * DD l R k n) * Y l m (R ω) * Y l n ν
    --> ⊢ K (R ω) (R ν) = ∑ m, ∑ n, (∑ k, A m k * DD l R k n) * Y l (↑m) (R ω) * Y l (↑n) ν
    · simp only [K, Y_rot R _ b]; /-> ⊢ ∑ x, ∑ x_1, A x x_1 * Y l (↑x) (R ω) * ∑ n, DD l R x_1 n * Y l (↑n) ν = … -/ einsum
    --> ⊢ ∑ m, ∑ n, (∑ k, A m k * DD l R k n) * Y l (↑m) (R ω) * Y l (↑n) ν = K ω ν
    trans ∑ m : M l, ∑ j, ∑ n : M l, (∑ k, DD l R k m * DD l R k j) * A j n * Y l m ω * Y l n ν
    --> ⊢ … = ∑ m, ∑ j, ∑ n, (∑ k, DD l R k m * DD l R k j) * A j n * Y l (↑m) ω * Y l (↑n) ν
    · simp only [h, Y_rot R _ a]; /-> ⊢ ∑ x, ∑ x_1, ((∑ k, DD l R x k * A k x_1) * ∑ n, DD l R x n * Y l (↑n) ω) * Y l (↑x_1) ν = … -/ einsum
    --> ⊢ ∑ m, ∑ j, ∑ n, (∑ k, DD l R k m * DD l R k j) * A j n * Y l (↑m) ω * Y l (↑n) ν = K ω ν
    · simp only [col_of_row (DD_row l R), K]; /-> ⊢ ∑ x, ∑ x_1, ∑ x_2, δ x x_1 * A x_1 x_2 * Y l (↑x) ω * Y l (↑x_2) ν = ∑ m, ∑ n, A m n * Y l (↑m) ω * Y l (↑n) ν -/ einsum
  have co (m : M l) (ν) : SI (fun ω => K ω ν * Y l m ω) = ∑ n : M l, A m n * Y l n ν := by
    rw [SI_lin univ (fun k => ∑ n : M l, A k n * Y l n ν) (fun k ω => Y l k ω * Y l m ω) fun ω _ => by simp only [K]; /-> ω : Space;  x✝ : ‖ω‖ = 1  ⊢ (∑ m, ∑ n, A m n * Y l (↑m) ω * Y l (↑n) ν) * Y l (↑m) ω = ∑ k, (∑ n, A k n * Y l (↑n) ν) * (Y l (↑k) ω * Y l (↑m) ω) -/ einsum]
    --> ⊢ (∑ k, (∑ n, A k n * Y l (↑n) ν) * SI fun ω => Y l (↑k) ω * Y l (↑m) ω) = ∑ n, A m n * Y l (↑n) ν
    simp only [Y_on]; /-> ⊢ ∑ x, (∑ n, A x n * Y l (↑n) ν) * δ x m = ∑ n, A m n * Y l (↑n) ν -/ einsum
  obtain ⟨c, hc⟩ : ∃ c, ∀ m : M l, ∑ n : M l, A m n * Y l n pole = c * Y l m pole := ⟨_, fun m => by
    --> m : M l  ⊢ ∑ n, A m n * Y l (↑n) pole = ?m.283 * Y l (↑m) pole
    rw [← co]
    --> ⊢ (SI fun ω => K ω pole * Y l (↑m) ω) = ?m.283 * Y l (↑m) pole
    refine (SI_congr fun ω a => ?_).trans (zonal (F := fun c => K (direction (arccos c) 0) pole) (by simp only [K, direction]; fun_prop) m)
    --> ω : Space;  a : ‖ω‖ = 1
    --> ⊢ K ω pole * Y l (↑m) ω = K (direction (arccos (ω.ofLp 2)) 0) pole * Y l (↑m) ω
    obtain ⟨R, e, f⟩ := ex_rot (a.trans (norm_dir (arccos (ω 2)) 0).symm)
    --> R : O3;  e : R ω = direction (arccos (ω.ofLp 2)) 0
    --> f : ∀ (z : Space), ⟪ω, z⟫ = ⟪direction (arccos (ω.ofLp 2)) 0, z⟫ → R z = z
    have b := abs_le.1 (abs_real_inner_le_norm ω pole)
    --> b : -(‖ω‖ * ‖pole‖) ≤ ⟪ω, pole⟫ ∧ ⟪ω, pole⟫ ≤ ‖ω‖ * ‖pole‖
    rw [a, pole_norm, inner_pole, mul_one] at b
    --> b : -1 ≤ ω.ofLp 2 ∧ ω.ofLp 2 ≤ 1
    rw [← inv R a pole_norm, e, f pole (by rw [inner_pole, inner_pole]; /-> ⊢ ω.ofLp 2 = (direction (arccos (ω.ofLp 2)) 0).ofLp 2 -/ exact (cos_arccos b.1 b.2).symm)]⟩
  have k {ω ν} (a : ‖ω‖ = 1) (b : ‖ν‖ = 1) : K ω ν = c * ∑ m : M l, Y l m ω * Y l m ν := by
    obtain ⟨R, e, -⟩ := ex_rot (b.trans pole_norm.symm)
    --> R : O3;  e : R ν = pole
    rw [← inv R a b, ← ker_rot R l a b, e]
    --> ⊢ K (R ω) pole = c * ∑ m, Y l (↑m) (R ω) * Y l (↑m) pole
    trans ∑ m : M l, Y l m (R ω) * ∑ n : M l, A m n * Y l n pole
    --> ⊢ K (R ω) pole = ∑ m, Y l (↑m) (R ω) * ∑ n, A m n * Y l (↑n) pole
    · simp only [K]; /-> ⊢ ∑ m, ∑ n, A m n * Y l (↑m) (R ω) * Y l (↑n) pole = ∑ m, Y l (↑m) (R ω) * ∑ n, A m n * Y l (↑n) pole -/ einsum
    --> ⊢ ∑ m, Y l (↑m) (R ω) * ∑ n, A m n * Y l (↑n) pole = c * ∑ m, Y l (↑m) (R ω) * Y l (↑m) pole
    · simp only [hc]; /-> ⊢ ∑ x, Y l (↑x) (R ω) * (c * Y l (↑x) pole) = c * ∑ m, Y l (↑m) (R ω) * Y l (↑m) pole -/ einsum
  refine ⟨c, fun m n => ?_⟩
  --> m n : M l
  have e {ν} (b : ‖ν‖ = 1) : ∑ n : M l, A m n * Y l n ν = c * Y l m ν := by
    rw [← co, SI_lin univ (fun k : M l => c * Y l k ν) (fun k ω => Y l k ω * Y l m ω) fun ω a => by rw [k a b]; /-> ω : Space;  a : ‖ω‖ = 1  ⊢ (c * ∑ m, Y l (↑m) ω * Y l (↑m) ν) * Y l (↑m) ω = ∑ k, c * Y l (↑k) ν * (Y l (↑k) ω * Y l (↑m) ω) -/ einsum]
    --> ⊢ (∑ k, c * Y l (↑k) ν * SI fun ω => Y l (↑k) ω * Y l (↑m) ω) = c * Y l (↑m) ν
    simp only [Y_on]; /-> ⊢ ∑ x, c * Y l (↑x) ν * δ x m = c * Y l (↑m) ν -/ einsum
  rw [← Y_on, ← SI_mul, SI_lin univ (A m) (fun k ω => Y l k ω * Y l n ω) fun ω a => by rw [← mul_assoc, ← e a]; /-> ω : Space;  a : ‖ω‖ = 1  ⊢ (∑ n, A m n * Y l (↑n) ω) * Y l (↑n) ω = ∑ k, A m k * (Y l (↑k) ω * Y l (↑n) ω) -/ einsum]
  --> ⊢ A m n = ∑ k, A m k * SI fun ω => Y l (↑k) ω * Y l (↑n) ω
  simp only [Y_on]; /-> ⊢ A m n = ∑ x, A m x * δ x n -/ einsum

def Ga (a b c i j k : ℕ) : ℝ := SI fun ω => Y a i ω * Y b j ω * Y c k ω
theorem Ga_12 (a b c i j k) : Ga a b c i j k = Ga b a c j i k := SI_congr fun _ _ => by ring
theorem Ga_23 (a b c i j k) : Ga a b c i j k = Ga a c b i k j := SI_congr fun _ _ => by ring
def Tri (a b c : ℕ) : Prop := c ≤ a + b ∧ a ≤ b + c ∧ b ≤ a + c
instance (a b c) : Decidable (Tri a b c) := by unfold Tri; infer_instance
theorem Ga_zero {a b c} (i : M a) (j : M b) (k : M c) (h : ¬(Tri a b c ∧ (a + b + c) % 2 = 0)) : Ga a b c i j k = 0 := by
  have t {a b c} (i : M a) (j : M b) (k : M c) (h : a + b < c) : Ga a b c i j k = 0 := by
    have z {ν} (hν : ‖ν‖ = 1) : ∑ p : M a × M b, Y a p.1 ν * Y b p.2 ν * Ga a b c p.1 p.2 k = 0 := by
      have P := ((lf_P 0 a).cmul (yp a * yp a)).mul ((lf_P 0 b).cmul (yp b * yp b))
      --> P : IsP (a + b) fun x => yp a * yp a * lf 0 a x * (yp b * yp b * lf 0 b x)
      have o := (P.exp 0).2 c h
      --> o : ∫ (y : ℝ) in -1..1, (1 - y ^ 2) ^ 0 * (yp a * yp a * lf 0 a y * (yp b * yp b * lf 0 b y) * NP 0 c y) = 0
      simp only [pow_zero, one_mul, NP, mul_left_comm _ (nc 0 c), intervalIntegral.integral_const_mul, mul_eq_zero, (nc_pos 0 c).ne', false_or] at o
      --> o : ∫ (x : ℝ) in -1..1, yp a * yp a * lf 0 a x * (yp b * yp b * lf 0 b x) * lf 0 c x = 0
      have := funk P.cont.continuousOn k hν
      --> this : (SI fun ω => yp a * yp a * lf 0 a ⟪ω, ν⟫ * (yp b * yp b * lf 0 b ⟪ω, ν⟫) * Y c (↑k) ω) = (2 * π * ∫ (c_1 : ℝ) in -1..1, yp a * yp a * lf 0 a c_1 * (yp b * yp b * lf 0 b c_1) * lf 0 c c_1) * Y c (↑k) ν
      rw [o, mul_zero, zero_mul] at this
      --> this : (SI fun ω => yp a * yp a * lf 0 a ⟪ω, ν⟫ * (yp b * yp b * lf 0 b ⟪ω, ν⟫) * Y c (↑k) ω) = 0
      refine Eq.trans (SI_lin univ _ (fun (p : M a × M b) ω => Y a p.1 ω * Y b p.2 ω * Y c k ω) fun ω hω => ?_).symm this
      --> ω : Space;  hω : ‖ω‖ = 1
      --> ⊢ yp a * yp a * lf 0 a ⟪ω, ν⟫ * (yp b * yp b * lf 0 b ⟪ω, ν⟫) * Y c (↑k) ω = ∑ k_1, Y a (↑k_1.1) ν * Y b (↑k_1.2) ν * (Y a (↑k_1.1) ω * Y b (↑k_1.2) ω * Y c (↑k) ω)
      simp only [← Y_add _ hω hν, Fintype.sum_prod_type]; /-> ⊢ ((∑ m, Y a (↑m) ω * Y a (↑m) ν) * ∑ m, Y b (↑m) ω * Y b (↑m) ν) * Y c (↑k) ω = ∑ x, ∑ x_1, Y a (↑x) ν * Y b (↑x_1) ν * (Y a (↑x) ω * Y b (↑x_1) ω * Y c (↑k) ω) -/ einsum
    have := SI_lin univ (fun p : M a × M b => Ga a b c p.1 p.2 k) (fun p ω => Y a p.1 ω * Y b p.2 ω * Y c k ω) (f := fun ω => 0 * Y c k ω)
      fun ω hω => by rw [← z hω]; /-> ω : Space;  hω : ‖ω‖ = 1  ⊢ (∑ p, Y a (↑p.1) ω * Y b (↑p.2) ω * Ga a b c ↑p.1 ↑p.2 ↑k) * Y c (↑k) ω = ∑ k_1, Ga a b c ↑k_1.1 ↑k_1.2 ↑k * (Y a (↑k_1.1) ω * Y b (↑k_1.2) ω * Y c (↑k) ω) -/ einsum
    --> this : (SI fun ω => 0 * Y c (↑k) ω) = ∑ k_1, Ga a b c ↑k_1.1 ↑k_1.2 ↑k * SI fun ω => Y a (↑k_1.1) ω * Y b (↑k_1.2) ω * Y c (↑k) ω
    rw [SI_mul, zero_mul] at this
    --> this : 0 = ∑ k_1, Ga a b c ↑k_1.1 ↑k_1.2 ↑k * SI fun ω => Y a (↑k_1.1) ω * Y b (↑k_1.2) ω * Y c (↑k) ω
    exact mul_self_eq_zero.1 ((sum_eq_zero_iff_of_nonneg fun (p : M a × M b) _ => mul_self_nonneg (Ga a b c p.1 p.2 k)).1 this.symm (i, j) (mem_univ _))
  rcases (by unfold Tri at h; omega : a + b < c ∨ a + c < b ∨ b + c < a ∨ (a + b + c) % 2 = 1) with h | h | h | h
  --> h : a + b < c
  · exact t i j k h
  --> h : a + c < b
  · rw [Ga_23, t i k j h]
  --> h : b + c < a
  · rw [Ga_12, Ga_23, t j k i h]
  --> h : (a + b + c) % 2 = 1
  have n {l} (m : M l) (ω : Space) : Y l m (-ω) = (-1) ^ l * Y l m ω := by simpa [Y] using solidHarmonic_smul (M_mem m) (-1) ω
  have : Ga a b c i j k = (-1) ^ (a + b + c) * Ga a b c i j k := by
    rw [Ga, ← SI_mul, ← SI_rot (.neg ℝ) (by fun_prop)]; /-> ⊢ (SI fun ω => Y a (↑i) ((LinearIsometryEquiv.neg ℝ) ω) * Y b (↑j) ((LinearIsometryEquiv.neg ℝ) ω) * Y c (↑k) ((LinearIsometryEquiv.neg ℝ) ω)) = SI fun ω => (-1) ^ (a + b + c) * (Y a (↑i) ω * Y b (↑j) ω * Y c (↑k) ω) -/ exact SI_congr fun ω _ => by simp only [LinearIsometryEquiv.coe_neg, n]; /-> ω : Space;  x✝ : ‖ω‖ = 1  ⊢ (-1) ^ a * Y a (↑i) ω * ((-1) ^ b * Y b (↑j) ω) * ((-1) ^ c * Y c (↑k) ω) = … -/ ring
  rw [(Nat.odd_iff.2 h).neg_one_pow] at this; /-> this : Ga a b c ↑i ↑j ↑k = -1 * Ga a b c ↑i ↑j ↑k -/ linarith
theorem Y_mul {a b n} (i : M a) (j : M b) (hn : a + b < n) {ω} (h : ‖ω‖ = 1) : Y a i ω * Y b j ω = ∑ c ∈ range n, ∑ k : M c, Ga a b c i j k * Y c k ω :=
  Y_exp (f := fun ω => Y a i ω * Y b j ω) (by fun_prop) _ (fun c hc k => Ga_zero i j k (by simp only [mem_range, Tri] at *; omega)) h
theorem Ga_rot (R : O3) {a b c} (i : M a) (j : M b) (k : M c) :
    ∑ i' : M a, ∑ j' : M b, ∑ k' : M c, DD a R i i' * DD b R j j' * DD c R k k' * Ga a b c i' j' k' = Ga a b c i j k := by
  rw [Ga, ← SI_rot R (g := fun ω => Y a i ω * Y b j ω * Y c k ω) (by fun_prop),
    SI_lin univ (fun p : M a × M b × M c => DD a R i p.1 * DD b R j p.2.1 * DD c R k p.2.2) (fun p ω => Y a p.1 ω * Y b p.2.1 ω * Y c p.2.2 ω)
    fun ω h => by simp only [Y_rot R _ h, Fintype.sum_prod_type]; /-> ω : Space;  h : ‖ω‖ = 1  ⊢ ((∑ n, DD a R i n * Y a (↑n) ω) * ∑ n, DD b R j n * Y b (↑n) ω) * ∑ n, DD c R k n * Y c (↑n) ω = ∑ x, ∑ x_1, ∑ x_2, DD a R i x * DD b R j x_1 * DD c R k x_2 * (Y a (↑x) ω * Y b (↑x_1) ω * Y c (↑x_2) ω) -/ einsum]
  --> ⊢ … = ∑ k_1, DD a R i k_1.1 * DD b R j k_1.2.1 * DD c R k k_1.2.2 * SI fun ω => Y a (↑k_1.1) ω * Y b (↑k_1.2.1) ω * Y c (↑k_1.2.2) ω
  simp only [Fintype.sum_prod_type, Ga]
end Ni
end
end

-- Module Rad
section
open MeasureTheory
set_option maxRecDepth 10000
set_option maxHeartbeats 800000
noncomputable section
namespace Ni
open Finset QM Real
open scoped RealInnerProductSpace

def FR (l n : ℕ) (x : ℝ) : ℝ := (1 - x ^ 2) ^ l * (2 * NP (2 * l + 1) n x)
@[fun_prop] theorem FR_cont (l n) : Continuous (FR l n) := by unfold FR; /-> ⊢ Continuous fun x => (1 - x ^ 2) ^ l * (2 * NP (2 * l + 1) n x) -/ fun_prop
def ip (f g : ℝ → ℝ) : ℝ := ∫ x in (-1)..1, (1 - x ^ 2) / 4 * (f x * g x)
theorem ip_comm (f g) : ip f g = ip g f := by simp only [ip, mul_comm]
def KK (l n : ℕ) : ℝ := (n + 2 * l + 1) * (n + 2 * l + 2) / 2
theorem KK_pos (l n) : 0 < KK l n := by unfold KK; /-> ⊢ 0 < (↑n + 2 * ↑l + 1) * (↑n + 2 * ↑l + 2) / 2 -/ positivity
theorem FR_on (l i j) : ip (FR l i) (FR l j) = δ i j := by
  rw [← NP_orth (2 * l + 1), ip]; congr; ext x; unfold FR; generalize 1 - x ^ 2 = s; /-> x s : ℝ  ⊢ s / 4 * (s ^ l * (2 * NP (2 * l + 1) i x) * (s ^ l * (2 * NP (2 * l + 1) j x))) = s ^ (2 * l + 1) * (NP (2 * l + 1) i x * NP (2 * l + 1) j x) -/ ring
def Dv (l d : ℕ) (f : ℝ → ℝ) : Prop := 2 * l ≤ d ∧ ∃ g, IsP (d - 2 * l) g ∧ ∀ x, f x = (1 - x ^ 2) ^ l * g x
theorem IsP.dv {d f} (h : IsP d f) : Dv 0 d f := ⟨by omega, f, h, by simp⟩
theorem FR_dv (l n) : Dv l (n + 2 * l) (FR l n) := ⟨by omega, _, ((NP_P _ n).cmul 2).mono (by omega), fun _ => rfl⟩
namespace Dv
variable {l k d e : ℕ} {f g : ℝ → ℝ}
theorem s : Dv 1 2 fun x => 1 - x ^ 2 := ⟨le_rfl, _, .const 1, by simp⟩
theorem congr (h : Dv l d f) (e : ∀ x, f x = g x) : Dv l d g := funext e ▸ h
theorem mono (h : Dv l d f) (a : k ≤ l) (b : d ≤ e) : Dv k e f := by
  obtain ⟨c, g, p, h⟩ := h
  --> c : 2 * l ≤ d;  g : ℝ → ℝ;  p : IsP (d - 2 * l) g;  h : ∀ (x : ℝ), f x = (1 - x ^ 2) ^ l * g x
  exact ⟨by omega, _, ((IsP.s.pow (l - k)).mul p).mono (by omega), fun x => by rw [h, ← mul_assoc, ← pow_add, Nat.add_sub_cancel' a]⟩
theorem isP (h : Dv l d f) : IsP d f := by
  obtain ⟨c, g, p, h⟩ := h.mono l.zero_le le_rfl; /-> c : 2 * 0 ≤ d;  g : ℝ → ℝ;  p : IsP (d - 2 * 0) g;  h : ∀ (x : ℝ), f x = (1 - x ^ 2) ^ 0 * g x -/ exact p.congr (by simp [h])
theorem mul (h : Dv l d f) (j : Dv k e g) : Dv (l + k) (d + e) fun x => f x * g x := by
  obtain ⟨c, g, p, h⟩ := h; obtain ⟨c', g', p', h'⟩ := j
  --> c : 2 * l ≤ d;  p : IsP (d - 2 * l) g;  h : ∀ (x : ℝ), f x = (1 - x ^ 2) ^ l * g x;  c' : 2 * k ≤ e
  --> g' : ℝ → ℝ;  p' : IsP (e - 2 * k) g';  h' : ∀ (x : ℝ), g✝ x = (1 - x ^ 2) ^ k * g' x
  --> ⊢ Dv (l + k) (d + e) fun x => f x * g✝ x
  exact ⟨by omega, _, (p.mul p').mono (by omega), fun x => by simp only [h, h']; /-> x : ℝ  ⊢ (1 - x ^ 2) ^ l * g x * ((1 - x ^ 2) ^ k * g' x) = (1 - x ^ 2) ^ (l + k) * (g x * g' x) -/ ring⟩
theorem lin {κ : Type} (s : Finset κ) (c : κ → ℝ) {f : κ → ℝ → ℝ} (hl : 2 * l ≤ d) (h : ∀ k ∈ s, Dv l d (f k)) : Dv l d fun x => ∑ k ∈ s, c k * f k x := by
  choose! _ g p e using h
  --> h✝ : ∀ k ∈ s, 2 * l ≤ d;  g : κ → ℝ → ℝ;  p : ∀ k ∈ s, IsP (d - 2 * l) (g k)
  --> e : ∀ k ∈ s, ∀ (x : ℝ), f k x = (1 - x ^ 2) ^ l * g k x
  exact ⟨hl, _, .sum s fun k hk => (p k hk).cmul (c k), fun x => by rw [mul_sum]; /-> x : ℝ  ⊢ (fun x => ∑ k ∈ s, c k * f k x) x = ∑ i ∈ s, (1 - x ^ 2) ^ l * (c i * g i x) -/ exact sum_congr rfl fun k hk => by rw [e k hk]; /-> k : κ;  hk : k ∈ s  ⊢ c k * ((1 - x ^ 2) ^ l * g k x) = (1 - x ^ 2) ^ l * (c k * g k x) -/ ring⟩
theorem exp' (h : Dv l d f) : (∀ x, f x = ∑ n ∈ range (d - 2 * l + 1), ip f (FR l n) * FR l n x) ∧ ∀ n, d < n + 2 * l → ip f (FR l n) = 0 := by
  obtain ⟨c, g, p, h⟩ := h
  --> c : 2 * l ≤ d;  g : ℝ → ℝ;  p : IsP (d - 2 * l) g;  h : ∀ (x : ℝ), f x = (1 - x ^ 2) ^ l * g x
  have e (n) : ip f (FR l n) = (∫ y in (-1)..1, (1 - y ^ 2) ^ (2 * l + 1) * (g y * NP (2 * l + 1) n y)) / 2 := by
    rw [← intervalIntegral.integral_div, ip]; congr; ext x; rw [h, FR]; generalize 1 - x ^ 2 = s; /-> x s : ℝ  ⊢ s / 4 * (s ^ l * g x * (s ^ l * (2 * NP (2 * l + 1) n x))) = s ^ (2 * l + 1) * (g x * NP (2 * l + 1) n x) / 2 -/ ring
  obtain ⟨a, b⟩ := p.exp (2 * l + 1)
  --> a : ∀ (x : ℝ), g x = ∑ j ∈ range (d - 2 * l + 1), (∫ (y : ℝ) in -1..1, (1 - y ^ 2) ^ (2 * l + 1) * (g y * NP (2 * l + 1) j y)) * NP (2 * l + 1) j x
  --> b : ∀ (j : ℕ), d - 2 * l < j → ∫ (y : ℝ) in -1..1, (1 - y ^ 2) ^ (2 * l + 1) * (g y * NP (2 * l + 1) j y) = 0
  exact ⟨fun x => by rw [h, a x, mul_sum]; exact sum_ext _ _ _ fun n => by rw [e, FR]; ring, fun n hn => by rw [e, b n (by omega), zero_div]⟩
theorem zero (h : Dv l d f) {n} (hn : d < n + 2 * l) : ip f (FR l n) = 0 := h.exp'.2 n hn
theorem exp (h : Dv l d f) {N} (hN : d < N + 2 * l) (x) : f x = ∑ n ∈ range N, ip f (FR l n) * FR l n x := by
  have := h.1
  --> this : 2 * l ≤ d
  exact (h.exp'.1 x).trans (sum_subset (range_mono (by omega)) fun n _ hn => by rw [h.zero (by simp only [mem_range] at hn; omega), zero_mul])
end Dv

def xr (r : ℝ) : ℝ := 1 - 2 / (2 * r + 1)
def rx (x : ℝ) : ℝ := (1 + x) / (2 * (1 - x))
def xz (z : Space) : ℝ := xr ‖z‖
@[fun_prop] theorem xz_cont : Continuous xz := continuous_const.sub (continuous_const.div (by fun_prop) fun z => by positivity)
theorem xz_v (z) : 1 - xz z = 2 / (2 * ‖z‖ + 1) := by simp [xz, xr]
theorem xz_u (z) : 1 + xz z = 2 * ‖z‖ * (1 - xz z) := by simp only [xz, xr]; field_simp; /-> ⊢ 2 * ‖z‖ + 1 + (2 * ‖z‖ + 1 - 2) = 2 * ‖z‖ * (2 * ‖z‖ + 1 - (2 * ‖z‖ + 1 - 2)) -/ ring
theorem v_pos (z) : 0 < 1 - xz z := by rw [xz_v]; /-> ⊢ 0 < 2 / (2 * ‖z‖ + 1) -/ positivity
theorem u_nn (z) : 0 ≤ 1 + xz z := by have := v_pos z; rw [xz_u]; /-> this : 0 < 1 - xz z  ⊢ 0 ≤ 2 * ‖z‖ * (1 - xz z) -/ positivity
theorem u_pos {z} (h : z ≠ 0) : 0 < 1 + xz z := by have := v_pos z; rw [xz_u]; /-> this : 0 < 1 - xz z  ⊢ 0 < 2 * ‖z‖ * (1 - xz z) -/ positivity
theorem xz_mem {z} (h : z ≠ 0) : xz z ∈ Set.Ioo (-1) 1 := ⟨by linarith [u_pos h], by linarith [v_pos z]⟩
theorem uv_pos {x : ℝ} (h : x ∈ Set.Ioo (-1) 1) : 0 < 1 + x ∧ 0 < 1 - x := ⟨by linarith [h.1], by linarith [h.2]⟩
theorem rx_pos {x : ℝ} (h : x ∈ Set.Ioo (-1) 1) : 0 < rx x := by obtain ⟨a, b⟩ := uv_pos h; unfold rx; /-> a : 0 < 1 + x;  b : 0 < 1 - x  ⊢ 0 < (1 + x) / (2 * (1 - x)) -/ positivity
theorem rx_xz (z) : rx (xz z) = ‖z‖ := by have := v_pos z; rw [rx, xz_u]; /-> this : 0 < 1 - xz z  ⊢ 2 * ‖z‖ * (1 - xz z) / (2 * (1 - xz z)) = ‖z‖ -/ field_simp
theorem rx_two {x : ℝ} (h : x ∈ Set.Ioo (-1) 1) : 2 * rx x + 1 = 2 / (1 - x) := by obtain ⟨a, b⟩ := uv_pos h; unfold rx; field_simp; /-> a : 0 < 1 + x;  b : 0 < 1 - x  ⊢ 1 + x + (1 - x) = 2 -/ ring
theorem xr_rx {x : ℝ} (h : x ∈ Set.Ioo (-1) 1) : xr (rx x) = x := by rw [xr, rx_two h]; field_simp; /-> ⊢ 1 - (1 - x) = x -/ ring
theorem xz_rs {x : ℝ} (h : x ∈ Set.Ioo (-1) 1) {ω : Space} (k : ‖ω‖ = 1) : xz (rx x • ω) = x := by rw [xz, norm_rs (rx_pos h) k, xr_rx h]
theorem rx_d {x : ℝ} (h : x ∈ Set.Ioo (-1) 1) : HasDerivAt rx (1 / (1 - x) ^ 2) x := by
  obtain ⟨a, b⟩ := uv_pos h
  --> a : 0 < 1 + x;  b : 0 < 1 - x
  refine (((hasDerivAt_id' x).const_add 1).fun_div (((hasDerivAt_id' x).const_sub 1).const_mul 2) (by positivity)).congr_deriv ?_
  --> ⊢ (1 * (2 * (1 - x)) - (1 + x) * (2 * -1)) / (2 * (1 - x)) ^ 2 = 1 / (1 - x) ^ 2
  field_simp; /-> ⊢ 1 - x - -(1 + x) = 2 -/ ring
theorem rx_im : rx '' Set.Ioo (-1) 1 = Set.Ioi 0 := by
  refine subset_antisymm (by rintro _ ⟨x, h, rfl⟩; exact rx_pos h) fun r hr => ?_
  --> r : ℝ;  hr : r ∈ Set.Ioi 0  ⊢ r ∈ rx '' Set.Ioo (-1) 1
  have := norm_rs hr pole_norm
  --> this : ‖r • pole‖ = r
  exact ⟨xz (r • pole), xz_mem (norm_pos_iff.1 (this.symm ▸ hr)), by rw [rx_xz, this]⟩
theorem rx_inj : Set.InjOn rx (Set.Ioo (-1) 1) := fun x hx y hy e => by rw [← xr_rx hx, e, xr_rx hy]
theorem int_Ioo (f : ℝ → ℝ) : ∫ x in Set.Ioo (-1) 1, f x = ∫ x in (-1)..1, f x := by
  rw [intervalIntegral.integral_of_le (by norm_num), integral_Ioc_eq_integral_Ioo]
theorem int_rx {f g : ℝ → ℝ} (h : ∀ x ∈ Set.Ioo (-1) 1, f (rx x) = (1 - x) ^ 2 * g x) : ∫ r in Set.Ioi 0, f r = ∫ x in (-1)..1, g x := by
  rw [← rx_im, integral_image_eq_integral_abs_deriv_smul measurableSet_Ioo (fun x hx => (rx_d hx).hasDerivWithinAt) rx_inj, ← int_Ioo]
  --> ⊢ ∫ (x : ℝ) in Set.Ioo (-1) 1, |1 / (1 - x) ^ 2| • f (rx x) = ∫ (x : ℝ) in Set.Ioo (-1) 1, g x
  refine setIntegral_congr_fun measurableSet_Ioo fun x hx => ?_
  --> x : ℝ;  hx : x ∈ Set.Ioo (-1) 1  ⊢ |1 / (1 - x) ^ 2| • f (rx x) = g x
  obtain ⟨a, b⟩ := uv_pos hx
  --> a : 0 < 1 + x;  b : 0 < 1 - x
  simp only [h x hx, smul_eq_mul]; rw [abs_of_pos (by positivity)]; /-> ⊢ 1 / (1 - x) ^ 2 * ((1 - x) ^ 2 * g x) = g x -/ field_simp
def rho (x : ℝ) : ℝ := 4 * (1 - x) ^ 4 / (1 + x) ^ 2
theorem int_polar {G : Space → ℝ} (h : Integrable G) : ∫ z, G z = ∫ x in (-1)..1, SI fun ω => G (rx x • ω) / rho x := by
  rw [integral_radius_solidAngle h]
  --> ⊢ ∫ (r : ℝ) in Set.Ioi 0, r ^ 2 * ∫ (ω : Space), G (r • ω) ∂solidAngle = …
  refine int_rx fun x hx => ?_
  --> x : ℝ;  hx : x ∈ Set.Ioo (-1) 1
  --> ⊢ rx x ^ 2 * ∫ (ω : Space), G (rx x • ω) ∂solidAngle = (1 - x) ^ 2 * SI fun ω => G (rx x • ω) / rho x
  obtain ⟨a, b⟩ := uv_pos hx
  --> a : 0 < 1 + x;  b : 0 < 1 - x
  rw [SI, integral_div]; generalize ∫ ω, G _ ∂_ = t; unfold rx rho; field_simp; /-> t : ℝ  ⊢ t * 4 = 2 ^ 2 * t -/ ring
theorem ae_ne0 (y : Space) : ∀ᵐ z : Space, z ≠ y := by simp [ae_iff]
theorem HasInt.ae {α : Type} [MeasurableSpace α] {μ : Measure α} {f g : α → ℝ} {a b} (h : HasInt μ f a) (e : ∀ᵐ z ∂μ, f z = g z) (k : a = b) : HasInt μ g b :=
  ⟨h.i.congr e, by rw [← k, ← h.e, integral_congr_ae e]⟩
theorem HasInt.ne {f g : Space → ℝ} {a b} (h : HasInt volume f a) (e : ∀ z ≠ 0, f z = g z) (k : a = b) : HasInt volume g b := h.ae ((ae_ne0 0).mono e) k
theorem rho_xz {z} (h : z ≠ 0) : rho (xz z) = ((1 - xz z) / ‖z‖) ^ 2 := by have := v_pos z; rw [rho, xz_u]; field_simp; /-> this : 0 < 1 - xz z  ⊢ 4 = 2 ^ 2 -/ ring
theorem vr_int : Integrable fun z : Space => ((1 - xz z) / ‖z‖) ^ 2 := by
  refine (integrable_fun_norm_addHaar volume (f := fun r => ((1 - xr r) / r) ^ 2)).2 ?_
  --> ⊢ IntegrableOn (fun y => y ^ (Module.finrank ℝ Space - 1) • ((1 - xr y) / y) ^ 2) (Set.Ioi 0) volume
  rw [← rx_im, integrableOn_image_iff_integrableOn_abs_deriv_smul measurableSet_Ioo (fun x hx => (rx_d hx).hasDerivWithinAt) rx_inj]
  --> ⊢ IntegrableOn (fun x => |1 / (1 - x) ^ 2| • rx x ^ (Module.finrank ℝ Space - 1) • ((1 - xr (rx x)) / rx x) ^ 2) (Set.Ioo (-1) 1) volume
  refine IntegrableOn.congr_fun (f := fun _ => 1) (by simp) (fun x hx => ?_) measurableSet_Ioo
  --> x : ℝ;  hx : x ∈ Set.Ioo (-1) 1
  --> ⊢ (fun x => 1) x = |1 / (1 - x) ^ 2| • rx x ^ (Module.finrank ℝ Space - 1) • ((1 - xr (rx x)) / rx x) ^ 2
  obtain ⟨a, b⟩ := uv_pos hx
  --> a : 0 < 1 + x;  b : 0 < 1 - x
  have := rx_pos hx
  --> this : 0 < rx x
  simp [xr_rx hx]; /-> ⊢ 1 = ((1 - x) ^ 2)⁻¹ * (rx x ^ 2 * ((1 - x) / rx x) ^ 2) -/ field_simp
theorem vk_L2 (y : Space) : MemLp (fun z : Space => (1 - xz z) / ‖z - y‖) 2 := by
  refine (memLp_two_iff_integrable_sq (Measurable.aestronglyMeasurable (by fun_prop))).2 ?_
  --> ⊢ Integrable (fun x => ((1 - xz x) / ‖x - y‖) ^ 2) volume
  refine ((vr_int.comp_sub_right y).const_mul ((2 * ‖y‖ + 1) ^ 2)).mono' (Measurable.aestronglyMeasurable (by fun_prop)) (ae_of_all _ fun z => ?_)
  --> z : Space  ⊢ ‖((1 - xz z) / ‖z - y‖) ^ 2‖ ≤ (2 * ‖y‖ + 1) ^ 2 * ((1 - xz (z - y)) / ‖z - y‖) ^ 2
  have := v_pos z
  --> this : 0 < 1 - xz z
  rw [norm_of_nonneg (sq_nonneg _), ← mul_pow, ← mul_div_assoc]; gcongr
  --> ⊢ 1 - xz z ≤ (2 * ‖y‖ + 1) * (1 - xz (z - y))
  rw [xz_v, xz_v, ← mul_div_assoc, div_le_div_iff₀ (by positivity) (by positivity)]
  --> ⊢ 2 * (2 * ‖z - y‖ + 1) ≤ (2 * ‖y‖ + 1) * 2 * (2 * ‖z‖ + 1)
  nlinarith [norm_sub_le z y, mul_nonneg (norm_nonneg z) (norm_nonneg y)]
theorem sep_bd {φ : ℝ → ℝ} {g : Space → ℝ} (hφ : Continuous φ) (hg : Continuous g) : FockSpace.Bounded fun z => φ (xz z) * g (dir z) := by
  obtain ⟨C, hC⟩ := dir_bd hg
  --> C : ℝ;  hC : ∀ (x : Space), ‖g (dir x)‖ ≤ C
  obtain ⟨D, hD⟩ := (isCompact_Icc (a := (-1:ℝ)) (b := 1)).exists_bound_of_continuousOn hφ.continuousOn
  --> D : ℝ;  hD : ∀ x ∈ Set.Icc (-1) 1, ‖φ x‖ ≤ D
  exact ⟨by fun_prop, D * C, fun z => norm_mul_le_of_le (hD _ ⟨by linarith [u_nn z], by linarith [v_pos z]⟩) (hC z)⟩
theorem int_bd {f g : Space → ℝ} (h : Integrable f) (b : FockSpace.Bounded g) : Integrable fun z => g z * f z :=
  let ⟨_, hC⟩ := b.bound; h.bdd_mul b.measurable.aestronglyMeasurable (ae_of_all _ hC)
theorem int_rad (φ : ℝ → ℝ) (g : Space → ℝ) (hφ : Continuous φ := by fun_prop) (hg : Continuous g := by fun_prop) :
    HasInt volume (fun z => φ (xz z) * g (dir z) * rho (xz z)) ((∫ x in (-1)..1, φ x) * SI g) := by
  have i := int_bd (vr_int.congr ((ae_ne0 0).mono fun z h => (rho_xz h).symm)) (sep_bd hφ hg)
  --> i : Integrable (fun z => φ (xz z) * g (dir z) * rho (xz z)) volume
  refine ⟨i, ?_⟩
  --> ⊢ ∫ (x : Space), φ (xz x) * g (dir x) * rho (xz x) = (∫ (x : ℝ) in -1..1, φ x) * SI g
  rw [int_polar i, ← intervalIntegral.integral_mul_const, ← int_Ioo, ← int_Ioo]
  --> ⊢ (∫ (x : ℝ) in Set.Ioo (-1) 1, SI fun ω => φ (xz (rx x • ω)) * g (dir (rx x • ω)) * rho (xz (rx x • ω)) / rho x) = ∫ (x : ℝ) in Set.Ioo (-1) 1, φ x * SI g
  refine setIntegral_congr_fun measurableSet_Ioo fun x hx => ?_
  --> x : ℝ;  hx : x ∈ Set.Ioo (-1) 1
  --> ⊢ (SI fun ω => φ (xz (rx x • ω)) * g (dir (rx x • ω)) * rho (xz (rx x • ω)) / rho x) = φ x * SI g
  obtain ⟨a, b⟩ := uv_pos hx
  --> a : 0 < 1 + x;  b : 0 < 1 - x
  simp only [← SI_mul]
  --> ⊢ (SI fun ω => φ (xz (rx x • ω)) * g (dir (rx x • ω)) * rho (xz (rx x • ω)) / rho x) = SI fun ω => φ x * g ω
  exact SI_congr fun ω h => by rw [xz_rs hx h, dir_rs (rx_pos hx) h, mul_div_cancel_right₀ _ (by unfold rho; /-> ω : Space;  h : ‖ω‖ = 1  ⊢ 4 * (1 - x) ^ 4 / (1 + x) ^ 2 ≠ 0 -/ positivity)]

def om (x : ℝ) : ℝ := (1 - x) ^ 3 / (1 + x)
def ww (z : Space) : ℝ := √(om (xz z))
theorem ww_sq (z) : ww z * ww z = om (xz z) := mul_self_sqrt (by have := v_pos z; have := u_nn z; unfold om; /-> this✝ : 0 < 1 - xz z;  this : 0 ≤ 1 + xz z  ⊢ 0 ≤ (1 - xz z) ^ 3 / (1 + xz z) -/ positivity)
@[fun_prop] theorem ww_meas : Measurable ww := by unfold ww om; /-> ⊢ Measurable fun z => √((1 - xz z) ^ 3 / (1 + xz z)) -/ fun_prop
def BB (l m : ℕ) (F : ℝ → ℝ) (z : Space) : ℝ := (1 - xz z) * F (xz z) * Y l m (dir z)
theorem BB_bd (l m) {F} (h : Continuous F) : FockSpace.Bounded (BB l m F) := sep_bd (φ := fun x => (1 - x) * F x) (by fun_prop) (Y_cont l m)
theorem om_rho {z} (h : z ≠ 0) : om (xz z) = (1 - xz z ^ 2) / 4 * rho (xz z) / (1 - xz z) ^ 2 := by
  have := v_pos z; have := u_pos h; unfold om rho; field_simp; /-> this✝ : 0 < 1 - xz z;  this : 0 < 1 + xz z  ⊢ (1 - xz z) * (1 + xz z) = 1 - xz z ^ 2 -/ ring
theorem Y_δ {l k} (m : M l) (n : M k) : SI (fun ω => Y l m ω * Y k n ω) = δ l k * δ (m : ℕ) n := by
  by_cases h : l = k
  --> h : l = k
  · subst h; /-> n : M l  ⊢ (SI fun ω => Y l (↑m) ω * Y l (↑n) ω) = δ l l * δ ↑m ↑n -/ simp [Y_on, δ, Fin.ext_iff]
  --> h : ¬l = k
  · simp [Y_ne h, δ_ne h]
theorem BB_int {l k} (m : M l) (n : M k) {F G} (hF : Continuous F) (hG : Continuous G) :
    HasInt volume (fun z => ww z * BB l m F z * (ww z * BB k n G z)) (ip F G * (δ l k * δ (m : ℕ) n)) :=
  (int_rad (fun x => (1 - x ^ 2) / 4 * (F x * G x)) fun ω => Y l m ω * Y k n ω).ne
    (fun z h => by have := v_pos z; rw [mul_mul_mul_comm (ww z), ww_sq, om_rho h]; unfold BB; field_simp) (by rw [Y_δ, ip])
theorem BB_L2 {l} (m : M l) {F} (hF : Continuous F) : MemLp (fun z => ww z * BB l m F z) 2 :=
  (memLp_two_iff_integrable_sq (ww_meas.mul (BB_bd l m hF).measurable).aestronglyMeasurable).2 (by simp only [sq]; /-> ⊢ Integrable (fun x => (ww * BB l (↑m) F) x * (ww * BB l (↑m) F) x) volume -/ exact (BB_int m m hF hF).i)

abbrev XX := Σ s : ℕ × ℕ, M s.1
def EE (x : XX) (z : Space) : ℝ := ww z * BB x.1.1 x.2 (FR x.1.1 x.1.2) z
open scoped BoundedContinuousFunction in
theorem EE_basis : IsL2Basis volume EE := by
  refine ⟨fun x => BB_L2 _ (FR_cont _ _), ?_, fun g hg h0 => ?_⟩
  --> ⊢ ∀ (i j : XX), ∫ (x : Space), EE i x * EE j x = if i = j then 1 else 0
  · rintro ⟨⟨l, i⟩, m⟩ ⟨⟨k, j⟩, n⟩
    --> l i : ℕ;  m : M (l, i).1;  k j : ℕ;  n : M (k, j).1
    --> ⊢ ∫ (x : Space), EE ⟨(l, i), m⟩ x * EE ⟨(k, j), n⟩ x = if ⟨(l, i), m⟩ = ⟨(k, j), n⟩ then 1 else 0
    refine (BB_int m n (FR_cont l i) (FR_cont k j)).e.trans ?_
    --> ⊢ ip (FR l i) (FR k j) * (δ (l, i).1 (k, j).1 * δ ↑m ↑n) = if ⟨(l, i), m⟩ = ⟨(k, j), n⟩ then 1 else 0
    by_cases h : l = k
    swap; /-> h : ¬l = k -/ simp [δ_ne h, h]
    --> h : l = k
    subst h; rw [FR_on]
    --> n : M (l, j).1
    --> ⊢ δ i j * (δ (l, i).1 (l, j).1 * δ ↑m ↑n) = if ⟨(l, i), m⟩ = ⟨(l, j), n⟩ then 1 else 0
    by_cases h : i = j
    swap; /-> h : ¬i = j -/ simp [δ_ne h, h]
    --> h : i = j
    subst h; /-> n : M (l, i).1  ⊢ δ i i * (δ (l, i).1 (l, i).1 * δ ↑m ↑n) = if ⟨(l, i), m⟩ = ⟨(l, i), n⟩ then 1 else 0 -/ simp [δ, Fin.ext_iff]
  --> g : Space → ℝ;  hg : MemLp g 2 volume;  h0 : ∀ (i : XX), ∫ (x : Space), EE i x * g x = 0
  --> ⊢ g =ᵐ[volume] 0
  let P (h : Space → ℝ) := ∀ l (m : M l) d F, Dv l d F → HasInt volume (fun z => F (xz z) * Y l m (dir z) * h z) 0
  have y0 {z} (h : z ≠ 0) : Y 0 (mid 0) (dir z) = yp 0 := by rw [Y_mid 0 (dir_norm h)]; /-> ⊢ yp 0 * lf 0 0 ((dir z).ofLp 2) = yp 0 -/ simp [lf_zero]
  obtain ⟨h, hh⟩ : ∃ h : Space → ℝ, ∀ z, h z = ww z * (1 - xz z) * g z := ⟨_, fun _ => rfl⟩
  have p0 : P h := fun l m d F hF =>
    (HasInt.sum (range (d + 1)) fun n => (HasInt.mk ((BB_L2 m (FR_cont l n)).integrable_mul hg) (h0 ⟨(l, n), m⟩)).mul (ip F (FR l n))).congr
      (fun z => by rw [hF.exp (N := d + 1) (by omega) (xz z)]; simp only [Pi.mul_apply, BB, hh]; generalize 1 - xz z = v; einsum) (by simp)
  have p1 {h} (p : P h) : HasInt volume h 0 := ((p 0 (mid 0) 0 _ (IsP.const 1).dv).mul (yp 0)⁻¹).ne
    (fun z k => by have := yp_pos 0; rw [y0 k]; field_simp) (by simp)
  let A : StarSubalgebra ℝ (Space →ᵇ ℝ) :=
    { carrier := {φ | ∀ h, P h → P fun z => φ z * h z}
      mul_mem' := fun a b h p => by simpa [mul_assoc] using a _ (b h p)
      add_mem' := fun a b h p l m d F k => ((a h p l m d F k).add (b h p l m d F k)).congr (fun z => by simp; ring) (by simp)
      algebraMap_mem' := fun c h p l m d F k => ((p l m d F k).mul c).congr (fun z => by simp; ring) (by simp)
      star_mem' := fun a => a }
  have mk {f : Space → ℝ} (c : Continuous f) (b : FockSpace.Bounded f) : ∃ φ : Space →ᵇ ℝ, ∀ z, φ z = f z :=
    let ⟨C, hC⟩ := b.bound; ⟨.ofNormedAddCommGroup f c C hC, fun _ => rfl⟩
  have sep {x y : Space} (e : ∀ φ ∈ A, φ x = φ y) : x = y := by
    obtain ⟨φ, hφ⟩ := mk xz_cont (by simpa using sep_bd continuous_id (continuous_const (y := (1:ℝ))))
    --> φ : Space →ᵇ ℝ;  hφ : ∀ (z : Space), φ z = xz z
    have e1 := e φ fun h p l m d F k => (p l m _ _ (k.mul IsP.X.dv)).congr (fun z => by simp only [hφ]; ring) rfl
    --> e1 : φ x = φ y
    rw [hφ, hφ] at e1
    --> e1 : xz x = xz y
    have e2 : ‖x‖ = ‖y‖ := by rw [← rx_xz, e1, rx_xz]
    by_cases x0 : x = 0
    --> x0 : x = 0
    · rw [x0] at e2 ⊢; /-> e2 : ‖0‖ = ‖y‖  ⊢ 0 = y -/ exact (norm_eq_zero.1 (by simpa using e2.symm)).symm
    --> x0 : ¬x = 0
    have y0 : y ≠ 0 := norm_ne_zero_iff.1 (e2 ▸ norm_ne_zero_iff.2 x0)
    have e3 (j : M 1) : Y 1 j (dir x) = Y 1 j (dir y) := by
      obtain ⟨φ, hφ⟩ := mk (Continuous.congr (f := fun z => 2 * (1 - xz z) ^ 2 * Y 1 j z) (by fun_prop) fun z => by
        --> z : Space  ⊢ 2 * (1 - xz z) ^ 2 * Y 1 (↑j) z = (1 - xz z ^ 2) * Y 1 (↑j) (dir z)
        have : Y 1 j z = ‖z‖ * Y 1 j (dir z) := by
          rw [← pow_one ‖z‖, Y, ← solidHarmonic_smul (M_mem j)]; /-> ⊢ solidHarmonic 1 (↑↑j - ↑1) z = solidHarmonic 1 (↑↑j - ↑1) (‖z‖ • dir z) -/ by_cases k : z = 0 <;> simp [dir, k]
        rw [this]; linear_combination -(1 - xz z) * Y 1 j (dir z) * xz_u z) (sep_bd IsP.s.cont (Y_cont 1 j))
      --> hφ✝ : ∀ (z : Space), φ✝ z = xz z;  hφ : ∀ (z : Space), φ z = (1 - xz z ^ 2) * Y 1 (↑j) (dir z)
      have := e φ fun h p l m d F k => (HasInt.sum univ fun c : Fin (l + 2) => .sum univ fun n : M c =>
          (p c n _ _ ((k.mul .s).mono (by omega) le_rfl)).mul (Ga l 1 c m j n)).ne (fun z z0 => by
        --> hh : ∀ (z : Space), h✝ z = ww z * (1 - xz z) * g z;  p0 : P h✝;  p : P h;  l : ℕ;  m : M l;  d : ℕ
        --> F : ℝ → ℝ;  k : Dv l d F;  z : Space;  z0 : z ≠ 0
        --> ⊢ ∑ k, ∑ k_1, Ga l 1 ↑k ↑m ↑j ↑k_1 * (F (xz z) * (1 - xz z ^ 2) * Y (↑k) (↑k_1) (dir z) * h z) = F (xz z) * Y l (↑m) (dir z) * (fun z => φ z * h z) z
        have := Y_mul m j (n := l + 2) (by omega) (dir_norm z0)
        --> this : Y l (↑m) (dir z) * Y 1 (↑j) (dir z) = ∑ c ∈ range (l + 2), ∑ k, Ga l 1 c ↑m ↑j ↑k * Y c (↑k) (dir z)
        rw [sum_range] at this
        --> this : Y l (↑m) (dir z) * Y 1 (↑j) (dir z) = ∑ i, ∑ k, Ga l 1 ↑i ↑m ↑j ↑k * Y (↑i) (↑k) (dir z)
        simp only [hφ]; generalize 1 - xz z ^ 2 = s
        --> s : ℝ
        --> ⊢ ∑ k, ∑ k_1, Ga l 1 ↑k ↑m ↑j ↑k_1 * (F (xz z) * s * Y (↑k) (↑k_1) (dir z) * h z) = F (xz z) * Y l (↑m) (dir z) * (s * Y 1 (↑j) (dir z) * h z)
        trans F (xz z) * s * h z * (Y l m (dir z) * Y 1 j (dir z))
        --> ⊢ … = F (xz z) * s * h z * (Y l (↑m) (dir z) * Y 1 (↑j) (dir z))
        · rw [this, mul_sum]; /-> ⊢ … = ∑ i, F (xz z) * s * h z * ∑ k, Ga l 1 ↑i ↑m ↑j ↑k * Y (↑i) (↑k) (dir z) -/ exact sum_ext _ _ _ fun c => by einsum
        --> ⊢ F (xz z) * s * h z * (Y l (↑m) (dir z) * Y 1 (↑j) (dir z)) = …
        · ring) (by simp)
      --> this : φ x = φ y
      rw [hφ, hφ, e1] at this
      --> this : (1 - xz y ^ 2) * Y 1 (↑j) (dir x) = (1 - xz y ^ 2) * Y 1 (↑j) (dir y)
      exact mul_left_cancel₀ (by nlinarith [mul_pos (v_pos y) (u_pos y0)]) this
    have a := Y_add 1 (dir_norm x0) (dir_norm y0)
    --> a : ∑ m, Y 1 (↑m) (dir x) * Y 1 (↑m) (dir y) = yp 1 * yp 1 * lf 0 1 ⟪dir x, dir y⟫
    simp only [e3] at a
    --> a : ∑ x, Y 1 (↑x) (dir y) * Y 1 (↑x) (dir y) = yp 1 * yp 1 * lf 0 1 ⟪dir x, dir y⟫
    rw [Y_add 1 (dir_norm y0) (dir_norm y0)] at a
    --> a : yp 1 * yp 1 * lf 0 1 ⟪dir y, dir y⟫ = yp 1 * yp 1 * lf 0 1 ⟪dir x, dir y⟫
    have a := mul_left_cancel₀ (mul_pos (yp_pos 1) (yp_pos 1)).ne' a
    --> a : lf 0 1 ⟪dir y, dir y⟫ = lf 0 1 ⟪dir x, dir y⟫
    have : dir x = dir y := (inner_eq_one_iff_of_norm_eq_one (𝕜 := ℝ) (dir_norm x0) (dir_norm y0)).1 (by simpa [lf_one, lf_zero, dir_norm y0] using a.symm)
    rw [dir, dir, e2] at this
    --> this : ‖y‖⁻¹ • x = ‖y‖⁻¹ • y
    exact smul_right_injective _ (by simpa using y0) this
  have hi := (p1 p0).i
  --> hi : Integrable h volume
  have f1 := isFiniteMeasure_withDensity_ofReal hi.2
  --> f1 : IsFiniteMeasure (volume.withDensity fun x => ENNReal.ofReal (h x))
  have f2 := isFiniteMeasure_withDensity_ofReal hi.neg.2
  --> f2 : IsFiniteMeasure (volume.withDensity fun x => ENNReal.ofReal ((-h) x))
  have wd {h : Space → ℝ} (hi : Integrable h) (φ : Space →ᵇ ℝ) : HasInt volume (fun z => φ z * max (h z) 0) (∫ z, φ z ∂volume.withDensity fun z => .ofReal (h z)) :=
    ⟨int_bd hi.pos_part ⟨φ.continuous.measurable, _, φ.norm_coe_le_norm⟩, by
      --> hh : ∀ (z : Space), h✝ z = ww z * (1 - xz z) * g z;  p0 : P h✝;  hi✝ : Integrable h✝ volume
      --> f1 : IsFiniteMeasure (volume.withDensity fun x => ENNReal.ofReal (h✝ x))
      --> f2 : IsFiniteMeasure (volume.withDensity fun x => ENNReal.ofReal ((-h✝) x));  φ : Space →ᵇ ℝ
      --> ⊢ ∫ (x : Space), φ x * max (h x) 0 = ∫ (z : Space), φ z ∂volume.withDensity fun z => ENNReal.ofReal (h z)
      rw [integral_withDensity_eq_integral_toReal_smul₀ hi.1.aemeasurable.ennreal_ofReal (by simp)]; /-> ⊢ ∫ (x : Space), φ x * max (h x) 0 = ∫ (x : Space), (ENNReal.ofReal (h x)).toReal • φ x ∂volume -/ simp [ENNReal.toReal_ofReal', mul_comm]⟩
  have := ext_of_forall_mem_subalgebra_integral_eq_of_polish (P := volume.withDensity fun z => .ofReal (h z)) (P' := volume.withDensity fun z => .ofReal ((-h) z)) (A := A)
    (fun x y ne => by
      --> x y : Space;  ne : x ≠ y
      --> ⊢ ∃ f ∈ (fun f => ⇑f) '' ↑(StarSubalgebra.map (BoundedContinuousFunction.toContinuousMapStarₐ ℝ) A).toSubalgebra, f x ≠ f y
      obtain ⟨φ, a, b⟩ : ∃ φ ∈ A, φ x ≠ φ y := by by_contra! k; /-> k : ∀ φ ∈ A, φ x = φ y  ⊢ False -/ exact ne (sep k)
      exact ⟨φ, ⟨φ.toContinuousMap, ⟨φ, a, rfl⟩, rfl⟩, b⟩)
    fun φ a => sub_eq_zero.1 ((((wd hi φ).sub (wd hi.neg φ)).congr (fun z => by simp [← mul_sub]) rfl).e.symm.trans (p1 (a h p0)).e)
  --> this : (volume.withDensity fun z => ENNReal.ofReal (h z)) = volume.withDensity fun z => ENNReal.ofReal ((-h) z)
  rw [withDensity_eq_iff_of_sigmaFinite hi.1.aemeasurable.ennreal_ofReal hi.neg.1.aemeasurable.ennreal_ofReal] at this
  --> this : (fun x => ENNReal.ofReal (h x)) =ᵐ[volume] fun x => ENNReal.ofReal ((-h) x)
  filter_upwards [this, ae_ne0 0] with z e z0
  --> z : Space;  e : ENNReal.ofReal (h z) = ENNReal.ofReal ((-h) z);  z0 : z ≠ 0  ⊢ g z = 0 z
  have e := sub_eq_zero.2 (congrArg ENNReal.toReal e)
  --> e : (ENNReal.ofReal (h z)).toReal - (ENNReal.ofReal ((-h) z)).toReal = 0
  simp only [ENNReal.toReal_ofReal', Pi.neg_apply, max_zero_sub_max_neg_zero_eq_self, hh] at e
  --> e : ww z * (1 - xz z) * g z = 0
  exact (mul_eq_zero.1 e).resolve_left (by have := v_pos z; have := u_pos z0; unfold ww om; /-> this✝ : 0 < 1 - xz z;  this : 0 < 1 + xz z  ⊢ ¬√((1 - xz z) ^ 3 / (1 + xz z)) * (1 - xz z) = 0 -/ positivity)

open Polynomial in
theorem FR_ode (l n) : ∃ F : ℝ[X], (∀ x, FR l n x = F.eval x) ∧ ∀ x, (1 - x ^ 2) * ((1 - x ^ 2) * F.derivative.derivative.eval x - 4 * x * F.derivative.eval x
    + (2 * KK l n - 2) * F.eval x) = 4 * (l * (l + 1)) * F.eval x := by
  obtain ⟨σ, e0, e⟩ : ∃ σ : ℝ[X], (∀ x, σ.eval x = (1 - x ^ 2) ^ l * (2 * nc (2 * l + 1) n)) ∧ (1 - X * X) * σ.derivative + C (2 * l : ℝ) * X * σ = 0 :=
    ⟨(1 - X * X) ^ l * C (2 * nc (2 * l + 1) n), by simp [sq], Polynomial.funext fun x => by cases l <;> simp [derivative_pow]; /-> x : ℝ  ⊢ (1 - x * x) * ((↑n✝ + 1) * (1 - x * x) ^ n✝ * (-x + -x) * (2 * nc (2 * (n✝ + 1) + 1) n)) + 2 * (↑n✝ + 1) * x * ((1 - x * x) ^ (n✝ + 1) * (2 * nc (2 * (n✝ + 1) + 1) n)) = 0 -/ ring⟩
  refine ⟨σ * lP (2 * l + 1) n, fun x => by simp only [FR, NP, lf_eq, eval_mul, e0]; ring, fun x => ?_⟩
  --> x : ℝ
  --> ⊢ (1 - x ^ 2) * ((1 - x ^ 2) * eval x (derivative (derivative (σ * lP (2 * l + 1) n))) - 4 * x * eval x (derivative (σ * lP (2 * l + 1) n)) + (2 * KK l n - 2) * eval x (σ * lP (2 * l + 1) n)) = 4 * (↑l * (↑l + 1)) * eval x (σ * lP (2 * l + 1) n)
  have e1 := congrArg (fun p : ℝ[X] => p.eval x) e
  --> e1 : eval x ((1 - X * X) * derivative σ + C (2 * ↑l) * X * σ) = eval x 0
  have e2 := congrArg (fun p : ℝ[X] => p.derivative.eval x) e
  --> e2 : eval x (derivative ((1 - X * X) * derivative σ + C (2 * ↑l) * X * σ)) = eval x (derivative 0)
  have e3 := lP_ode (2 * l + 1) n x
  --> e3 : (1 - x ^ 2) * eval x (derivative (derivative (lP (2 * l + 1) n))) = 2 * (↑(2 * l + 1) + 1) * x * eval x (derivative (lP (2 * l + 1) n)) - ↑n * (↑n + 2 * ↑(2 * l + 1) + 1) * eval x (lP (2 * l + 1) n)
  simp only [derivative_zero, derivative_mul, derivative_add, derivative_sub, derivative_one, derivative_X, derivative_C, eval_add, eval_mul, eval_sub, eval_one, eval_X, eval_C, eval_zero, KK] at e1 e2 ⊢
  --> e1 : (1 - x * x) * eval x (derivative σ) + 2 * ↑l * x * eval x σ = 0
  --> e2 : (0 - (1 * x + x * 1)) * eval x (derivative σ) + (1 - x * x) * eval x (derivative (derivative σ)) + ((0 * x + 2 * ↑l * 1) * eval x σ + 2 * ↑l * x * eval x (derivative σ)) = 0
  --> ⊢ (long)
  push_cast at e3
  --> e3 : … = 2 * (2 * ↑l + 1 + 1) * x * … - ↑n * (↑n + 2 * (2 * ↑l + 1) + 1) * eval x (lP (2 * l + 1) n)
  --> ⊢ (long)
  linear_combination (1 - x ^ 2) * (lP (2 * l + 1) n).eval x * e2 + (1 - x ^ 2) * σ.eval x * e3 +
    (2 * (1 - x ^ 2) * (lP (2 * l + 1) n).derivative.eval x - (2 + 2 * l) * x * (lP (2 * l + 1) n).eval x) * e1
theorem rad_bessel (l N : ℕ) {R : ℝ → ℝ} (hR : Test R) :
    ∑ n ∈ range N, KK l n * (∫ r in Set.Ioi 0, r ^ 2 * (om (xr r) * ((1 - xr r) * FR l n (xr r)) * R r)) ^ 2 ≤ radialEnergy (fun _ => 1) (fun _ => 0) l R := by
  obtain ⟨h, sm, e⟩ : ∃ h : ℝ → ℝ, ContDiff ℝ (⊤ : ℕ∞) h ∧ ∀ x ≠ 1, R (rx x) = (1 - x) * h x := by
    refine ⟨fun x => R (rx x) / (1 - x), contDiff_iff_contDiffAt.2 fun x => ?_, fun x hx => by have := sub_ne_zero.2 hx.symm; /-> x : ℝ;  hx : x ≠ 1;  this : 1 - x ≠ 0  ⊢ R (rx x) = (1 - x) * (fun x => R (rx x) / (1 - x)) x -/ field_simp⟩
    --> x : ℝ  ⊢ ContDiffAt ℝ (↑⊤) (fun x => R (rx x) / (1 - x)) x
    by_cases hx : x = 1
    --> hx : x = 1
    · obtain ⟨C, C0, hC⟩ := hR.2.exists_pos_le_norm
      --> C : ℝ;  C0 : 0 < C;  hC : ∀ (x : ℝ), C ≤ ‖x‖ → R x = 0
      refine (contDiffAt_const (c := (0:ℝ))).congr_of_eventuallyEq ?_
      --> ⊢ (fun x => R (rx x) / (1 - x)) =ᶠ[nhds x] fun x => 0
      have : ∀ᶠ y in nhds x, C * ‖2 * (1 - y)‖ < ‖1 + y‖ := ContinuousAt.eventually_lt (by fun_prop) (by fun_prop) (by norm_num [hx])
      refine this.mono fun y hy => ?_
      --> y : ℝ;  hy : C * ‖2 * (1 - y)‖ < ‖1 + y‖  ⊢ (fun x => R (rx x) / (1 - x)) y = (fun x => 0) y
      by_cases k : 1 - y = 0
      --> k : 1 - y = 0
      · simp [k]
      --> k : ¬1 - y = 0
      · simp only; rw [hC, zero_div]; rw [rx, norm_div, le_div_iff₀ (by simpa using k)]; /-> ⊢ C * ‖2 * (1 - y)‖ ≤ ‖1 + y‖ -/ exact hy.le
    --> hx : ¬x = 1
    · have := sub_ne_zero.2 (Ne.symm hx)
      --> this : 1 - x ≠ 0
      exact (hR.1.contDiffAt.comp x (ContDiffAt.div (by fun_prop) (by fun_prop) (by positivity))).div (by fun_prop) this
  have hc := sm.continuous
  --> hc : Continuous h
  have hd := sm.continuous_deriv (by simp)
  --> hd : Continuous (deriv h)
  have D (x) := (sm.differentiable (by simp) x).hasDerivAt
  --> D : ∀ (x : ℝ), HasDerivAt h (deriv h x) x
  have e1 (n) : ∫ r in Set.Ioi 0, r ^ 2 * (om (xr r) * ((1 - xr r) * FR l n (xr r)) * R r) = ip (FR l n) h := int_rx fun x hx => by
    --> n : ℕ;  x : ℝ;  hx : x ∈ Set.Ioo (-1) 1
    --> ⊢ rx x ^ 2 * (om (xr (rx x)) * ((1 - xr (rx x)) * FR l n (xr (rx x))) * R (rx x)) = (1 - x) ^ 2 * ((1 - x ^ 2) / 4 * (FR l n x * h x))
    obtain ⟨a, b⟩ := uv_pos hx
    --> a : 0 < 1 + x;  b : 0 < 1 - x
    rw [xr_rx hx, e x hx.2.ne]; unfold rx om; field_simp; /-> ⊢ (1 + x) * (1 - x) * FR l n x * h x * 4 = 2 ^ 2 * FR l n x * h x * (1 - x ^ 2) -/ ring
  let q (f g : ℝ → ℝ) (x : ℝ) : ℝ := (1 + x) ^ 2 / 8 * (((1 - x) * deriv f x - f x) * ((1 - x) * deriv g x - g x)) + l * (l + 1) / 2 * (f x * g x)
  have e2 : radialEnergy (fun _ => 1) (fun _ => 0) l R = ∫ x in (-1)..1, q h h x := int_rx fun x hx => by
    --> x : ℝ;  hx : x ∈ Set.Ioo (-1) 1
    --> ⊢ (fun x => 1) (rx x) * ((rx x ^ 2 * deriv R (rx x) ^ 2 + ↑l * (↑l + 1) * R (rx x) ^ 2) / 2) + rx x ^ 2 * (fun x => 0) (rx x) * R (rx x) ^ 2 = (1 - x) ^ 2 * q h h x
    obtain ⟨a, b⟩ := uv_pos hx
    --> a : 0 < 1 + x;  b : 0 < 1 - x
    have := ((hR.1.differentiable (by simp) (rx x)).hasDerivAt.comp x (rx_d hx)).unique
      ((((hasDerivAt_id' x).const_sub 1).fun_mul (D x)).congr_of_eventuallyEq ((eventually_ne_nhds hx.2.ne).mono e))
    --> this : deriv R (rx x) * (1 / (1 - x) ^ 2) = -1 * h x + (1 - x) * deriv h x
    rw [mul_one_div, div_eq_iff (by positivity)] at this
    --> this : deriv R (rx x) = (-1 * h x + (1 - x) * deriv h x) * (1 - x) ^ 2
    simp only [q, this, e x hx.2.ne]; unfold rx; field_simp; /-> ⊢ ((1 - x) ^ 2 * ((1 + x) ^ 2 * (-h x + (1 - x) * deriv h x) ^ 2 + 2 ^ 2 * h x ^ 2 * ↑l * (↑l + 1)) + (1 + x) ^ 2 * 2 * h x ^ 2 * 0) * 8 = 2 ^ 2 * (1 - x) ^ 2 * ((1 + x) ^ 2 * 2 * ((1 - x) * deriv h x - h x) ^ 2 + h x ^ 2 * ↑l * (↑l + 1) * 8) -/ ring
  --> e2 : radialEnergy (fun x => 1) (fun x => 0) l R = ∫ (x : ℝ) in -1..1, q h h x
  have I {f : ℝ → ℝ} {a} (hf : Continuous f) (e : ∫ x in (-1)..1, f x = a) : HasInt (volume.restrict (Set.Ioo (-1) 1)) f a :=
    ⟨hf.integrableOn_Icc.mono_set Set.Ioo_subset_Icc_self, by rw [int_Ioo, e]⟩
  have k (n) {h : ℝ → ℝ} (sm : ContDiff ℝ (⊤ : ℕ∞) h) : HasInt (volume.restrict (Set.Ioo (-1) 1)) (q (FR l n) h) (KK l n * ip (FR l n) h) := by
    have hc := sm.continuous
    --> hc : Continuous h
    have hd := sm.continuous_deriv (by simp)
    --> hd : Continuous (deriv h)
    obtain ⟨F, a, b⟩ := FR_ode l n
    --> F : Polynomial ℝ;  a : ∀ (x : ℝ), FR l n x = Polynomial.eval x F
    --> b : ∀ (x : ℝ), (1 - x ^ 2) * ((1 - x ^ 2) * Polynomial.eval x (Polynomial.derivative (Polynomial.derivative F)) - 4 * x * Polynomial.eval x (Polynomial.derivative F) + (2 * KK l n - 2) * Polynomial.eval x F) = 4 * (↑l * (↑l + 1)) * Polynomial.eval x F
    simp only [q, funext a, Polynomial.deriv]
    --> ⊢ HasInt (volume.restrict (Set.Ioo (-1) 1)) (fun x => (1 + x) ^ 2 / 8 * (((1 - x) * Polynomial.eval x (Polynomial.derivative F) - Polynomial.eval x F) * ((1 - x) * deriv h x - h x)) + ↑l * (↑l + 1) / 2 * (Polynomial.eval x F * h x)) (KK l n * ip (fun x => Polynomial.eval x F) h)
    refine I (by fun_prop) (sub_eq_zero.1 ?_)
    --> ⊢ (∫ (x : ℝ) in -1..1, …) - KK l n * ip (fun x => Polynomial.eval x F) h = 0
    rw [ip, ← intervalIntegral.integral_const_mul, ← intervalIntegral.integral_sub (Continuous.intervalIntegrable (by fun_prop) _ _) (Continuous.intervalIntegrable (by fun_prop) _ _),
      intervalIntegral.integral_eq_sub_of_hasDerivAt (f := fun x => (1 + x) ^ 2 / 8 * ((1 - x) * F.derivative.eval x - F.eval x) * ((1 - x) * h x)) _ (Continuous.intervalIntegrable (by fun_prop) _ _)]
    --> ⊢ (1 + 1) ^ 2 / 8 * ((1 - 1) * Polynomial.eval 1 (Polynomial.derivative F) - Polynomial.eval 1 F) * ((1 - 1) * h 1) - (1 + -1) ^ 2 / 8 * ((1 - -1) * Polynomial.eval (-1) (Polynomial.derivative F) - Polynomial.eval (-1) F) * ((1 - -1) * h (-1)) = 0
    · simp
    --> ⊢ ∀ x ∈ Set.uIcc (-1) 1, HasDerivAt (fun x => (1 + x) ^ 2 / 8 * … * ((1 - x) * h x)) ((1 + x) ^ 2 / 8 * (((1 - x) * Polynomial.eval x (Polynomial.derivative F) - Polynomial.eval x F) * ((1 - x) * deriv h x - h x)) + … - KK l n * ((1 - x ^ 2) / 4 * (Polynomial.eval x F * h x))) x
    intro x _
    --> x : ℝ;  a✝ : x ∈ Set.uIcc (-1) 1
    have v := (hasDerivAt_id' x).const_sub 1
    --> v : HasDerivAt (fun x => 1 - x) (-1) x
    refine ((((((hasDerivAt_id' x).const_add 1).fun_pow 2).div_const 8).fun_mul ((v.fun_mul (F.derivative.hasDerivAt x)).fun_sub (F.hasDerivAt x))).fun_mul
      (v.fun_mul (sm.differentiable (by simp) x).hasDerivAt)).congr_deriv ?_
    norm_num; linear_combination h x / 8 * b x
  simp only [e1]
  --> ⊢ ∑ x ∈ range N, KK l x * ip (FR l x) h ^ 2 ≤ radialEnergy (fun x => 1) (fun x => 0) l R
  obtain ⟨c, hc⟩ : ∃ c : ℕ → ℝ, ∀ n, ip (FR l n) h = c n := ⟨_, fun _ => rfl⟩
  refine le_trans (le_of_eq ?_) (((HasInt.sum (range N) fun n => (k n sm).mul (2 * c n)).sub
    (.sum (range N) fun n => .sum (range N) fun m => (k n (FR_dv l m).isP.smooth).mul (c n * c m))).le (I (by simp only [q]; fun_prop) e2.symm) fun x => ?_)
  --> ⊢ … = ∑ k ∈ range N, 2 * c k * (KK l k * ip (FR l k) h) - ∑ k ∈ range N, ∑ k_1 ∈ range N, c k * c k_1 * (KK l k * ip (FR l k) (FR l k_1))
  · have dv (i j : Fin N) : δ (i : ℕ) j = δ i j := by simp [δ, Fin.ext_iff]
    simp only [hc, FR_on, sum_range, dv]; /-> ⊢ ∑ i, KK l ↑i * c ↑i ^ 2 = ∑ i, 2 * c ↑i * (KK l ↑i * c ↑i) - ∑ x, ∑ x_1, c ↑x * c ↑x_1 * (KK l ↑x * δ x x_1) -/ einsum
  --> x : ℝ
  --> ⊢ ∑ k ∈ range N, 2 * c k * q (FR l k) h x - ∑ k ∈ range N, ∑ k_1 ∈ range N, c k * c k_1 * q (FR l k) (FR l k_1) x ≤ q h h x
  have sq (w a : ℝ) (hw : 0 ≤ w) (b : ℕ → ℝ) : ∑ n ∈ range N, 2 * c n * (w * (b n * a)) - ∑ n ∈ range N, ∑ m ∈ range N, c n * c m * (w * (b n * b m)) ≤ w * (a * a) :=
    sub_nonneg.1 ((mul_nonneg hw (sq_nonneg (a - ∑ n ∈ range N, c n * b n))).trans_eq (by einsum))
  have s1 := sq ((1 + x) ^ 2 / 8) ((1 - x) * deriv h x - h x) (by positivity) fun n => (1 - x) * deriv (FR l n) x - FR l n x
  --> s1 : ∑ n ∈ range N, 2 * c n * ((1 + x) ^ 2 / 8 * (((1 - x) * deriv (FR l n) x - FR l n x) * ((1 - x) * deriv h x - h x))) - ∑ n ∈ range N, ∑ m ∈ range N, c n * c m * ((1 + x) ^ 2 / 8 * (((1 - x) * deriv (FR l n) x - FR l n x) * ((1 - x) * deriv (FR l m) x - FR l m x))) ≤ (1 + x) ^ 2 / 8 * (((1 - x) * deriv h x - h x) * ((1 - x) * deriv h x - h x))
  have s2 := sq (l * (l + 1) / 2) (h x) (by positivity) fun n => FR l n x
  --> s2 : ∑ n ∈ range N, 2 * c n * (↑l * (↑l + 1) / 2 * (FR l n x * h x)) - ∑ n ∈ range N, ∑ m ∈ range N, c n * c m * (↑l * (↑l + 1) / 2 * (FR l n x * FR l m x)) ≤ ↑l * (↑l + 1) / 2 * (h x * h x)
  simp only [q, mul_add (_ * c _), sum_add_distrib]; linarith
theorem kin_bessel (S : Finset XX) {u : Space → ℝ} (hu : Test u) (hi : ∀ x, Integrable fun z => ww z * EE x z * u z) :
    ∑ x ∈ S, KK x.1.1 x.1.2 * (∫ z, ww z * EE x z * u z) ^ 2 ≤ (∫ z, gradSq u z) / 2 := by
  obtain ⟨L, hL⟩ : ∃ L, ∀ x ∈ S, x.1.1 + x.1.2 < L := ⟨S.sup (fun x => x.1.1 + x.1.2) + 1, fun x hx => Nat.lt_succ_of_le (le_sup (f := fun x : XX => x.1.1 + x.1.2) hx)⟩
  have := sum_radialEnergy_le (w := fun _ => 1) (v := fun _ => 0) 0 L hu (by simp) (locallyIntegrable_const _) (by simpa using locallyIntegrable_const (0:ℝ))
    measurable_const measurable_const fun R _ => integral_nonneg fun r => by simp only [Pi.zero_apply]; /-> R : ℝ → ℝ;  x✝ : Test R;  r : ℝ  ⊢ 0 ≤ 1 * ((r ^ 2 * deriv R r ^ 2 + ↑L * (↑L + 1) * R r ^ 2) / 2) + r ^ 2 * 0 * R r ^ 2 -/ positivity
  --> this : ∑ l ∈ range L, ∑ m ∈ Icc (-↑l) ↑l, radialEnergy (fun x => 1) (fun x => 0) l (partialWave 0 l m u) ≤ ∫ (x : Space), 1 * (gradSq u x / 2) + 0 * u x ^ 2
  simp only [one_mul, zero_mul, add_zero, integral_div] at this
  --> this : … ≤ (∫ (a : Space), gradSq u a) / 2
  refine le_trans ?_ this
  --> ⊢ … ≤ ∑ l ∈ range L, ∑ m ∈ Icc (-↑l) ↑l, radialEnergy (fun x => 1) (fun x => 0) l (partialWave 0 l m u)
  refine (sum_le_sum_of_subset_of_nonneg (t := (range L ×ˢ range L).sigma fun _ => univ) (fun x hx => by have := hL x hx; simp; /-> x : (i : ℕ × ℕ) × M i.1;  hx : x ∈ S;  this : x.fst.1 + x.fst.2 < L  ⊢ x.fst.1 < L ∧ x.fst.2 < L -/ omega)
    fun x _ _ => mul_nonneg (KK_pos _ _).le (sq_nonneg _)).trans ?_
  --> ⊢ ∑ i ∈ (range L ×ˢ range L).sigma fun x => univ, KK i.fst.1 i.fst.2 * (∫ (z : Space), ww z * EE i z * u z) ^ 2 ≤ …
  rw [sum_sigma, sum_product]
  --> ⊢ ∑ x ∈ range L, ∑ y ∈ range L, ∑ s, KK ⟨(x, y), s⟩.fst.1 ⟨(x, y), s⟩.fst.2 * (∫ (z : Space), ww z * EE ⟨(x, y), s⟩ z * u z) ^ 2 ≤ …
  refine sum_le_sum fun l _ => ?_
  --> l : ℕ;  x✝ : l ∈ range L
  --> ⊢ ∑ y ∈ range L, ∑ s, KK ⟨(l, y), s⟩.fst.1 ⟨(l, y), s⟩.fst.2 * (∫ (z : Space), ww z * EE ⟨(l, y), s⟩ z * u z) ^ 2 ≤ …
  change ∑ y ∈ range L, ∑ s : M l, KK l y * (∫ (z : Space), ww z * EE ⟨(l, y), s⟩ z * u z) ^ 2 ≤ _
  --> ⊢ ∑ y ∈ range L, ∑ s, KK l y * … ≤ …
  rw [sum_comm, ← sum_bij (s := (univ : Finset (M l))) (t := Icc (-l : ℤ) l) (g := fun m => radialEnergy (fun _ => 1) (fun _ => 0) l (partialWave 0 l m u))
    (fun m _ => ((m : ℕ) - l : ℤ)) (fun m _ => M_mem m) (fun a _ b _ h => Fin.ext (by simpa using h))
    (fun m hm => by have := mem_Icc.1 hm; exact ⟨⟨(m + l).toNat, by omega⟩, mem_univ _, by simp only; omega⟩) fun _ _ => rfl]
  --> ⊢ ∑ y, ∑ x ∈ range L, KK l x * (∫ (z : Space), ww z * EE ⟨(l, x), y⟩ z * u z) ^ 2 ≤ ∑ x, radialEnergy (fun x => 1) (fun x => 0) l (partialWave 0 l (↑↑x - ↑l) u)
  refine sum_le_sum fun m _ => le_trans (le_of_eq (sum_ext _ _ _ fun n => ?_)) (rad_bessel l L (test_partialWave hu 0 l _))
  --> m : M l;  x✝ : m ∈ univ;  n : ℕ
  --> ⊢ KK l n * (∫ (z : Space), ww z * EE ⟨(l, n), m⟩ z * u z) ^ 2 = KK l n * (∫ (r : ℝ) in Set.Ioi 0, r ^ 2 * (om (xr r) * ((1 - xr r) * FR l n (xr r)) * partialWave 0 l (↑↑m - ↑l) u r)) ^ 2
  have e (z) : ww z * EE ⟨(l, n), m⟩ z = timesHarmonic (fun r => om (xr r) * ((1 - xr r) * FR l n (xr r))) l ((m : ℕ) - l) (z - 0) := by
    rw [EE, ← mul_assoc, ww_sq]; simp only [timesHarmonic, sub_zero, BB, xz, dir, Y]; /-> ⊢ om (xr ‖z‖) * ((1 - xr ‖z‖) * FR l n (xr ‖z‖) * solidHarmonic l (↑↑m - ↑l) (‖z‖⁻¹ • z)) = om (xr ‖z‖) * ((1 - xr ‖z‖) * FR l n (xr ‖z‖)) * solidHarmonic l (↑↑m - ↑l) (‖z‖⁻¹ • z) -/ ring
  have i := hi ⟨(l, n), m⟩
  --> i : Integrable (fun z => ww z * EE ⟨(l, n), m⟩ z * u z) volume
  simp only [e] at i ⊢
  --> i : Integrable (fun z => timesHarmonic (fun r => om (xr r) * ((1 - xr r) * FR l n (xr r))) l (↑↑m - ↑l) (z - 0) * u z) volume
  --> ⊢ KK l n * (∫ (z : Space), timesHarmonic (fun r => …) l (↑↑m - ↑l) (z - 0) * u z) ^ 2 = KK l n * (∫ (r : ℝ) in Set.Ioi 0, r ^ 2 * (om (xr r) * ((1 - xr r) * FR l n (xr r)) * partialWave 0 l (↑↑m - ↑l) u r)) ^ 2
  rw [integral_timesHarmonic_mul 0 i]
end Ni
end
end

-- Module Log
section
open MeasureTheory
set_option maxRecDepth 10000
set_option maxHeartbeats 800000
noncomputable section
namespace Ni
open Finset Real

abbrev μI : Measure ℝ := volume.restrict (Set.Ioo (-1) 1)
theorem int_I (f : ℝ → ℝ) : ∫ x, f x ∂μI = ∫ x in (-1)..1, f x := by
  rw [intervalIntegral.integral_of_le (by norm_num), integral_Ioc_eq_integral_Ioo]
theorem HasInt.ii {f : ℝ → ℝ} {a} (h : IntervalIntegrable f volume (-1) 1) (e : ∫ x in (-1)..1, f x = a) : HasInt μI f a :=
  ⟨h.1.mono_set Set.Ioo_subset_Ioc_self, (int_I f).trans e⟩
theorem HasInt.co {f : ℝ → ℝ} (h : ContinuousOn f (Set.Icc (-1) 1)) : HasInt μI f (∫ x in (-1)..1, f x) :=
  .ii (h.intervalIntegrable_of_Icc (by norm_num)) rfl
theorem ae_on {f g : ℝ → ℝ} (y : ℝ) (e : ∀ x ∈ Set.Ioo (-1) 1, x ≠ y → f x = g x) : f =ᵐ[μI] g := by
  filter_upwards [ae_restrict_mem measurableSet_Ioo, (Set.countable_singleton y).ae_notMem μI] with x a b using e x a b
theorem HasInt.on {f g : ℝ → ℝ} {a b} (h : HasInt μI f a) (y : ℝ) (e : ∀ x ∈ Set.Ioo (-1) 1, x ≠ y → f x = g x) (k : a = b) : HasInt μI g b :=
  ⟨h.i.congr (ae_on y e), by rw [← integral_congr_ae (ae_on y e), h.e, k]⟩
theorem lf_pm {s : ℝ} (h : s ^ 2 = 1) (l) : lf 0 l s = s ^ l := by
  induction l using Nat.twoStepInduction with
  --> ⊢ lf 0 0 s = s ^ 0
  | zero => simp [lf_zero]
  --> ⊢ lf 0 1 s = s ^ 1
  | one => simp [lf_one, lf_zero]
  --> j : ℕ;  a : lf 0 j s = s ^ j;  b : lf 0 (j + 1) s = s ^ (j + 1)  ⊢ lf 0 (j + 2) s = s ^ (j + 2)
  | more j a b => rw [lf_rec, a, b, div_eq_iff (by positivity)]; push_cast; /-> ⊢ (2 * ↑j + 2 * 0 + 3) * s * s ^ (j + 1) - (↑j + 2 * 0 + 1) * s ^ j = s ^ (j + 2) * (↑j + 2) -/ linear_combination (j + 1) * s ^ j * h
theorem lf_d (j : ℕ) (x) : HasDerivAt (fun x => lf 0 (j + 2) x - lf 0 j x) ((2 * j + 3) * lf 0 (j + 1) x) x := by
  obtain ⟨D, d⟩ : ∃ D : ℕ → ℝ, ∀ j, HasDerivAt (lf 0 j) (D j) x :=
    ⟨_, fun j => ((lf_P 0 j).smooth.differentiable (by simp) x).hasDerivAt⟩
  have k (j : ℕ) : D (j + 1) = x * D j + (j + 1) * lf 0 j x ∧ x * D (j + 1) = D j + (j + 1) * lf 0 (j + 1) x := by
    induction j with
    | zero =>
      --> ⊢ D (0 + 1) = x * D 0 + (↑0 + 1) * lf 0 0 x ∧ x * D (0 + 1) = D 0 + (↑0 + 1) * lf 0 (0 + 1) x
      have a : D 0 = 0 := (d 0).unique ((hasDerivAt_const x (1:ℝ)).congr_of_eventuallyEq (.of_forall fun x => by simp [lf_zero]))
      have b : D 1 = 1 := (d 1).unique ((hasDerivAt_id x).congr_of_eventuallyEq (.of_forall fun x => by simp [lf_zero, lf_one]))
      simp [a, b, lf_zero, lf_one]
    | succ j h =>
      --> h : D (j + 1) = x * D j + (↑j + 1) * lf 0 j x ∧ x * D (j + 1) = D j + (↑j + 1) * lf 0 (j + 1) x
      --> ⊢ D (j + 1 + 1) = x * D (j + 1) + (↑(j + 1) + 1) * lf 0 (j + 1) x ∧ x * D (j + 1 + 1) = D (j + 1) + (↑(j + 1) + 1) * lf 0 (j + 1 + 1) x
      have a := (d (j + 2)).unique ((((((hasDerivAt_id' x).const_mul (2 * j + 3 : ℝ)).fun_mul (d (j + 1))).fun_sub ((d j).const_mul (j + 1 : ℝ))).div_const
        (j + 2 : ℝ)).congr_of_eventuallyEq (.of_forall fun x => by simp [lf_rec]))
      --> a : D (j + 2) = ((2 * ↑j + 3) * 1 * lf 0 (j + 1) x + (2 * ↑j + 3) * x * D (j + 1) - (↑j + 1) * D j) / (↑j + 2)
      have b : D (j + 2) = x * D (j + 1) + (j + 2) * lf 0 (j + 1) x := by
        rw [a, div_eq_iff (by positivity)]; /-> ⊢ (2 * ↑j + 3) * 1 * lf 0 (j + 1) x + (2 * ↑j + 3) * x * D (j + 1) - (↑j + 1) * D j = (x * D (j + 1) + (↑j + 2) * lf 0 (j + 1) x) * (↑j + 2) -/ linear_combination (j + 1) * h.2
      have c := (eq_div_iff (by positivity)).1 (lf_rec 0 j x)
      --> c : lf 0 (j + 2) x * (↑j + 2) = (2 * ↑j + 2 * ↑0 + 3) * x * lf 0 (j + 1) x - (↑j + 2 * ↑0 + 1) * lf 0 j x
      push_cast at c ⊢
      --> c : lf 0 (j + 2) x * (↑j + 2) = (2 * ↑j + 2 * 0 + 3) * x * lf 0 (j + 1) x - (↑j + 2 * 0 + 1) * lf 0 j x
      --> ⊢ D (j + 1 + 1) = x * D (j + 1) + (↑j + 1 + 1) * lf 0 (j + 1) x ∧ x * D (j + 1 + 1) = D (j + 1) + (↑j + 1 + 1) * lf 0 (j + 1 + 1) x
      exact ⟨by linear_combination b, by linear_combination x * b - c + x * h.2 - h.1⟩
  refine ((d (j + 2)).fun_sub (d j)).congr_deriv ?_
  --> ⊢ D (j + 2) - D j = (2 * ↑j + 3) * lf 0 (j + 1) x
  have := (k (j + 1)).1; push_cast at this
  --> this : D (j + 1 + 1) = x * D (j + 1) + (↑j + 1 + 1) * lf 0 (j + 1) x
  linear_combination this + (k j).2
theorem laplace {r R : ℝ} (hr : 0 < r) (h : r < R) (l : ℕ) :
    HasInt μI (fun c => (√(r ^ 2 + R ^ 2 - 2 * r * R * c))⁻¹ * lf 0 l c) (2 / (2 * l + 1) * r ^ l / R ^ (l + 1)) := by
  have hR : 0 < R := hr.trans h
  have P (c) (hc : c ∈ Set.Icc (-1:ℝ) 1) : 0 < r ^ 2 + R ^ 2 - 2 * r * R * c := by
    nlinarith [mul_nonneg (mul_pos hr hR).le (sub_nonneg.2 hc.2), pow_pos (sub_pos.2 h) 2]
  have K {p q : ℝ → ℝ} (d : ∀ x, HasDerivAt p (q x) x) (hq : Continuous q) : HasInt μI
      (fun c => (√(r ^ 2 + R ^ 2 - 2 * r * R * c))⁻¹ * (q c * (r ^ 2 + R ^ 2 - 2 * r * R * c) - r * R * p c)) (p 1 * (R - r) - p (-1) * (R + r)) := by
    have hp : Continuous p := continuous_iff_continuousAt.2 fun x => (d x).continuousAt
    have i : IntervalIntegrable (fun c => (√(r ^ 2 + R ^ 2 - 2 * r * R * c))⁻¹ * (q c * (r ^ 2 + R ^ 2 - 2 * r * R * c) - r * R * p c)) volume (-1) 1 :=
      ContinuousOn.intervalIntegrable_of_Icc (by norm_num) (.mul (.inv₀ (by fun_prop) fun c hc => (sqrt_pos.2 (P c hc)).ne') (by fun_prop))
    refine .ii i ((intervalIntegral.integral_eq_sub_of_hasDerivAt (f := fun c => p c * √(r ^ 2 + R ^ 2 - 2 * r * R * c)) (fun c hc => ?_) i).trans ?_)
    --> c : ℝ;  hc : c ∈ Set.uIcc (-1) 1
    --> ⊢ HasDerivAt (fun c => p c * √(r ^ 2 + R ^ 2 - 2 * r * R * c)) (… * …) c
    · have a := P c (by rwa [Set.uIcc_of_le (by norm_num)] at hc)
      --> a : 0 < r ^ 2 + R ^ 2 - 2 * r * R * c
      refine ((d c).fun_mul ((((hasDerivAt_id' c).const_mul (2 * r * R)).const_sub (r ^ 2 + R ^ 2)).sqrt a.ne')).congr_deriv ?_
      --> ⊢ q c * √(r ^ 2 + R ^ 2 - 2 * r * R * c) + p c * (-(2 * r * R * 1) / (2 * √(r ^ 2 + R ^ 2 - 2 * r * R * c))) = … * …
      have b := sq_sqrt a.le; have e := sqrt_pos.2 a
      --> b : √(r ^ 2 + R ^ 2 - 2 * r * R * c) ^ 2 = r ^ 2 + R ^ 2 - 2 * r * R * c
      --> e : 0 < √(r ^ 2 + R ^ 2 - 2 * r * R * c)
      generalize √(r ^ 2 + R ^ 2 - 2 * r * R * c) = s at *
      --> s : ℝ;  b : s ^ 2 = r ^ 2 + R ^ 2 - 2 * r * R * c;  e : 0 < s
      --> ⊢ q c * s + p c * (-(2 * r * R * 1) / (2 * s)) = s⁻¹ * (q c * (r ^ 2 + R ^ 2 - 2 * r * R * c) - r * R * p c)
      rw [← b]; field_simp; /-> ⊢ q c * s ^ 2 + -(p c * r * R) = q c * s ^ 2 - p c * r * R -/ ring
    --> ⊢ p 1 * √(r ^ 2 + R ^ 2 - 2 * r * R * 1) - p (-1) * √(r ^ 2 + R ^ 2 - 2 * r * R * -1) = p 1 * (R - r) - p (-1) * (R + r)
    · rw [show r ^ 2 + R ^ 2 - 2 * r * R * 1 = (R - r) ^ 2 by ring, show r ^ 2 + R ^ 2 - 2 * r * R * -1 = (R + r) ^ 2 by ring,
        sqrt_sq (by linarith), sqrt_sq (by linarith)]
  obtain ⟨s, hs⟩ : ∃ s : ℝ → ℝ, ∀ c, (√(r ^ 2 + R ^ 2 - 2 * r * R * c))⁻¹ = s c := ⟨_, fun _ => rfl⟩
  simp only [hs] at K ⊢
  --> K : ∀ {p q : ℝ → ℝ}, (∀ (x : ℝ), HasDerivAt p (q x) x) → Continuous q → HasInt μI (fun c => s c * …) (p 1 * (R - r) - p (-1) * (R + r))
  --> ⊢ HasInt μI (fun c => s c * lf 0 l c) (2 / (2 * ↑l + 1) * r ^ l / R ^ (l + 1))
  have z : HasInt μI s (2 / R) := ((K (fun x => hasDerivAt_const x 1) continuous_const).mul (-1 / (r * R))).congr
    (fun c => by field_simp; ring) (by field_simp; /-> ⊢ -(R - r - (R + r)) = r * 2 -/ ring)
  induction l using Nat.twoStepInduction with
  --> ⊢ HasInt μI (fun c => s c * lf 0 0 c) (2 / (2 * ↑0 + 1) * r ^ 0 / R ^ (0 + 1))
  | zero => exact z.congr (by simp [lf_zero]) (by simp)
  | one =>
    --> ⊢ HasInt μI (fun c => s c * lf 0 1 c) (2 / (2 * ↑1 + 1) * r ^ 1 / R ^ (1 + 1))
    refine (((z.mul (r ^ 2 + R ^ 2)).sub (K hasDerivAt_id' continuous_const)).mul (1 / (3 * r * R))).congr (fun c => ?_) (by field_simp; /-> ⊢ ((r ^ 2 + R ^ 2) * 2 - R * (R - r - -(R + r))) * (2 * ↑1 + 1) * R ^ (1 + 1) = 3 * r ^ 2 * R ^ 2 * 2 -/ ring)
    --> c : ℝ
    --> ⊢ 1 / (3 * r * R) * ((r ^ 2 + R ^ 2) * s c - s c * (1 * (r ^ 2 + R ^ 2 - 2 * r * R * c) - r * R * c)) = s c * lf 0 1 c
    rw [show lf 0 1 c = c by simp [lf_one, lf_zero]]; field_simp; /-> ⊢ s c * (r ^ 2 + R ^ 2 - (r ^ 2 + R ^ 2 - r * R * 2 * c - r * R * c)) = 3 * r * R * s c * c -/ ring
  | more j a b =>
    --> j : ℕ;  a : HasInt μI (fun c => s c * lf 0 j c) (2 / (2 * ↑j + 1) * r ^ j / R ^ (j + 1))
    --> b : HasInt μI (fun c => s c * lf 0 (j + 1) c) (2 / (2 * ↑(j + 1) + 1) * r ^ (j + 1) / R ^ (j + 1 + 1))
    --> ⊢ HasInt μI (fun c => s c * lf 0 (j + 2) c) (2 / (2 * ↑(j + 2) + 1) * r ^ (j + 2) / R ^ (j + 2 + 1))
    refine ((((b.mul ((2 * j + 3) * (r ^ 2 + R ^ 2))).sub (a.mul ((2 * j + 1) * r * R))).sub (K (lf_d j) (by fun_prop))).mul
      (1 / ((2 * j + 5) * r * R))).congr (fun c => ?_) ?_
    --> c : ℝ
    --> ⊢ 1 / ((2 * ↑j + 5) * r * R) * ((2 * ↑j + 3) * (r ^ 2 + R ^ 2) * (s c * lf 0 (j + 1) c) - (2 * ↑j + 1) * r * R * (s c * lf 0 j c) - s c * ((2 * ↑j + 3) * lf 0 (j + 1) c * (r ^ 2 + R ^ 2 - 2 * r * R * c) - r * R * (lf 0 (j + 2) c - lf 0 j c))) = s c * lf 0 (j + 2) c
    · rw [lf_rec]; push_cast; field_simp; /-> ⊢ s c * (((2 * ↑j + 3) * (r ^ 2 + R ^ 2) * lf 0 (j + 1) c - r * R * (2 * ↑j + 1) * lf 0 j c) * (↑j + 2) - (… * (↑j + 2) - r * R * (lf 0 (j + 1) c * c * (2 * (↑j + 0) + 3) - lf 0 j c * (↑j + 2 * 0 + 1) - lf 0 j c * (↑j + 2)))) = (2 * ↑j + 5) * r * R * s c * (lf 0 (j + 1) c * c * (2 * (↑j + 0) + 3) - lf 0 j c * (↑j + 2 * 0 + 1)) -/ ring
    --> ⊢ 1 / ((2 * ↑j + 5) * r * R) * ((2 * ↑j + 3) * (r ^ 2 + R ^ 2) * (2 / (2 * ↑(j + 1) + 1) * r ^ (j + 1) / R ^ (j + 1 + 1)) - (2 * ↑j + 1) * r * R * (2 / (2 * ↑j + 1) * r ^ j / R ^ (j + 1)) - ((lf 0 (j + 2) 1 - lf 0 j 1) * (R - r) - (lf 0 (j + 2) (-1) - lf 0 j (-1)) * (R + r))) = … / R ^ (j + 2 + 1)
    · simp only [lf_pm (one_pow 2), lf_pm neg_one_sq]; push_cast; field_simp; /-> ⊢ (2 * ((2 * ↑j + 3) * (r ^ 2 + R ^ 2) * r ^ (j + 1) * R ^ (j + 1) - r * R * (2 * (↑j + 1) + 1) * R ^ (j + 1 + 1) * r ^ j) - (2 * (↑j + 1) + 1) * R ^ (j + 1 + 1) * R ^ (j + 1) * ((1 ^ (j + 2) - 1 ^ j) * (R - r) - ((-1) ^ (j + 2) - (-1) ^ j) * (R + r))) * (2 * (↑j + 2) + 1) * R ^ (j + 2 + 1) = 2 * (2 * ↑j + 5) * r * R * (2 * (↑j + 1) + 1) * R ^ (j + 1 + 1) * R ^ (j + 1) * r ^ (j + 2) -/ ring

def II (K : ℝ → ℝ → ℝ) (a : ℝ) : Prop := ∃ G : ℝ → ℝ, (∀ y ∈ Set.Ioo (-1) 1, HasInt μI (fun x => K x y) (G y)) ∧ HasInt μI G a
namespace II
variable {K L : ℝ → ℝ → ℝ} {a b : ℝ}
theorem add : II K a → II L b → II (fun x y => K x y + L x y) (a + b)
  | ⟨_, p, q⟩, ⟨_, r, s⟩ => ⟨_, fun y h => (p y h).add (r y h), q.add s⟩
theorem mul (h : II K a) (c : ℝ) : II (fun x y => c * K x y) (c * a) :=
  let ⟨_, p, q⟩ := h; ⟨_, fun y h => (p y h).mul c, q.mul c⟩
theorem sum {κ : Type} (s : Finset κ) {K : κ → ℝ → ℝ → ℝ} {a : κ → ℝ} (h : ∀ k, II (K k) (a k)) : II (fun x y => ∑ k ∈ s, K k x y) (∑ k ∈ s, a k) := by
  choose G p q using h
  --> G : κ → ℝ → ℝ;  p : ∀ (k : κ), ∀ y ∈ Set.Ioo (-1) 1, HasInt μI (fun x => K k x y) (G k y)
  --> q : ∀ (k : κ), HasInt μI (G k) (a k)
  exact ⟨_, fun y h => .sum s fun k => p k y h, .sum s q⟩
theorem congr (h : II K a) (e : ∀ x ∈ Set.Ioo (-1) 1, ∀ y ∈ Set.Ioo (-1) 1, x ≠ y → K x y = L x y) (k : a = b) : II L b :=
  let ⟨G, p, q⟩ := h; ⟨G, fun y h => (p y h).on y (fun x a => e x a y h) rfl, k ▸ q⟩
theorem out (h : II K a) : HasInt μI (fun y => ∫ x, K x y ∂μI) a :=
  let ⟨_, p, q⟩ := h; q.on 0 (fun y h _ => (p y h).e.symm) rfl
end II
def mo (n : ℕ) : ℝ := (1 + (-1) ^ n) / (n + 1)
theorem mo_int (n : ℕ) : HasInt μI (fun x => x ^ n) (mo n) :=
  .ii ((continuous_pow n).intervalIntegrable _ _) (by rw [integral_pow, mo]; /-> ⊢ (1 ^ (n + 1) - (-1) ^ (n + 1)) / (↑n + 1) = (1 + (-1) ^ n) / (↑n + 1) -/ ring)
theorem mo_bd (n) : |mo n| ≤ 2 / (n + 1) := by
  rw [mo, abs_div, abs_of_pos (a := (n + 1 : ℝ)) (by positivity)]; gcongr
  --> ⊢ |1 + (-1) ^ n| ≤ 2
  rcases neg_one_pow_eq_or ℝ n with h | h <;> norm_num [h]
def Lg (i : ℕ) (y : ℝ) : ℝ := ((1 - y ^ (i + 1)) * log (y - 1) - ((-1) ^ (i + 1) - y ^ (i + 1)) * log (y - -1) - ∑ k ∈ range (i + 1), mo k * y ^ (i - k)) / (i + 1)
theorem Lg_int (i : ℕ) (y : ℝ) : HasInt μI (fun x => x ^ i * log (x - y)) (Lg i y) := by
  have I : IntervalIntegrable (fun x => x ^ i * log (x - y)) volume (-1) 1 := by
    refine .continuousOn_mul ?_ (by fun_prop)
    --> ⊢ IntervalIntegrable (fun x => log (x - y)) volume (-1) 1
    simpa using (intervalIntegral.intervalIntegrable_log' (a := -1 - y) (b := 1 - y)).comp_sub_right y
  have g (x : ℝ) : x ^ (i + 1) - y ^ (i + 1) = (∑ k ∈ range (i + 1), x ^ k * y ^ (i - k)) * (x - y) := (geom_sum₂_mul x y (i + 1)).symm
  refine .ii I ((integral_eq_of_hasDerivAt_off_countable_of_le (fun x => ((x ^ (i + 1) - y ^ (i + 1)) * log (x - y) -
    ∑ k ∈ range (i + 1), x ^ (k + 1) / (k + 1) * y ^ (i - k)) / (i + 1)) _ (by norm_num) (Set.countable_singleton y) ?_ (fun x hx => ?_) I).trans ?_)
  --> ⊢ ContinuousOn (fun x => ((x ^ (i + 1) - y ^ (i + 1)) * log (x - y) - ∑ k ∈ range (i + 1), x ^ (k + 1) / (↑k + 1) * y ^ (i - k)) / (↑i + 1)) (Set.Icc (-1) 1)
  · simp only [g, mul_assoc]
    --> ⊢ ContinuousOn (fun x => ((∑ k ∈ range (i + 1), x ^ k * y ^ (i - k)) * ((x - y) * log (x - y)) - …) / (↑i + 1)) (Set.Icc (-1) 1)
    exact (((Continuous.mul (by fun_prop) (continuous_mul_log.comp (continuous_sub_right y))).sub (by fun_prop)).div_const _).continuousOn
  --> x : ℝ;  hx : x ∈ Set.Ioo (-1) 1 \ {y}
  --> ⊢ HasDerivAt (fun x => ((x ^ (i + 1) - y ^ (i + 1)) * log (x - y) - ∑ k ∈ range (i + 1), x ^ (k + 1) / (↑k + 1) * y ^ (i - k)) / (↑i + 1)) (x ^ i * log (x - y)) x
  · have n : x - y ≠ 0 := sub_ne_zero.2 hx.2
    have d (k : ℕ) : HasDerivAt (fun x : ℝ => x ^ (k + 1) / (k + 1)) (x ^ k) x :=
      ((hasDerivAt_pow (k + 1) x).div_const _).congr_deriv (by simp only [Nat.add_sub_cancel]; push_cast; /-> k : ℕ  ⊢ (↑k + 1) * x ^ k / (↑k + 1) = x ^ k -/ field_simp)
    refine (((((hasDerivAt_pow (i + 1) x).sub_const (y ^ (i + 1))).fun_mul (((hasDerivAt_id' x).sub_const y).log n)).fun_sub
      (HasDerivAt.fun_sum fun k (_ : k ∈ range (i + 1)) => (d k).mul_const (y ^ (i - k)))).div_const _).congr_deriv ?_
    --> ⊢ (↑(i + 1) * x ^ (i + 1 - 1) * log (x - y) + (x ^ (i + 1) - y ^ (i + 1)) * (1 / (x - y)) - ∑ i_1 ∈ range (i + 1), x ^ i_1 * y ^ (i - i_1)) / (↑i + 1) = x ^ i * log (x - y)
    rw [g]; simp only [Nat.add_sub_cancel]; push_cast; field_simp; /-> ⊢ (↑i + 1) * x ^ i * log (x - y) + ∑ x_1 ∈ range (i + 1), x ^ x_1 * y ^ (i - x_1) - ∑ x_1 ∈ range (i + 1), x ^ x_1 * y ^ (i - x_1) = (↑i + 1) * x ^ i * log (x - y) -/ ring
  --> ⊢ ((1 ^ (i + 1) - y ^ (i + 1)) * log (1 - y) - ∑ k ∈ range (i + 1), 1 ^ (k + 1) / (↑k + 1) * y ^ (i - k)) / (↑i + 1) - (((-1) ^ (i + 1) - y ^ (i + 1)) * log (-1 - y) - ∑ k ∈ range (i + 1), (-1) ^ (k + 1) / (↑k + 1) * y ^ (i - k)) / (↑i + 1) = Lg i y
  · have : ∑ k ∈ range (i + 1), mo k * y ^ (i - k) = ∑ k ∈ range (i + 1), (1:ℝ) ^ (k + 1) / (k + 1) * y ^ (i - k) - ∑ k ∈ range (i + 1), (-1:ℝ) ^ (k + 1) / (k + 1) * y ^ (i - k) := by
      rw [← sum_sub_distrib]; /-> ⊢ … = ∑ x ∈ range (i + 1), (1 ^ (x + 1) / (↑x + 1) * y ^ (i - x) - (-1) ^ (x + 1) / (↑x + 1) * y ^ (i - x)) -/ exact sum_congr rfl fun k _ => by rw [mo]; /-> k : ℕ;  x✝ : k ∈ range (i + 1)  ⊢ (1 + (-1) ^ k) / (↑k + 1) * y ^ (i - k) = 1 ^ (k + 1) / (↑k + 1) * y ^ (i - k) - (-1) ^ (k + 1) / (↑k + 1) * y ^ (i - k) -/ ring
    rw [Lg, this, ← neg_sub 1 y, ← neg_sub (-1) y, log_neg_eq_log, log_neg_eq_log, one_pow]; /-> ⊢ ((1 - y ^ (i + 1)) * log (1 - y) - …) / (↑i + 1) - … = ((1 - y ^ (i + 1)) * log (1 - y) - ((-1) ^ (i + 1) - y ^ (i + 1)) * log (-1 - y) - (∑ k ∈ range (i + 1), 1 ^ (k + 1) / (↑k + 1) * y ^ (i - k) - ∑ k ∈ range (i + 1), (-1) ^ (k + 1) / (↑k + 1) * y ^ (i - k))) / (↑i + 1) -/ ring
def L1 (i : ℕ) : ℝ := ((1 + (-1) ^ i) * log 2 - ∑ k ∈ range (i + 1), mo k) / (i + 1)
def L2 (i : ℕ) : ℝ := ((1 + (-1) ^ i) * log 2 - ∑ k ∈ range (i + 1), mo k * (-1) ^ (i - k)) / (i + 1)
theorem L1_eq (i) : Lg i 1 = L1 i := by
  simp only [Lg, L1, one_pow, mul_one, show (1:ℝ) - -1 = 2 by norm_num]; /-> ⊢ ((1 - 1) * log (1 - 1) - ((-1) ^ (i + 1) - 1) * log 2 - ∑ x ∈ range (i + 1), mo x) / (↑i + 1) = ((1 + (-1) ^ i) * log 2 - ∑ x ∈ range (i + 1), mo x) / (↑i + 1) -/ ring
theorem L2_eq (i) : Lg i (-1) = L2 i := by
  simp only [Lg, L2, show (-1:ℝ) - 1 = -2 by norm_num, log_neg_eq_log]; /-> ⊢ ((1 - (-1) ^ (i + 1)) * log 2 - ((-1) ^ (i + 1) - (-1) ^ (i + 1)) * log (-1 - -1) - ∑ k ∈ range (i + 1), mo k * (-1) ^ (i - k)) / (↑i + 1) = ((1 + (-1) ^ i) * log 2 - ∑ k ∈ range (i + 1), mo k * (-1) ^ (i - k)) / (↑i + 1) -/ ring
def LA (i j : ℕ) : ℝ := (L1 j - L1 (i + j + 1) + (-1) ^ i * L2 j + L2 (i + j + 1) - ∑ k ∈ range (i + 1), mo k * mo (i - k + j)) / (i + 1)
theorem LA_int (i j : ℕ) : II (fun x y => y ^ j * (x ^ i * log (x - y))) (LA i j) := by
  refine ⟨_, fun y _ => (Lg_int i y).mul (y ^ j), ((((((Lg_int j 1).sub (Lg_int (i + j + 1) 1)).add ((Lg_int j (-1)).mul ((-1) ^ i))).add
    (Lg_int (i + j + 1) (-1))).sub (.sum (range (i + 1)) fun k => (mo_int (i - k + j)).mul (mo k))).mul (1 / (i + 1))).congr (fun y => ?_) ?_⟩
  --> y : ℝ
  --> ⊢ 1 / (↑i + 1) * (y ^ j * log (y - 1) - y ^ (i + j + 1) * log (y - 1) + (-1) ^ i * (y ^ j * log (y - -1)) + y ^ (i + j + 1) * log (y - -1) - ∑ k ∈ range (i + 1), mo k * y ^ (i - k + j)) = y ^ j * Lg i y
  · simp only [Lg, pow_add, ← mul_assoc, ← sum_mul]; /-> ⊢ 1 / (↑i + 1) * (y ^ j * log (y - 1) - y ^ i * y ^ j * y ^ 1 * log (y - 1) + (-1) ^ i * y ^ j * log (y - -1) + y ^ i * y ^ j * y ^ 1 * log (y - -1) - (∑ i_1 ∈ range (i + 1), mo i_1 * y ^ (i - i_1)) * y ^ j) = y ^ j * (((1 - y ^ i * y ^ 1) * log (y - 1) - ((-1) ^ i * (-1) ^ 1 - y ^ i * y ^ 1) * log (y - -1) - ∑ k ∈ range (i + 1), mo k * y ^ (i - k)) / (↑i + 1)) -/ ring
  --> ⊢ 1 / (↑i + 1) * (Lg j 1 - Lg (i + j + 1) 1 + (-1) ^ i * Lg j (-1) + Lg (i + j + 1) (-1) - ∑ k ∈ range (i + 1), mo k * mo (i - k + j)) = LA i j
  · simp only [L1_eq, L2_eq, LA]; /-> ⊢ 1 / (↑i + 1) * (L1 j - L1 (i + j + 1) + (-1) ^ i * L2 j + L2 (i + j + 1) - …) = (L1 j - L1 (i + j + 1) + (-1) ^ i * L2 j + L2 (i + j + 1) - ∑ k ∈ range (i + 1), mo k * mo (i - k + j)) / (↑i + 1) -/ ring
theorem sq_summ (C : ℝ) : Summable fun k : ℕ => C / (k + 1) * (2 / (k + 1)) :=
  (((summable_nat_add_iff 1).2 hasSum_zeta_two.summable).mul_left (2 * C)).congr fun k => by push_cast; /-> ⊢ 2 * C * (1 / (↑k + 1) ^ 2) = C / (↑k + 1) * (2 / (↑k + 1)) -/ field_simp
theorem ser_int {c : ℕ → ℝ} {g : ℝ → ℝ} (hc : ∀ k, |c k| ≤ 2) (h : ∀ x ∈ Set.Ioo (-1) 1, HasSum (fun k : ℕ => c k / (k + 1) * x ^ (k + 1)) (g x)) (i : ℕ) :
    HasSum (fun k : ℕ => c k / (k + 1) * mo (k + (i + 1))) (∫ x, x ^ i * g x ∂μI) := by
  have I (k : ℕ) := (mo_int (k + (i + 1))).mul (c k / (k + 1))
  --> I : ∀ (k : ℕ), HasInt μI (fun x => c k / (↑k + 1) * x ^ (k + (i + 1))) (c k / (↑k + 1) * mo (k + (i + 1)))
  have := hasSum_integral_of_summable_integral_norm (fun k => (I k).i) ((sq_summ 2).of_nonneg_of_le (fun k => by positivity) fun k => ?_)
  --> this : HasSum (fun x => ∫ (a : ℝ), c x / (↑x + 1) * a ^ (x + (i + 1)) ∂μI) (∫ (a : ℝ), ∑' (i_1 : ℕ), c i_1 / (↑i_1 + 1) * a ^ (i_1 + (i + 1)) ∂μI)
  · simp only [(I _).e] at this
    --> this : HasSum (fun x => c x / (↑x + 1) * mo (x + (i + 1))) …
    rwa [integral_congr_ae (ae_on (g := fun x => x ^ i * g x) 0 fun x hx _ => ?_)] at this
    --> x : ℝ;  hx : x ∈ Set.Ioo (-1) 1;  x✝ : x ≠ 0
    --> ⊢ ∑' (i_1 : ℕ), c i_1 / (↑i_1 + 1) * x ^ (i_1 + (i + 1)) = x ^ i * g x
    rw [← ((h x hx).mul_left (x ^ i)).tsum_eq]; /-> ⊢ ∑' (i_1 : ℕ), c i_1 / (↑i_1 + 1) * x ^ (i_1 + (i + 1)) = ∑' (b : ℕ), x ^ i * (c b / (↑b + 1) * x ^ (b + 1)) -/ exact tsum_congr fun k => by ring
  --> k : ℕ  ⊢ ∫ (a : ℝ), ‖c k / (↑k + 1) * a ^ (k + (i + 1))‖ ∂μI ≤ 2 / (↑k + 1) * (2 / (↑k + 1))
  · have J := (mo_int (2 * ((k + 1) / 2))).mul (2 / (k + 1))
    --> J : HasInt μI (fun x => 2 / (↑k + 1) * x ^ (2 * ((k + 1) / 2))) (2 / (↑k + 1) * mo (2 * ((k + 1) / 2)))
    refine (integral_mono_ae (I k).i.norm J.i ((ae_restrict_mem measurableSet_Ioo).mono fun x hx => ?_)).trans (J.e.trans_le ?_)
    --> x : ℝ;  hx : x ∈ Set.Ioo (-1) 1
    --> ⊢ (fun a => ‖c k / (↑k + 1) * a ^ (k + (i + 1))‖) x ≤ (fun x => 2 / (↑k + 1) * x ^ (2 * ((k + 1) / 2))) x
    · simp only [norm_mul, norm_div, norm_pow, norm_eq_abs]
      --> ⊢ |c k| / |↑k + 1| * |x| ^ (k + (i + 1)) ≤ 2 / (↑k + 1) * x ^ (2 * ((k + 1) / 2))
      rw [abs_of_pos (a := (k + 1 : ℝ)) (by positivity), ← (even_two_mul _).pow_abs x]
      --> ⊢ |c k| / (↑k + 1) * |x| ^ (k + (i + 1)) ≤ 2 / (↑k + 1) * |x| ^ (2 * ((k + 1) / 2))
      exact mul_le_mul (by gcongr; exact hc k) (pow_le_pow_of_le_one (abs_nonneg _) (abs_lt.2 hx).le (by omega)) (by positivity) (by positivity)
    --> ⊢ 2 / (↑k + 1) * mo (2 * ((k + 1) / 2)) ≤ 2 / (↑k + 1) * (2 / (↑k + 1))
    · refine mul_le_mul_of_nonneg_left ((le_abs_self _).trans ((mo_bd _).trans ?_)) (by positivity)
      --> ⊢ 2 / (↑(2 * ((k + 1) / 2)) + 1) ≤ 2 / (↑k + 1)
      gcongr; /-> ⊢ k ≤ 2 * ((k + 1) / 2) -/ omega
theorem log_ser (i : ℕ) {y : ℝ} (hy : |y| ≤ 1) : HasSum (fun k : ℕ => mo (k + (i + 1)) / (k + 1) * y ^ (k + 1)) (∫ x, x ^ i * -log (1 - x * y) ∂μI) := by
  refine (ser_int (c := fun k => y ^ (k + 1)) (fun k => ?_) (fun x hx => ?_) i).congr_fun fun k => by ring
  --> k : ℕ  ⊢ |y ^ (k + 1)| ≤ 2
  · rw [abs_pow]; /-> ⊢ |y| ^ (k + 1) ≤ 2 -/ exact (pow_le_one₀ (abs_nonneg _) hy).trans one_le_two
  --> x : ℝ;  hx : x ∈ Set.Ioo (-1) 1
  --> ⊢ HasSum (fun k => y ^ (k + 1) / (↑k + 1) * x ^ (k + 1)) (-log (1 - x * y))
  · refine (hasSum_pow_div_log_of_abs_lt_one (x := x * y) ?_).congr_fun fun k => by ring
    --> ⊢ |x * y| < 1
    rw [abs_mul]; /-> ⊢ |x| * |y| < 1 -/ nlinarith [abs_lt.2 hx, abs_nonneg x]
theorem mo_sq : HasSum (fun n => mo n ^ 2) (π ^ 2 / 2) := by
  have a : HasSum (fun n : ℕ => 1 / ((n:ℝ) + 1) ^ 2) (π ^ 2 / 6) := by simpa using (hasSum_nat_add_iff' 1).2 hasSum_zeta_two
  have b : HasSum (fun n : ℕ => 4 * (1 / ((n:ℝ) + 1) ^ 2) - mo n ^ 2) (0 + π ^ 2 / 6) := by
    refine HasSum.even_add_odd (hasSum_zero.congr_fun fun k => ?_) (a.congr_fun fun k => ?_) <;>
      (simp only [mo, pow_add, pow_mul, neg_one_sq, one_pow]; push_cast; field_simp; ring)
  rw [show π ^ 2 / 2 = 4 * (π ^ 2 / 6) - (0 + π ^ 2 / 6) by ring]
  --> ⊢ HasSum (fun n => mo n ^ 2) (4 * (π ^ 2 / 6) - (0 + π ^ 2 / 6))
  exact ((a.mul_left 4).sub b).congr_fun fun k => by ring
def LB (i j : ℕ) : ℝ := if i = j then (∑ k ∈ range (i + 1), mo k ^ 2 - π ^ 2 / 2 - 2 * L1 i) / (i + 1) else (1 + (-1) ^ (i + j)) * (L1 i - L1 j) / (i - j)
theorem LB_sum (i j : ℕ) : HasSum (fun k : ℕ => mo (k + (i + 1)) / (k + 1) * mo (k + (j + 1))) (LB i j) := by
  have a (i : ℕ) : HasSum (fun k : ℕ => mo (k + (i + 1)) / (k + 1)) (-L1 i) := by
    have := log_ser i abs_one.le
    --> this : HasSum (fun k => mo (k + (i + 1)) / (↑k + 1) * 1 ^ (k + 1)) (∫ (x : ℝ), x ^ i * -log (1 - x * 1) ∂μI)
    rw [(((Lg_int i 1).mul (-1)).congr (b := -L1 i) (fun x => by rw [mul_one, ← neg_sub 1 x, log_neg_eq_log]; ring) (by simp [L1_eq])).e] at this
    --> this : HasSum (fun k => mo (k + (i + 1)) / (↑k + 1) * 1 ^ (k + 1)) (-L1 i)
    simpa using this
  unfold LB; split_ifs with h
  --> h : i = j  ⊢ HasSum … ((∑ k ∈ range (i + 1), mo k ^ 2 - π ^ 2 / 2 - 2 * L1 i) / (↑i + 1))
  · subst h
    --> ⊢ HasSum (fun k => mo (k + (i + 1)) / (↑k + 1) * mo (k + (i + 1))) …
    have := (((a i).mul_left 2).sub ((hasSum_nat_add_iff' (i + 1)).2 mo_sq)).div_const (i + 1)
    --> this : HasSum (fun i_1 => (2 * (mo (i_1 + (i + 1)) / (↑i_1 + 1)) - mo (i_1 + (i + 1)) ^ 2) / (↑i + 1)) ((2 * -L1 i - (π ^ 2 / 2 - ∑ i ∈ range (i + 1), mo i ^ 2)) / (↑i + 1))
    rw [show 2 * -L1 i - (π ^ 2 / 2 - ∑ k ∈ range (i + 1), mo k ^ 2) = ∑ k ∈ range (i + 1), mo k ^ 2 - π ^ 2 / 2 - 2 * L1 i by ring] at this
    --> this : HasSum … ((∑ k ∈ range (i + 1), mo k ^ 2 - π ^ 2 / 2 - 2 * L1 i) / (↑i + 1))
    refine this.congr_fun fun k => ?_
    --> k : ℕ  ⊢ … = (2 * (mo (k + (i + 1)) / (↑k + 1)) - mo (k + (i + 1)) ^ 2) / (↑i + 1)
    rcases neg_one_pow_eq_or ℝ (k + (i + 1)) with h | h <;> (simp only [mo, h]; push_cast; field_simp; ring)
  --> h : ¬i = j  ⊢ HasSum … ((1 + (-1) ^ (i + j)) * (L1 i - L1 j) / (↑i - ↑j))
  · have n : (i - j : ℝ) ≠ 0 := sub_ne_zero.2 (by exact_mod_cast h)
    have := (((a j).sub (a i)).mul_left (1 + (-1) ^ (i + j))).div_const (i - j)
    --> this : HasSum (fun i_1 => (1 + (-1) ^ (i + j)) * (mo (i_1 + (j + 1)) / (↑i_1 + 1) - mo (i_1 + (i + 1)) / (↑i_1 + 1)) / (↑i - ↑j)) ((1 + (-1) ^ (i + j)) * (-L1 j - -L1 i) / (↑i - ↑j))
    rw [neg_sub_neg] at this
    --> this : HasSum … ((1 + (-1) ^ (i + j)) * (L1 i - L1 j) / (↑i - ↑j))
    refine this.congr_fun fun k => ?_
    --> k : ℕ
    --> ⊢ … = (1 + (-1) ^ (i + j)) * (mo (k + (j + 1)) / (↑k + 1) - mo (k + (i + 1)) / (↑k + 1)) / (↑i - ↑j)
    rcases neg_one_pow_eq_or ℝ k with p | p <;> rcases neg_one_pow_eq_or ℝ i with q | q <;> rcases neg_one_pow_eq_or ℝ j with r | r <;>
      (simp only [mo, pow_add, p, q, r]; push_cast; field_simp; ring)
theorem LB_int (i j : ℕ) : II (fun x y => y ^ j * (x ^ i * -log (1 - x * y))) (LB i j) := by
  have m (k : ℕ) : |mo (k + (i + 1))| ≤ 2 / (k + 1) := (mo_bd _).trans (by gcongr; /-> k : ℕ  ⊢ k ≤ k + (i + 1) -/ omega)
  refine ⟨fun y => y ^ j * ∫ x, x ^ i * -log (1 - x * y) ∂μI, fun y hy => (HasInt.of (HasInt.co ?_).i).mul _, (HasInt.co ?_).i, ?_⟩
  --> y : ℝ;  hy : y ∈ Set.Ioo (-1) 1  ⊢ ContinuousOn (fun x => x ^ i * -log (1 - x * y)) (Set.Icc (-1) 1)
  · refine .mul (by fun_prop) (.neg (.log (by fun_prop) fun x hx => ne_of_gt ?_))
    --> x : ℝ;  hx : x ∈ Set.Icc (-1) 1  ⊢ 0 < 1 - x * y
    rcases le_total 0 y with h | h <;> nlinarith [hx.1, hx.2, hy.1, hy.2]
  --> ⊢ ContinuousOn (fun y => y ^ j * ∫ (x : ℝ), x ^ i * -log (1 - x * y) ∂μI) (Set.Icc (-1) 1)
  · refine .mul (by fun_prop) (.congr (continuousOn_tsum (fun k => by fun_prop) (sq_summ 1) fun k y hy => ?_) fun y hy => (log_ser i (abs_le.2 hy)).tsum_eq.symm)
    --> k : ℕ;  y : ℝ;  hy : y ∈ Set.Icc (-1) 1
    --> ⊢ ‖mo (k + (i + 1)) / (↑k + 1) * y ^ (k + 1)‖ ≤ 1 / (↑k + 1) * (2 / (↑k + 1))
    simp only [norm_mul, norm_div, norm_pow, norm_eq_abs]
    --> ⊢ |mo (k + (i + 1))| / |↑k + 1| * |y| ^ (k + 1) ≤ 1 / (↑k + 1) * (2 / (↑k + 1))
    rw [abs_of_pos (a := (k + 1 : ℝ)) (by positivity)]
    --> ⊢ |mo (k + (i + 1))| / (↑k + 1) * |y| ^ (k + 1) ≤ 1 / (↑k + 1) * (2 / (↑k + 1))
    exact (mul_le_mul (div_le_div_of_nonneg_right (m k) (by positivity)) (pow_le_one₀ (abs_nonneg _) (abs_le.2 hy)) (by positivity) (by positivity)).trans_eq (by ring)
  --> ⊢ ∫ (x : ℝ), x ^ j * ∫ (x_1 : ℝ), x_1 ^ i * -log (1 - x_1 * x) ∂μI ∂μI = LB i j
  · exact (ser_int (fun k => (m k).trans (div_le_self zero_le_two (by simp))) (fun y hy => log_ser i (abs_lt.2 hy).le) j).unique (LB_sum i j)
def tc : ℕ → ℕ → ℝ
  | 0, p => if p = 0 then 1 else 0
  | 1, p => if p = 1 then 1 else 0
  | k + 2, p => (if p = 0 then 0 else 2 * tc (k + 1) (p - 1)) - tc k p
theorem tc_eq (k : ℕ) (x) : ∀ n, k < n → cT k x = ∑ p ∈ range n, tc k p * x ^ p := by
  induction k using Nat.twoStepInduction with
  --> ⊢ ∀ (n : ℕ), 0 < n → cT 0 x = ∑ p ∈ range n, tc 0 p * x ^ p
  | zero => intro n h; /-> n : ℕ;  h : 0 < n -/ simp [tc, h, cT0]
  --> ⊢ ∀ (n : ℕ), 1 < n → cT 1 x = ∑ p ∈ range n, tc 1 p * x ^ p
  | one => intro n h; /-> n : ℕ;  h : 1 < n -/ simp [tc, h, cT1]
  | more k a b =>
    --> a : ∀ (n : ℕ), k < n → cT k x = ∑ p ∈ range n, tc k p * x ^ p
    --> b : ∀ (n : ℕ), k + 1 < n → cT (k + 1) x = ∑ p ∈ range n, tc (k + 1) p * x ^ p
    --> ⊢ ∀ (n : ℕ), k + 2 < n → cT (k + 2) x = ∑ p ∈ range n, tc (k + 2) p * x ^ p
    rintro (_ | n) h; /-> h : k + 2 < 0  ⊢ cT (k + 2) x = ∑ p ∈ range 0, tc (k + 2) p * x ^ p -/ omega
    --> n : ℕ;  h : k + 2 < n + 1  ⊢ cT (k + 2) x = ∑ p ∈ range (n + 1), tc (k + 2) p * x ^ p
    simp only [cT_rec, tc, sub_mul, sum_sub_distrib, ← a (n + 1) (by omega)]
    --> ⊢ 2 * x * cT (k + 1) x - cT k x = ∑ x_1 ∈ range (n + 1), (if x_1 = 0 then 0 else 2 * tc (k + 1) (x_1 - 1)) * x ^ x_1 - cT k x
    rw [b n (by omega), sum_range_succ', mul_sum]; simp only [if_true, zero_mul, add_zero]
    --> ⊢ ∑ i ∈ range n, 2 * x * (tc (k + 1) i * x ^ i) - cT k x = ∑ k_1 ∈ range n, (if k_1 + 1 = 0 then 0 else 2 * tc (k + 1) (k_1 + 1 - 1)) * x ^ (k_1 + 1) - cT k x
    congr 1; /-> ⊢ ∑ i ∈ range n, 2 * x * (tc (k + 1) i * x ^ i) = ∑ k_1 ∈ range n, (if k_1 + 1 = 0 then 0 else 2 * tc (k + 1) (k_1 + 1 - 1)) * x ^ (k_1 + 1) -/ exact sum_congr rfl fun p _ => by simp; /-> p : ℕ;  x✝ : p ∈ range n  ⊢ 2 * x * (tc (k + 1) p * x ^ p) = 2 * tc (k + 1) p * x ^ (p + 1) -/ ring
def lmo (i p : ℕ) : ℝ := ∑ k ∈ range 49, lc 49 i k * tc k p
theorem lag_eq (i x) : lag 49 i x = ∑ p ∈ range 49, lmo i p * x ^ p := by
  rw [lag, sum_congr rfl fun k h => by rw [tc_eq k x 49 (mem_range.1 h)]]; simp only [lmo]; /-> ⊢ ∑ k ∈ range 49, lc 49 i k * ∑ p ∈ range 49, tc k p * x ^ p = ∑ p ∈ range 49, (∑ k ∈ range 49, lc 49 i k * tc k p) * x ^ p -/ einsum
def O0 (i j : ℕ) : ℝ := ∑ p ∈ range 49, lmo i p * ∑ q ∈ range 49, lmo j q * (-2 * (LA p q + LB p q))
def be (x y : ℝ) : ℝ := (1 - x ^ 2) * (1 - y ^ 2) / 2
def al (x y : ℝ) : ℝ := (1 + x ^ 2) * (1 + y ^ 2) / 2 - 2 * x * y
def qq (J : ℕ) (x y : ℝ) : ℝ := ∫ c in (-1)..1, (al x y - be x y * c)⁻¹ * lf 0 J c
theorem s_pos {x : ℝ} (h : x ∈ Set.Ioo (-1) 1) : 0 < 1 - x ^ 2 := by nlinarith [h.1, h.2]
theorem qq_rec {x y : ℝ} (hx : x ∈ Set.Ioo (-1) 1) (hy : y ∈ Set.Ioo (-1) 1) (h : x ≠ y) :
    be x y * qq 0 x y = 2 * (log (1 - x * y) - log (x - y)) ∧ be x y * qq 1 x y = al x y * qq 0 x y - 2 ∧
    ∀ J : ℕ, be x y * qq (J + 2) x y = ((2 * J + 3) * (al x y * qq (J + 1) x y) - (J + 1) * (be x y * qq J x y)) / (J + 2) := by
  have b : 0 < be x y := half_pos (mul_pos (s_pos hx) (s_pos hy))
  have e : al x y - be x y * 1 = (x - y) ^ 2 := by unfold al be; /-> ⊢ (1 + x ^ 2) * (1 + y ^ 2) / 2 - 2 * x * y - (1 - x ^ 2) * (1 - y ^ 2) / 2 * 1 = (x - y) ^ 2 -/ ring
  have P (c) (hc : c ∈ Set.Icc (-1:ℝ) 1) : al x y - be x y * c ≠ 0 := by
    have := sq_pos_of_ne_zero (sub_ne_zero.2 h); /-> this : 0 < (x - y) ^ 2 -/ exact ne_of_gt (by nlinarith [hc.2])
  have C (J) : ContinuousOn (fun c => (al x y - be x y * c)⁻¹ * lf 0 J c) (Set.Icc (-1) 1) := .mul (.inv₀ (by fun_prop) P) (by fun_prop)
  have I (J) : HasInt μI _ (qq J x y) := .co (C J)
  --> I : ∀ (J : ℕ), HasInt μI (fun c => (al x y - be x y * c)⁻¹ * lf 0 J c) (qq J x y)
  have l0 (c) : lf 0 0 c = 1 := by simp [lf_zero]
  refine ⟨?_, ?_, fun J => ?_⟩
  --> ⊢ be x y * qq 0 x y = 2 * (log (1 - x * y) - log (x - y))
  · rw [qq, intervalIntegral.integral_eq_sub_of_hasDerivAt (f := fun c => -1 / be x y * log (al x y - be x y * c)) (fun c hc => ?_) ((C 0).intervalIntegrable_of_Icc (by norm_num))]
    --> ⊢ be x y * (-1 / be x y * log (al x y - be x y * 1) - -1 / be x y * log (al x y - be x y * -1)) = 2 * (log (1 - x * y) - log (x - y))
    · rw [e, show al x y - be x y * -1 = (1 - x * y) ^ 2 by unfold al be; ring, log_pow, log_pow]; field_simp; /-> ⊢ ↑2 * (-log (x - y) - -log (1 - x * y)) = 2 * (log (1 - x * y) - log (x - y)) -/ ring
    --> c : ℝ;  hc : c ∈ Set.uIcc (-1) 1
    --> ⊢ HasDerivAt (fun c => -1 / be x y * log (al x y - be x y * c)) ((al x y - be x y * c)⁻¹ * lf 0 0 c) c
    · have a := P c (by rwa [Set.uIcc_of_le (by norm_num)] at hc)
      --> a : al x y - be x y * c ≠ 0
      exact (((((hasDerivAt_id' c).const_mul (be x y)).const_sub (al x y)).log a).const_mul _).congr_deriv (by rw [l0]; /-> ⊢ -1 / be x y * (-(be x y * 1) / (al x y - be x y * c)) = (al x y - be x y * c)⁻¹ * 1 -/ field_simp)
  --> ⊢ be x y * qq 1 x y = al x y * qq 0 x y - 2
  · have := ((((I 0).mul (al x y)).sub ((I 1).mul (be x y))).on (g := fun c => c ^ 0) 0 (fun c hc _ => by
      --> c : ℝ;  hc : c ∈ Set.Ioo (-1) 1;  x✝ : c ≠ 0
      --> ⊢ al x y * ((al x y - be x y * c)⁻¹ * lf 0 0 c) - be x y * ((al x y - be x y * c)⁻¹ * lf 0 1 c) = c ^ 0
      have := P c (Set.Ioo_subset_Icc_self hc); simp only [lf_one, l0]; field_simp; ring) rfl).e
    --> this : ∫ (x : ℝ), x ^ 0 ∂μI = al x y * qq 0 x y - be x y * qq 1 x y
    rw [(mo_int 0).e] at this; norm_num [mo] at this; /-> this : 2 = al x y * qq 0 x y - be x y * qq 1 x y -/ linarith
  --> J : ℕ
  · have := ((((((I (J + 1)).mul ((2 * J + 3) * al x y)).sub ((I J).mul ((J + 1) * be x y))).sub ((I (J + 2)).mul ((J + 2) * be x y))).mul
      (nc 0 0 * nc 0 (J + 1) / (2 * J + 3))).on (g := fun c => (1 - c ^ 2) ^ 0 * (NP 0 0 c * NP 0 (J + 1) c)) 0 (fun c hc _ => by
      --> c : ℝ;  hc : c ∈ Set.Ioo (-1) 1;  x✝ : c ≠ 0
      --> ⊢ nc 0 0 * nc 0 (J + 1) / (2 * ↑J + 3) * ((2 * ↑J + 3) * al x y * ((al x y - be x y * c)⁻¹ * lf 0 (J + 1) c) - (↑J + 1) * be x y * ((al x y - be x y * c)⁻¹ * lf 0 J c) - (↑J + 2) * be x y * ((al x y - be x y * c)⁻¹ * lf 0 (J + 2) c)) = (1 - c ^ 2) ^ 0 * (NP 0 0 c * NP 0 (J + 1) c)
      have := P c (Set.Ioo_subset_Icc_self hc); simp only [lf_rec, l0, NP]; push_cast; field_simp; ring) rfl).e
    --> this : ∫ (x : ℝ), (1 - x ^ 2) ^ 0 * (NP 0 0 x * NP 0 (J + 1) x) ∂μI = nc 0 0 * nc 0 (J + 1) / (2 * ↑J + 3) * ((2 * ↑J + 3) * al x y * qq (J + 1) x y - (↑J + 1) * be x y * qq J x y - (↑J + 2) * be x y * qq (J + 2) x y)
    rw [int_I, NP_orth, δ_ne (by omega)] at this
    --> this : 0 = nc 0 0 * nc 0 (J + 1) / (2 * ↑J + 3) * ((2 * ↑J + 3) * al x y * qq (J + 1) x y - (↑J + 1) * be x y * qq J x y - (↑J + 2) * be x y * qq (J + 2) x y)
    have := (mul_eq_zero.1 this.symm).resolve_left (by have := nc_pos 0 0; have := nc_pos 0 (J + 1); /-> this✝ : 0 < nc 0 0;  this : 0 < nc 0 (J + 1)  ⊢ ¬nc 0 0 * nc 0 (J + 1) / (2 * ↑J + 3) = 0 -/ positivity)
    --> this : (2 * ↑J + 3) * al x y * qq (J + 1) x y - (↑J + 1) * be x y * qq J x y - (↑J + 2) * be x y * qq (J + 2) x y = 0
    rw [eq_div_iff (by positivity)]; /-> ⊢ be x y * qq (J + 2) x y * (↑J + 2) = (2 * ↑J + 3) * (al x y * qq (J + 1) x y) - (↑J + 1) * (be x y * qq J x y) -/ linarith
def OO : ℕ → ℕ → ℕ → ℝ
  | 0, i, j => O0 i j / be (nd 49 i) (nd 49 j)
  | 1, i, j => (al (nd 49 i) (nd 49 j) * OO 0 i j - 2 * (fw 49 i * fw 49 j)) / be (nd 49 i) (nd 49 j)
  | J + 2, i, j => ((2 * J + 3) * (al (nd 49 i) (nd 49 j) * OO (J + 1) i j) - (J + 1) * (be (nd 49 i) (nd 49 j) * OO J i j)) / (J + 2) / be (nd 49 i) (nd 49 j)
theorem nd_pos {i} (h : i ∈ range 49) : 0 < 1 - nd 49 i ^ 2 := by
  have : (i : ℝ) + 1 ≤ 49 := by exact_mod_cast mem_range.1 h
  rw [nd, ← sin_sq]; refine pow_pos (sin_pos_of_pos_of_lt_pi (by positivity) (mul_lt_of_lt_one_left pi_pos ?_)) 2
  --> ⊢ (2 * ↑i + 1) / (2 * ↑49) < 1
  push_cast; /-> ⊢ (2 * ↑i + 1) / (2 * 49) < 1 -/ linarith
def Q2 (f g : ℝ → ℝ) (K : ℝ → ℝ → ℝ) (O : ℕ → ℕ → ℝ) : Prop :=
  II (fun x y => f x * g y * K x y) (∑ i ∈ range 49, ∑ j ∈ range 49, f (nd 49 i) * g (nd 49 j) * O i j)
theorem Q2_log {f g} (hf : IsP 48 f) (hg : IsP 48 g) : Q2 f g (fun x y => be x y * qq 0 x y) O0 := by
  have k (i j) : II (fun x y => lag 49 i x * lag 49 j y * (be x y * qq 0 x y)) (O0 i j) :=
    (II.sum (range 49) fun p => (II.sum (range 49) fun q => (((LA_int p q).add (LB_int p q)).mul (-2)).mul (lmo j q)).mul (lmo i p)).congr
      (fun x hx y hy h => by
        --> i j : ℕ;  x : ℝ;  hx : x ∈ Set.Ioo (-1) 1;  y : ℝ;  hy : y ∈ Set.Ioo (-1) 1;  h : x ≠ y
        --> ⊢ ∑ k ∈ range 49, lmo i k * ∑ k_1 ∈ range 49, lmo j k_1 * (-2 * (y ^ k_1 * (x ^ k * log (x - y)) + y ^ k_1 * (x ^ k * -log (1 - x * y)))) = lag 49 i x * lag 49 j y * (be x y * qq 0 x y)
        rw [(qq_rec hx hy h).1, lag_eq, lag_eq, sum_mul_sum]; simp only [sum_mul, mul_sum]
        --> ⊢ ∑ x_1 ∈ range 49, ∑ i_1 ∈ range 49, lmo i x_1 * (lmo j i_1 * (-2 * (y ^ i_1 * (x ^ x_1 * log (x - y)) + y ^ i_1 * (x ^ x_1 * -log (1 - x * y))))) = ∑ x_1 ∈ range 49, ∑ i_1 ∈ range 49, lmo i x_1 * x ^ x_1 * (lmo j i_1 * y ^ i_1) * (2 * (log (1 - x * y) - log (x - y)))
        exact sum_congr rfl fun _ _ => sum_congr rfl fun _ _ => by ring) rfl
  refine (II.sum (range 49) fun i => II.sum (range 49) fun j => (k i j).mul (f (nd 49 i) * g (nd 49 j))).congr (fun x _ y _ _ => ?_) rfl
  --> x : ℝ;  x✝² : x ∈ Set.Ioo (-1) 1;  y : ℝ;  x✝¹ : y ∈ Set.Ioo (-1) 1;  x✝ : x ≠ y
  --> ⊢ ∑ k ∈ range 49, ∑ k_1 ∈ range 49, f (nd 49 k) * g (nd 49 k_1) * (lag 49 k x * lag 49 k_1 y * (be x y * qq 0 x y)) = f x * g y * (fun x y => be x y * qq 0 x y) x y
  rw [hf.interp (n := 49) (by norm_num) x, hg.interp (n := 49) (by norm_num) y]; /-> ⊢ … = ((∑ i ∈ range 49, f (nd 49 i) * lag 49 i x) * ∑ i ∈ range 49, g (nd 49 i) * lag 49 i y) * (fun x y => be x y * qq 0 x y) x y -/ einsum
theorem Q2_one {f g} (hf : IsP 48 f) (hg : IsP 48 g) : Q2 f g (fun _ _ => 1) fun i j => fw 49 i * fw 49 j := by
  refine ⟨fun y => (∫ x in (-1)..1, f x) * g y, fun y _ => ((HasInt.co hf.cont.continuousOn).mul (g y)).congr (fun x => by ring) (by ring),
    ((HasInt.co hg.cont.continuousOn).mul _).congr (fun _ => rfl) ?_⟩
  --> ⊢ (∫ (x : ℝ) in -1..1, f x) * ∫ (x : ℝ) in -1..1, g x = ∑ i ∈ range 49, ∑ j ∈ range 49, f (nd 49 i) * g (nd 49 j) * (fun i j => fw 49 i * fw 49 j) i j
  rw [hf.quad (n := 49) (by norm_num), hg.quad (n := 49) (by norm_num)]; /-> ⊢ (∑ i ∈ range 49, fw 49 i * f (nd 49 i)) * ∑ i ∈ range 49, fw 49 i * g (nd 49 i) = … -/ einsum
end Ni
end
end

-- Module Coul
section
open MeasureTheory
set_option maxRecDepth 10000
set_option maxHeartbeats 800000
noncomputable section
namespace Ni
open Finset QM Real
open scoped RealInnerProductSpace

def QD (l d : ℕ) (K : ℝ → ℝ → ℝ) (O : ℕ → ℕ → ℝ) : Prop := ∀ f g, Dv l d f → Dv l d g → Q2 f g K O
theorem QD.div {l K O} (h : QD l 48 (fun x y => be x y * K x y) O) : QD (l + 1) 50 K fun i j => O i j / be (nd 49 i) (nd 49 j) := by
  have k {f} (h : Dv (l + 1) 50 f) : ∃ g, Dv l 48 g ∧ ∀ x, f x = (1 - x ^ 2) * g x := by
    obtain ⟨a, g, b, c⟩ := h
    --> h : QD l 48 (fun x y => be x y * K x y) O;  a : 2 * (l + 1) ≤ 50;  g : ℝ → ℝ
    --> b : IsP (50 - 2 * (l + 1)) g;  c : ∀ (x : ℝ), f x = (1 - x ^ 2) ^ (l + 1) * g x
    exact ⟨_, ⟨by omega, g, b.mono (by omega), fun _ => rfl⟩, fun x => by rw [c, pow_succ]; /-> x : ℝ  ⊢ (1 - x ^ 2) ^ l * (1 - x ^ 2) * g x = (1 - x ^ 2) * ((1 - x ^ 2) ^ l * g x) -/ ring⟩
  intro f g hf hg
  --> f g : ℝ → ℝ;  hf : Dv (l + 1) 50 f;  hg : Dv (l + 1) 50 g
  --> ⊢ Q2 f g K fun i j => O i j / be (nd 49 i) (nd 49 j)
  obtain ⟨F, a, b⟩ := k hf; obtain ⟨G, c, d⟩ := k hg
  --> F : ℝ → ℝ;  a : Dv l 48 F;  b : ∀ (x : ℝ), f x = (1 - x ^ 2) * F x;  G : ℝ → ℝ;  c : Dv l 48 G
  --> d : ∀ (x : ℝ), g x = (1 - x ^ 2) * G x
  refine ((h F G a c).mul 2).congr (fun x _ y _ _ => by simp only [b, d, be]; ring) ?_
  --> ⊢ 2 * ∑ i ∈ range 49, ∑ j ∈ range 49, F (nd 49 i) * G (nd 49 j) * O i j = ∑ i ∈ range 49, ∑ j ∈ range 49, f (nd 49 i) * g (nd 49 j) * (fun i j => O i j / be (nd 49 i) (nd 49 j)) i j
  simp only [mul_sum]; refine sum_congr rfl fun i hi => sum_congr rfl fun j hj => ?_
  --> i : ℕ;  hi : i ∈ range 49;  j : ℕ;  hj : j ∈ range 49
  --> ⊢ 2 * (F (nd 49 i) * G (nd 49 j) * O i j) = f (nd 49 i) * g (nd 49 j) * (O i j / be (nd 49 i) (nd 49 j))
  have := nd_pos hi; have := nd_pos hj; rw [b, d, be]; /-> this✝ : 0 < 1 - nd 49 i ^ 2;  this : 0 < 1 - nd 49 j ^ 2  ⊢ … = (1 - nd 49 i ^ 2) * F (nd 49 i) * ((1 - nd 49 j ^ 2) * G (nd 49 j)) * (O i j / ((1 - nd 49 i ^ 2) * (1 - nd 49 j ^ 2) / 2)) -/ field_simp
theorem QD.mul {l K O} (h : QD l 50 K O) : QD l 48 (fun x y => al x y * K x y) fun i j => al (nd 49 i) (nd 49 j) * O i j := by
  have a {f} (h : Dv l 48 f) : Dv l 50 fun x => f x * (1 + x ^ 2) := h.mul ((IsP.const 1).add (IsP.X.pow 2)).dv
  have b {f} (h : Dv l 48 f) : Dv l 50 fun x => f x * x := h.mul (IsP.X.mono one_le_two).dv
  intro f g hf hg
  --> f g : ℝ → ℝ;  hf : Dv l 48 f;  hg : Dv l 48 g
  --> ⊢ Q2 f g (fun x y => al x y * K x y) fun i j => al (nd 49 i) (nd 49 j) * O i j
  refine (((h _ _ (a hf) (a hg)).mul (1 / 2)).add ((h _ _ (b hf) (b hg)).mul (-2))).congr (fun x _ y _ _ => by simp only [al]; ring) ?_
  --> ⊢ 1 / 2 * ∑ i ∈ range 49, ∑ j ∈ range 49, (fun x => f x * (1 + x ^ 2)) (nd 49 i) * (fun x => g x * (1 + x ^ 2)) (nd 49 j) * O i j + -2 * ∑ i ∈ range 49, ∑ j ∈ range 49, (fun x => f x * x) (nd 49 i) * (fun x => g x * x) (nd 49 j) * O i j = ∑ i ∈ range 49, ∑ j ∈ range 49, f (nd 49 i) * g (nd 49 j) * (fun i j => al (nd 49 i) (nd 49 j) * O i j) i j
  simp only [mul_sum, ← sum_add_distrib, al]; /-> ⊢ ∑ x ∈ range 49, ∑ x_1 ∈ range 49, (1 / 2 * (f (nd 49 x) * (1 + nd 49 x ^ 2) * (g (nd 49 x_1) * (1 + nd 49 x_1 ^ 2)) * O x x_1) + -2 * (f (nd 49 x) * nd 49 x * (g (nd 49 x_1) * nd 49 x_1) * O x x_1)) = ∑ i ∈ range 49, ∑ j ∈ range 49, f (nd 49 i) * g (nd 49 j) * (((1 + nd 49 i ^ 2) * (1 + nd 49 j ^ 2) / 2 - 2 * nd 49 i * nd 49 j) * O i j) -/ exact sum_congr rfl fun i hi => sum_congr rfl fun j hj => by ring
theorem QD.lin {l d K O K' O' L P} (h : QD l d K O) (k : QD l d K' O') (a b : ℝ) (e : ∀ x y, L x y = a * K x y + b * K' x y)
    (e' : ∀ i j, P i j = a * O i j + b * O' i j) : QD l d L P := fun f g hf hg =>
  (((h f g hf hg).mul a).add ((k f g hf hg).mul b)).congr (fun x _ y _ _ => by rw [e]; ring) (by simp only [e']; /-> ⊢ a * ∑ i ∈ range 49, ∑ j ∈ range 49, f (nd 49 i) * g (nd 49 j) * O i j + b * ∑ i ∈ range 49, ∑ j ∈ range 49, f (nd 49 i) * g (nd 49 j) * O' i j = ∑ x ∈ range 49, ∑ x_1 ∈ range 49, f (nd 49 x) * g (nd 49 x_1) * (a * O x x_1 + b * O' x x_1) -/ einsum)
theorem qq_quad (J) : QD (J + 1) 50 (qq J) (OO J) := by
  have z : QD 1 50 (qq 0) (OO 0) := by
    have := QD.div (l := 0) fun f g a b => Q2_log a.isP b.isP
    --> this : QD (0 + 1) 50 (qq 0) fun i j => O0 i j / be (nd 49 i) (nd 49 j)
    exact this.lin this 1 0 (by simp) (by simp [OO])
  induction J using Nat.twoStepInduction with
  --> ⊢ QD (0 + 1) 50 (qq 0) (OO 0)
  | zero => exact z
  | one =>
    --> ⊢ QD (1 + 1) 50 (qq 1) (OO 1)
    have a := z.mul.lin (fun f g a b => Q2_one a.isP b.isP) 1 (-2) (fun _ _ => rfl) (fun _ _ => rfl)
    --> a : QD 1 48 (fun x x_1 => 1 * (al x x_1 * qq 0 x x_1) + -2 * 1) fun x x_1 => 1 * (al (nd 49 x) (nd 49 x_1) * OO 0 x x_1) + -2 * (fw 49 x * fw 49 x_1)
    have := QD.div (K := qq 1) fun f g p q => (a f g p q).congr (fun x hx y hy h => by simp only [(qq_rec hx hy h).2.1]; ring) rfl
    --> this : QD (1 + 1) 50 (qq 1) fun i j => (1 * (al (nd 49 i) (nd 49 j) * OO 0 i j) + -2 * (fw 49 i * fw 49 j)) / be (nd 49 i) (nd 49 j)
    exact this.lin this 1 0 (by simp) fun i j => by simp only [OO]; /-> i j : ℕ  ⊢ (al (nd 49 i) (nd 49 j) * (O0 i j / be (nd 49 i) (nd 49 j)) - 2 * (fw 49 i * fw 49 j)) / be (nd 49 i) (nd 49 j) = 1 * ((1 * (al (nd 49 i) (nd 49 j) * (O0 i j / be (nd 49 i) (nd 49 j))) + -2 * (fw 49 i * fw 49 j)) / be (nd 49 i) (nd 49 j)) + 0 * ((1 * (al (nd 49 i) (nd 49 j) * (O0 i j / be (nd 49 i) (nd 49 j))) + -2 * (fw 49 i * fw 49 j)) / be (nd 49 i) (nd 49 j)) -/ ring
  | more J a b =>
    --> a : QD (J + 1) 50 (qq J) (OO J);  b : QD (J + 1 + 1) 50 (qq (J + 1)) (OO (J + 1))
    --> ⊢ QD (J + 2 + 1) 50 (qq (J + 2)) (OO (J + 2))
    have s {f} (h : Dv (J + 2) 48 f) : Dv (J + 1) 50 fun x => f x * (1 - x ^ 2) := (h.mul Dv.s).mono (by omega) le_rfl
    have a' : QD (J + 2) 48 (fun x y => be x y * qq J x y) fun i j => be (nd 49 i) (nd 49 j) * OO J i j := fun f g p q => by
      --> f g : ℝ → ℝ;  p : Dv (J + 2) 48 f;  q : Dv (J + 2) 48 g
      --> ⊢ Q2 f g (fun x y => be x y * qq J x y) fun i j => be (nd 49 i) (nd 49 j) * OO J i j
      refine ((a _ _ (s p) (s q)).mul (1 / 2)).congr (fun x _ y _ _ => by simp only [be]; ring) ?_
      --> ⊢ 1 / 2 * ∑ i ∈ range 49, ∑ j ∈ range 49, (fun x => f x * (1 - x ^ 2)) (nd 49 i) * (fun x => g x * (1 - x ^ 2)) (nd 49 j) * OO J i j = ∑ i ∈ range 49, ∑ j ∈ range 49, f (nd 49 i) * g (nd 49 j) * (fun i j => be (nd 49 i) (nd 49 j) * OO J i j) i j
      simp only [mul_sum, be]; /-> ⊢ ∑ x ∈ range 49, ∑ i ∈ range 49, 1 / 2 * (f (nd 49 x) * (1 - nd 49 x ^ 2) * (g (nd 49 i) * (1 - nd 49 i ^ 2)) * OO J x i) = ∑ i ∈ range 49, ∑ j ∈ range 49, f (nd 49 i) * g (nd 49 j) * ((1 - nd 49 i ^ 2) * (1 - nd 49 j ^ 2) / 2 * OO J i j) -/ exact sum_congr rfl fun i hi => sum_congr rfl fun j hj => by ring
    have c := b.mul.lin a' ((2 * J + 3) / (J + 2)) (-(J + 1) / (J + 2)) (fun _ _ => rfl) (fun _ _ => rfl)
    --> c : QD (J + 1 + 1) 48 (fun x x_1 => (2 * ↑J + 3) / (↑J + 2) * (al x x_1 * qq (J + 1) x x_1) + -(↑J + 1) / (↑J + 2) * (be x x_1 * qq J x x_1)) fun x x_1 => (2 * ↑J + 3) / (↑J + 2) * (al (nd 49 x) (nd 49 x_1) * OO (J + 1) x x_1) + -(↑J + 1) / (↑J + 2) * (be (nd 49 x) (nd 49 x_1) * OO J x x_1)
    have := QD.div (K := qq (J + 2)) fun f g p q => (c f g p q).congr (fun x hx y hy h => by simp only [(qq_rec hx hy h).2.2 J]; ring) rfl
    --> this : QD (J + 1 + 1 + 1) 50 (qq (J + 2)) fun i j => ((2 * ↑J + 3) / (↑J + 2) * (al (nd 49 i) (nd 49 j) * OO (J + 1) i j) + -(↑J + 1) / (↑J + 2) * (be (nd 49 i) (nd 49 j) * OO J i j)) / be (nd 49 i) (nd 49 j)
    exact this.lin this 1 0 (by simp) fun i j => by simp only [OO]; /-> i j : ℕ  ⊢ (long) -/ ring

theorem ker_int {κ : ℝ → ℝ} (hκ : ContinuousOn κ (Set.Ioi 0)) {l} (m : M l) {E} {y} (hy : y ≠ 0)
    (hi : Integrable fun z => om (xz z) * BB l m E z * κ (‖z - y‖ ^ 2)) :
    HasInt volume (fun z => om (xz z) * BB l m E z * κ (‖z - y‖ ^ 2)) (π / 2 * Y l m (dir y) *
      ∫ x, (1 + x) * E x * (∫ c in (-1)..1, κ (rx x ^ 2 + rx (xz y) ^ 2 - 2 * rx x * rx (xz y) * c) * lf 0 l c) ∂μI) := by
  refine ⟨hi, ?_⟩
  --> ⊢ ∫ (x : Space), om (xz x) * BB l (↑m) E x * κ (‖x - y‖ ^ 2) = π / 2 * Y l (↑m) (dir y) * …
  rw [int_polar hi, ← int_I, ← integral_const_mul, rx_xz]
  --> ⊢ ∫ (x : ℝ), SI fun ω => om (xz (rx x • ω)) * BB l (↑m) E (rx x • ω) * κ (‖rx x • ω - y‖ ^ 2) / rho x ∂μI = ∫ (a : ℝ), π / 2 * Y l (↑m) (dir y) * ((1 + a) * E a * ∫ (c : ℝ) in -1..1, κ (rx a ^ 2 + ‖y‖ ^ 2 - 2 * rx a * ‖y‖ * c) * lf 0 l c) ∂μI
  refine integral_congr_ae (ae_on (xz y) fun x hx n => ?_)
  --> x : ℝ;  hx : x ∈ Set.Ioo (-1) 1;  n : x ≠ xz y
  --> ⊢ (SI …) = π / 2 * Y l (↑m) (dir y) * ((1 + x) * E x * ∫ (c : ℝ) in -1..1, κ (rx x ^ 2 + ‖y‖ ^ 2 - 2 * rx x * ‖y‖ * c) * lf 0 l c)
  have r := rx_pos hx; have R := norm_pos_iff.2 hy; obtain ⟨u, v⟩ := uv_pos hx
  --> r : 0 < rx x;  R : 0 < ‖y‖;  u : 0 < 1 + x;  v : 0 < 1 - x
  have n' : rx x - ‖y‖ ≠ 0 := sub_ne_zero.2 fun h => n (by rw [xz, ← h, xr_rx hx])
  have F := funk (F := fun c => κ (rx x ^ 2 + ‖y‖ ^ 2 - 2 * rx x * ‖y‖ * c)) (hκ.comp (by fun_prop) fun c hc => by
    --> c : ℝ;  hc : c ∈ Set.Icc (-1) 1  ⊢ rx x ^ 2 + ‖y‖ ^ 2 - 2 * rx x * ‖y‖ * c ∈ Set.Ioi 0
    simp only [Set.mem_Ioi]; nlinarith [sq_pos_of_ne_zero n', mul_nonneg (mul_pos r R).le (sub_nonneg.2 hc.2)]) m (dir_norm hy)
  --> F : (SI fun ω => κ (rx x ^ 2 + ‖y‖ ^ 2 - 2 * rx x * ‖y‖ * ⟪ω, dir y⟫) * Y l (↑m) ω) = (2 * π * ∫ (c : ℝ) in -1..1, κ (rx x ^ 2 + ‖y‖ ^ 2 - 2 * rx x * ‖y‖ * c) * lf 0 l c) * Y l (↑m) (dir y)
  rw [SI_congr (g := fun ω => (1 + x) * E x / 4 * (κ (rx x ^ 2 + ‖y‖ ^ 2 - 2 * rx x * ‖y‖ * ⟪ω, dir y⟫) * Y l m ω)) fun ω h => ?_, SI_mul, F]
  --> ⊢ (1 + x) * E x / 4 * ((2 * π * …) * Y l (↑m) (dir y)) = π / 2 * Y l (↑m) (dir y) * ((1 + x) * E x * ∫ (c : ℝ) in -1..1, κ (rx x ^ 2 + ‖y‖ ^ 2 - 2 * rx x * ‖y‖ * c) * lf 0 l c)
  · ring
  --> ω : Space;  h : ‖ω‖ = 1
  --> ⊢ … = (1 + x) * E x / 4 * (κ (rx x ^ 2 + ‖y‖ ^ 2 - 2 * rx x * ‖y‖ * ⟪ω, dir y⟫) * Y l (↑m) ω)
  have : ‖rx x • ω - y‖ ^ 2 = rx x ^ 2 + ‖y‖ ^ 2 - 2 * rx x * ‖y‖ * ⟪ω, dir y⟫ := by
    rw [norm_sub_sq_real, norm_rs r h, dir, real_inner_smul_left, real_inner_smul_right]; field_simp; /-> ⊢ rx x * (rx x - 2 * ⟪ω, y⟫) + ‖y‖ ^ 2 = rx x ^ 2 + ‖y‖ ^ 2 - rx x * 2 * ⟪ω, y⟫ -/ ring
  simp only [BB, xz_rs hx h, dir_rs r h, ← this, om, rho]; /-> ⊢ (1 - x) ^ 3 / (1 + x) * ((1 - x) * E x * Y l (↑m) ω) * κ (‖rx x • ω - y‖ ^ 2) / (4 * (1 - x) ^ 4 / (1 + x) ^ 2) = (1 + x) * E x / 4 * (κ (‖rx x • ω - y‖ ^ 2) * Y l (↑m) ω) -/ field_simp
theorem piece {a b : ℝ} (h : a ≤ b) {f g G : ℝ → ℝ} (d : ∀ x, HasDerivAt G (g x) x) (hg : Continuous g) (e : ∀ x ∈ Set.Ioo a b, g x = f x) :
    IntervalIntegrable f volume a b ∧ ∫ x in a..b, f x = G b - G a := by
  have i := (intervalIntegrable_iff_integrableOn_Ioo_of_le (μ := volume) (f := f) h).2 ((hg.integrableOn_Icc.mono_set Set.Ioo_subset_Icc_self).congr_fun e measurableSet_Ioo)
  --> i : IntervalIntegrable f volume a b
  exact ⟨i, intervalIntegral.integral_eq_sub_of_hasDerivAt_of_le h (fun x _ => (d x).continuousAt.continuousWithinAt) (fun x hx => e x hx ▸ d x) i⟩
theorem green_rad (l n : ℕ) {t} (ht : t ∈ Set.Ioo (-1) 1) :
    ∫ x in (-1)..1, (1 + x) * FR l n x * (∫ c in (-1)..1, (√(rx x ^ 2 + rx t ^ 2 - 2 * rx x * rx t * c))⁻¹ * lf 0 l c) = 4 / KK l n * (1 - t) * FR l n t := by
  have mono {x y : ℝ} (hx : x ∈ Set.Ioo (-1) 1) (hy : y ∈ Set.Ioo (-1) 1) (h : x < y) : rx x < rx y := by
    have := (uv_pos hx).2; have := (uv_pos hy).2
    --> this✝ : 0 < 1 - x;  this : 0 < 1 - y
    rw [rx, rx, div_lt_div_iff₀ (by positivity) (by positivity)]; /-> ⊢ (1 + x) * (2 * (1 - y)) < (1 + y) * (2 * (1 - x)) -/ nlinarith
  have o := lP_ode (2 * l + 1) n; push_cast at o
  --> o : ∀ (x : ℝ), (1 - x ^ 2) * Polynomial.eval x (Polynomial.derivative (Polynomial.derivative (lP (2 * l + 1) n))) = 2 * (2 * ↑l + 1 + 1) * x * Polynomial.eval x (Polynomial.derivative (lP (2 * l + 1) n)) - ↑n * (↑n + 2 * (2 * ↑l + 1) + 1) * Polynomial.eval x (lP (2 * l + 1) n)
  have hF (x) : FR l n x = (1 + x) ^ l * (1 - x) ^ l * (2 * nc (2 * l + 1) n * (lP (2 * l + 1) n).eval x) := by
    rw [FR, NP, lf_eq, ← mul_pow]; /-> ⊢ (1 - x ^ 2) ^ l * (2 * (nc (2 * l + 1) n * …)) = ((1 + x) * (1 - x)) ^ l * (2 * nc (2 * l + 1) n * Polynomial.eval x (lP (2 * l + 1) n)) -/ ring
  generalize lP (2 * l + 1) n = g at o hF; generalize nc (2 * l + 1) n = C at hF
  --> g : Polynomial ℝ
  --> o : ∀ (x : ℝ), (1 - x ^ 2) * Polynomial.eval x (Polynomial.derivative (Polynomial.derivative g)) = 2 * (2 * ↑l + 1 + 1) * x * Polynomial.eval x (Polynomial.derivative g) - ↑n * (↑n + 2 * (2 * ↑l + 1) + 1) * Polynomial.eval x g
  --> C : ℝ;  hF : ∀ (x : ℝ), FR l n x = (1 + x) ^ l * (1 - x) ^ l * (2 * C * Polynomial.eval x g)
  have K := KK_pos l n
  --> K : 0 < KK l n
  have d (s : ℝ) (hs : s = 1 ∨ s = -1) (x) : HasDerivAt (fun x => (1 + s * x) ^ (2 * l + 1 + 1) * ((2 * l + 1) * g.eval x - (s - x) * g.derivative.eval x))
      (2 * s * KK l n * ((1 + s * x) ^ (2 * l + 1) * g.eval x)) x := by
    refine (((((hasDerivAt_id' x).const_mul s).const_add 1).fun_pow (2 * l + 1 + 1)).fun_mul (((g.hasDerivAt x).const_mul (2 * l + 1 : ℝ)).fun_sub
      (((hasDerivAt_id' x).const_sub s).fun_mul (g.derivative.hasDerivAt x)))).congr_deriv ?_
    --> ⊢ ↑(2 * l + 1 + 1) * (1 + s * x) ^ (2 * l + 1 + 1 - 1) * (s * 1) * … + (1 + s * x) ^ (2 * l + 1 + 1) * ((2 * ↑l + 1) * Polynomial.eval x (Polynomial.derivative g) - (-1 * Polynomial.eval x (Polynomial.derivative g) + (s - x) * Polynomial.eval x (Polynomial.derivative (Polynomial.derivative g)))) = 2 * s * KK l n * …
    rw [Nat.add_sub_cancel, pow_succ _ (2 * l + 1), KK]; generalize (1 + s * x) ^ (2 * l + 1) = w; push_cast
    --> w : ℝ
    --> ⊢ (2 * ↑l + 1 + 1) * w * (s * 1) * … + w * (1 + s * x) * … = 2 * s * ((↑n + 2 * ↑l + 1) * (↑n + 2 * ↑l + 2) / 2) * (w * Polynomial.eval x g)
    rcases hs with rfl | rfl
    --> ⊢ (2 * ↑l + 1 + 1) * w * (1 * 1) * ((2 * ↑l + 1) * Polynomial.eval x g - (1 - x) * …) + w * (1 + 1 * x) * (… - (… + (1 - x) * …)) = 2 * 1 * … * (w * Polynomial.eval x g)
    · linear_combination -w * o x
    --> ⊢ (2 * ↑l + 1 + 1) * w * (-1 * 1) * ((2 * ↑l + 1) * Polynomial.eval x g - (-1 - x) * …) + w * (1 + -1 * x) * (… - (… + (-1 - x) * …)) = 2 * -1 * … * (w * Polynomial.eval x g)
    · linear_combination w * o x
  set f := fun x => (1 + x) * FR l n x * (∫ c in (-1)..1, (√(rx x ^ 2 + rx t ^ 2 - 2 * rx x * rx t * c))⁻¹ * lf 0 l c) with hf
  --> ⊢ intervalIntegral f (-1) 1 volume = 4 / KK l n * (1 - t) * FR l n t
  have T := rx_pos ht
  --> T : 0 < rx t
  have a := piece (f := f) ht.1.le (fun x => (d 1 (.inl rfl) x).const_mul (2 * C / ((2 * l + 1) * KK l n * 2 ^ l * rx t ^ (l + 1)))) (by fun_prop) fun x h => by
    --> x : ℝ;  h : x ∈ Set.Ioo (-1) t
    --> ⊢ 2 * C / ((2 * ↑l + 1) * KK l n * 2 ^ l * rx t ^ (l + 1)) * (2 * 1 * KK l n * ((1 + 1 * x) ^ (2 * l + 1) * Polynomial.eval x g)) = f x
    have hx : x ∈ Set.Ioo (-1:ℝ) 1 := ⟨h.1, h.2.trans ht.2⟩
    obtain ⟨u, v⟩ := uv_pos hx
    --> u : 0 < 1 + x;  v : 0 < 1 - x
    simp only [hf]; rw [← int_I, (laplace (rx_pos hx) (mono hx ht h.2) l).e, hF, one_mul, rx.eq_1 x]
    --> ⊢ … * (2 * 1 * KK l n * ((1 + x) ^ (2 * l + 1) * Polynomial.eval x g)) = (1 + x) * ((1 + x) ^ l * (1 - x) ^ l * (2 * C * Polynomial.eval x g)) * (2 / (2 * ↑l + 1) * ((1 + x) / (2 * (1 - x))) ^ l / rx t ^ (l + 1))
    generalize 1 + x = U at *; generalize 1 - x = V at *
    --> U : ℝ;  u : 0 < U;  V : ℝ;  v : 0 < V
    --> ⊢ … * (2 * 1 * KK l n * (U ^ (2 * l + 1) * Polynomial.eval x g)) = U * (U ^ l * V ^ l * (2 * C * Polynomial.eval x g)) * (2 / (2 * ↑l + 1) * (U / (2 * V)) ^ l / rx t ^ (l + 1))
    simp only [div_pow, mul_pow]; field_simp; /-> ⊢ C * U ^ (2 * l + 1) * Polynomial.eval x g = C * Polynomial.eval x g * U * (U ^ l) ^ 2 -/ ring
  have b := piece (f := f) ht.2.le (fun x => (d (-1) (.inr rfl) x).const_mul (-4 * C * 2 ^ l * rx t ^ l / ((2 * l + 1) * KK l n))) (by fun_prop) fun x h => by
    --> x : ℝ;  h : x ∈ Set.Ioo t 1
    --> ⊢ -4 * C * 2 ^ l * rx t ^ l / ((2 * ↑l + 1) * KK l n) * (2 * -1 * KK l n * ((1 + -1 * x) ^ (2 * l + 1) * Polynomial.eval x g)) = f x
    have hx : x ∈ Set.Ioo (-1:ℝ) 1 := ⟨ht.1.trans h.1, h.2⟩
    obtain ⟨u, v⟩ := uv_pos hx
    --> u : 0 < 1 + x;  v : 0 < 1 - x
    simp only [hf]; rw [← int_I, add_comm (rx x ^ 2), mul_right_comm 2 (rx x), (laplace T (mono ht hx h.1) l).e, hF, show 1 + -1 * x = 1 - x by ring, rx.eq_1 x]
    --> ⊢ … * (2 * -1 * KK l n * ((1 - x) ^ (2 * l + 1) * Polynomial.eval x g)) = (1 + x) * ((1 + x) ^ l * (1 - x) ^ l * (2 * C * Polynomial.eval x g)) * (2 / (2 * ↑l + 1) * rx t ^ l / ((1 + x) / (2 * (1 - x))) ^ (l + 1))
    generalize 1 + x = U at *; generalize 1 - x = V at *
    --> U : ℝ;  u : 0 < U;  V : ℝ;  v : 0 < V
    --> ⊢ … * (2 * -1 * KK l n * (V ^ (2 * l + 1) * Polynomial.eval x g)) = U * (U ^ l * V ^ l * (2 * C * Polynomial.eval x g)) * (2 / (2 * ↑l + 1) * rx t ^ l / (U / (2 * V)) ^ (l + 1))
    simp only [div_pow, mul_pow]; field_simp; /-> ⊢ 4 * C * 2 ^ l * V ^ (2 * l + 1) * Polynomial.eval x g * U ^ (l + 1) = C * 2 * Polynomial.eval x g * U * U ^ l * V ^ l * 2 ^ (l + 1) * V ^ (l + 1) -/ ring
  rw [← intervalIntegral.integral_add_adjacent_intervals a.1 b.1, a.2, b.2, hF, rx]
  obtain ⟨u, v⟩ := uv_pos ht
  --> u : 0 < 1 + t;  v : 0 < 1 - t  ⊢ (long)
  rw [show (1:ℝ) + 1 * -1 = 0 by ring, show (1:ℝ) + -1 * 1 = 0 by ring, show 1 + -1 * t = 1 - t by ring, show -1 - t = -(1 + t) by ring, one_mul,
    show 4 / KK l n = 2 * ((1 + t) + (1 - t)) / KK l n by ring]
  generalize 1 + t = U at *; generalize 1 - t = V at *
  --> U : ℝ;  u : 0 < U;  V : ℝ;  v : 0 < V  ⊢ (long)
  simp only [div_pow, mul_pow]; field_simp; ring
theorem green {l} (n) (m : M l) {y} (hy : y ≠ 0) :
    HasInt volume (fun z => om (xz z) * BB l m (FR l n) z * ‖z - y‖⁻¹) (2 * π / KK l n * BB l m (FR l n) y) := by
  refine (ker_int (κ := fun s => (√s)⁻¹) (E := FR l n) (.inv₀ (by fun_prop) fun s h => (sqrt_pos.2 h).ne') m hy ?_).congr (fun z => by simp) ?_
  --> ⊢ Integrable (fun z => om (xz z) * BB l (↑m) (FR l n) z * (√(‖z - y‖ ^ 2))⁻¹) volume
  · refine (int_bd ((vk_L2 0).integrable_mul (vk_L2 y)) (sep_bd (φ := fun x => (1 - x) / 2 * FR l n x) (by fun_prop) (Y_cont l m))).congr ((ae_ne0 0).mono fun z h => ?_)
    --> z : Space;  h : z ≠ 0
    --> ⊢ (fun z => (1 - xz z) / 2 * FR l n (xz z) * Y l (↑m) (dir z) * ((fun z => (1 - xz z) / ‖z - 0‖) * fun z => (1 - xz z) / ‖z - y‖) z) z = … z
    have := v_pos z; have := norm_pos_iff.2 h
    --> this✝ : 0 < 1 - xz z;  this : 0 < ‖z‖
    simp only [Pi.mul_apply, sub_zero, om, BB, xz_u, sqrt_sq (norm_nonneg _)]; /-> ⊢ … * ((1 - xz z) / ‖z‖ * ((1 - xz z) / ‖z - y‖)) = (1 - xz z) ^ 3 / (2 * ‖z‖ * (1 - xz z)) * ((1 - xz z) * FR l n (xz z) * Y l (↑m) (dir z)) * ‖z - y‖⁻¹ -/ field_simp
  --> ⊢ π / 2 * Y l (↑m) (dir y) * ∫ (x : ℝ), (1 + x) * FR l n x * ∫ (c : ℝ) in -1..1, (√(rx x ^ 2 + rx (xz y) ^ 2 - 2 * rx x * rx (xz y) * c))⁻¹ * lf 0 l c ∂μI = 2 * π / KK l n * BB l (↑m) (FR l n) y
  · rw [int_I, green_rad l n (xz_mem hy), BB]; /-> ⊢ π / 2 * Y l (↑m) (dir y) * (4 / KK l n * (1 - xz y) * FR l n (xz y)) = 2 * π / KK l n * ((1 - xz y) * FR l n (xz y) * Y l (↑m) (dir y)) -/ ring

def pr (F G : ℝ → ℝ) (x : ℝ) : ℝ := F x * G x * (1 - x)
theorem Dv.prod {a b d e F G} (h : Dv a d F) (k : Dv b e G) : Dv (a + b) (d + e + 1) (pr F G) := (h.mul k).mul IsP.v.dv
def pot (k D : ℕ) (E : ℝ → ℝ) (x : ℝ) : ℝ := ∑ n ∈ range (D - 2 * k), 2 * π / KK k n * ip E (FR k n) * FR k n x
theorem pot_P (k D E) : IsP D (pot k (D + 1) E) := .sum _ fun n h => ((FR_dv k n).isP.mono (by have := mem_range.1 h; omega)).cmul _
@[fun_prop] theorem pot_cont (k D E) : Continuous (pot k D E) := by unfold pot; /-> ⊢ Continuous fun x => ∑ n ∈ range (D - 2 * k), 2 * π / KK k n * ip E (FR k n) * FR k n x -/ fun_prop
def WB (l m : ℕ) (F : ℝ → ℝ) (z : Space) : ℝ := ww z * BB l m F z
def UU (f g : Space → ℝ) (y : Space) : ℝ := ∫ z, f z * (g z / ‖z - y‖)
theorem BB_lin {κ : Type} {s : Finset κ} {c : κ → ℝ} {G : κ → ℝ → ℝ} {F : ℝ → ℝ} (h : ∀ x, F x = ∑ k ∈ s, c k * G k x) (l m z) :
    BB l m F z = ∑ k ∈ s, c k * BB l m (G k) z := by
  simp only [BB, h]; generalize 1 - xz z = v; /-> v : ℝ  ⊢ (v * ∑ k ∈ s, c k * G k (xz z)) * Y l m (dir z) = ∑ k ∈ s, c k * (v * G k (xz z) * Y l m (dir z)) -/ einsum
theorem ip_lin {κ : Type} {s : Finset κ} {c : κ → ℝ} {G : κ → ℝ → ℝ} {F E : ℝ → ℝ} (h : ∀ x, F x = ∑ k ∈ s, c k * G k x) (hE : Continuous E)
    (hG : ∀ k, Continuous (G k)) : ip E F = ∑ k ∈ s, c k * ip E (G k) :=
  iint_sum s c (fun k => by have := hG k; fun_prop) fun x => by rw [h]; generalize (1 - x ^ 2) / 4 = v; /-> v : ℝ  ⊢ v * (E x * ∑ k ∈ s, c k * G k x) = ∑ k ∈ s, c k * (v * (E x * G k x)) -/ einsum
section
variable {a b c d : ℕ} (i : M a) (j : M b) (k : M c) (l : M d) {F G H K : ℝ → ℝ}
theorem Ga_big (h : ¬c ≤ a + b) : Ga a b c i j k = 0 := Ga_zero i j k fun t => h t.1.1
theorem BB_mul {n} (hn : a + b < n) (F G) {z} (h : z ≠ 0) : BB a i F z * BB b j G z = ∑ c ∈ range n, ∑ k : M c, Ga a b c i j k * BB c k (pr F G) z := by
  have := congrArg ((1 - xz z) * pr F G (xz z) * ·) (Y_mul i j hn (dir_norm h))
  --> this : (1 - xz z) * pr F G (xz z) * (Y a (↑i) (dir z) * Y b (↑j) (dir z)) = (1 - xz z) * pr F G (xz z) * ∑ c ∈ range n, ∑ k, Ga a b c ↑i ↑j ↑k * Y c (↑k) (dir z)
  simp only [BB]; refine Eq.trans (by simp only [pr]; ring) (this.trans ?_)
  --> ⊢ (1 - xz z) * pr F G (xz z) * ∑ c ∈ range n, ∑ k, Ga a b c ↑i ↑j ↑k * Y c (↑k) (dir z) = ∑ c ∈ range n, ∑ k, Ga a b c ↑i ↑j ↑k * ((1 - xz z) * pr F G (xz z) * Y c (↑k) (dir z))
  simp only [mul_sum]; /-> ⊢ ∑ x ∈ range n, ∑ i_1, (1 - xz z) * pr F G (xz z) * (Ga a b x ↑i ↑j ↑i_1 * Y x (↑i_1) (dir z)) = … -/ exact sum_congr rfl fun _ _ => sum_congr rfl fun _ _ => by ring
theorem BB3 (i j k : ℕ) (hF : Continuous F) (hG : Continuous G) (hH : Continuous H) :
    HasInt volume (fun z => om (xz z) * (BB a i F z * BB b j G z * BB c k H z)) (Ga a b c i j k * ip (pr F G) H) := by
  refine (int_rad (fun x => (1 - x ^ 2) / 4 * (pr F G x * H x)) (fun ω => Y a i ω * Y b j ω * Y c k ω) (by unfold pr; fun_prop)).ne (fun z h => ?_) (mul_comm _ _)
  --> z : Space;  h : z ≠ 0
  --> ⊢ (1 - xz z ^ 2) / 4 * (pr F G (xz z) * H (xz z)) * (Y a i (dir z) * Y b j (dir z) * Y c k (dir z)) * rho (xz z) = …
  have := v_pos z; simp only [om_rho h, BB, pr]; /-> this : 0 < 1 - xz z  ⊢ (1 - xz z ^ 2) / 4 * (F (xz z) * G (xz z) * (1 - xz z) * H (xz z)) * … * rho (xz z) = (1 - xz z ^ 2) / 4 * rho (xz z) / (1 - xz z) ^ 2 * ((1 - xz z) * F (xz z) * Y a i (dir z) * ((1 - xz z) * G (xz z) * Y b j (dir z)) * ((1 - xz z) * H (xz z) * Y c k (dir z))) -/ field_simp
theorem U_eq {e f n D} (hF : Dv a e F) (hG : Dv b f G) (hn : a + b < n) (hD : e + f + 1 < D) {y} (hy : y ≠ 0) :
    UU (WB a i F) (WB b j G) y = ∑ c ∈ range n, ∑ k : M c, Ga a b c i j k * BB c k (pot c D (pr F G)) y := by
  have I (c) (k : M c) : HasInt volume (fun z => Ga a b c i j k * (om (xz z) * BB c k (pr F G) z * ‖z - y‖⁻¹)) (Ga a b c i j k * BB c k (pot c D (pr F G)) y) := by
    by_cases h : c ≤ a + b
    --> h : c ≤ a + b
    · refine ((HasInt.sum (range (D - 2 * c)) fun n => (green n k hy).mul (ip (pr F G) (FR c n))).congr (fun z => ?_) ?_).mul _
      --> z : Space
      --> ⊢ ∑ k_1 ∈ range (D - 2 * c), ip (pr F G) (FR c k_1) * (om (xz z) * BB c (↑k) (FR c k_1) z * ‖z - y‖⁻¹) = om (xz z) * BB c (↑k) (pr F G) z * ‖z - y‖⁻¹
      · rw [BB_lin (((hF.prod hG).mono h le_rfl).exp (N := D - 2 * c) (by omega))]; generalize ‖z - y‖⁻¹ = t; /-> t : ℝ  ⊢ ∑ k_1 ∈ range (D - 2 * c), ip (pr F G) (FR c k_1) * (om (xz z) * BB c (↑k) (FR c k_1) z * t) = (om (xz z) * ∑ k_1 ∈ range (D - 2 * c), ip (pr F G) (FR c k_1) * BB c (↑k) (FR c k_1) z) * t -/ einsum
      --> ⊢ ∑ k_1 ∈ range (D - 2 * c), ip (pr F G) (FR c k_1) * (2 * π / KK c k_1 * BB c (↑k) (FR c k_1) y) = BB c (↑k) (pot c D (pr F G)) y
      · rw [BB_lin (F := pot c D (pr F G)) fun _ => rfl]; /-> ⊢ … = ∑ k_1 ∈ range (D - 2 * c), 2 * π / KK c k_1 * ip (pr F G) (FR c k_1) * BB c (↑k) (FR c k_1) y -/ einsum
    --> h : ¬c ≤ a + b
    · simp only [Ga_big i j k h, zero_mul]; /-> ⊢ HasInt volume (fun z => 0) 0 -/ exact ⟨by simp, by simp⟩
  refine ((HasInt.sum (range n) fun c => .sum univ (I c)).ne (fun z h => ?_) rfl).e
  --> z : Space;  h : z ≠ 0
  --> ⊢ ∑ k ∈ range n, ∑ k_1, Ga a b k ↑i ↑j ↑k_1 * (om (xz z) * BB k (↑k_1) (pr F G) z * ‖z - y‖⁻¹) = WB a (↑i) F z * (WB b (↑j) G z / ‖z - y‖)
  refine Eq.trans ?_ (show om (xz z) * ‖z - y‖⁻¹ * (BB a i F z * BB b j G z) = _ by rw [← ww_sq, WB, WB]; /-> ⊢ ww z * ww z * ‖z - y‖⁻¹ * (BB a (↑i) F z * BB b (↑j) G z) = ww z * BB a (↑i) F z * (ww z * BB b (↑j) G z / ‖z - y‖) -/ ring)
  --> ⊢ … = om (xz z) * ‖z - y‖⁻¹ * (BB a (↑i) F z * BB b (↑j) G z)
  simp only [BB_mul i j hn F G h, mul_sum]; /-> ⊢ … = ∑ x ∈ range n, ∑ i_1, om (xz z) * ‖z - y‖⁻¹ * (Ga a b x ↑i ↑j ↑i_1 * BB x (↑i_1) (pr F G) z) -/ exact sum_congr rfl fun _ _ => sum_congr rfl fun _ _ => by ring
def GG (J a b c d i j k l : ℕ) : ℝ := ∑ μ : M J, Ga a b J i j μ * Ga c d J k l μ
def cou (J : ℕ) (E E' : ℝ → ℝ) : ℝ := ∑ n ∈ range (50 - 2 * J), 2 * π / KK J n * ip E (FR J n) * ip E' (FR J n)
theorem W_eq {e f} (hF : Dv a e F) (hG : Dv b f G) (hH : Dv c 24 H) (hK : Dv d 24 K) (h : c + d < 11) :
    HasInt volume (fun y => om (xz y) * (BB c k H y * BB d l K y * UU (WB a i F) (WB b j G) y)) (∑ J ∈ range 11, cou J (pr F G) (pr H K) * GG J a b c d i j k l) := by
  refine (HasInt.sum (range (a + b + 11)) fun J => .sum univ fun μ : M J =>
    (BB3 (a := c) (b := d) (c := J) k l μ hH.isP.cont hK.isP.cont (pot_cont J (e + f + 50) (pr F G))).mul (Ga a b J i j μ)).ne (fun y hy => ?_) ?_
  --> y : Space;  hy : y ≠ 0
  --> ⊢ ∑ k_1 ∈ range (a + b + 11), ∑ k_2, Ga a b k_1 ↑i ↑j ↑k_2 * (om (xz y) * (BB c (↑k) H y * BB d (↑l) K y * BB k_1 (↑k_2) (pot k_1 (e + f + 50) (pr F G)) y)) = …
  · simp only [U_eq i j hF hG (n := a + b + 11) (D := e + f + 50) (by omega) (by omega) hy, mul_sum]
    --> ⊢ … = ∑ x ∈ range (a + b + 11), ∑ i_1, om (xz y) * (BB c (↑k) H y * BB d (↑l) K y * (Ga a b x ↑i ↑j ↑i_1 * BB x (↑i_1) (pot x (e + f + 50) (pr F G)) y))
    exact sum_congr rfl fun _ _ => sum_congr rfl fun _ _ => by ring
  --> ⊢ ∑ k_1 ∈ range (a + b + 11), ∑ k_2, Ga a b k_1 ↑i ↑j ↑k_2 * (Ga c d k_1 ↑k ↑l ↑k_2 * ip (pr H K) (pot k_1 (e + f + 50) (pr F G))) = ∑ J ∈ range 11, …
  rw [← sum_subset (range_subset_range.2 (show 11 ≤ a + b + 11 by omega)) fun J _ n => sum_eq_zero fun μ _ => by
    --> J : ℕ;  x✝¹ : J ∈ range (a + b + 11);  n : J ∉ range 11;  μ : M J;  x✝ : μ ∈ univ
    --> ⊢ Ga a b J ↑i ↑j ↑μ * (Ga c d J ↑k ↑l ↑μ * ip (pr H K) (pot J (e + f + 50) (pr F G))) = 0
    rw [Ga_big k l μ (by rw [mem_range] at n; omega)]; /-> ⊢ Ga a b J ↑i ↑j ↑μ * (0 * ip (pr H K) (pot J (e + f + 50) (pr F G))) = 0 -/ ring]
  --> ⊢ ∑ x ∈ range 11, ∑ x_1, Ga a b x ↑i ↑j ↑x_1 * (Ga c d x ↑k ↑l ↑x_1 * ip (pr H K) (pot x (e + f + 50) (pr F G))) = …
  simp only [GG, mul_sum]; refine sum_congr rfl fun J _ => sum_congr rfl fun μ _ => ?_
  --> J : ℕ;  x✝¹ : J ∈ range 11;  μ : M J;  x✝ : μ ∈ univ
  --> ⊢ Ga a b J ↑i ↑j ↑μ * (Ga c d J ↑k ↑l ↑μ * ip (pr H K) (pot J (e + f + 50) (pr F G))) = cou J (pr F G) (pr H K) * (Ga a b J ↑i ↑j ↑μ * Ga c d J ↑k ↑l ↑μ)
  by_cases t : J ≤ c + d
  --> t : J ≤ c + d
  · have p := (hH.prod hK).mono t le_rfl
    --> p : Dv J (24 + 24 + 1) (pr H K)
    rw [ip_lin (F := pot J _ (pr F G)) (fun _ => rfl) p.isP.cont (FR_cont J), ← sum_subset (range_subset_range.2 (show 50 - 2 * J ≤ e + f + 50 - 2 * J by omega))
      fun n _ m => by rw [p.zero (by rw [mem_range] at m; omega), mul_zero], cou]; /-> ⊢ Ga a b J ↑i ↑j ↑μ * (Ga c d J ↑k ↑l ↑μ * ∑ x ∈ range (50 - 2 * J), 2 * π / KK J x * ip (pr F G) (FR J x) * ip (pr H K) (FR J x)) = (∑ n ∈ range (50 - 2 * J), 2 * π / KK J n * ip (pr F G) (FR J n) * ip (pr H K) (FR J n)) * … -/ ring
  --> t : ¬J ≤ c + d
  · rw [Ga_big k l μ t]; /-> ⊢ Ga a b J ↑i ↑j ↑μ * (0 * …) = cou J (pr F G) (pr H K) * (Ga a b J ↑i ↑j ↑μ * 0) -/ ring
theorem cou_zero {n J} (hG : Dv b 22 G) (hb : b < 6) (hJ : J < 11) (h : ¬(a < 16 ∧ n + 2 * a < 73)) (E) (k l : ℕ) :
    cou J (pr (FR a n) G) E * GG J a b c d i j k l = 0 := by
  by_cases t : a ≤ b + J
  --> t : a ≤ b + J
  · refine mul_eq_zero_of_left (sum_eq_zero fun m hm => ?_) _
    --> m : ℕ;  hm : m ∈ range (50 - 2 * J)
    --> ⊢ 2 * π / KK J m * ip (pr (FR a n) G) (FR J m) * ip E (FR J m) = 0
    have := mem_range.1 hm
    --> this : m < 50 - 2 * J
    rw [show ip (pr (FR a n) G) (FR J m) = ip (pr G (FR J m)) (FR a n) by simp only [ip, pr]; congr 1; ext x; /-> x : ℝ  ⊢ (1 - x ^ 2) / 4 * (FR a n x * G x * (1 - x) * FR J m x) = (1 - x ^ 2) / 4 * (G x * FR J m x * (1 - x) * FR a n x) -/ ring,
      ((hG.prod (FR_dv J m)).mono t le_rfl).zero (by omega)]; /-> ⊢ 2 * π / KK J m * 0 * ip E (FR J m) = 0 -/ ring
  --> t : ¬a ≤ b + J
  · exact mul_eq_zero_of_right _ (sum_eq_zero fun μ _ => by rw [Ga_zero i j μ fun h => t h.1.2.1, zero_mul])
theorem Gr_eq {b' G'} (j' : M b') (hF : Dv a 37 F) (hG : Dv b 22 G) (hG' : Dv b' 22 G') (hH : Continuous H) (hK : Continuous K) (h : c + d < 11)
    (h1 : a + b < 24) (h2 : a + b' < 24) :
    HasInt volume (fun y => om (xz y) * (UU (WB a i F) (WB b j G) y * UU (WB a i F) (WB b' j' G') y * (BB c k H y * BB d l K y)))
      (∑ J ∈ range 11, ∑ ν : M J, ∑ q ∈ range 24, ∑ μ' : M q, ∑ p ∈ range 24, ∑ μ : M p, Ga a b p i j μ * Ga a b' q i j' μ' * Ga c d J k l ν *
        (Ga p q J μ μ' ν * ip (pr (pot p 61 (pr F G)) (pot q 61 (pr F G'))) (pr H K))) := by
  refine (HasInt.sum (range 11) fun J => .sum univ fun ν : M J => .sum (range 24) fun q => .sum univ fun μ' : M q => .sum (range 24) fun p => .sum univ fun μ : M p =>
    (BB3 (a := p) (b := q) (c := J) (H := pr H K) μ μ' ν (pot_cont p 61 (pr F G)) (pot_cont q 61 (pr F G')) (by unfold pr; fun_prop)).mul
      (Ga a b p i j μ * Ga a b' q i j' μ' * Ga c d J k l ν)).ne (fun y hy => ?_) rfl
  --> y : Space;  hy : y ≠ 0
  --> ⊢ ∑ k_1 ∈ range 11, ∑ k_2, ∑ k_3 ∈ range 24, ∑ k_4, ∑ k_5 ∈ range 24, ∑ k_6, Ga a b k_5 ↑i ↑j ↑k_6 * Ga a b' k_3 ↑i ↑j' ↑k_4 * Ga c d k_1 ↑k ↑l ↑k_2 * (om (xz y) * (BB k_5 (↑k_6) (pot k_5 61 (pr F G)) y * BB k_3 (↑k_4) (pot k_3 61 (pr F G')) y * BB k_1 (↑k_2) (pr H K) y)) = …
  rw [U_eq i j hF hG h1 (D := 61) (by omega) hy, U_eq i j' hF hG' h2 (D := 61) (by omega) hy, BB_mul k l h H K hy]
  --> ⊢ … = om (xz y) * (((∑ c ∈ range 24, ∑ k, Ga a b c ↑i ↑j ↑k * BB c (↑k) (pot c 61 (pr F G)) y) * ∑ c ∈ range 24, ∑ k, Ga a b' c ↑i ↑j' ↑k * BB c (↑k) (pot c 61 (pr F G')) y) * ∑ c_1 ∈ range 11, ∑ k_1, Ga c d c_1 ↑k ↑l ↑k_1 * BB c_1 (↑k_1) (pr H K) y)
  have e1 {κ : Type} (s : Finset κ) (f : κ → ℝ) (o u : ℝ) : o * (u * ∑ i ∈ s, f i) = ∑ i ∈ s, o * (u * f i) := by simp only [mul_sum]
  have e2 {κ : Type} (s : Finset κ) (f : κ → ℝ) (o u v : ℝ) : o * (u * (∑ i ∈ s, f i) * v) = ∑ i ∈ s, o * (u * f i * v) := by simp only [mul_sum, sum_mul]
  iterate 2 (rw [e1]; refine sum_ext _ _ _ fun _ => ?_)
  --> x✝ : M x✝¹
  --> ⊢ ∑ k_1 ∈ range 24, ∑ k_2, ∑ k_3 ∈ range 24, ∑ k_4, Ga a b k_3 ↑i ↑j ↑k_4 * Ga a b' k_1 ↑i ↑j' ↑k_2 * Ga c d x✝¹ ↑k ↑l ↑x✝ * (om (xz y) * (BB k_3 (↑k_4) (pot k_3 61 (pr F G)) y * BB k_1 (↑k_2) (pot k_1 61 (pr F G')) y * BB x✝¹ (↑x✝) (pr H K) y)) = om (xz y) * (… * (Ga c d x✝¹ ↑k ↑l ↑x✝ * BB x✝¹ (↑x✝) (pr H K) y))
  iterate 2 (rw [e2]; refine sum_ext _ _ _ fun _ => ?_)
  --> x✝² : M x✝³
  --> ⊢ ∑ k_1 ∈ range 24, ∑ k_2, Ga a b k_1 ↑i ↑j ↑k_2 * Ga a b' x✝¹ ↑i ↑j' ↑x✝ * Ga c d x✝³ ↑k ↑l ↑x✝² * (om (xz y) * (BB k_1 (↑k_2) (pot k_1 61 (pr F G)) y * BB x✝¹ (↑x✝) (pot x✝¹ 61 (pr F G')) y * BB x✝³ (↑x✝²) (pr H K) y)) = om (xz y) * (… * (Ga a b' x✝¹ ↑i ↑j' ↑x✝ * BB x✝¹ (↑x✝) (pot x✝¹ 61 (pr F G')) y) * (Ga c d x✝³ ↑k ↑l ↑x✝² * BB x✝³ (↑x✝²) (pr H K) y))
  simp only [mul_sum, sum_mul]; /-> ⊢ … = ∑ x ∈ range 24, ∑ i_1, om (xz y) * (Ga a b x ↑i ↑j ↑i_1 * BB x (↑i_1) (pot x 61 (pr F G)) y * … * …) -/ exact sum_congr rfl fun _ _ => sum_congr rfl fun _ _ => by ring
def jj (E : ℝ → ℝ) (x : ℝ) : ℝ := E x * (1 - x ^ 2) * (1 - x)
def co2 (J : ℕ) (E E' : ℝ → ℝ) : ℝ := π / 8 * ∑ i ∈ range 49, ∑ j ∈ range 49, jj E (nd 49 i) * jj E' (nd 49 j) * OO J i j
theorem inv2 {E} (hE : Continuous E) {y} (hy : y ≠ 0) (h : ∀ x, F x = E x * (1 + x)) : HasInt volume (fun z => om (xz z) * BB a i F z * (‖z - y‖ ^ 2)⁻¹)
    (π / 2 * Y a i (dir y) * ((1 - xz y) ^ 2 * ∫ x, jj F x * qq a x (xz y) ∂μI)) := by
  refine (ker_int (κ := fun s => s⁻¹) (E := F) (.inv₀ (by fun_prop) fun s h => ne_of_gt h) i hy ?_).congr (fun z => rfl) ?_
  --> ⊢ Integrable (fun z => om (xz z) * BB a (↑i) F z * (‖z - y‖ ^ 2)⁻¹) volume
  · refine (int_bd (vk_L2 y).integrable_sq (sep_bd (φ := fun x => (1 - x) ^ 2 * E x) (by fun_prop) (Y_cont a i))).congr ((ae_ne0 0).mono fun z n => ?_)
    --> z : Space;  n : z ≠ 0
    --> ⊢ (fun z => (1 - xz z) ^ 2 * E (xz z) * Y a (↑i) (dir z) * ((1 - xz z) / ‖z - y‖) ^ 2) z = … z
    have := u_pos n; simp only [om, BB, h]; /-> this : 0 < 1 + xz z  ⊢ … = (1 - xz z) ^ 3 / (1 + xz z) * ((1 - xz z) * (E (xz z) * (1 + xz z)) * Y a (↑i) (dir z)) * (‖z - y‖ ^ 2)⁻¹ -/ field_simp
  --> ⊢ π / 2 * Y a (↑i) (dir y) * ∫ (x : ℝ), (1 + x) * F x * ∫ (c : ℝ) in -1..1, (rx x ^ 2 + rx (xz y) ^ 2 - 2 * rx x * rx (xz y) * c)⁻¹ * lf 0 a c ∂μI = π / 2 * Y a (↑i) (dir y) * …
  · congr 1; rw [← integral_const_mul]; refine integral_congr_ae (ae_on 0 fun x hx _ => ?_)
    --> x : ℝ;  hx : x ∈ Set.Ioo (-1) 1;  x✝ : x ≠ 0  ⊢ … = (1 - xz y) ^ 2 * (jj F x * qq a x (xz y))
    have v := v_pos y; have := (uv_pos hx).2; generalize xz y = t at *
    --> this : 0 < 1 - x;  t : ℝ;  v : 0 < 1 - t
    --> ⊢ (1 + x) * F x * ∫ (c : ℝ) in -1..1, (rx x ^ 2 + rx t ^ 2 - 2 * rx x * rx t * c)⁻¹ * lf 0 a c = (1 - t) ^ 2 * (jj F x * qq a x t)
    have e (c) : rx x ^ 2 + rx t ^ 2 - 2 * rx x * rx t * c = ((1 - x) ^ 2 * (1 - t) ^ 2)⁻¹ * (al x t - be x t * c) := by
      simp only [rx, al, be]; field_simp; /-> ⊢ (1 + x) ^ 2 * (1 - t) ^ 2 + (1 - x) ^ 2 * (1 + t) ^ 2 - (1 + x) * 2 * (1 - x) * (1 + t) * (1 - t) * c = 2 * ((1 + x ^ 2) * (1 + t ^ 2) - x * 2 ^ 2 * t - c * (1 - x ^ 2) * (1 - t ^ 2)) -/ ring
    simp only [e]; simp only [mul_inv, inv_inv, mul_assoc, intervalIntegral.integral_const_mul, qq, jj]; /-> ⊢ (1 + x) * (F x * ((1 - x) ^ 2 * ((1 - t) ^ 2 * ∫ (x_1 : ℝ) in -1..1, (al x t - be x t * x_1)⁻¹ * lf 0 a x_1))) = (1 - t) ^ 2 * (F x * ((1 - x ^ 2) * ((1 - x) * ∫ (c : ℝ) in -1..1, (al x t - be x t * c)⁻¹ * lf 0 a c))) -/ ring
theorem Cl_eq {E} (hE : Continuous E) (e : ∀ x, F x = E x * (1 + x)) (hF : Dv a 22 F) (hG : Dv b 24 G) (hH : Dv c 22 H) (hK : Dv d 24 K) (h : a + b < 11)
    (hi : Integrable fun y => (∫ z, WB a i F z / ‖z - y‖ * (WB b j G z / ‖z - y‖)) * (om (xz y) * (BB c k H y * BB d l K y))) :
    ∫ y, (∫ z, WB a i F z / ‖z - y‖ * (WB b j G z / ‖z - y‖)) * (om (xz y) * (BB c k H y * BB d l K y)) =
      ∑ J ∈ range 11, co2 J (pr F G) (pr H K) * GG J a b c d i j k l := by
  have A {y} (hy : y ≠ 0) := ((HasInt.sum (range 11) fun J => .sum univ fun μ : M J => (inv2 μ (F := pr F G) (E := pr E G)
    (by have := hG.isP.cont; unfold pr; fun_prop) hy fun x => by simp only [pr, e]; ring).mul (Ga a b J i j μ)).ne
      (g := fun z => WB a i F z / ‖z - y‖ * (WB b j G z / ‖z - y‖)) (fun z n => by
    --> y : Space;  hy : y ≠ 0;  z : Space;  n : z ≠ 0
    --> ⊢ ∑ k ∈ range 11, ∑ k_1, Ga a b k ↑i ↑j ↑k_1 * (om (xz z) * BB k (↑k_1) (pr F G) z * (‖z - y‖ ^ 2)⁻¹) = …
    refine Eq.trans ?_ (show om (xz z) * (‖z - y‖ ^ 2)⁻¹ * (BB a i F z * BB b j G z) = _ by rw [← ww_sq, WB, WB]; /-> ⊢ ww z * ww z * (‖z - y‖ ^ 2)⁻¹ * (BB a (↑i) F z * BB b (↑j) G z) = ww z * BB a (↑i) F z / ‖z - y‖ * (ww z * BB b (↑j) G z / ‖z - y‖) -/ ring)
    --> ⊢ … = om (xz z) * (‖z - y‖ ^ 2)⁻¹ * (BB a (↑i) F z * BB b (↑j) G z)
    simp only [BB_mul i j h F G n, mul_sum]; exact sum_congr rfl fun _ _ => sum_congr rfl fun _ _ => by ring) rfl).e
  --> A : ∀ {y : Space}, y ≠ 0 → ∫ (x : Space), WB a (↑i) F x / ‖x - y‖ * (WB b (↑j) G x / ‖x - y‖) = ∑ k ∈ range 11, ∑ k_1, Ga a b k ↑i ↑j ↑k_1 * (π / 2 * Y k (↑k_1) (dir y) * ((1 - xz y) ^ 2 * ∫ (x : ℝ), jj (pr F G) x * qq k x (xz y) ∂μI))
  have D {a b F G J} (p : Dv a 22 F) (q : Dv b 24 G) (t : J ≤ a + b) : Dv (J + 1) 50 (jj (pr F G)) := (((p.prod q).mono t le_rfl).mul Dv.s).mul IsP.v.dv
  have I (J) (μ : M J) : HasInt μI (fun y => Ga a b J i j μ * (π / 8 * ∫ x, jj (pr F G) x * jj (pr H K) y * qq J x y ∂μI) * Ga c d J k l μ)
      (co2 J (pr F G) (pr H K) * (Ga a b J i j μ * Ga c d J k l μ)) := by
    by_cases s : J ≤ a + b; swap; simp only [Ga_big i j μ s]; /-> s : ¬J ≤ a + b  ⊢ HasInt μI (fun y => 0 * … * Ga c d J ↑k ↑l ↑μ) (co2 J (pr F G) (pr H K) * (0 * Ga c d J ↑k ↑l ↑μ)) -/ exact ⟨by simp, by simp⟩
    --> s : J ≤ a + b
    by_cases t : J ≤ c + d; swap; simp only [Ga_big k l μ t]; /-> t : ¬J ≤ c + d  ⊢ HasInt μI (fun y => … * 0) (co2 J (pr F G) (pr H K) * (Ga a b J ↑i ↑j ↑μ * 0)) -/ exact ⟨by simp, by simp⟩
    --> t : J ≤ c + d
    exact ((qq_quad J _ _ (D hF hG s) (D hH hK t)).out.mul (π / 8 * Ga a b J i j μ * Ga c d J k l μ)).congr (fun y => by ring) (by rw [co2]; /-> ⊢ π / 8 * Ga a b J ↑i ↑j ↑μ * Ga c d J ↑k ↑l ↑μ * ∑ i ∈ range 49, ∑ j ∈ range 49, jj (pr F G) (nd 49 i) * jj (pr H K) (nd 49 j) * OO J i j = (π / 8 * ∑ i ∈ range 49, ∑ j ∈ range 49, jj (pr F G) (nd 49 i) * jj (pr H K) (nd 49 j) * OO J i j) * … -/ ring)
  rw [int_polar hi, ← int_I]
  --> ⊢ ∫ (x : ℝ), SI fun ω => (∫ (z : Space), WB a (↑i) F z / ‖z - rx x • ω‖ * (WB b (↑j) G z / ‖z - rx x • ω‖)) * (om (xz (rx x • ω)) * (BB c (↑k) H (rx x • ω) * BB d (↑l) K (rx x • ω))) / rho x ∂μI = …
  refine ((HasInt.sum (range 11) fun J => .sum univ (I J)).on 0 (fun y hy _ => .symm ?_) (by simp only [GG, mul_sum])).e
  --> y : ℝ;  hy : y ∈ Set.Ioo (-1) 1;  x✝ : y ≠ 0
  --> ⊢ (SI fun ω => (∫ (z : Space), WB a (↑i) F z / ‖z - rx y • ω‖ * (WB b (↑j) G z / ‖z - rx y • ω‖)) * (om (xz (rx y • ω)) * (BB c (↑k) H (rx y • ω) * BB d (↑l) K (rx y • ω))) / rho y) = ∑ k_1 ∈ range 11, ∑ k_2, Ga a b k_1 ↑i ↑j ↑k_2 * (π / 8 * ∫ (x : ℝ), jj (pr F G) x * jj (pr H K) y * qq k_1 x y ∂μI) * Ga c d k_1 ↑k ↑l ↑k_2
  rw [sum_sigma']
  --> ⊢ … = ∑ x ∈ (range 11).sigma fun k => univ, Ga a b x.fst ↑i ↑j ↑x.snd * (π / 8 * ∫ (x_1 : ℝ), jj (pr F G) x_1 * jj (pr H K) y * qq x.fst x_1 y ∂μI) * Ga c d x.fst ↑k ↑l ↑x.snd
  refine SI_lin _ _ (fun (t : Σ J, M J) ω => Y c k ω * Y d l ω * Y t.1 t.2 ω) fun ω n => ?_
  --> ω : Space;  n : ‖ω‖ = 1
  --> ⊢ … = ∑ k_1 ∈ (range 11).sigma fun k => univ, Ga a b k_1.fst ↑i ↑j ↑k_1.snd * (π / 8 * ∫ (x : ℝ), jj (pr F G) x * jj (pr H K) y * qq k_1.fst x y ∂μI) * (Y c (↑k) ω * Y d (↑l) ω * Y k_1.fst (↑k_1.snd) ω)
  have r := rx_pos hy; obtain ⟨u, v⟩ := uv_pos hy
  --> r : 0 < rx y;  u : 0 < 1 + y;  v : 0 < 1 - y
  rw [A (norm_pos_iff.1 (by rwa [norm_rs r n])), sum_sigma', sum_mul, sum_div]; refine sum_congr rfl fun t _ => ?_
  --> t : (i : ℕ) × M i;  x✝ : t ∈ (range 11).sigma fun k => univ
  --> ⊢ Ga a b t.fst ↑i ↑j ↑t.snd * (π / 2 * Y t.fst (↑t.snd) (dir (rx y • ω)) * ((1 - xz (rx y • ω)) ^ 2 * ∫ (x : ℝ), jj (pr F G) x * qq t.fst x (xz (rx y • ω)) ∂μI)) * … / rho y = Ga a b t.fst ↑i ↑j ↑t.snd * (π / 8 * ∫ (x : ℝ), jj (pr F G) x * jj (pr H K) y * qq t.fst x y ∂μI) * (Y c (↑k) ω * Y d (↑l) ω * Y t.fst (↑t.snd) ω)
  simp only [BB, xz_rs hy n, dir_rs r n, mul_right_comm (jj (pr F G) _) (jj (pr H K) y), integral_mul_const]
  --> ⊢ Ga a b t.fst ↑i ↑j ↑t.snd * (π / 2 * Y t.fst (↑t.snd) ω * ((1 - y) ^ 2 * ∫ (x : ℝ), jj (pr F G) x * qq t.fst x y ∂μI)) * (om y * ((1 - y) * H y * Y c (↑k) ω * ((1 - y) * K y * Y d (↑l) ω))) / rho y = Ga a b t.fst ↑i ↑j ↑t.snd * (π / 8 * ((∫ (a : ℝ), jj (pr F G) a * qq t.fst a y ∂μI) * jj (pr H K) y)) * …
  generalize ∫ x, jj (pr F G) x * qq t.1 x y ∂μI = w
  --> w : ℝ
  --> ⊢ Ga a b t.fst ↑i ↑j ↑t.snd * (π / 2 * Y t.fst (↑t.snd) ω * ((1 - y) ^ 2 * w)) * … / rho y = Ga a b t.fst ↑i ↑j ↑t.snd * (π / 8 * (w * jj (pr H K) y)) * …
  simp only [om, rho, jj, pr]; field_simp; /-> ⊢ Ga a b t.fst ↑i ↑j ↑t.snd * Y t.fst (↑t.snd) ω * (1 - y) * w * (1 + y) * H y * Y c (↑k) ω * K y * Y d (↑l) ω * 8 = Ga a b t.fst ↑i ↑j ↑t.snd * 2 * Y t.fst (↑t.snd) ω * w * H y * Y c (↑k) ω * K y * Y d (↑l) ω * 4 * (1 - y ^ 2) -/ ring
end
end Ni
end
end

-- Module Wig
section
open MeasureTheory
set_option maxRecDepth 10000
set_option maxHeartbeats 800000
noncomputable section
namespace Ni
open Finset QM Real

class Act (α : Type) [Fintype α] [DecidableEq α] where
  D : O3 → T2 α α
  row : ∀ R m n, ∑ k, D R m k * D R n k = δ m n
def sD (R : O3) : ℝ := Matrix.det (n := Fin 3) (Matrix.of (DD 1 R))
theorem sD_sq (R) : sD R * sD R = 1 := by
  have : (Matrix.of (DD 1 R)) * (Matrix.of (DD 1 R)).transpose = 1 := by ext m n; /-> m n : M 1  ⊢ (Matrix.of (DD 1 R) * (Matrix.of (DD 1 R)).transpose) m n = 1 m n -/ exact DD_row 1 R m n
  have := congrArg Matrix.det this
  --> this : (Matrix.of (DD 1 R) * (Matrix.of (DD 1 R)).transpose).det = Matrix.det 1
  rwa [Matrix.det_mul, Matrix.det_transpose, Matrix.det_one] at this
instance actM (l) : Act (M l) := ⟨fun R m n => sD R ^ l * DD l R m n, fun R m n => by
  --> ⊢ ∑ k, sD R ^ l * DD l R m k * (sD R ^ l * DD l R n k) = δ m n
  trans (sD R * sD R) ^ l * ∑ k, DD l R m k * DD l R n k
  --> ⊢ ∑ k, sD R ^ l * DD l R m k * (sD R ^ l * DD l R n k) = (sD R * sD R) ^ l * ∑ k, DD l R m k * DD l R n k
  · einsum
  --> ⊢ (sD R * sD R) ^ l * ∑ k, DD l R m k * DD l R n k = δ m n
  · simp [sD_sq, DD_row]⟩
theorem D_M (l R) (m n : M l) : Act.D R m n = sD R ^ l * DD l R m n := rfl
section
variable {α β γ ε : Type} [Fintype α] [DecidableEq α] [Act α] [Fintype β] [DecidableEq β] [Act β] [Fintype γ] [DecidableEq γ] [Act γ] [Fintype ε] [DecidableEq ε] [Act ε]
instance actP : Act (α × β) := ⟨fun R m n => Act.D R m.1 n.1 * Act.D R m.2 n.2, fun R m n => by
  --> ⊢ ∑ k, Act.D R m.1 k.1 * Act.D R m.2 k.2 * (Act.D R n.1 k.1 * Act.D R n.2 k.2) = δ m n
  trans δ m.1 n.1 * δ m.2 n.2
  --> ⊢ ∑ k, Act.D R m.1 k.1 * Act.D R m.2 k.2 * (Act.D R n.1 k.1 * Act.D R n.2 k.2) = δ m.1 n.1 * δ m.2 n.2
  · rw [← Act.row R, ← Act.row R]; simp only [Fintype.sum_prod_type]; /-> ⊢ ∑ x, ∑ x_1, Act.D R m.1 x * Act.D R m.2 x_1 * (Act.D R n.1 x * Act.D R n.2 x_1) = (∑ k, Act.D R m.1 k * Act.D R n.1 k) * ∑ k, Act.D R m.2 k * Act.D R n.2 k -/ einsum
  --> ⊢ δ m.1 n.1 * δ m.2 n.2 = δ m n
  · simp only [δ, Prod.ext_iff, ite_zero_mul_ite_zero, mul_one]⟩
theorem D_P (R) (m n : α × β) : Act.D R m n = Act.D R m.1 n.1 * Act.D R m.2 n.2 := rfl
def Iv (v : α → ℝ) : Prop := ∀ R i, ∑ j, Act.D R i j * v j = v i
theorem Iv.re {v : α → ℝ} (h : Iv v) (f : β → α) (g : α → β) (a : ∀ x, g (f x) = x := by intro x; rfl) (b : ∀ x, f (g x) = x := by intro x; rfl)
    (c : ∀ R i j, Act.D R (f i) (f j) = Act.D R i j := by intros; simp only [D_P]; ring1) : Iv fun x => v (f x) := fun R i => by
  --> ⊢ ∑ j, Act.D R i j * (fun x => v (f x)) j = (fun x => v (f x)) i
  simp only [← c]; /-> ⊢ ∑ x, Act.D R (f i) (f x) * v (f x) = v (f i) -/ exact (Equiv.sum_comp ⟨f, g, a, b⟩ fun j => Act.D R (f i) j * v j).trans (h R _)
theorem Iv.congr {v w : α → ℝ} (h : Iv v) (e : ∀ x, v x = w x) : Iv w := funext e ▸ h
theorem Iv.mul {v : α → ℝ} (h : Iv v) (c : ℝ) : Iv fun x => c * v x := fun R i => by dsimp only; rw [← h R i]; /-> ⊢ ∑ j, Act.D R i j * (c * v j) = c * ∑ j, Act.D R i j * v j -/ einsum
theorem Iv.swap {v : α × β → ℝ} (h : Iv v) : Iv fun p : β × α => v (p.2, p.1) := h.re (fun p : β × α => (p.2, p.1)) fun p => (p.2, p.1)
theorem Iv.prod {v : α → ℝ} {w : β → ℝ} (h : Iv v) (k : Iv w) : Iv fun p : α × β => v p.1 * w p.2 := fun R i => by
  --> ⊢ ∑ j, Act.D R i j * (fun p => v p.1 * w p.2) j = (fun p => v p.1 * w p.2) i
  simp only [Fintype.sum_prod_type, D_P]; rw [← h R i.1, ← k R i.2]; /-> ⊢ ∑ x, ∑ x_1, Act.D R i.1 x * Act.D R i.2 x_1 * (v x * w x_1) = (∑ j, Act.D R i.1 j * v j) * ∑ j, Act.D R i.2 j * w j -/ einsum
theorem Iv.kron {v : α × β → ℝ} {w : γ × ε → ℝ} (h : Iv v) (k : Iv w) : Iv fun p : (α × γ) × β × ε => v (p.1.1, p.2.1) * w (p.1.2, p.2.2) :=
  (h.prod k).re (fun p : (α × γ) × β × ε => ((p.1.1, p.2.1), (p.1.2, p.2.2))) fun p => ((p.1.1, p.2.1), (p.1.2, p.2.2))
theorem Iv.move {v : α × β → ℝ} (h : Iv v) (R m n) : ∑ k, v (m, k) * Act.D R k n = ∑ k, Act.D R m k * v (k, n) := by
  trans ∑ k, ∑ j, (∑ i, Act.D R i j * Act.D R i n) * Act.D R m k * v (k, j)
  --> ⊢ ∑ k, v (m, k) * Act.D R k n = ∑ k, ∑ j, (∑ i, Act.D R i j * Act.D R i n) * Act.D R m k * v (k, j)
  · conv_lhs => enter [2, k]; rw [← h R]
    --> ⊢ ∑ k, (∑ j, Act.D R (m, k) j * v j) * Act.D R k n = …
    simp only [Fintype.sum_prod_type, D_P]; /-> ⊢ ∑ x, (∑ x_1, ∑ x_2, Act.D R m x_1 * Act.D R x x_2 * v (x_1, x_2)) * Act.D R x n = … -/ einsum
  --> ⊢ ∑ k, ∑ j, (∑ i, Act.D R i j * Act.D R i n) * Act.D R m k * v (k, j) = ∑ k, Act.D R m k * v (k, n)
  · simp only [col_of_row (Act.row R)]; /-> ⊢ ∑ x, ∑ x_1, δ x_1 n * Act.D R m x * v (x, x_1) = ∑ k, Act.D R m k * v (k, n) -/ einsum
theorem Iv.app {v : α × β → ℝ} {w : β → ℝ} (h : Iv v) (k : Iv w) : Iv fun a => ∑ j, v (a, j) * w j := fun R i => by
  --> ⊢ ∑ j, Act.D R i j * (fun a => ∑ j, v (a, j) * w j) j = (fun a => ∑ j, v (a, j) * w j) i
  trans ∑ n, (∑ k, Act.D R i k * v (k, n)) * w n
  --> ⊢ ∑ j, Act.D R i j * (fun a => ∑ j, v (a, j) * w j) j = ∑ n, (∑ k, Act.D R i k * v (k, n)) * w n
  · einsum
  --> ⊢ ∑ n, (∑ k, Act.D R i k * v (k, n)) * w n = (fun a => ∑ j, v (a, j) * w j) i
  trans ∑ j, v (i, j) * ∑ n, Act.D R j n * w n
  --> ⊢ ∑ n, (∑ k, Act.D R i k * v (k, n)) * w n = ∑ j, v (i, j) * ∑ n, Act.D R j n * w n
  · simp only [← h.move]; /-> ⊢ ∑ x, (∑ k, v (i, k) * Act.D R k x) * w x = ∑ j, v (i, j) * ∑ n, Act.D R j n * w n -/ einsum
  --> ⊢ ∑ j, v (i, j) * ∑ n, Act.D R j n * w n = (fun a => ∑ j, v (a, j) * w j) i
  · simp only [k R]
theorem Iv.comp {v : α × β → ℝ} {w : γ × β → ℝ} (h : Iv v) (k : Iv w) : Iv fun p : α × γ => ∑ j, v (p.1, j) * w (p.2, j) := fun R i => by
  --> ⊢ ∑ j, Act.D R i j * (fun p => ∑ j, v (p.1, j) * w (p.2, j)) j = (fun p => ∑ j, v (p.1, j) * w (p.2, j)) i
  trans ∑ n, (∑ k, Act.D R i.1 k * v (k, n)) * ∑ k, Act.D R i.2 k * w (k, n)
  --> ⊢ … = ∑ n, (∑ k, Act.D R i.1 k * v (k, n)) * ∑ k, Act.D R i.2 k * w (k, n)
  · simp only [Fintype.sum_prod_type, D_P]; /-> ⊢ ∑ x, ∑ x_1, Act.D R i.1 x * Act.D R i.2 x_1 * ∑ x_2, v (x, x_2) * w (x_1, x_2) = … -/ einsum
  --> ⊢ ∑ n, (∑ k, Act.D R i.1 k * v (k, n)) * ∑ k, Act.D R i.2 k * w (k, n) = …
  trans ∑ a, ∑ b, (∑ n, Act.D R a n * Act.D R b n) * v (i.1, a) * w (i.2, b)
  --> ⊢ … = ∑ a, ∑ b, (∑ n, Act.D R a n * Act.D R b n) * v (i.1, a) * w (i.2, b)
  · simp only [← h.move, ← k.move]; /-> ⊢ ∑ x, (∑ k, v (i.1, k) * Act.D R k x) * ∑ k, w (i.2, k) * Act.D R k x = … -/ einsum
  --> ⊢ ∑ a, ∑ b, (∑ n, Act.D R a n * Act.D R b n) * v (i.1, a) * w (i.2, b) = …
  · simp only [Act.row]; /-> ⊢ ∑ x, ∑ x_1, δ x x_1 * v (i.1, x) * w (i.2, x_1) = ∑ j, v (i.1, j) * w (i.2, j) -/ einsum
end
theorem δ_val {n} (i j : Fin n) : δ (i : ℕ) j = δ i j := by simp [δ, Fin.ext_iff]
theorem Iv.sch {l} {v : M l × M l → ℝ} (h : Iv v) : ∃ c, ∀ m n, v (m, n) = c * δ m n := schur fun R m n => by
  --> ⊢ ∑ k, v (m, k) * DD l R k n = ∑ k, DD l R m k * v (k, n)
  have s : sD R ^ l ≠ 0 := pow_ne_zero _ (left_ne_zero_of_mul_eq_one (sD_sq R))
  have := h.move R m n
  --> this : ∑ k, v (m, k) * Act.D R k n = ∑ k, Act.D R m k * v (k, n)
  simp only [D_M] at this
  --> this : ∑ x, v (m, x) * (sD R ^ l * DD l R x n) = ∑ x, sD R ^ l * DD l R m x * v (x, n)
  exact mul_left_cancel₀ s (Eq.trans (by einsum) (this.trans (by einsum)))
theorem Iv.schur {a b} (A : ℕ → ℕ → ℝ) (h : Iv fun p : M a × M b => A p.1 p.2) (m : M a) (n : M b) : A m n = δ a b * δ (m : ℕ) n * A a a := by
  by_cases e : a = b
  --> e : a = b
  · subst e
    --> n : M a  ⊢ A ↑m ↑n = δ a a * δ ↑m ↑n * A a a
    obtain ⟨c, hc⟩ := h.sch
    --> c : ℝ;  hc : ∀ (m n : M a), A ↑(m, n).1 ↑(m, n).2 = c * δ m n
    have := hc (mid a) (mid a); simp only [mid, δ_self] at this hc
    --> hc : ∀ (m n : M a), A ↑m ↑n = c * δ m n;  this : A a a = c * 1
    rw [this, hc, δ_val, δ_self]; /-> ⊢ c * δ m n = 1 * δ m n * (c * 1) -/ ring
  --> e : ¬a = b
  obtain ⟨c, hc⟩ := (h.comp h).sch
  --> c : ℝ
  --> hc : ∀ (m n : M a), ∑ j, A ↑((m, n).1, j).1 ↑((m, n).1, j).2 * A ↑((m, n).2, j).1 ↑((m, n).2, j).2 = c * δ m n
  obtain ⟨d, hd⟩ := (h.swap.comp h.swap).sch
  --> d : ℝ
  --> hd : ∀ (m n : M b), ∑ j, A ↑(((m, n).1, j).2, ((m, n).1, j).1).1 ↑(((m, n).1, j).2, ((m, n).1, j).1).2 * A ↑(((m, n).2, j).2, ((m, n).2, j).1).1 ↑(((m, n).2, j).2, ((m, n).2, j).1).2 = d * δ m n
  simp only at hc hd
  --> hc : ∀ (m n : M a), ∑ x, A ↑m ↑x * A ↑n ↑x = c * δ m n
  --> hd : ∀ (m n : M b), ∑ x, A ↑x ↑m * A ↑x ↑n = d * δ m n
  rw [δ_ne e, zero_mul, zero_mul]; by_contra z
  --> z : ¬A ↑m ↑n = 0  ⊢ False
  have e1 : ∑ k : M a, (∑ j : M b, A m j * A k j) * A k n = ∑ j : M b, (∑ k : M a, A k j * A k n) * A m j := by einsum
  have e2 : ∑ k : M a, ∑ j : M b, A k j * A k j = ∑ j : M b, ∑ k : M a, A k j * A k j := sum_comm
  simp [hc, hd, δ, z] at e1 e2
  --> e1 : c = d;  e2 : (2 * ↑a + 1) * c = (2 * ↑b + 1) * d
  subst e1
  --> hd : ∀ (m n : M b), ∑ x, A ↑x ↑m * A ↑x ↑n = c * δ m n;  e2 : (2 * ↑a + 1) * c = (2 * ↑b + 1) * c
  have c0 : c = 0 := (mul_eq_mul_right_iff.1 e2).resolve_left (by norm_cast; /-> ⊢ ¬2 * a + 1 = 2 * b + 1 -/ omega)
  have := hc m m
  --> this : ∑ x, A ↑m ↑x * A ↑m ↑x = c * δ m m
  rw [c0, zero_mul] at this
  --> this : ∑ x, A ↑m ↑x * A ↑m ↑x = 0
  exact z (mul_self_eq_zero.1 ((sum_eq_zero_iff_of_nonneg fun (j : M b) _ => mul_self_nonneg (A m j)).1 this n (mem_univ _)))

def I3 (a b c : ℕ) (T : ℕ → ℕ → ℕ → ℝ) : Prop := Iv fun p : M a × M b × M c => T p.1 p.2.1 p.2.2
theorem I3.rot {a b c T} (h : I3 a b c T) : Iv fun p : M c × M a × M b => T p.2.1 p.2.2 p.1 :=
  Iv.re h (fun p : M c × M a × M b => (p.2.1, p.2.2, p.1)) fun p => (p.2.2, p.1, p.2.1)
theorem Ga_I3 (a b c) : I3 a b c (Ga a b c) := fun R i => by
  --> ⊢ ∑ j, Act.D R i j * (fun p => Ga a b c ↑p.1 ↑p.2.1 ↑p.2.2) j = (fun p => Ga a b c ↑p.1 ↑p.2.1 ↑p.2.2) i
  by_cases h : (a + b + c) % 2 = 0
  --> h : (a + b + c) % 2 = 0
  · have : sD R ^ (a + b + c) = 1 := by obtain ⟨k, hk⟩ := Nat.even_iff.2 h; /-> k : ℕ;  hk : a + b + c = k + k -/ rw [hk, pow_add, ← mul_pow, sD_sq, one_pow]
    simp only [Fintype.sum_prod_type, D_P, D_M]
    --> ⊢ ∑ x, ∑ x_1, ∑ x_2, sD R ^ a * DD a R i.1 x * (sD R ^ b * DD b R i.2.1 x_1 * (sD R ^ c * DD c R i.2.2 x_2)) * Ga a b c ↑x ↑x_1 ↑x_2 = Ga a b c ↑i.1 ↑i.2.1 ↑i.2.2
    rw [← one_mul (Ga a b c i.1 _ _), ← this, ← Ga_rot R]; /-> ⊢ … = sD R ^ (a + b + c) * ∑ i', ∑ j', ∑ k', DD a R i.1 i' * DD b R i.2.1 j' * DD c R i.2.2 k' * Ga a b c ↑i' ↑j' ↑k' -/ einsum
  --> h : ¬(a + b + c) % 2 = 0
  · simp [Ga_zero (a := a) (b := b) (c := c) _ _ _ fun k => h k.2]
def eps (x y z : ℕ) : ℝ := ((x : ℝ) - y) * ((y : ℝ) - z) * ((z : ℝ) - x)
theorem eps_I3 : I3 1 1 1 eps := fun R ⟨i, j, k⟩ => by
  --> ⊢ ∑ j_1, Act.D R (i, j, k) j_1 * (fun p => eps ↑p.1 ↑p.2.1 ↑p.2.2) j_1 = (fun p => eps ↑p.1 ↑p.2.1 ↑p.2.2) (i, j, k)
  have K (D : Matrix (Fin 3) (Fin 3) ℝ) (i j k : Fin 3) : ∑ a : Fin 3, ∑ b : Fin 3, ∑ c : Fin 3, D i a * D j b * D k c * eps a b c = D.det * eps i j k := by
    norm_num [Fin.sum_univ_three, eps, Matrix.det_fin_three]
    --> ⊢ D i 0 * D j 1 * D k 2 * 2 + -(D i 0 * D j 2 * D k 1 * 2) + (-(D i 1 * D j 0 * D k 2 * 2) + D i 1 * D j 2 * D k 0 * 2) + (D i 2 * D j 0 * D k 1 * 2 + -(D i 2 * D j 1 * D k 0 * 2)) = (D 0 0 * D 1 1 * D 2 2 - D 0 0 * D 1 2 * D 2 1 - D 0 1 * D 1 0 * D 2 2 + D 0 1 * D 1 2 * D 2 0 + D 0 2 * D 1 0 * D 2 1 - D 0 2 * D 1 1 * D 2 0) * ((↑↑i - ↑↑j) * (↑↑j - ↑↑k) * (↑↑k - ↑↑i))
    fin_cases i <;> fin_cases j <;> fin_cases k <;> simp <;> ring
  trans sD R ^ 3 * ∑ a : M 1, ∑ b : M 1, ∑ c : M 1, DD 1 R i a * DD 1 R j b * DD 1 R k c * eps a b c
  --> ⊢ … = sD R ^ 3 * ∑ a, ∑ b, ∑ c, DD 1 R i a * DD 1 R j b * DD 1 R k c * eps ↑a ↑b ↑c
  · simp only [Fintype.sum_prod_type, D_P, D_M]; /-> ⊢ ∑ x, ∑ x_1, ∑ x_2, sD R ^ 1 * DD 1 R i x * (sD R ^ 1 * DD 1 R j x_1 * (sD R ^ 1 * DD 1 R k x_2)) * eps ↑x ↑x_1 ↑x_2 = … -/ einsum
  --> ⊢ sD R ^ 3 * ∑ a, ∑ b, ∑ c, DD 1 R i a * DD 1 R j b * DD 1 R k c * eps ↑a ↑b ↑c = …
  refine (congrArg _ (K (Matrix.of (DD 1 R)) i j k)).trans ?_
  --> ⊢ sD R ^ 3 * ((Matrix.of (DD 1 R)).det * eps ↑i ↑j ↑k) = (fun p => eps ↑p.1 ↑p.2.1 ↑p.2.2) (i, j, k)
  show sD R ^ 3 * (sD R * eps i j k) = eps i j k
  linear_combination (sD R ^ 2 + 1) * eps i j k * sD_sq R
def Wu (a b c i j k : ℕ) : ℝ := ∑ x : M 1, ∑ p : M (a - 1), Ga a 1 (a - 1) i x p * ∑ y : M 1, ∑ q : M (b - 1), Ga b 1 (b - 1) j y q *
  ∑ z : M 1, eps x y z * ∑ r : M (c - 1), Ga c 1 (c - 1) k z r * Ga (a - 1) (b - 1) (c - 1) p q r
theorem Wu_I3 (a b c) : I3 a b c (Wu a b c) := by
  have h := (Iv.prod eps_I3 (Ga_I3 (a - 1) (b - 1) (c - 1))).re
    (fun p : (M 1 × M (a - 1)) × (M 1 × M (b - 1)) × (M 1 × M (c - 1)) => ((p.1.1, p.2.1.1, p.2.2.1), (p.1.2, p.2.1.2, p.2.2.2)))
    fun p => ((p.1.1, p.2.1), (p.1.2.1, p.2.2.1), (p.1.2.2, p.2.2.2))
  --> h : Iv fun x => eps ↑((x.1.1, x.2.1.1, x.2.2.1), x.1.2, x.2.1.2, x.2.2.2).1.1 ↑((x.1.1, x.2.1.1, x.2.2.1), x.1.2, x.2.1.2, x.2.2.2).1.2.1 ↑((x.1.1, x.2.1.1, x.2.2.1), x.1.2, x.2.1.2, x.2.2.2).1.2.2 * Ga (a - 1) (b - 1) (c - 1) ↑((x.1.1, x.2.1.1, x.2.2.1), x.1.2, x.2.1.2, x.2.2.2).2.1 ↑((x.1.1, x.2.1.1, x.2.2.1), x.1.2, x.2.1.2, x.2.2.2).2.2.1 ↑((x.1.1, x.2.1.1, x.2.2.1), x.1.2, x.2.1.2, x.2.2.2).2.2.2
  refine ((Iv.kron (Ga_I3 a 1 (a - 1)) (Iv.kron (Ga_I3 b 1 (b - 1)) (Ga_I3 c 1 (c - 1)))).app h).congr fun p => ?_
  --> p : M a × M b × M c  ⊢ (long)
  simp only [Fintype.sum_prod_type, Wu, mul_sum]
  --> ⊢ ∑ x, ∑ x_1, ∑ x_2, ∑ x_3, ∑ x_4, ∑ x_5, Ga a 1 (a - 1) ↑p.1 ↑x ↑x_1 * (Ga b 1 (b - 1) ↑p.2.1 ↑x_2 ↑x_3 * Ga c 1 (c - 1) ↑p.2.2 ↑x_4 ↑x_5) * (eps ↑x ↑x_2 ↑x_4 * Ga (a - 1) (b - 1) (c - 1) ↑x_1 ↑x_3 ↑x_5) = ∑ x, ∑ x_1, ∑ x_2, ∑ x_3, ∑ x_4, ∑ i, Ga a 1 (a - 1) ↑p.1 ↑x ↑x_1 * (Ga b 1 (b - 1) ↑p.2.1 ↑x_2 ↑x_3 * (eps ↑x ↑x_2 ↑x_4 * (Ga c 1 (c - 1) ↑p.2.2 ↑x_4 ↑i * Ga (a - 1) (b - 1) (c - 1) ↑x_1 ↑x_3 ↑i)))
  repeat refine sum_ext _ _ _ fun _ => ?_
  --> x✝⁵ : M 1;  x✝⁴ : M (a - 1);  x✝³ : M 1;  x✝² : M (b - 1);  x✝¹ : M 1;  x✝ : M (c - 1)
  --> ⊢ Ga a 1 (a - 1) ↑p.1 ↑x✝⁵ ↑x✝⁴ * (Ga b 1 (b - 1) ↑p.2.1 ↑x✝³ ↑x✝² * Ga c 1 (c - 1) ↑p.2.2 ↑x✝¹ ↑x✝) * (eps ↑x✝⁵ ↑x✝³ ↑x✝¹ * Ga (a - 1) (b - 1) (c - 1) ↑x✝⁴ ↑x✝² ↑x✝) = Ga a 1 (a - 1) ↑p.1 ↑x✝⁵ ↑x✝⁴ * (Ga b 1 (b - 1) ↑p.2.1 ↑x✝³ ↑x✝² * (eps ↑x✝⁵ ↑x✝³ ↑x✝¹ * (Ga c 1 (c - 1) ↑p.2.2 ↑x✝¹ ↑x✝ * Ga (a - 1) (b - 1) (c - 1) ↑x✝⁴ ↑x✝² ↑x✝)))
  ring
def W3 (a b c i j k : ℕ) : ℝ := if Tri a b c then if (a + b + c) % 2 = 0 then Ga a b c i j k else Wu a b c i j k else 0
def nW (a b c : ℕ) : ℝ := ∑ i : M a, ∑ j : M b, W3 a b c i j c * W3 a b c i j c
def CG (a b c i j k : ℕ) : ℝ := if Tri a b c then (√(nW a b c))⁻¹ * W3 a b c i j k else 0
theorem CG_I3 (a b c) : I3 a b c (CG a b c) := by
  unfold CG W3; split_ifs
  --> h✝¹ : Tri a b c;  h✝ : (a + b + c) % 2 = 0  ⊢ I3 a b c fun i j k => (√(nW a b c))⁻¹ * Ga a b c i j k
  · exact Iv.mul (Ga_I3 a b c) _
  --> h✝¹ : Tri a b c;  h✝ : ¬(a + b + c) % 2 = 0  ⊢ I3 a b c fun i j k => (√(nW a b c))⁻¹ * Wu a b c i j k
  · exact Iv.mul (Wu_I3 a b c) _
  --> h✝ : ¬Tri a b c  ⊢ I3 a b c fun i j k => 0
  · intro R i; /-> R : O3;  i : M a × M b × M c  ⊢ ∑ j, Act.D R i j * (fun p => (fun i j k => 0) ↑p.1 ↑p.2.1 ↑p.2.2) j = (fun p => (fun i j k => 0) ↑p.1 ↑p.2.1 ↑p.2.2) i -/ simp
theorem CG_swap (a b c i j k) : CG b a c j i k = (if (a + b + c) % 2 = 0 then 1 else -1) * CG a b c i j k := by
  have t : Tri b a c ↔ Tri a b c := by unfold Tri; /-> ⊢ c ≤ b + a ∧ b ≤ a + c ∧ a ≤ b + c ↔ c ≤ a + b ∧ a ≤ b + c ∧ b ≤ a + c -/ omega
  have w (i j k) : W3 b a c j i k = (if (a + b + c) % 2 = 0 then 1 else -1) * W3 a b c i j k := by
    simp only [W3, t, add_comm b a]; split_ifs
    --> h✝¹ : Tri a b c;  h✝ : (a + b + c) % 2 = 0  ⊢ Ga b a c j i k = 1 * Ga a b c i j k
    · rw [Ga_12, one_mul]
    --> h✝¹ : Tri a b c;  h✝ : ¬(a + b + c) % 2 = 0  ⊢ Wu b a c j i k = -1 * Wu a b c i j k
    · simp only [Wu, Ga_12 (b - 1) (a - 1), mul_sum]
      --> ⊢ ∑ x, ∑ x_1, ∑ x_2, ∑ x_3, ∑ x_4, ∑ i_1, Ga b 1 (b - 1) j ↑x ↑x_1 * (Ga a 1 (a - 1) i ↑x_2 ↑x_3 * (eps ↑x ↑x_2 ↑x_4 * (Ga c 1 (c - 1) k ↑x_4 ↑i_1 * Ga (a - 1) (b - 1) (c - 1) ↑x_3 ↑x_1 ↑i_1))) = ∑ x, ∑ x_1, ∑ x_2, ∑ x_3, ∑ x_4, ∑ i_1, -1 * (Ga a 1 (a - 1) i ↑x ↑x_1 * (Ga b 1 (b - 1) j ↑x_2 ↑x_3 * (eps ↑x ↑x_2 ↑x_4 * (Ga c 1 (c - 1) k ↑x_4 ↑i_1 * Ga (a - 1) (b - 1) (c - 1) ↑x_1 ↑x_3 ↑i_1))))
      simp only [← Fintype.sum_prod_type' (α₁ := M 1)]
      --> ⊢ ∑ x, ∑ x_1, ∑ x_2, Ga b 1 (b - 1) j ↑x.1 ↑x.2 * (Ga a 1 (a - 1) i ↑x_1.1 ↑x_1.2 * (eps ↑x.1 ↑x_1.1 ↑x_2.1 * (Ga c 1 (c - 1) k ↑x_2.1 ↑x_2.2 * Ga (a - 1) (b - 1) (c - 1) ↑x_1.2 ↑x.2 ↑x_2.2))) = ∑ x, ∑ x_1, ∑ x_2, -1 * (Ga a 1 (a - 1) i ↑x.1 ↑x.2 * (Ga b 1 (b - 1) j ↑x_1.1 ↑x_1.2 * (eps ↑x.1 ↑x_1.1 ↑x_2.1 * (Ga c 1 (c - 1) k ↑x_2.1 ↑x_2.2 * Ga (a - 1) (b - 1) (c - 1) ↑x.2 ↑x_1.2 ↑x_2.2))))
      rw [sum_comm]
      --> ⊢ ∑ y, ∑ x, ∑ x_1, Ga b 1 (b - 1) j ↑x.1 ↑x.2 * (Ga a 1 (a - 1) i ↑y.1 ↑y.2 * (eps ↑x.1 ↑y.1 ↑x_1.1 * (Ga c 1 (c - 1) k ↑x_1.1 ↑x_1.2 * Ga (a - 1) (b - 1) (c - 1) ↑y.2 ↑x.2 ↑x_1.2))) = …
      repeat refine sum_ext _ _ _ fun _ => ?_
      --> x✝² : M 1 × M (a - 1);  x✝¹ : M 1 × M (b - 1);  x✝ : M 1 × M (c - 1)
      --> ⊢ Ga b 1 (b - 1) j ↑x✝¹.1 ↑x✝¹.2 * (Ga a 1 (a - 1) i ↑x✝².1 ↑x✝².2 * (eps ↑x✝¹.1 ↑x✝².1 ↑x✝.1 * (Ga c 1 (c - 1) k ↑x✝.1 ↑x✝.2 * Ga (a - 1) (b - 1) (c - 1) ↑x✝².2 ↑x✝¹.2 ↑x✝.2))) = -1 * (Ga a 1 (a - 1) i ↑x✝².1 ↑x✝².2 * (Ga b 1 (b - 1) j ↑x✝¹.1 ↑x✝¹.2 * (eps ↑x✝².1 ↑x✝¹.1 ↑x✝.1 * (Ga c 1 (c - 1) k ↑x✝.1 ↑x✝.2 * Ga (a - 1) (b - 1) (c - 1) ↑x✝².2 ↑x✝¹.2 ↑x✝.2))))
      unfold eps; /-> ⊢ Ga b 1 (b - 1) j ↑x✝¹.1 ↑x✝¹.2 * (Ga a 1 (a - 1) i ↑x✝².1 ↑x✝².2 * ((↑↑x✝¹.1 - ↑↑x✝².1) * (↑↑x✝².1 - ↑↑x✝.1) * (↑↑x✝.1 - ↑↑x✝¹.1) * …)) = -1 * (Ga a 1 (a - 1) i ↑x✝².1 ↑x✝².2 * (Ga b 1 (b - 1) j ↑x✝¹.1 ↑x✝¹.2 * ((↑↑x✝².1 - ↑↑x✝¹.1) * (↑↑x✝¹.1 - ↑↑x✝.1) * (↑↑x✝.1 - ↑↑x✝².1) * …))) -/ ring
    --> h✝¹ : ¬Tri a b c;  h✝ : (a + b + c) % 2 = 0  ⊢ 0 = 1 * 0
    all_goals simp
  have n : nW b a c = nW a b c := by
    rw [nW, sum_comm]; simp only [w, nW]; /-> ⊢ ∑ x, ∑ x_1, (if (a + b + c) % 2 = 0 then 1 else -1) * W3 a b c (↑x) (↑x_1) c * ((if (a + b + c) % 2 = 0 then 1 else -1) * W3 a b c (↑x) (↑x_1) c) = ∑ i, ∑ j, W3 a b c (↑i) (↑j) c * W3 a b c (↑i) (↑j) c -/ split_ifs <;> simp
  simp only [CG, t, n, w]; /-> ⊢ (if Tri a b c then (√(nW a b c))⁻¹ * (… * W3 a b c i j k) else 0) = (if (a + b + c) % 2 = 0 then 1 else -1) * if Tri a b c then (√(nW a b c))⁻¹ * W3 a b c i j k else 0 -/ split_ifs <;> ring
def Ok : Prop := ∀ a < 19, ∀ b < 6, ∀ c < 24, Tri a b c → 0 < nW a b c
theorem I3.dot {a b c d T U} (h : I3 a b c T) (g : I3 a b d U) (k : M c) (l : M d) :
    ∑ i : M a, ∑ j : M b, T i j k * U i j l = δ c d * δ (k : ℕ) l * ∑ i : M a, ∑ j : M b, T i j c * U i j c :=
  Iv.schur (fun k l => ∑ i : M a, ∑ j : M b, T i j k * U i j l) ((h.rot.comp g.rot).congr fun _ => Fintype.sum_prod_type _) k l
theorem I3.tri {a b d e k J U V W} (u : I3 a d k U) (v : I3 b e k V) (w : I3 d e J W) :
    I3 a b J fun i j n => ∑ r : M d, ∑ s : M e, (∑ m : M k, U i r m * V j s m) * W r s n := by
  have h := (u.rot.swap.comp v.rot.swap).re (fun p : (M a × M b) × M d × M e => ((p.1.1, p.2.1), (p.1.2, p.2.2))) fun p => ((p.1.1, p.2.1), (p.1.2, p.2.2))
  exact ((h.comp w.rot).re (fun p : M a × M b × M J => ((p.1, p.2.1), p.2.2)) fun p => (p.1.1, p.1.2, p.2)).congr fun _ => Fintype.sum_prod_type _
def gc (a b c : ℕ) : ℝ := if Tri a b c ∧ (a + b + c) % 2 = 0 then √(nW a b c) else 0
def Th (J a b d e i j r s : ℕ) : ℝ := ∑ k : M J, CG a b J i j k * CG d e J r s k
def SJ (a b d e J k : ℕ) : ℝ := ∑ j : M b, ∑ r : M d, ∑ m : M k, (∑ s : M e, CG d e J r s J * CG b e k j s m) * ∑ i : M a, CG a b J i j J * CG a d k i r m
def ZZ (a b c i j : ℕ) (ω : Space) : ℝ := ∑ k : M c, Ga a b c i j k * Y c k ω
@[fun_prop] theorem ZZ_cont (a b c i j) : Continuous (ZZ a b c i j) := by unfold ZZ; /-> ⊢ Continuous fun ω => ∑ k, Ga a b c i j ↑k * Y c (↑k) ω -/ fun_prop
def zz (a b d k l J : ℕ) : ℝ := (∑ i : M b, ∑ j : M d, Ga b d J i j J * ∑ x : M a, Ga a b k x i k * Ga a d l x j l) * yp k * yp l / (yp J * nW b d J)

variable (ok : Ok) {a b : ℕ} (ha : a < 19) (hb : b < 6)
include ok ha hb
theorem Ok.pos {c} (h : Tri a b c) : 0 < nW a b c := ok a ha b hb c (by unfold Tri at h; omega) h
theorem Ok.orth {c d} (k : M c) (l : M d) : ∑ i : M a, ∑ j : M b, CG a b c i j k * CG a b d i j l = δ c d * δ (k : ℕ) l * if Tri a b c then 1 else 0 := by
  rw [(CG_I3 a b c).dot (CG_I3 a b d)]
  --> ⊢ δ c d * δ ↑k ↑l * ∑ i, ∑ j, CG a b c (↑i) (↑j) c * CG a b d (↑i) (↑j) c = …
  by_cases e : c = d
  swap; /-> e : ¬c = d -/ simp [δ_ne e]
  --> e : c = d
  subst e; congr 1; unfold CG; split_ifs with t
  swap; /-> l : M c;  t : ¬Tri a b c  ⊢ ∑ x, ∑ x, 0 * 0 = 0 -/ simp
  --> l : M c;  t : Tri a b c
  --> ⊢ ∑ x, ∑ x_1, (√(nW a b c))⁻¹ * W3 a b c (↑x) (↑x_1) c * ((√(nW a b c))⁻¹ * W3 a b c (↑x) (↑x_1) c) = 1
  have := ok.pos ha hb t
  --> this : 0 < nW a b c
  trans (√(nW a b c))⁻¹ * (√(nW a b c))⁻¹ * nW a b c
  --> ⊢ … = (√(nW a b c))⁻¹ * (√(nW a b c))⁻¹ * nW a b c
  · generalize (√(nW a b c))⁻¹ = x; unfold nW; /-> x : ℝ  ⊢ ∑ x_1, ∑ x_2, x * W3 a b c (↑x_1) (↑x_2) c * (x * W3 a b c (↑x_1) (↑x_2) c) = x * x * ∑ i, ∑ j, W3 a b c (↑i) (↑j) c * W3 a b c (↑i) (↑j) c -/ einsum
  --> ⊢ (√(nW a b c))⁻¹ * (√(nW a b c))⁻¹ * nW a b c = 1
  · rw [← mul_inv, mul_self_sqrt this.le, inv_mul_cancel₀ this.ne']
theorem Ok.compl {n} (hn : a + b < n) (i r : M a) (j s : M b) : ∑ c ∈ range n, Th c a b a b i j r s = δ i r * δ j s := by
  let S := Ico (am a b) (a + b + 1)
  have hS (c) : c ∈ S ↔ Tri a b c := by simp only [S, mem_Ico, am, Tri]; /-> ⊢ b - a + (a - b) ≤ c ∧ c < a + b + 1 ↔ c ≤ a + b ∧ a ≤ b + c ∧ b ≤ a + c -/ omega
  let A : Matrix (M a × M b) ((c : S) × M c) ℝ := .of fun p q => CG a b q.1 p.1 p.2 q.2
  have h1 : A.transpose * A = 1 := by
    ext ⟨⟨c, hc⟩, k⟩ ⟨⟨d, hd⟩, l⟩
    --> c : ℕ;  hc : c ∈ S;  k : M ↑⟨c, hc⟩;  d : ℕ;  hd : d ∈ S;  l : M ↑⟨d, hd⟩
    --> ⊢ (A.transpose * A) ⟨⟨c, hc⟩, k⟩ ⟨⟨d, hd⟩, l⟩ = 1 ⟨⟨c, hc⟩, k⟩ ⟨⟨d, hd⟩, l⟩
    simp only [Matrix.mul_apply, A, Matrix.transpose_apply, Matrix.of_apply, Fintype.sum_prod_type]
    --> ⊢ ∑ x, ∑ x_1, CG a b c ↑x ↑x_1 ↑k * CG a b d ↑x ↑x_1 ↑l = 1 ⟨⟨c, hc⟩, k⟩ ⟨⟨d, hd⟩, l⟩
    rw [ok.orth ha hb k l, if_pos ((hS c).1 hc), Matrix.one_apply]
    --> ⊢ δ ↑⟨c, hc⟩ ↑⟨d, hd⟩ * δ ↑k ↑l * 1 = if ⟨⟨c, hc⟩, k⟩ = ⟨⟨d, hd⟩, l⟩ then 1 else 0
    by_cases e : c = d
    --> e : c = d
    · subst e; /-> hd : c ∈ S;  l : M ↑⟨c, hd⟩  ⊢ δ ↑⟨c, hc⟩ ↑⟨c, hd⟩ * δ ↑k ↑l * 1 = if ⟨⟨c, hc⟩, k⟩ = ⟨⟨c, hd⟩, l⟩ then 1 else 0 -/ simp [δ, Fin.ext_iff]
    --> e : ¬c = d
    · simp [δ, e]
  have h2 : Fintype.card ((c : S) × M c) = Fintype.card (M a × M b) := by
    simp only [Fintype.card_sigma, Fintype.card_prod, Fintype.card_fin]
    --> ⊢ ∑ x, (2 * ↑x + 1) = (2 * a + 1) * (2 * b + 1)
    rw [sum_coe_sort S (fun c => 2 * c + 1)]
    --> ⊢ ∑ i ∈ S, (2 * i + 1) = (2 * a + 1) * (2 * b + 1)
    have q (n) : ∑ c ∈ range n, (2 * c + 1) = n * n := by
      induction n with
      --> hn : a + b < n  ⊢ ∑ c ∈ range 0, (2 * c + 1) = 0 * 0
      | zero => rfl
      --> ih : ∑ c ∈ range n, (2 * c + 1) = n * n  ⊢ ∑ c ∈ range (n + 1), (2 * c + 1) = (n + 1) * (n + 1)
      | succ n ih => rw [sum_range_succ, ih]; /-> ⊢ n * n + (2 * n + 1) = (n + 1) * (n + 1) -/ ring
    have := sum_range_add_sum_Ico (fun c => 2 * c + 1) (m := am a b) (n := a + b + 1) (by unfold am; /-> ⊢ b - a + (a - b) ≤ a + b + 1 -/ omega)
    --> this : ∑ k ∈ range (am a b), (2 * k + 1) + ∑ k ∈ Ico (am a b) (a + b + 1), (2 * k + 1) = ∑ k ∈ range (a + b + 1), (2 * k + 1)
    rw [q, q] at this
    --> this : am a b * am a b + ∑ k ∈ Ico (am a b) (a + b + 1), (2 * k + 1) = (a + b + 1) * (a + b + 1)
    have e : a = b + am a b ∨ b = a + am a b := by unfold am; /-> ⊢ a = b + (b - a + (a - b)) ∨ b = a + (b - a + (a - b)) -/ omega
    change _ + ∑ c ∈ S, _ = _ at this
    --> this : am a b * am a b + ∑ c ∈ S, (2 * c + 1) = (a + b + 1) * (a + b + 1)
    generalize ∑ c ∈ S, (2 * c + 1) = t at *
    --> t : ℕ;  this : am a b * am a b + t = (a + b + 1) * (a + b + 1)  ⊢ t = (2 * a + 1) * (2 * b + 1)
    clear * - this e
    generalize am a b = u at *
    --> u : ℕ;  e : a = b + u ∨ b = a + u;  this : u * u + t = (a + b + 1) * (a + b + 1)
    rcases e with rfl | rfl <;> linarith
  have := congrFun (congrFun ((Matrix.mul_eq_one_comm_of_equiv (Fintype.equivOfCardEq h2)).1 h1) (i, j)) (r, s)
  --> this : (A * A.transpose) (i, j) (r, s) = 1 (i, j) (r, s)
  simp only [Matrix.mul_apply, A, Matrix.transpose_apply, Matrix.of_apply, Fintype.sum_sigma, Matrix.one_apply] at this
  --> this : ∑ x, ∑ x_1, CG a b ↑x ↑i ↑j ↑x_1 * CG a b ↑x ↑r ↑s ↑x_1 = if (i, j) = (r, s) then 1 else 0
  rw [← sum_subset (s₁ := S) (fun c hc => by simp only [hS, Tri, mem_range] at *; omega) (fun c _ hc => by simp [Th, CG, mt (hS c).2 hc]), ← sum_coe_sort]
  --> ⊢ ∑ i_1, Th (↑i_1) a b a b ↑i ↑j ↑r ↑s = δ i r * δ j s
  exact this.trans (by simp only [δ, Prod.ext_iff, ite_zero_mul_ite_zero, mul_one])
theorem Ok.we {c T} (h : I3 a b c T) (i : M a) (j : M b) (k : M c) : T i j k = (∑ i : M a, ∑ j : M b, T i j c * CG a b c i j c) * CG a b c i j k := by
  trans ∑ r : M a, ∑ s : M b, T r s k * ∑ d ∈ range (a + b + c + 1), Th d a b a b r s i j
  --> ⊢ T ↑i ↑j ↑k = ∑ r, ∑ s, T ↑r ↑s ↑k * ∑ d ∈ range (a + b + c + 1), Th d a b a b ↑r ↑s ↑i ↑j
  · simp only [ok.compl ha hb (show a + b < a + b + c + 1 by omega)]; /-> ⊢ T ↑i ↑j ↑k = ∑ x, ∑ x_1, T ↑x ↑x_1 ↑k * (δ x i * δ x_1 j) -/ einsum
  --> ⊢ ∑ r, ∑ s, T ↑r ↑s ↑k * ∑ d ∈ range (a + b + c + 1), Th d a b a b ↑r ↑s ↑i ↑j = …
  trans ∑ d ∈ range (a + b + c + 1), ∑ l : M d, (∑ r : M a, ∑ s : M b, T r s k * CG a b d r s l) * CG a b d i j l
  --> ⊢ … = ∑ d ∈ range (a + b + c + 1), ∑ l, (∑ r, ∑ s, T ↑r ↑s ↑k * CG a b d ↑r ↑s ↑l) * CG a b d ↑i ↑j ↑l
  · trans ∑ d ∈ range (a + b + c + 1), ∑ r : M a, ∑ s : M b, T r s k * Th d a b a b r s i j
    --> ⊢ … = ∑ d ∈ range (a + b + c + 1), ∑ r, ∑ s, T ↑r ↑s ↑k * Th d a b a b ↑r ↑s ↑i ↑j
    · einsum
    --> ⊢ ∑ d ∈ range (a + b + c + 1), ∑ r, ∑ s, T ↑r ↑s ↑k * Th d a b a b ↑r ↑s ↑i ↑j = …
    · exact sum_ext _ _ _ fun d => by unfold Th; /-> d : ℕ  ⊢ ∑ r, ∑ s, T ↑r ↑s ↑k * ∑ k, CG a b d ↑r ↑s ↑k * CG a b d ↑i ↑j ↑k = … -/ einsum
  --> ⊢ ∑ d ∈ range (a + b + c + 1), ∑ l, (∑ r, ∑ s, T ↑r ↑s ↑k * CG a b d ↑r ↑s ↑l) * CG a b d ↑i ↑j ↑l = …
  simp only [h.dot (CG_I3 a b _)]
  --> ⊢ ∑ x ∈ range (a + b + c + 1), ∑ x_1, (δ c x * δ ↑k ↑x_1 * ∑ i, ∑ j, T (↑i) (↑j) c * CG a b x (↑i) (↑j) c) * CG a b x ↑i ↑j ↑x_1 = …
  rw [sum_eq_single_of_mem c (by simp) fun d _ e => by simp [δ_ne e.symm]]
  --> ⊢ ∑ x, (δ c c * δ ↑k ↑x * ∑ i, …) * CG a b c ↑i ↑j ↑x = (∑ i, ∑ j, T (↑i) (↑j) c * CG a b c (↑i) (↑j) c) * CG a b c ↑i ↑j ↑k
  simp only [δ_val, δ_self]; /-> ⊢ ∑ x, (1 * δ k x * …) * CG a b c ↑i ↑j ↑x = … -/ einsum
theorem Ok.ga {c} (i : M a) (j : M b) (k : M c) : Ga a b c i j k = gc a b c * CG a b c i j k := by
  unfold gc; split_ifs with h
  --> h : Tri a b c ∧ (a + b + c) % 2 = 0  ⊢ Ga a b c ↑i ↑j ↑k = √(nW a b c) * CG a b c ↑i ↑j ↑k
  · rw [CG, W3, if_pos h.1, if_pos h.1, if_pos h.2, mul_inv_cancel_left₀ (sqrt_pos.2 (ok.pos ha hb h.1)).ne']
  --> h : ¬(Tri a b c ∧ (a + b + c) % 2 = 0)  ⊢ Ga a b c ↑i ↑j ↑k = 0 * CG a b c ↑i ↑j ↑k
  · rw [Ga_zero i j k h, zero_mul]
theorem Ok.recouple {d e} (hd : d < 6) (he : e < 6) (k) (i : M a) (j : M b) (r : M d) (s : M e) :
    Th k a d b e i r j s = ∑ J ∈ range 11, SJ a b d e J k * Th J a b d e i j r s := by
  trans ∑ p : M d, ∑ q : M e, Th k a d b e i p j q * ∑ J ∈ range 11, Th J d e d e p q r s
  --> ⊢ Th k a d b e ↑i ↑r ↑j ↑s = ∑ p, ∑ q, Th k a d b e ↑i ↑p ↑j ↑q * ∑ J ∈ range 11, Th J d e d e ↑p ↑q ↑r ↑s
  · simp only [ok.compl (show d < 19 by omega) he (show d + e < 11 by omega)]; /-> ⊢ Th k a d b e ↑i ↑r ↑j ↑s = ∑ x, ∑ x_1, Th k a d b e ↑i ↑x ↑j ↑x_1 * (δ x r * δ x_1 s) -/ einsum
  --> ⊢ ∑ p, ∑ q, Th k a d b e ↑i ↑p ↑j ↑q * ∑ J ∈ range 11, Th J d e d e ↑p ↑q ↑r ↑s = …
  trans ∑ J ∈ range 11, ∑ p : M d, ∑ q : M e, Th k a d b e i p j q * Th J d e d e p q r s
  --> ⊢ … = ∑ J ∈ range 11, ∑ p, ∑ q, Th k a d b e ↑i ↑p ↑j ↑q * Th J d e d e ↑p ↑q ↑r ↑s
  · einsum
  --> ⊢ ∑ J ∈ range 11, ∑ p, ∑ q, Th k a d b e ↑i ↑p ↑j ↑q * Th J d e d e ↑p ↑q ↑r ↑s = …
  refine sum_ext _ _ _ fun J => ?_
  --> J : ℕ
  --> ⊢ ∑ p, ∑ q, Th k a d b e ↑i ↑p ↑j ↑q * Th J d e d e ↑p ↑q ↑r ↑s = SJ a b d e J k * Th J a b d e ↑i ↑j ↑r ↑s
  trans ∑ n : M J, (∑ p : M d, ∑ q : M e, (∑ m : M k, CG a d k i p m * CG b e k j q m) * CG d e J p q n) * CG d e J r s n
  --> ⊢ … = ∑ n, (∑ p, ∑ q, (∑ m, CG a d k ↑i ↑p ↑m * CG b e k ↑j ↑q ↑m) * CG d e J ↑p ↑q ↑n) * CG d e J ↑r ↑s ↑n
  · unfold Th; /-> ⊢ ∑ p, ∑ q, (∑ k_1, CG a d k ↑i ↑p ↑k_1 * CG b e k ↑j ↑q ↑k_1) * ∑ k, CG d e J ↑p ↑q ↑k * CG d e J ↑r ↑s ↑k = … -/ einsum
  --> ⊢ ∑ n, (∑ p, ∑ q, (∑ m, CG a d k ↑i ↑p ↑m * CG b e k ↑j ↑q ↑m) * CG d e J ↑p ↑q ↑n) * CG d e J ↑r ↑s ↑n = …
  have := ok.we ha hb ((CG_I3 a d k).tri (CG_I3 b e k) (CG_I3 d e J)) i j
  --> this : ∀ (k_1 : M J), ∑ r, ∑ s, (∑ m, CG a d k ↑i ↑r ↑m * CG b e k ↑j ↑s ↑m) * CG d e J ↑r ↑s ↑k_1 = (∑ i, ∑ j, (∑ r, ∑ s, (∑ m, CG a d k ↑i ↑r ↑m * CG b e k ↑j ↑s ↑m) * CG d e J (↑r) (↑s) J) * CG a b J (↑i) (↑j) J) * CG a b J ↑i ↑j ↑k_1
  have e : SJ a b d e J k = ∑ i : M a, ∑ j : M b, (∑ p : M d, ∑ q : M e, (∑ m : M k, CG a d k i p m * CG b e k j q m) * CG d e J p q J) * CG a b J i j J := by unfold SJ; /-> ⊢ ∑ j, ∑ r, ∑ m, (∑ s, CG d e J (↑r) (↑s) J * CG b e k ↑j ↑s ↑m) * ∑ i, CG a b J (↑i) (↑j) J * CG a d k ↑i ↑r ↑m = … -/ einsum
  --> ⊢ ∑ n, (∑ p, ∑ q, (∑ m, CG a d k ↑i ↑p ↑m * CG b e✝ k ↑j ↑q ↑m) * CG d e✝ J ↑p ↑q ↑n) * CG d e✝ J ↑r ↑s ↑n = SJ a b d e✝ J k * Th J a b d e✝ ↑i ↑j ↑r ↑s
  simp only [← e] at this
  --> this : ∀ (k_1 : M J), … = SJ a b d e✝ J k * CG a b J ↑i ↑j ↑k_1
  simp only [this, Th]; /-> ⊢ ∑ x, SJ a b d e✝ J k * CG a b J ↑i ↑j ↑x * CG d e✝ J ↑r ↑s ↑x = SJ a b d e✝ J k * ∑ k, CG a b J ↑i ↑j ↑k * CG d e✝ J ↑r ↑s ↑k -/ einsum
theorem Ok.zzz {d} (hd : d < 6) (k l) (i : M b) (j : M d) {ω} (h : ‖ω‖ = 1) :
    ∑ x : M a, ZZ a b k x i ω * ZZ a d l x j ω = ∑ J ∈ range 11, zz a b d k l J * ZZ b d J i j ω := by
  have hb' : b < 19 := by omega
  have e (J) : ∃ z, ∀ (i : M b) (j : M d) (n : M J), SI (fun ω => (∑ x : M a, ZZ a b k x i ω * ZZ a d l x j ω) * Y J n ω) = z * Ga b d J i j n := by
    have e (i : M b) (j : M d) (n : M J) : SI (fun ω => (∑ x : M a, ZZ a b k x i ω * ZZ a d l x j ω) * Y J n ω) =
        ∑ p : M k, ∑ q : M l, (∑ x : M a, Ga b k a i p x * Ga d l a j q x) * Ga k l J p q n := by
      rw [SI_lin univ (fun p : M k × M l => ∑ x : M a, Ga a b k x i p.1 * Ga a d l x j p.2) (fun p ω => Y k p.1 ω * Y l p.2 ω * Y J n ω)
        fun ω _ => by simp only [ZZ, Fintype.sum_prod_type]; /-> h : ‖ω✝‖ = 1  ⊢ (∑ x, (∑ k_1, Ga a b k ↑x ↑i ↑k_1 * Y k (↑k_1) ω) * ∑ k, Ga a d l ↑x ↑j ↑k * Y l (↑k) ω) * Y J (↑n) ω = ∑ x, ∑ x_1, (∑ x_2, Ga a b k ↑x_2 ↑i ↑x * Ga a d l ↑x_2 ↑j ↑x_1) * (Y k (↑x) ω * Y l (↑x_1) ω * Y J (↑n) ω) -/ einsum]
      --> ⊢ (∑ k_1, (∑ x, Ga a b k ↑x ↑i ↑k_1.1 * Ga a d l ↑x ↑j ↑k_1.2) * SI fun ω => Y k (↑k_1.1) ω * Y l (↑k_1.2) ω * Y J (↑n) ω) = …
      simp only [Fintype.sum_prod_type, Ga_12 a, Ga_23 _ a]; /-> ⊢ (∑ x, ∑ x_1, (∑ x_2, Ga b k a ↑i ↑x ↑x_2 * Ga d l a ↑j ↑x_1 ↑x_2) * SI fun ω => Y k (↑x) ω * Y l (↑x_1) ω * Y J (↑n) ω) = … -/ rfl
    simp only [e]
    --> ⊢ ∃ z, ∀ (i : M b) (j : M d) (n : M J), ∑ p, ∑ q, (∑ x, Ga b k a ↑i ↑p ↑x * Ga d l a ↑j ↑q ↑x) * Ga k l J ↑p ↑q ↑n = z * Ga b d J ↑i ↑j ↑n
    have w := ok.we hb' hd ((Ga_I3 b k a).tri (Ga_I3 d l a) (Ga_I3 k l J))
    --> w : ∀ (i : M b) (j : M d) (k_1 : M J), ∑ r, ∑ s, (∑ m, Ga b k a ↑i ↑r ↑m * Ga d l a ↑j ↑s ↑m) * Ga k l J ↑r ↑s ↑k_1 = (∑ i, ∑ j, (∑ r, ∑ s, (∑ m, Ga b k a ↑i ↑r ↑m * Ga d l a ↑j ↑s ↑m) * Ga k l J (↑r) (↑s) J) * CG b d J (↑i) (↑j) J) * CG b d J ↑i ↑j ↑k_1
    by_cases p : (b + d + J) % 2 = 0
    --> p : (b + d + J) % 2 = 0
    · generalize (∑ i : M b, ∑ j : M d, _ * CG b d J i j J) = z at w
      --> z : ℝ;  w : ∀ (i : M b) (j : M d) (k_1 : M J), … = z * CG b d J ↑i ↑j ↑k_1
      refine ⟨z * if Tri b d J then (√(nW b d J))⁻¹ else 0, fun i j n => (w i j n).trans ?_⟩
      --> n : M J  ⊢ z * CG b d J ↑i ↑j ↑n = (z * if Tri b d J then (√(nW b d J))⁻¹ else 0) * Ga b d J ↑i ↑j ↑n
      simp only [CG, W3, p, if_true]; /-> ⊢ (z * if Tri b d J then (√(nW b d J))⁻¹ * if Tri b d J then Ga b d J ↑i ↑j ↑n else 0 else 0) = … -/ split_ifs <;> ring
    --> p : ¬(b + d + J) % 2 = 0
    · refine ⟨0, fun i j n => ?_⟩
      --> n : M J
      --> ⊢ ∑ p, ∑ q, (∑ x, Ga b k a ↑i ↑p ↑x * Ga d l a ↑j ↑q ↑x) * Ga k l J ↑p ↑q ↑n = 0 * Ga b d J ↑i ↑j ↑n
      rcases (by omega : ¬(b + k + a) % 2 = 0 ∨ ¬(d + l + a) % 2 = 0 ∨ ¬(k + l + J) % 2 = 0) with p | p | p <;>
        simp [fun i j n => Ga_zero i j n fun h => p h.2]
  choose z hz using e
  --> z : ℕ → ℝ
  --> hz : ∀ (J : ℕ) (i : M b) (j : M d) (n : M J), (SI fun ω => (∑ x, ZZ a b k (↑x) (↑i) ω * ZZ a d l (↑x) (↑j) ω) * Y J (↑n) ω) = z J * Ga b d J ↑i ↑j ↑n
  have E (i : M b) (j : M d) {ω} (h : ‖ω‖ = 1) : ∑ x : M a, ZZ a b k x i ω * ZZ a d l x j ω = ∑ J ∈ range 11, z J * ZZ b d J i j ω := by
    refine (Y_exp (f := fun ω => ∑ x : M a, ZZ a b k x i ω * ZZ a d l x j ω) (by fun_prop) (range 11) (fun J hJ n => ?_) h).trans ?_
    --> J : ℕ;  hJ : J ∉ range 11;  n : M J
    --> ⊢ (SI fun ω => (∑ x, ZZ a b k (↑x) (↑i) ω * ZZ a d l (↑x) (↑j) ω) * Y J (↑n) ω) = 0
    · rw [hz, Ga_zero i j n (by simp only [mem_range, Tri] at hJ ⊢; omega), mul_zero]
    --> ⊢ ∑ l_1 ∈ range 11, ∑ m, (SI fun ω => (∑ x, …) * Y l_1 (↑m) ω) * Y l_1 (↑m) ω = …
    · simp only [hz]; /-> ⊢ ∑ x ∈ range 11, ∑ x_1, z x * Ga b d x ↑i ↑j ↑x_1 * Y x (↑x_1) ω = ∑ J ∈ range 11, z J * ZZ b d J (↑i) (↑j) ω -/ simp only [ZZ, mul_sum, mul_assoc]
  rw [E i j h]
  --> ⊢ ∑ J ∈ range 11, z J * ZZ b d J (↑i) (↑j) ω = ∑ J ∈ range 11, zz a b d k l J * ZZ b d J (↑i) (↑j) ω
  refine sum_congr rfl fun J hJ => ?_
  --> J : ℕ;  hJ : J ∈ range 11  ⊢ z J * ZZ b d J (↑i) (↑j) ω = zz a b d k l J * ZZ b d J (↑i) (↑j) ω
  by_cases t : Tri b d J ∧ (b + d + J) % 2 = 0
  swap; /-> t : ¬(Tri b d J ∧ (b + d + J) % 2 = 0) -/ simp [ZZ, Ga_zero _ _ _ t]
  --> t : Tri b d J ∧ (b + d + J) % 2 = 0
  congr 1
  --> ⊢ z J = zz a b d k l J
  have P (a b c i j) : ZZ a b c i j pole = Ga a b c i j c * yp c := by
    simp only [ZZ, Y_pole, mul_left_comm _ (δ _ _), sum_δ₁]; /-> ⊢ Ga a b c i j ↑(mid c) * yp c = Ga a b c i j c * yp c -/ rfl
  rw [zz, eq_div_iff (mul_pos (yp_pos J) (ok.pos hb' hd t.1)).ne']
  --> ⊢ z J * (yp J * nW b d J) = (∑ i, ∑ j, Ga b d J (↑i) (↑j) J * ∑ x, Ga a b k (↑x) (↑i) k * Ga a d l (↑x) (↑j) l) * yp k * yp l
  trans ∑ K ∈ range 11, z K * yp K * ∑ i : M b, ∑ j : M d, Ga b d J i j (mid J) * Ga b d K i j (mid K)
  --> ⊢ z J * (yp J * nW b d J) = ∑ K ∈ range 11, z K * yp K * ∑ i, ∑ j, Ga b d J ↑i ↑j ↑(mid J) * Ga b d K ↑i ↑j ↑(mid K)
  · simp only [(Ga_I3 b d J).dot (Ga_I3 b d _)]
    --> ⊢ z J * (yp J * nW b d J) = ∑ x ∈ range 11, z x * yp x * (δ J x * δ ↑(mid J) ↑(mid x) * ∑ i, ∑ j, Ga b d J (↑i) (↑j) J * Ga b d x (↑i) (↑j) J)
    rw [sum_eq_single_of_mem J hJ fun d _ e => by simp [δ_ne e.symm]]
    --> ⊢ z J * (yp J * nW b d J) = z J * yp J * (δ J J * δ ↑(mid J) ↑(mid J) * ∑ i, ∑ j, Ga b d J (↑i) (↑j) J * Ga b d J (↑i) (↑j) J)
    simp [nW, W3, t, mul_assoc]
  --> ⊢ ∑ K ∈ range 11, z K * yp K * ∑ i, ∑ j, Ga b d J ↑i ↑j ↑(mid J) * Ga b d K ↑i ↑j ↑(mid K) = …
  trans ∑ i : M b, ∑ j : M d, Ga b d J i j J * ∑ x : M a, ZZ a b k x i pole * ZZ a d l x j pole
  --> ⊢ … = ∑ i, ∑ j, Ga b d J (↑i) (↑j) J * ∑ x, ZZ a b k (↑x) (↑i) pole * ZZ a d l (↑x) (↑j) pole
  · simp only [E _ _ pole_norm]; simp only [P, mid]; /-> ⊢ ∑ K ∈ range 11, z K * yp K * ∑ i, ∑ j, Ga b d J (↑i) (↑j) J * Ga b d K (↑i) (↑j) K = ∑ x, ∑ x_1, Ga b d J (↑x) (↑x_1) J * ∑ x_2 ∈ range 11, z x_2 * (Ga b d x_2 (↑x) (↑x_1) x_2 * yp x_2) -/ einsum
  --> ⊢ ∑ i, ∑ j, Ga b d J (↑i) (↑j) J * ∑ x, ZZ a b k (↑x) (↑i) pole * ZZ a d l (↑x) (↑j) pole = …
  · simp only [P]; /-> ⊢ ∑ x, ∑ x_1, Ga b d J (↑x) (↑x_1) J * ∑ x_2, Ga a b k (↑x_2) (↑x) k * yp k * (Ga a d l (↑x_2) (↑x_1) l * yp l) = … -/ einsum
end Ni
end
end

-- Module Fer
section
open MeasureTheory
set_option maxRecDepth 10000
set_option maxHeartbeats 800000
noncomputable section
namespace Ni
open Finset
open scoped RealInnerProductSpace

structure Fer (ι : Type) [DecidableEq ι] (F : Type) [SeminormedAddCommGroup F] [InnerProductSpace ℝ F] where
  a : Bool → ι → F →ₗ[ℝ] F
  c : Bool → ι → F →ₗ[ℝ] F
  adj : ∀ σ p u v, ⟪c σ p u, v⟫ = ⟪u, a σ p v⟫
  aa : ∀ p q σ τ u, a σ p (a τ q u) = -a τ q (a σ p u)
  cc : ∀ p q σ τ u, c σ p (c τ q u) = -c τ q (c σ p u)
  ac : ∀ p q σ τ u, a σ p (c τ q u) = (δ σ τ * δ p q) • u - c τ q (a σ p u)

theorem δ_tf : δ true false = 0 := by simp [δ]
theorem δ_ft : δ false true = 0 := by simp [δ]

section
variable {ι : Type} [Fintype ι]
def tr02 (A : TT ι) : T2 ι ι := tr13 (opW A)
def trQ (A : TT ι) : T2 ι ι := tr13 (opS A) + tr02 (opS A) - (2:ℝ) • (tr13 A + tr02 A)
def trc (A : T2 ι ι) : ℝ := ∑ p, A p p
def phT (A B : TT ι) : TT ι := opX (opS (A - (0.5:ℝ) • B)) - opS (opX (opS B))
def symT (A : TT ι) : TT ι := A + opW A
def PSD4 (A : TT ι) : Prop := ∀ x, 0 ≤ qf A x x
def PSD2 (A : T2 ι ι) : Prop := ∀ x, 0 ≤ qf1 A x x

open scoped MatrixOrder in
theorem dot2_nonneg {A g : T2 ι ι} (hA : PSD2 A) (hg : PSD2 g) (hs : ∀ p q, g p q = g q p) : 0 ≤ dot2 A g := by
  classical
  have : (Matrix.of g).PosSemidef := by
    refine .of_dotProduct_mulVec_nonneg (by ext p q; simp [hs p q]) fun x => (hg x).trans_eq ?_
    --> x : ι → ℝ  ⊢ qf1 g x x = star x ⬝ᵥ (Matrix.of g).mulVec x
    simp only [qf1, dotProduct, Matrix.mulVec, Matrix.of_apply, star_trivial]; /-> ⊢ ∑ p, ∑ q, x p * x q * g p q = ∑ i, x i * ∑ i_1, g i i_1 * x i_1 -/ einsum
  obtain ⟨B, hB⟩ := CStarAlgebra.nonneg_iff_eq_star_mul_self.1 this.nonneg
  --> B : Matrix ι ι ℝ;  hB : Matrix.of g = star B * B
  have e (p q) : g p q = ∑ k, B k p * B k q := by simpa [Matrix.mul_apply] using congrFun₂ hB p q
  refine (sum_nonneg fun k (_ : k ∈ univ) => hA (B k)).trans_eq ?_
  --> ⊢ ∑ i, qf1 A (B i) (B i) = dot2 A g
  simp only [qf1, dot2, e]; /-> ⊢ ∑ i, ∑ p, ∑ q, B i p * B i q * A p q = ∑ x, ∑ x_1, A x x_1 * ∑ k, B k x * B k x_1 -/ einsum
theorem dot_nonneg {A G : TT ι} (hA : PSD4 A) (hG : PSD4 G) (hs : ∀ p q r s, G p q r s = G r s p q) : 0 ≤ dot A G := by
  have := dot2_nonneg (ι := ι × ι) (A := fun p q => A p.1 p.2 q.1 q.2) (g := fun p q => G p.1 p.2 q.1 q.2)
    (fun x => by simpa [qf1, qf, Fintype.sum_prod_type] using hA fun p q => x (p, q))
    (fun x => by simpa [qf1, qf, Fintype.sum_prod_type] using hG fun p q => x (p, q)) fun _ _ => hs ..
  --> this : 0 ≤ dot2 (fun p q => A p.1 p.2 q.1 q.2) fun p q => G p.1 p.2 q.1 q.2
  simpa [dot2, dot, Fintype.sum_prod_type] using this
end

namespace Fer
variable {ι F : Type} [DecidableEq ι] [SeminormedAddCommGroup F] [InnerProductSpace ℝ F] (f : Fer ι F) (ψ : F)
theorem adj' (σ p u v) : ⟪v, f.c σ p u⟫ = ⟪f.a σ p v, u⟫ := by rw [real_inner_comm, f.adj, real_inner_comm]
def g : T2 ι ι := fun p q => ∑ σ, ⟪f.a σ p ψ, f.a σ q ψ⟫
def G : TT ι := fun p q r s => ∑ σ, ∑ τ, ⟪f.a τ q (f.a σ p ψ), f.a τ s (f.a σ r ψ)⟫
theorem g_comm (p q) : f.g ψ p q = f.g ψ q p := by simp only [g, real_inner_comm]
theorem G_T (p q r s) : f.G ψ p q r s = f.G ψ r s p q := by simp only [G, real_inner_comm]
theorem G_W (p q r s) : f.G ψ p q r s = f.G ψ q p s r := by
  simp only [G, f.aa q p, f.aa s r, inner_neg_neg]; /-> ⊢ ∑ x, ∑ x_1, ⟪(f.a x p) ((f.a x_1 q) ψ), (f.a x r) ((f.a x_1 s) ψ)⟫ = ∑ σ, ∑ τ, ⟪(f.a τ p) ((f.a σ q) ψ), (f.a τ r) ((f.a σ s) ψ)⟫ -/ exact sum_comm
theorem sym_ex : ∃ (g : T2 ι ι) (G : TT ι), (∀ p q, f.g ψ p q = g p q + g q p) ∧
    ∀ p q r s, f.G ψ p q r s = G p q r s + G r s p q + G q p s r + G s r q p :=
  ⟨fun p q => f.g ψ p q / 2, fun p q r s => f.G ψ p q r s / 4, fun p q => by linarith [f.g_comm ψ p q],
    fun p q r s => by linarith [f.G_T ψ p q r s, f.G_W ψ p q r s, f.G_W ψ r s p q]⟩

macro "wick" "[" t:Lean.Parser.Tactic.simpLemma,* "]" : tactic => `(tactic| (
  simp only [Fer.g, Fer.G, Fintype.sum_bool, inner_add_left, inner_add_right, Fer.adj] <;>
  simp only [Fer.ac, δ_tf, δ_ft, δ_self, zero_mul, one_mul, zero_smul, zero_sub, map_sub, map_neg, map_smul, map_zero,
    inner_sub_right, inner_neg_right, inner_neg_left, real_inner_smul_right, Fer.adj', $t,*] <;> try ring1))
macro "inner_nf" loc:(Lean.Parser.Tactic.location)? : tactic => `(tactic|
  simp only [inner_add_left, inner_add_right, inner_sub_left, inner_sub_right, sum_inner, inner_sum, real_inner_smul_left, real_inner_smul_right] $[$loc]?)

variable [Fintype ι]
theorem g_psd : PSD2 (f.g ψ) := fun x => by
  --> ⊢ 0 ≤ qf1 (f.g ψ) x x
  refine (sum_nonneg fun σ (_ : σ ∈ univ) => real_inner_self_nonneg (x := ∑ p, x p • f.a σ p ψ)).trans_eq ?_
  --> ⊢ ∑ i, ⟪∑ p, x p • (f.a i p) ψ, ∑ p, x p • (f.a i p) ψ⟫ = qf1 (f.g ψ) x x
  inner_nf; simp only [qf1, g]; /-> ⊢ ∑ x_1, ∑ x_2, ∑ x_3, x x_2 * (x x_3 * ⟪(f.a x_1 x_3) ψ, (f.a x_1 x_2) ψ⟫) = ∑ p, ∑ q, x p * x q * ∑ σ, ⟪(f.a σ p) ψ, (f.a σ q) ψ⟫ -/ einsum
theorem G_psd : PSD4 (f.G ψ) := fun x => by
  --> ⊢ 0 ≤ qf (f.G ψ) x x
  refine (sum_nonneg fun σ (_ : σ ∈ univ) => sum_nonneg fun τ (_ : τ ∈ univ) =>
    real_inner_self_nonneg (x := ∑ p, ∑ q, x p q • f.a τ q (f.a σ p ψ))).trans_eq ?_
  --> ⊢ ∑ i, ∑ i_1, ⟪∑ p, ∑ q, x p q • (f.a i_1 q) ((f.a i p) ψ), ∑ p, ∑ q, x p q • (f.a i_1 q) ((f.a i p) ψ)⟫ = qf (f.G ψ) x x
  inner_nf; simp only [qf, G]; /-> ⊢ ∑ x_1, ∑ x_2, ∑ x_3, ∑ x_4, ∑ x_5, ∑ x_6, x x_3 x_4 * (x x_5 x_6 * ⟪(f.a x_2 x_6) ((f.a x_1 x_5) ψ), (f.a x_2 x_4) ((f.a x_1 x_3) ψ)⟫) = ∑ p, ∑ q, ∑ r, ∑ s, x p q * x r s * ∑ σ, ∑ τ, ⟪(f.a τ q) ((f.a σ p) ψ), (f.a τ s) ((f.a σ r) ψ)⟫ -/ einsum
theorem cP {A : TT ι} (h : PSD4 (symT A)) : 0 ≤ dot A (f.G ψ) := by
  have h1 := dot_nonneg h (f.G_psd ψ) (f.G_T ψ)
  --> h1 : 0 ≤ dot (symT A) (f.G ψ)
  obtain ⟨g, G, -, hG⟩ := f.sym_ex ψ
  --> g : T2 ι ι;  G : TT ι
  --> hG : ∀ (p q r s : ι), f.G ψ p q r s = G p q r s + G r s p q + G q p s r + G s r q p
  have : dot (symT A) (f.G ψ) = 2 * dot A (f.G ψ) := by simp only [dot, symT, opW, Pi.add_apply, hG]; /-> ⊢ ∑ x, ∑ x_1, ∑ x_2, ∑ s, (A x x_1 x_2 s + A x_1 x s x_2) * (G x x_1 x_2 s + G x_2 s x x_1 + G x_1 x s x_2 + G s x_2 x_1 x) = 2 * ∑ x, ∑ x_1, ∑ x_2, ∑ x_3, A x x_1 x_2 x_3 * (G x x_1 x_2 x_3 + G x_2 x_3 x x_1 + G x_1 x x_3 x_2 + G x_3 x_2 x_1 x) -/ einsum
  linarith
theorem cp {A : T2 ι ι} (h : PSD2 A) : 0 ≤ dot2 A (f.g ψ) := dot2_nonneg h (f.g_psd ψ) (f.g_comm ψ)
theorem cq (x : T2 ι ι) : 0 ≤ 2 * trc (mm2 x x) * ⟪ψ, ψ⟫ - dot2 (mm2 x x) (f.g ψ) := by
  have k (p q) : ∑ σ, ⟪f.c σ p ψ, f.c σ q ψ⟫ = 2 * δ p q * ⟪ψ, ψ⟫ - f.g ψ q p := by wick []
  refine (sum_nonneg fun k (_ : k ∈ univ) => sum_nonneg fun σ (_ : σ ∈ univ) =>
    real_inner_self_nonneg (x := ∑ p, x k p • f.c σ p ψ)).trans_eq ?_
  --> ⊢ ∑ i, ∑ i_1, ⟪∑ p, x i p • (f.c i_1 p) ψ, ∑ p, x i p • (f.c i_1 p) ψ⟫ = …
  trans ∑ k, qf1 (fun p q => ∑ σ, ⟪f.c σ p ψ, f.c σ q ψ⟫) (x k) (x k)
  --> ⊢ … = ∑ k, qf1 (fun p q => ∑ σ, ⟪(f.c σ p) ψ, (f.c σ q) ψ⟫) (x k) (x k)
  · inner_nf; simp only [qf1]; /-> ⊢ ∑ x_1, ∑ x_2, ∑ x_3, ∑ x_4, x x_1 x_3 * (x x_1 x_4 * ⟪(f.c x_2 x_4) ψ, (f.c x_2 x_3) ψ⟫) = ∑ k, ∑ x_1, ∑ x_2, x k x_1 * x k x_2 * ∑ σ, ⟪(f.c σ x_1) ψ, (f.c σ x_2) ψ⟫ -/ einsum
  --> ⊢ ∑ k, qf1 (fun p q => ∑ σ, ⟪(f.c σ p) ψ, (f.c σ q) ψ⟫) (x k) (x k) = …
  · simp only [k, qf1, trc, mm2, dot2]; /-> ⊢ ∑ k, ∑ x_1, ∑ x_2, x k x_1 * x k x_2 * (2 * δ x_1 x_2 * ⟪ψ, ψ⟫ - f.g ψ x_2 x_1) = (2 * ∑ p, ∑ k, x k p * x k p) * ⟪ψ, ψ⟫ - ∑ p, ∑ q, (∑ k, x k p * x k q) * f.g ψ p q -/ einsum
theorem cQ (x : TT ι) : 0 ≤ dot (mm x x) (f.G ψ) + dot2 (trQ (mm x x)) (f.g ψ) - trc (trQ (mm x x)) * ⟪ψ, ψ⟫ := by
  have k (p q r s) : ∑ σ, ∑ τ, ⟪f.c τ q (f.c σ p ψ), f.c τ s (f.c σ r ψ)⟫ = f.G ψ r s p q +
      (4 * δ p r * δ q s - 2 * δ p s * δ q r) * ⟪ψ, ψ⟫ - 2 * δ p r * f.g ψ s q - 2 * δ q s * f.g ψ r p +
      δ p s * f.g ψ r q + δ q r * f.g ψ s p := by wick [f.aa p q, f.aa r s]
  refine (sum_nonneg fun k (_ : k ∈ univ) => sum_nonneg fun l (_ : l ∈ univ) => sum_nonneg fun σ (_ : σ ∈ univ) =>
    sum_nonneg fun τ (_ : τ ∈ univ) => real_inner_self_nonneg (x := ∑ p, ∑ q, x k l p q • f.c τ q (f.c σ p ψ))).trans_eq ?_
  --> ⊢ ∑ i, ∑ i_1, ∑ i_2, ∑ i_3, ⟪∑ p, ∑ q, x i i_1 p q • (f.c i_3 q) ((f.c i_2 p) ψ), ∑ p, ∑ q, x i i_1 p q • (f.c i_3 q) ((f.c i_2 p) ψ)⟫ = …
  trans dot (mm x x) fun p q r s => ∑ σ, ∑ τ, ⟪f.c τ q (f.c σ p ψ), f.c τ s (f.c σ r ψ)⟫
  --> ⊢ … = dot (mm x x) fun p q r s => ∑ σ, ∑ τ, ⟪(f.c τ q) ((f.c σ p) ψ), (f.c τ s) ((f.c σ r) ψ)⟫
  · rw [dot_mm]; refine sum_ext _ _ _ fun k => sum_ext _ _ _ fun l => ?_
    --> k l : ι
    --> ⊢ ∑ i, ∑ i_1, ⟪∑ p, ∑ q, x k l p q • (f.c i_1 q) ((f.c i p) ψ), ∑ p, ∑ q, x k l p q • (f.c i_1 q) ((f.c i p) ψ)⟫ = qf (fun p q r s => …) (x k l) (x k l)
    inner_nf; simp only [qf]; /-> ⊢ ∑ x_1, ∑ x_2, ∑ x_3, ∑ x_4, ∑ x_5, ∑ x_6, x k l x_3 x_4 * (x k l x_5 x_6 * ⟪(f.c x_2 x_6) ((f.c x_1 x_5) ψ), (f.c x_2 x_4) ((f.c x_1 x_3) ψ)⟫) = ∑ x_1, ∑ x_2, ∑ x_3, ∑ x_4, x k l x_1 x_2 * x k l x_3 x_4 * ∑ σ, ∑ τ, ⟪(f.c τ x_2) ((f.c σ x_1) ψ), (f.c τ x_4) ((f.c σ x_3) ψ)⟫ -/ einsum
  --> ⊢ (dot (mm x x) fun p q r s => ∑ σ, ∑ τ, ⟪(f.c τ q) ((f.c σ p) ψ), (f.c τ s) ((f.c σ r) ψ)⟫) = …
  · generalize mm x x = A
    --> A : T4 ι ι ι ι  ⊢ (dot A …) = dot A (f.G ψ) + dot2 (trQ A) (f.g ψ) - trc (trQ A) * ⟪ψ, ψ⟫
    obtain ⟨g, G, hg, hG⟩ := f.sym_ex ψ
    --> g : T2 ι ι;  G : TT ι;  hg : ∀ (p q : ι), f.g ψ p q = g p q + g q p
    --> hG : ∀ (p q r s : ι), f.G ψ p q r s = G p q r s + G r s p q + G q p s r + G s r q p
    simp only [k, hg, hG, dot, trc, trQ, tr02, tr13, opS, opW, dot2, Pi.add_apply, Pi.sub_apply, Pi.smul_apply, smul_eq_mul]; einsum
def E (p q : ι) : F := ∑ σ, f.c σ p (f.a σ q ψ)
omit [Fintype ι] in
theorem EE (p q r s) : ⟪f.E ψ p q, f.E ψ r s⟫ = δ p r * f.g ψ q s + f.G ψ q r p s := by
  simp only [E]; /-> ⊢ ⟪∑ σ, (f.c σ p) ((f.a σ q) ψ), ∑ σ, (f.c σ r) ((f.a σ s) ψ)⟫ = δ p r * f.g ψ q s + f.G ψ q r p s -/ wick [f.aa p s, f.aa q r]
theorem cG0 (x0 : T2 ι ι) (x : TT ι) : 0 ≤ trc (mm2 x0 x0) * ⟪ψ, ψ⟫ + 2 * dot2 (ct x0 x) (f.g ψ) +
    dot2 (tr02 (mm x x)) (f.g ψ) + dot (opX (opS (mm x x))) (f.G ψ) := by
  have k (p q) : ⟪ψ, f.E ψ p q⟫ = f.g ψ p q := by simp only [E]; /-> ⊢ ⟪ψ, ∑ σ, (f.c σ p) ((f.a σ q) ψ)⟫ = f.g ψ p q -/ wick []
  have k' (p q) : ⟪f.E ψ p q, ψ⟫ = f.g ψ p q := by rw [real_inner_comm, k]
  refine (sum_nonneg fun k (_ : k ∈ univ) => sum_nonneg fun l (_ : l ∈ univ) =>
    real_inner_self_nonneg (x := x0 k l • ψ + ∑ p, ∑ q, x k l p q • f.E ψ p q)).trans_eq ?_
  --> ⊢ ∑ i, ∑ i_1, ⟪x0 i i_1 • ψ + ∑ p, ∑ q, x i i_1 p q • f.E ψ p q, x0 i i_1 • ψ + ∑ p, ∑ q, x i i_1 p q • f.E ψ p q⟫ = …
  obtain ⟨g, G, hg, hG⟩ := f.sym_ex ψ
  --> g : T2 ι ι;  G : TT ι;  hg : ∀ (p q : ι), f.g ψ p q = g p q + g q p
  --> hG : ∀ (p q r s : ι), f.G ψ p q r s = G p q r s + G r s p q + G q p s r + G s r q p
  inner_nf; simp only [k, k', EE, hg, hG, dot, dot2, trc, mm2, mm, ct, tr02, tr13, opW, opX, opS]; einsum
theorem cG1 (x : TT ι) : 0 ≤ 3 * dot2 (tr02 (mm x x)) (f.g ψ) - dot (opX (opS (mm x x))) (f.G ψ) -
    2 * dot (opS (opX (opS (mm x x)))) (f.G ψ) := by
  have k (p q r s) : ∑ σ, ∑ τ, ⟪f.c σ p (f.a τ q ψ), f.c σ r (f.a τ s ψ)⟫ = 2 * δ p r * f.g ψ q s - f.G ψ q r s p := by
    wick [f.aa p s, f.aa q r]
  have : 0 ≤ dot (mm x x) fun p q r s => 2 * ∑ σ, ∑ τ, ⟪f.c σ p (f.a τ q ψ), f.c σ r (f.a τ s ψ)⟫ - ⟪f.E ψ p q, f.E ψ r s⟫ := by
    rw [dot_mm]; refine sum_nonneg fun k _ => sum_nonneg fun l _ => ?_
    --> k : ι;  x✝¹ : k ∈ univ;  l : ι;  x✝ : l ∈ univ  ⊢ 0 ≤ qf (fun p q r s => …) (x k l) (x k l)
    let v (σ τ) := ∑ p, ∑ q, x k l p q • f.c σ p (f.a τ q ψ)
    have : 0 ≤ ⟪v true true - v false false, v true true - v false false⟫ + 2 * ⟪v true false, v true false⟫ + 2 * ⟪v false true, v false true⟫ := by
      simp only [real_inner_self_eq_norm_sq]; /-> ⊢ 0 ≤ ‖v true true - v false false‖ ^ 2 + 2 * ‖v true false‖ ^ 2 + 2 * ‖v false true‖ ^ 2 -/ positivity
    refine this.trans_eq ?_
    --> ⊢ ⟪v true true - v false false, v true true - v false false⟫ + 2 * ⟪v true false, v true false⟫ + 2 * ⟪v false true, v false true⟫ = …
    simp only [v, qf, E, Fintype.sum_bool]; inner_nf; einsum
  refine this.trans_eq ?_
  --> ⊢ (dot (mm x x) fun p q r s => 2 * ∑ σ, ∑ τ, ⟪(f.c σ p) ((f.a τ q) ψ), (f.c σ r) ((f.a τ s) ψ)⟫ - ⟪f.E ψ p q, f.E ψ r s⟫) = …
  obtain ⟨g, G, hg, hG⟩ := f.sym_ex ψ
  --> g : T2 ι ι;  G : TT ι;  hg : ∀ (p q : ι), f.g ψ p q = g p q + g q p
  --> hG : ∀ (p q r s : ι), f.G ψ p q r s = G p q r s + G r s p q + G q p s r + G s r q p
  generalize mm x x = A
  --> A : T4 ι ι ι ι
  --> ⊢ (dot A …) = 3 * dot2 (tr02 A) (f.g ψ) - dot (opX (opS A)) (f.G ψ) - 2 * dot (opS (opX (opS A))) (f.G ψ)
  simp only [k, EE, hg, hG, dot, dot2, tr02, tr13, opW, opX, opS]; einsum
theorem dot_phT (A B G : TT ι) : dot (phT A B) G = dot (opX (opS A)) G - dot (opX (opS B)) G / 2 - dot (opS (opX (opS B))) G := by
  simp only [dot, phT, opX, opS, Pi.sub_apply, Pi.smul_apply, smul_eq_mul, show (0.5:ℝ) = 2⁻¹ by norm_num]; /-> ⊢ ∑ x, ∑ x_1, ∑ x_2, ∑ x_3, (A x x_2 x_3 x_1 - 2⁻¹ * B x x_2 x_3 x_1 - B x x_3 x_2 x_1) * G x x_1 x_2 x_3 = ∑ p, ∑ q, ∑ r, ∑ s, A p r s q * G p q r s - (∑ p, ∑ q, ∑ r, ∑ s, B p r s q * G p q r s) / 2 - ∑ p, ∑ q, ∑ r, ∑ s, B p s r q * G p q r s -/ einsum

def N : F →ₗ[ℝ] F := ∑ p, ∑ σ, f.c σ p ∘ₗ f.a σ p
theorem N_apply : f.N ψ = ∑ p, ∑ σ, f.c σ p (f.a σ p ψ) := by simp [N]
theorem N_a (σ p) : f.N (f.a σ p ψ) = f.a σ p (f.N ψ) - f.a σ p ψ := by
  simp only [N_apply, map_sum, f.ac, f.aa p _ σ _ ψ, map_neg, sub_neg_eq_add, sum_add_distrib]
  --> ⊢ ∑ p_1, ∑ σ_1, (f.c σ_1 p_1) ((f.a σ_1 p_1) ((f.a σ p) ψ)) = ∑ x, ∑ x_1, (δ σ x_1 * δ p x) • (f.a x_1 x) ψ + ∑ p_1, ∑ σ_1, (f.c σ_1 p_1) ((f.a σ_1 p_1) ((f.a σ p) ψ)) - (f.a σ p) ψ
  cases σ <;> simp [δ]
theorem N_c (σ p) : f.N (f.c σ p ψ) = f.c σ p (f.N ψ) + f.c σ p ψ := by
  have this (τ q) := f.cc q p τ σ (f.a τ q ψ)
  --> this : ∀ (τ : Bool) (q : ι), (f.c τ q) ((f.c σ p) ((f.a τ q) ψ)) = -(f.c σ p) ((f.c τ q) ((f.a τ q) ψ))
  simp only [N_apply, map_sum, f.ac, map_sub, map_smul, this, sub_neg_eq_add, sum_add_distrib]
  --> ⊢ ∑ x, ∑ x_1, (δ x_1 σ * δ x p) • (f.c x_1 x) ψ + ∑ x, ∑ x_1, (f.c σ p) ((f.c x_1 x) ((f.a x_1 x) ψ)) = ∑ x, ∑ x_1, (f.c σ p) ((f.c x_1 x) ((f.a x_1 x) ψ)) + (f.c σ p) ψ
  rw [add_comm]; congr 1
  --> ⊢ ∑ x, ∑ x_1, (δ x_1 σ * δ x p) • (f.c x_1 x) ψ = (f.c σ p) ψ
  cases σ <;> simp [δ]
theorem N_inner (φ) : ⟪φ, f.N ψ⟫ = ∑ p, ∑ σ, ⟪f.a σ p φ, f.a σ p ψ⟫ := by simp only [N_apply, inner_sum, adj']
def Eig (k : ℝ) (ψ : F) : Prop := f.N ψ = k • ψ
variable {f ψ}
theorem Eig.a {k} (h : f.Eig k ψ) (σ p) : f.Eig (k - 1) (f.a σ p ψ) := by
  unfold Eig at *; /-> h : f.N ψ = k • ψ  ⊢ f.N ((f.a σ p) ψ) = (k - 1) • (f.a σ p) ψ -/ rw [N_a, h, map_smul, sub_smul, one_smul]
theorem Eig.sum {k} (h : f.Eig k ψ) (φ) : ∑ p, ∑ σ, ⟪f.a σ p φ, f.a σ p ψ⟫ = k * ⟪φ, ψ⟫ := by
  rw [← N_inner, h, real_inner_smul_right]
theorem eig_inner {e : ℕ → ℝ} {u v : ℕ → F} (n) (hu : ∀ k, f.Eig (e k) (u k)) (hv : ∀ k, f.Eig (e k) (v k)) (he : e.Injective) :
    ⟪∑ k ∈ range n, u k, ∑ k ∈ range n, v k⟫ = ∑ k ∈ range n, ⟪u k, v k⟫ := by
  rw [sum_inner]; refine sum_congr rfl fun k hk => ?_
  --> k : ℕ;  hk : k ∈ range n  ⊢ ⟪u k, ∑ k ∈ range n, v k⟫ = ⟪u k, v k⟫
  rw [inner_sum]; refine sum_eq_single_of_mem k hk fun j _ hj => ?_
  --> j : ℕ;  x✝ : j ∈ range n;  hj : j ≠ k  ⊢ ⟪u k, v j⟫ = 0
  have h1 := (hv j).sum (u k); have h2 := (hu k).sum (v j)
  --> h1 : ∑ p, ∑ σ, ⟪(f.a σ p) (u k), (f.a σ p) (v j)⟫ = e j * ⟪u k, v j⟫
  --> h2 : ∑ p, ∑ σ, ⟪(f.a σ p) (v j), (f.a σ p) (u k)⟫ = e k * ⟪v j, u k⟫
  simp only [real_inner_comm (f.a _ _ (u k)), real_inner_comm (u k)] at h2
  --> h2 : ∑ x, ∑ x_1, ⟪(f.a x_1 x) (u k), (f.a x_1 x) (v j)⟫ = e k * ⟪u k, v j⟫
  by_contra h; /-> h : ¬⟪u k, v j⟫ = 0  ⊢ False -/ exact hj (he (mul_right_cancel₀ h (h1.symm.trans h2)))
variable (f) in
def Deg : ℕ → F → Prop
  | 0, ψ => ∀ σ p, f.a σ p ψ = 0
  | n + 1, ψ => ∀ σ p, Deg n (f.a σ p ψ)
theorem Deg.dec {n} (h : f.Deg n ψ) : ∃ u : ℕ → F, (∀ k : ℕ, f.Eig k (u k)) ∧ ψ = ∑ k ∈ range (n + 1), u k := by
  induction n generalizing ψ with
  | zero =>
    --> h : f.Deg 0 ψ  ⊢ ∃ u, (∀ (k : ℕ), f.Eig (↑k) (u k)) ∧ ψ = ∑ k ∈ range (0 + 1), u k
    refine ⟨fun k => if k = 0 then ψ else 0, fun k => ?_, by simp⟩
    --> k : ℕ  ⊢ f.Eig (↑k) ((fun k => if k = 0 then ψ else 0) k)
    by_cases hk : k = 0 <;> simp [Eig, hk, N_apply, h _ _]
  | succ n ih =>
    --> ih : ∀ {ψ : F}, f.Deg n ψ → ∃ u, (∀ (k : ℕ), f.Eig (↑k) (u k)) ∧ ψ = ∑ k ∈ range (n + 1), u k
    --> h : f.Deg (n + 1) ψ  ⊢ ∃ u, (∀ (k : ℕ), f.Eig (↑k) (u k)) ∧ ψ = ∑ k ∈ range (n + 1 + 1), u k
    choose u hu hs using fun σ p => ih (h σ p)
    --> u : Bool → ι → ℕ → F;  hu : ∀ (σ : Bool) (p : ι) (k : ℕ), f.Eig (↑k) (u σ p k)
    --> hs : ∀ (σ : Bool) (p : ι), (f.a σ p) ψ = ∑ k ∈ range (n + 1), u σ p k
    let v (k : ℕ) := ∑ p, ∑ σ, f.c σ p (u σ p k)
    have hv (k : ℕ) : f.N (v k) = (k + 1 : ℝ) • v k := by
      simp only [Eig] at hu
      --> hu : ∀ (σ : Bool) (p : ι) (k : ℕ), f.N (u σ p k) = ↑k • u σ p k
      simp only [v, map_sum, N_c, hu, map_smul, smul_sum, add_smul, one_smul]
    have hw (k : ℕ) : f.N ((k + 1 : ℝ)⁻¹ • v k) = v k := by rw [map_smul, hv, inv_smul_smul₀ (by positivity)]
    have hN : f.N ψ = ∑ k ∈ range (n + 1), v k := by
      simp only [N_apply, hs, map_sum, v]; /-> ⊢ ∑ x, ∑ x_1, ∑ x_2 ∈ range (n + 1), (f.c x_1 x) (u x_1 x x_2) = ∑ x ∈ range (n + 1), ∑ p, ∑ σ, (f.c σ p) (u σ p x) -/ simp only [sum_comm (t := range (n + 1))]
    refine ⟨fun k => Nat.casesOn k (ψ - ∑ k ∈ range (n + 1), (k + 1 : ℝ)⁻¹ • v k) fun k => (k + 1 : ℝ)⁻¹ • v k, ?_, ?_⟩
    --> ⊢ ∀ (k : ℕ), f.Eig (↑k) ((fun k => Nat.casesOn k (ψ - ∑ k ∈ range (n + 1), (↑k + 1)⁻¹ • v k) fun k => (↑k + 1)⁻¹ • v k) k)
    · rintro (_ | k)
      --> ⊢ f.Eig (↑0) ((fun k => Nat.casesOn k (ψ - ∑ k ∈ range (n + 1), (↑k + 1)⁻¹ • v k) fun k => (↑k + 1)⁻¹ • v k) 0)
      · simp only [Eig, Nat.rec_zero, map_sub, map_sum, hw, hN, sub_self, Nat.cast_zero, zero_smul]
      --> k : ℕ  ⊢ f.Eig (↑(k + 1)) (… (k + 1))
      · simp only [Eig, hw]; push_cast; /-> ⊢ v k = (↑k + 1) • (↑k + 1)⁻¹ • v k -/ rw [smul_inv_smul₀ (by positivity)]
    --> ⊢ ψ = ∑ k ∈ range (n + 1 + 1), (fun k => Nat.casesOn k (ψ - ∑ k ∈ range (n + 1), (↑k + 1)⁻¹ • v k) fun k => (↑k + 1)⁻¹ • v k) k
    · rw [sum_range_succ' _ (n + 1)]; /-> ⊢ ψ = (∑ k ∈ range (n + 1), Nat.casesOn (k + 1) … fun k => (↑k + 1)⁻¹ • v k) + Nat.casesOn 0 (ψ - ∑ k ∈ range (n + 1), (↑k + 1)⁻¹ • v k) fun k => (↑k + 1)⁻¹ • v k -/ simp
theorem Deg.num {n} (h : f.Deg n ψ) : ∑ p, ∑ σ, ⟪f.a σ p ψ, f.a σ p ψ⟫ ≤ n * ⟪ψ, ψ⟫ := by
  obtain ⟨u, hu, rfl⟩ := h.dec
  --> u : ℕ → F;  hu : ∀ (k : ℕ), f.Eig (↑k) (u k);  h : f.Deg n (∑ k ∈ range (n + 1), u k)
  --> ⊢ ∑ p, ∑ σ, ⟪(f.a σ p) (∑ k ∈ range (n + 1), u k), (f.a σ p) (∑ k ∈ range (n + 1), u k)⟫ ≤ ↑n * ⟪∑ k ∈ range (n + 1), u k, ∑ k ∈ range (n + 1), u k⟫
  have e (σ p) := eig_inner (n + 1) (fun k => (hu k).a σ p) (fun k => (hu k).a σ p) (by intro a b; /-> σ : Bool;  p : ι;  a b : ℕ  ⊢ (fun k => ↑k - 1) a = (fun k => ↑k - 1) b → a = b -/ simp)
  --> e : ∀ (σ : Bool) (p : ι), ⟪∑ k ∈ range (n + 1), (f.a σ p) (u k), ∑ k ∈ range (n + 1), (f.a σ p) (u k)⟫ = ∑ k ∈ range (n + 1), ⟪(f.a σ p) (u k), (f.a σ p) (u k)⟫
  rw [eig_inner _ hu hu Nat.cast_injective, mul_sum]
  --> ⊢ … ≤ ∑ i ∈ range (n + 1), ↑n * ⟪u i, u i⟫
  simp only [map_sum, e]; simp only [sum_comm (t := range (n + 1))]
  --> ⊢ ∑ y ∈ range (n + 1), ∑ x, ∑ x_1, ⟪(f.a x_1 x) (u y), (f.a x_1 x) (u y)⟫ ≤ ∑ i ∈ range (n + 1), ↑n * ⟪u i, u i⟫
  refine sum_le_sum fun k hk => ?_
  --> k : ℕ;  hk : k ∈ range (n + 1)
  --> ⊢ ∑ x, ∑ x_1, ⟪(f.a x_1 x) (u k), (f.a x_1 x) (u k)⟫ ≤ ↑n * ⟪u k, u k⟫
  rw [(hu k).sum]; /-> ⊢ ↑k * ⟪u k, u k⟫ ≤ ↑n * ⟪u k, u k⟫ -/ exact mul_le_mul_of_nonneg_right (Nat.cast_le.2 (mem_range_succ_iff.1 hk)) real_inner_self_nonneg
omit [Fintype ι] in
theorem Deg.sum {κ : Type} {n} (s : Finset κ) {u : κ → F} (h : ∀ k, f.Deg n (u k)) : f.Deg n (∑ k ∈ s, u k) := by
  induction n generalizing u with
  --> h : ∀ (k : κ), f.Deg 0 (u k)  ⊢ f.Deg 0 (∑ k ∈ s, u k)
  | zero => intro σ p; /-> σ : Bool;  p : ι  ⊢ (f.a σ p) (∑ k ∈ s, u k) = 0 -/ simp [h _ σ p]
  --> ih : ∀ {u : κ → F}, (∀ (k : κ), f.Deg n (u k)) → f.Deg n (∑ k ∈ s, u k)
  --> h : ∀ (k : κ), f.Deg (n + 1) (u k)  ⊢ f.Deg (n + 1) (∑ k ∈ s, u k)
  | succ n ih => intro σ p; rw [map_sum]; /-> σ : Bool;  p : ι  ⊢ f.Deg n (∑ x ∈ s, (f.a σ p) (u x)) -/ exact ih fun k => h k σ p
omit [Fintype ι] in
theorem Deg.smul {n} (h : f.Deg n ψ) (c : ℝ) : f.Deg n (c • ψ) := by
  induction n generalizing ψ with
  --> h : f.Deg 0 ψ  ⊢ f.Deg 0 (c • ψ)
  | zero => intro σ p; /-> σ : Bool;  p : ι  ⊢ (f.a σ p) (c • ψ) = 0 -/ simp [h σ p]
  --> ih : ∀ {ψ : F}, f.Deg n ψ → f.Deg n (c • ψ);  h : f.Deg (n + 1) ψ  ⊢ f.Deg (n + 1) (c • ψ)
  | succ n ih => intro σ p; rw [map_smul]; /-> σ : Bool;  p : ι  ⊢ f.Deg n (c • (f.a σ p) ψ) -/ exact ih (h σ p)
theorem Deg.cN (h : f.Deg 12 ψ) (x : T2 ι ι) : dot (kron (mm2 x x) δ) (f.G ψ) ≤ 11 * dot2 (mm2 x x) (f.g ψ) := by
  have := sum_le_sum fun k (_ : k ∈ univ) => sum_le_sum fun σ (_ : σ ∈ univ) => (Deg.sum univ fun p => Deg.smul (h σ p) (x k p)).num
  --> this : ∑ i, ∑ i_1, ∑ p, ∑ σ, ⟪(f.a σ p) (∑ k, x i k • (f.a i_1 k) ψ), (f.a σ p) (∑ k, x i k • (f.a i_1 k) ψ)⟫ ≤ ∑ i, ∑ i_1, ↑11 * ⟪∑ k, x i k • (f.a i_1 k) ψ, ∑ k, x i k • (f.a i_1 k) ψ⟫
  refine le_of_eq_of_le ?_ (this.trans_eq ?_) <;>
  · simp only [map_sum, map_smul, dot_kron_δ, dot2, mm2, tr13, G, g, Nat.cast_ofNat]; inner_nf; einsum
theorem Eig.tr {k} (h : f.Eig k ψ) (p r) : ∑ q, f.G ψ p q r q = (k - 1) * f.g ψ p r := by
  simp only [G, g, mul_sum]; rw [sum_comm]; /-> ⊢ ∑ y, ∑ x, ∑ τ, ⟪(f.a τ x) ((f.a y p) ψ), (f.a τ x) ((f.a y r) ψ)⟫ = ∑ i, (k - 1) * ⟪(f.a i p) ψ, (f.a i r) ψ⟫ -/ exact sum_ext _ _ _ fun σ => (h.a σ r).sum _
variable (f ψ)
omit [Fintype ι] in
theorem g_a (t p r) : ∑ ρ, f.g (f.a ρ t ψ) p r = f.G ψ p t r t := by rw [G_W]; /-> ⊢ ∑ ρ, f.g ((f.a ρ t) ψ) p r = f.G ψ t p t r -/ rfl
omit [Fintype ι] in
theorem G_a (ρ t p q r s) : f.G (f.a ρ t ψ) p q r s = ∑ σ, ∑ τ, ⟪f.a ρ t (f.a τ q (f.a σ p ψ)), f.a ρ t (f.a τ s (f.a σ r ψ))⟫ := by
  simp only [G, f.aa p t, f.aa q t, f.aa r t, f.aa s t, map_neg, neg_neg]
def GE (I : ι → ℝ) : TT ι := fun p q r s => 10 * f.G ψ p q r s - ∑ t, I t * ∑ ρ, f.G (f.a ρ t ψ) p q r s
variable {f ψ}
theorem Deg.sig (h : f.Deg 12 ψ) {I : ι → ℝ} (hI : ∀ t, I t ≤ 1) {S : TT ι} {sg : T2 ι ι}
    (H : ∀ k ≤ 11, ∀ φ, f.Eig k φ → dot S (f.G φ) ≤ dot2 sg (f.g φ)) :
    dot S (f.GE ψ I) ≤ 11 * dot2 sg (f.g ψ) - dot (kron sg (diag I)) (f.G ψ) := by
  have key (k : ℕ) (hk : k ∈ range (12 + 1)) (ψ) (h : f.Eig k ψ) : dot S (f.GE ψ I) ≤ 11 * dot2 sg (f.g ψ) - dot (kron sg (diag I)) (f.G ψ) := by
    have h1 := sum_le_sum fun t (_ : t ∈ univ) => mul_le_mul_of_nonneg_left (sum_le_sum fun ρ (_ : ρ ∈ univ) =>
      H _ (by have : (k:ℝ) ≤ 12 := mod_cast mem_range_succ_iff.1 hk; linarith) _ (h.a ρ t)) (sub_nonneg.2 (hI t))
    --> h1 : ∑ i, (1 - I i) * ∑ i_1, dot S (f.G ((f.a i_1 i) ψ)) ≤ ∑ i, (1 - I i) * ∑ i_1, dot2 sg (f.g ((f.a i_1 i) ψ))
    have h2 : (12 - k) * dot S (f.G ψ) ≤ (12 - k) * dot2 sg (f.g ψ) := by
      obtain rfl | hk : k = 12 ∨ k ≤ 11 := by simp at hk; /-> hk : k < 13 -/ omega
      --> ⊢ (12 - ↑12) * dot S (f.G ψ) ≤ (12 - ↑12) * dot2 sg (f.g ψ)
      · simp
      · have : (k:ℝ) ≤ 11 := mod_cast hk
        exact mul_le_mul_of_nonneg_left (H _ this _ h) (by linarith)
    have e1 (p q r s) : ∑ t, ∑ ρ, f.G (f.a ρ t ψ) p q r s = (k - 1 - 1) * f.G ψ p q r s := by
      simp only [G_a]; simp only [G, mul_sum, ← ((h.a _ r).a _ s).sum]; /-> ⊢ ∑ x, ∑ x_1, ∑ σ, ∑ τ, ⟪(f.a x_1 x) ((f.a τ q) ((f.a σ p) ψ)), (f.a x_1 x) ((f.a τ s) ((f.a σ r) ψ))⟫ = ∑ x, ∑ x_1, ∑ p_1, ∑ σ, ⟪(f.a σ p_1) ((f.a x_1 q) ((f.a x p) ψ)), (f.a σ p_1) ((f.a x_1 s) ((f.a x r) ψ))⟫ -/ einsum
    have e2 : ∑ t, (1 - I t) * ∑ ρ, dot S (f.G (f.a ρ t ψ)) = dot S (f.GE ψ I) - (12 - k) * dot S (f.G ψ) := by
      trans dot S fun p q r s => ∑ t, ∑ ρ, f.G (f.a ρ t ψ) p q r s - ∑ t, I t * ∑ ρ, f.G (f.a ρ t ψ) p q r s
      --> ⊢ … = dot S fun p q r s => ∑ t, ∑ ρ, f.G ((f.a ρ t) ψ) p q r s - ∑ t, I t * ∑ ρ, f.G ((f.a ρ t) ψ) p q r s
      · simp only [dot]; /-> ⊢ ∑ t, (1 - I t) * ∑ ρ, ∑ p, ∑ q, ∑ r, ∑ s, S p q r s * f.G ((f.a ρ t) ψ) p q r s = ∑ x, ∑ x_1, ∑ x_2, ∑ x_3, S x x_1 x_2 x_3 * (∑ t, ∑ ρ, f.G ((f.a ρ t) ψ) x x_1 x_2 x_3 - ∑ t, I t * ∑ ρ, f.G ((f.a ρ t) ψ) x x_1 x_2 x_3) -/ einsum
      --> ⊢ (dot S fun p q r s => ∑ t, ∑ ρ, f.G ((f.a ρ t) ψ) p q r s - ∑ t, I t * ∑ ρ, f.G ((f.a ρ t) ψ) p q r s) = …
      · simp only [dot, e1, GE]; /-> ⊢ ∑ x, ∑ x_1, ∑ x_2, ∑ x_3, S x x_1 x_2 x_3 * ((↑k - 1 - 1) * f.G ψ x x_1 x_2 x_3 - ∑ t, I t * ∑ ρ, f.G ((f.a ρ t) ψ) x x_1 x_2 x_3) = ∑ p, ∑ q, ∑ r, ∑ s, S p q r s * (10 * f.G ψ p q r s - …) - (12 - ↑k) * ∑ p, ∑ q, ∑ r, ∑ s, S p q r s * f.G ψ p q r s -/ einsum
    have e3 : ∑ t, (1 - I t) * ∑ ρ, dot2 sg (f.g (f.a ρ t ψ)) = (k - 1) * dot2 sg (f.g ψ) - dot (kron sg (diag I)) (f.G ψ) := by
      trans dot2 sg fun p r => ∑ t, ∑ ρ, f.g (f.a ρ t ψ) p r - ∑ t, I t * ∑ ρ, f.g (f.a ρ t ψ) p r
      --> ⊢ … = dot2 sg fun p r => ∑ t, ∑ ρ, f.g ((f.a ρ t) ψ) p r - ∑ t, I t * ∑ ρ, f.g ((f.a ρ t) ψ) p r
      · simp only [dot2]; /-> ⊢ ∑ t, (1 - I t) * ∑ ρ, ∑ p, ∑ q, sg p q * f.g ((f.a ρ t) ψ) p q = ∑ x, ∑ x_1, sg x x_1 * (∑ t, ∑ ρ, f.g ((f.a ρ t) ψ) x x_1 - ∑ t, I t * ∑ ρ, f.g ((f.a ρ t) ψ) x x_1) -/ einsum
      --> ⊢ (dot2 sg fun p r => ∑ t, ∑ ρ, f.g ((f.a ρ t) ψ) p r - ∑ t, I t * ∑ ρ, f.g ((f.a ρ t) ψ) p r) = …
      · simp only [dot, dot2, g_a, h.tr, kron, diag]; /-> ⊢ ∑ x, ∑ x_1, sg x x_1 * ((↑k - 1) * f.g ψ x x_1 - ∑ x_2, I x_2 * f.G ψ x x_2 x_1 x_2) = (↑k - 1) * ∑ p, ∑ q, sg p q * f.g ψ p q - ∑ p, ∑ q, ∑ r, ∑ s, sg p r * (δ q s * I q) * f.G ψ p q r s -/ einsum
    linarith
  obtain ⟨u, hu, rfl⟩ := h.dec
  --> u : ℕ → F;  hu : ∀ (k : ℕ), f.Eig (↑k) (u k);  h : f.Deg 12 (∑ k ∈ range (12 + 1), u k)
  --> ⊢ dot S (f.GE (∑ k ∈ range (12 + 1), u k) I) ≤ 11 * dot2 sg (f.g (∑ k ∈ range (12 + 1), u k)) - dot (kron sg (diag I)) (f.G (∑ k ∈ range (12 + 1), u k))
  have := sum_le_sum fun k hk => key k hk _ (hu k)
  --> this : ∑ i ∈ range (12 + 1), dot S (f.GE (u i) I) ≤ ∑ i ∈ range (12 + 1), (11 * dot2 sg (f.g (u i)) - dot (kron sg (diag I)) (f.G (u i)))
  have e1 (σ p q) := eig_inner (12 + 1) (fun k => (hu k).a σ p) (fun k => (hu k).a σ q) (by intro a b; /-> σ : Bool;  p q : ι;  a b : ℕ  ⊢ (fun k => ↑k - 1) a = (fun k => ↑k - 1) b → a = b -/ simp)
  --> e1 : ∀ (σ : Bool) (p q : ι), ⟪∑ k ∈ range (12 + 1), (f.a σ p) (u k), ∑ k ∈ range (12 + 1), (f.a σ q) (u k)⟫ = ∑ k ∈ range (12 + 1), ⟪(f.a σ p) (u k), (f.a σ q) (u k)⟫
  have e2 (σ τ p q r s) := eig_inner (12 + 1) (fun k => ((hu k).a σ p).a τ q) (fun k => ((hu k).a σ r).a τ s) (by intro a b; /-> σ τ : Bool;  p q r s : ι;  a b : ℕ  ⊢ (fun k => ↑k - 1 - 1) a = (fun k => ↑k - 1 - 1) b → a = b -/ simp)
  --> e2 : ∀ (σ τ : Bool) (p q r s : ι), ⟪∑ k ∈ range (12 + 1), (f.a τ q) ((f.a σ p) (u k)), ∑ k ∈ range (12 + 1), (f.a τ s) ((f.a σ r) (u k))⟫ = ∑ k ∈ range (12 + 1), ⟪(f.a τ q) ((f.a σ p) (u k)), (f.a τ s) ((f.a σ r) (u k))⟫
  have e3 (ρ t σ τ p q r s) := eig_inner (12 + 1) (fun k => (((hu k).a ρ t).a σ p).a τ q) (fun k => (((hu k).a ρ t).a σ r).a τ s) (by intro a b; /-> ρ : Bool;  t : ι;  σ τ : Bool;  p q r s : ι;  a b : ℕ  ⊢ (fun k => ↑k - 1 - 1 - 1) a = (fun k => ↑k - 1 - 1 - 1) b → a = b -/ simp)
  --> e3 : ∀ (ρ : Bool) (t : ι) (σ τ : Bool) (p q r s : ι), ⟪∑ k ∈ range (12 + 1), (f.a τ q) ((f.a σ p) ((f.a ρ t) (u k))), ∑ k ∈ range (12 + 1), (f.a τ s) ((f.a σ r) ((f.a ρ t) (u k)))⟫ = ∑ k ∈ range (12 + 1), ⟪(f.a τ q) ((f.a σ p) ((f.a ρ t) (u k))), (f.a τ s) ((f.a σ r) ((f.a ρ t) (u k)))⟫
  refine le_of_eq_of_le ?_ (this.trans_eq ?_)
  --> ⊢ dot S (f.GE (∑ k ∈ range (12 + 1), u k) I) = ∑ i ∈ range (12 + 1), dot S (f.GE (u i) I)
  · have e (p q r s) : f.GE (∑ k ∈ range (12 + 1), u k) I p q r s = ∑ k ∈ range (12 + 1), f.GE (u k) I p q r s := by
      simp only [GE, G, map_sum, e2, e3]; einsum
    simp only [dot, e]; /-> ⊢ ∑ x, ∑ x_1, ∑ x_2, ∑ x_3, S x x_1 x_2 x_3 * ∑ k ∈ range (12 + 1), f.GE (u k) I x x_1 x_2 x_3 = ∑ i ∈ range (12 + 1), ∑ p, ∑ q, ∑ r, ∑ s, S p q r s * f.GE (u i) I p q r s -/ einsum
  --> ⊢ ∑ i ∈ range (12 + 1), (11 * dot2 sg (f.g (u i)) - dot (kron sg (diag I)) (f.G (u i))) = …
  · simp only [dot, dot2, g, G, map_sum, e1, e2, Fintype.sum_bool]; einsum
theorem sig_cert {S x y : TT ι} {xn : T2 ι ι} (h : PSD4 (symT (kron (mm2 xn xn) δ - S - phT (mm x x) (mm y y))))
    (k) (hk : k ≤ 11) (φ) (hφ : f.Eig k φ) :
    dot S (f.G φ) ≤ dot2 (tr02 (mm x x) + (1.5:ℝ) • tr02 (mm y y) + (10:ℝ) • mm2 xn xn) (f.g φ) := by
  have h1 := f.cP φ h
  --> h1 : 0 ≤ dot (kron (mm2 xn xn) δ - S - phT (mm x x) (mm y y)) (f.G φ)
  have h2 := f.cG0 φ 0 x
  --> h2 : 0 ≤ trc (mm2 0 0) * ⟪φ, φ⟫ + 2 * dot2 (ct 0 x) (f.g φ) + dot2 (tr02 (mm x x)) (f.g φ) + dot (opX (opS (mm x x))) (f.G φ)
  have h3 := f.cG1 φ y
  --> h3 : 0 ≤ 3 * dot2 (tr02 (mm y y)) (f.g φ) - dot (opX (opS (mm y y))) (f.G φ) - 2 * dot (opS (opX (opS (mm y y)))) (f.G φ)
  have h4 : 0 ≤ dot2 (mm2 xn xn) (f.g φ) := by rw [dot2_mm2]; /-> ⊢ 0 ≤ ∑ k, qf1 (f.g φ) (xn k) (xn k) -/ exact sum_nonneg fun k _ => f.g_psd φ _
  have h5 : tr13 (f.G φ) = (k - 1) • f.g φ := by funext p r; /-> p r : ι  ⊢ tr13 (f.G φ) p r = ((k - 1) • f.g φ) p r -/ exact hφ.tr p r
  have h6 : trc (mm2 (0 : T2 ι ι) (0 : T2 ι ι)) = 0 := by simp [trc, mm2]
  have h7 : dot2 (ct 0 x) (f.g φ) = 0 := by simp [dot2, ct]
  simp only [dot_sub, dot_kron_δ, dot_phT, h5, dot2_add, dot2_smul, h6, h7] at *
  --> h1 : 0 ≤ dot2 (mm2 xn xn) ((k - 1) • f.g φ) - dot S (f.G φ) - (dot (opX (opS (mm x x))) (f.G φ) - dot (opX (opS (mm y y))) (f.G φ) / 2 - dot (opS (opX (opS (mm y y)))) (f.G φ))
  --> h2 : 0 ≤ 0 * ⟪φ, φ⟫ + 2 * 0 + dot2 (tr02 (mm x x)) (f.g φ) + dot (opX (opS (mm x x))) (f.G φ)
  --> h5 h6 h7 : True
  --> ⊢ dot S (f.G φ) ≤ dot2 (tr02 (mm x x)) (f.g φ) + 1.5 * dot2 (tr02 (mm y y)) (f.g φ) + 10 * dot2 (mm2 xn xn) (f.g φ)
  have h8 : dot2 (mm2 xn xn) ((k - 1) • f.g φ) = (k - 1) * dot2 (mm2 xn xn) (f.g φ) := by
    simp only [dot2, Pi.smul_apply, smul_eq_mul]; /-> ⊢ ∑ x, ∑ x_1, mm2 xn xn x x_1 * ((k - 1) * f.g φ x x_1) = (k - 1) * ∑ p, ∑ q, mm2 xn xn p q * f.g φ p q -/ einsum
  nlinarith [mul_le_mul_of_nonneg_right hk h4]
end Fer
end Ni
end
end

-- Module Rep
section
open MeasureTheory
set_option maxRecDepth 10000
set_option maxHeartbeats 800000
noncomputable section
namespace Ni
open Finset QM Real

structure Fam where
  n : ℕ
  l : ℕ → ℕ
def Fam.Lt (F : Fam) (k : ℕ) : Prop := ∀ P < F.n, F.l P < k
theorem Fam.Lt.up {F : Fam} (h : F.Lt 6) : F.Lt 19 := fun P k => by have := h P k; /-> this : F.l P < 6  ⊢ F.l P < 19 -/ omega
abbrev Orb (F : Fam) := Σ P : Fin F.n, M (F.l P)
theorem Fam.Lt.o {F : Fam} {k} (h : F.Lt k) (p : Orb F) : F.l p.1 < k := h _ p.1.2
def Val (J a b d e : ℕ) : Prop := Tri a b J ∧ Tri d e J ∧ (a + b) % 2 = (d + e) % 2
def TH (J a b d e i j r s : ℕ) : ℝ := δ ((a + b) % 2) ((d + e) % 2) * Th J a b d e i j r s
theorem TH_zero {J a b d e} (h : ¬ Val J a b d e) (i j r s) : TH J a b d e i j r s = 0 := by
  by_cases h1 : Tri a b J; swap; /-> h1 : ¬Tri a b J -/ simp [TH, Th, CG, h1]
  --> h1 : Tri a b J
  by_cases h2 : Tri d e J; swap; /-> h2 : ¬Tri d e J -/ simp [TH, Th, CG, h2]
  --> h2 : Tri d e J
  rw [TH, δ_ne fun k => h ⟨h1, h2, k⟩, zero_mul]
theorem TH_congr {J a b d e i j r s} {x y : ℝ} (h : Val J a b d e → x = y) : x * TH J a b d e i j r s = y * TH J a b d e i j r s := by
  by_cases k : Val J a b d e
  --> k : Val J a b d e
  · rw [h k]
  --> k : ¬Val J a b d e
  · simp [TH_zero k]
theorem TH_T (J a b d e i j r s) : TH J a b d e i j r s = TH J d e a b r s i j := by
  unfold TH Th; rw [δ_comm]; /-> ⊢ δ ((d + e) % 2) ((a + b) % 2) * ∑ k, CG a b J i j ↑k * CG d e J r s ↑k = δ ((d + e) % 2) ((a + b) % 2) * ∑ k, CG d e J r s ↑k * CG a b J i j ↑k -/ simp only [mul_comm]
theorem TH_S (J a b d e i j r s) : TH J a b e d i j s r = (if (d + e + J) % 2 = 0 then 1 else -1) * TH J a b d e i j r s := by
  unfold TH Th; simp only [CG_swap d e J, add_comm e d, mul_sum]; /-> ⊢ ∑ i_1, δ ((a + b) % 2) ((d + e) % 2) * (CG a b J i j ↑i_1 * (… * CG d e J r s ↑i_1)) = ∑ i_1, (if (d + e + J) % 2 = 0 then 1 else -1) * (δ ((a + b) % 2) ((d + e) % 2) * (CG a b J i j ↑i_1 * CG d e J r s ↑i_1)) -/ exact sum_congr rfl fun _ _ => by ring
theorem TH_mm (ok : Ok) {a b} (ha : a < 19) (hb : b < 6) (J K d e f g r s t u) : ∑ i : M a, ∑ j : M b, TH J a b d e i j r s * TH K a b f g i j t u =
    δ K J * (if Tri a b J ∧ (a + b) % 2 = (d + e) % 2 then 1 else 0) * TH J d e f g r s t u := by
  trans δ ((a + b) % 2) ((d + e) % 2) * δ ((a + b) % 2) ((f + g) % 2) * ∑ k : M J, ∑ l : M K, CG d e J r s k * CG f g K t u l * ∑ i : M a, ∑ j : M b, CG a b J i j k * CG a b K i j l
  --> ⊢ … = δ ((a + b) % 2) ((d + e) % 2) * δ ((a + b) % 2) ((f + g) % 2) * ∑ k, ∑ l, CG d e J r s ↑k * CG f g K t u ↑l * ∑ i, ∑ j, CG a b J ↑i ↑j ↑k * CG a b K ↑i ↑j ↑l
  · unfold TH Th; generalize δ ((a + b) % 2) ((d + e) % 2) = x; generalize δ ((a + b) % 2) ((f + g) % 2) = y; /-> x y : ℝ  ⊢ ∑ i, ∑ j, (x * ∑ k, CG a b J ↑i ↑j ↑k * CG d e J r s ↑k) * (y * ∑ k, CG a b K ↑i ↑j ↑k * CG f g K t u ↑k) = x * y * … -/ einsum
  --> ⊢ δ ((a + b) % 2) ((d + e) % 2) * δ ((a + b) % 2) ((f + g) % 2) * ∑ k, ∑ l, CG d e J r s ↑k * CG f g K t u ↑l * ∑ i, ∑ j, CG a b J ↑i ↑j ↑k * CG a b K ↑i ↑j ↑l = …
  simp only [ok.orth ha hb]
  --> ⊢ … * ∑ x, ∑ x_1, CG d e J r s ↑x * CG f g K t u ↑x_1 * (δ J K * δ ↑x ↑x_1 * if Tri a b J then 1 else 0) = …
  by_cases h : K = J; swap; /-> h : ¬K = J -/ simp [δ_ne h, δ_ne (Ne.symm h)]
  --> h : K = J
  subst h
  --> ⊢ … * ∑ x, ∑ x_1, CG d e K r s ↑x * CG f g K t u ↑x_1 * (δ K K * δ ↑x ↑x_1 * if Tri a b K then 1 else 0) = (δ K K * if Tri a b K ∧ (a + b) % 2 = (d + e) % 2 then 1 else 0) * TH K d e f g r s t u
  by_cases h : Tri a b K; swap; /-> h : ¬Tri a b K -/ simp [h]
  --> h : Tri a b K
  by_cases k : (a + b) % 2 = (d + e) % 2; swap; /-> k : ¬(a + b) % 2 = (d + e) % 2 -/ simp [k, δ_ne k]
  --> k : (a + b) % 2 = (d + e) % 2
  simp only [k, h, δ_self, δ_val, TH, Th, and_self, if_true, one_mul, mul_one]
  --> ⊢ δ ((d + e) % 2) ((f + g) % 2) * ∑ x, ∑ x_1, CG d e K r s ↑x * CG f g K t u ↑x_1 * δ x x_1 = δ ((d + e) % 2) ((f + g) % 2) * ∑ k, CG d e K r s ↑k * CG f g K t u ↑k
  congr 1; /-> ⊢ ∑ x, ∑ x_1, CG d e K r s ↑x * CG f g K t u ↑x_1 * δ x x_1 = ∑ k, CG d e K r s ↑k * CG f g K t u ↑k -/ simp [δ]
theorem TH_tr (ok : Ok) {a b d} (ha : a < 19) (hb : b < 6) (J) (i : M a) (r : M d) : ∑ j : M b, TH J a b d b i j r j =
    δ a d * δ (i : ℕ) r * if Tri a b J then ((2 * J + 1 : ℕ) : ℝ) / (2 * a + 1 : ℕ) else 0 := by
  have h := Iv.schur (a := a) (b := d) (fun i r => ∑ j : M b, ∑ k : M J, CG a b J i j k * CG d b J r j k)
    ((Iv.comp (CG_I3 a b J) (CG_I3 d b J)).congr fun _ => Fintype.sum_prod_type _)
  --> h : ∀ (m : M a) (n : M d), ∑ j, ∑ k, CG a b J ↑m ↑j ↑k * CG d b J ↑n ↑j ↑k = δ a d * δ ↑m ↑n * ∑ j, ∑ k, CG a b J a ↑j ↑k * CG d b J a ↑j ↑k
  simp only [TH, Th, ← mul_sum]
  --> ⊢ δ ((a + b) % 2) ((d + b) % 2) * ∑ i_1, ∑ k, CG a b J ↑i ↑i_1 ↑k * CG d b J ↑r ↑i_1 ↑k = …
  rw [h]
  --> ⊢ δ ((a + b) % 2) ((d + b) % 2) * (δ a d * δ ↑i ↑r * ∑ j, ∑ k, CG a b J a ↑j ↑k * CG d b J a ↑j ↑k) = …
  by_cases e : a = d; swap; /-> e : ¬a = d -/ simp [δ_ne e]
  --> e : a = d
  subst e
  --> r : M a
  --> h : ∀ (m n : M a), ∑ j, ∑ k, CG a b J ↑m ↑j ↑k * CG a b J ↑n ↑j ↑k = δ a a * δ ↑m ↑n * ∑ j, ∑ k, CG a b J a ↑j ↑k * CG a b J a ↑j ↑k
  --> ⊢ δ ((a + b) % 2) ((a + b) % 2) * (δ a a * δ ↑i ↑r * ∑ j, ∑ k, CG a b J a ↑j ↑k * CG a b J a ↑j ↑k) = δ a a * δ ↑i ↑r * …
  have k := sum_congr (rfl : (univ : Finset (M a)) = univ) fun i _ => h i i
  --> k : ∑ i, ∑ j, ∑ k, CG a b J ↑i ↑j ↑k * CG a b J ↑i ↑j ↑k = ∑ i, δ a a * δ ↑i ↑i * ∑ j, ∑ k, CG a b J a ↑j ↑k * CG a b J a ↑j ↑k
  have e : ∑ i : M a, ∑ j : M b, ∑ k : M J, CG a b J i j k * CG a b J i j k = ∑ k : M J, ∑ i : M a, ∑ j : M b, CG a b J i j k * CG a b J i j k := by einsum
  generalize ∑ j : M b, ∑ k : M J, CG a b J a j k * CG a b J a j k = z at k ⊢
  --> z : ℝ;  k : ∑ i, ∑ j, ∑ k, CG a b J ↑i ↑j ↑k * CG a b J ↑i ↑j ↑k = ∑ i, δ a a * δ ↑i ↑i * z
  --> ⊢ δ ((a + b) % 2) ((a + b) % 2) * (δ a a * δ ↑i ↑r * z) = …
  simp only [e, ok.orth ha hb, δ_self, one_mul, sum_const, card_univ, Fintype.card_fin, nsmul_eq_mul] at k ⊢
  --> k : (↑(2 * J + 1) * if Tri a b J then 1 else 0) = ↑(2 * a + 1) * z
  --> ⊢ δ ↑i ↑r * z = δ ↑i ↑r * if Tri a b J then ↑(2 * J + 1) / ↑(2 * a + 1) else 0
  congr 1
  --> ⊢ z = if Tri a b J then ↑(2 * J + 1) / ↑(2 * a + 1) else 0
  have p : ((2 * a + 1 : ℕ) : ℝ) ≠ 0 := by positivity
  apply mul_left_cancel₀ p; rw [← k]; split_ifs <;> field_simp; /-> h✝ : ¬Tri a b J  ⊢ ↑(2 * J + 1) * 0 = 0 * ↑(2 * a + 1) -/ simp

variable {X A B C D : Fam}
abbrev R5 := ℕ → ℕ → ℕ → ℕ → ℕ → ℝ
def Rep (T : T4 (Orb X) (Orb A) (Orb B) (Orb C)) (x : R5) : Prop := ∀ p q r s, T p q r s =
  ∑ J ∈ range 11, x J p.1 q.1 r.1 s.1 * TH J (X.l p.1) (A.l q.1) (B.l r.1) (C.l s.1) p.2 q.2 r.2 s.2
def rep (X A B C : Fam) (x : R5) : T4 (Orb X) (Orb A) (Orb B) (Orb C) := fun p q r s =>
  ∑ J ∈ range 11, x J p.1 q.1 r.1 s.1 * TH J (X.l p.1) (A.l q.1) (B.l r.1) (C.l s.1) p.2 q.2 r.2 s.2
theorem Rep.self (X A B C : Fam) (x : R5) : Rep (rep X A B C x) x := fun _ _ _ _ => rfl
def rep2 (X A : Fam) (x : ℕ → ℕ → ℝ) : T2 (Orb X) (Orb A) := fun p q => δ (X.l p.1) (A.l q.1) * δ (p.2 : ℕ) q.2 * x p.1 q.1
def Rep2 (w : T2 (Orb X) (Orb A)) (x : ℕ → ℕ → ℝ) : Prop := ∀ p q, w p q = δ (X.l p.1) (A.l q.1) * δ (p.2 : ℕ) q.2 * x p.1 q.1
theorem Rep2.self (X A : Fam) (x) : Rep2 (rep2 X A x) x := fun _ _ => rfl
theorem M_sum {a} (i : M a) (b) (f : ℕ → ℕ → ℝ) : ∑ k : M b, δ b a * δ (k : ℕ) i * f b k = if b = a then f a i else 0 := by
  split_ifs with h
  --> h : b = a  ⊢ ∑ k, δ b a * δ ↑k ↑i * f b ↑k = f a ↑i
  · subst h; simp only [δ_self, one_mul, δ_val]; /-> i : M b  ⊢ ∑ x, δ x i * f b ↑x = f b ↑i -/ exact sum_δ₁ i fun k => f b k
  --> h : ¬b = a  ⊢ ∑ k, δ b a * δ ↑k ↑i * f b ↑k = 0
  · simp [δ_ne h]
theorem orb_sum (X : Fam) {a} (i : M a) (f : ℕ → ℕ → ℕ → ℝ) : ∑ k : Orb X, δ (X.l k.1) a * δ (k.2 : ℕ) i * f k.1 (X.l k.1) k.2 =
    ∑ K ∈ range X.n, if X.l K = a then f K a i else 0 := by
  rw [Fintype.sum_sigma, sum_range]; /-> ⊢ ∑ x, ∑ y, δ (X.l ↑⟨x, y⟩.fst) a * δ ↑⟨x, y⟩.snd ↑i * f (↑⟨x, y⟩.fst) (X.l ↑⟨x, y⟩.fst) ↑⟨x, y⟩.snd = ∑ i_1, if X.l ↑i_1 = a then f (↑i_1) a ↑i else 0 -/ exact sum_congr rfl fun K _ => M_sum i _ (f K)

structure Sch (X A : Fam) (m : ℕ → ℕ) (p q : ℕ → ℕ → ℕ) (ix : ℕ → ℕ → ℕ → ℕ) : Prop where
  a : ∀ J < 11, ∀ P < X.n, ∀ Q < A.n, ¬ Tri (X.l P) (A.l Q) J ∨ ix J P Q < m (2 * J + (X.l P + A.l Q) % 2) ∧
    p (2 * J + (X.l P + A.l Q) % 2) (ix J P Q) = P ∧ q (2 * J + (X.l P + A.l Q) % 2) (ix J P Q) = Q
  b : ∀ c < 22, ∀ i < m c, p c i < X.n ∧ q c i < A.n ∧ Tri (X.l (p c i)) (A.l (q c i)) (c / 2) ∧ (X.l (p c i) + A.l (q c i)) % 2 = c % 2 ∧ ix (c / 2) (p c i) (q c i) = i
  x : X.Lt 19
  y : A.Lt 6
  ok : Ok
def Row (A B : Fam) (gi : ℕ → ℕ → ℕ → ℕ) (gc gp gq : ℕ → ℕ) : Prop := ∀ J < 11, ∀ P < A.n, ∀ Q < B.n, ¬ Tri (A.l P) (B.l Q) J ∨
  gc (gi J P Q) = 2 * J + (A.l P + B.l Q) % 2 ∧ gp (gi J P Q) = P ∧ gq (gi J P Q) = Q
def Six (sj : ℕ → ℕ → ℕ → ℕ → ℕ → ℕ → ℝ) : Prop := Ok ∧ ∀ a < 19, ∀ b < 6, ∀ d < 6, ∀ e < 6, ∀ J < 11, ∀ k < 11, Val J a b d e → Tri a d k ∧ Tri b e k → sj a b d e J k = SJ a b d e J k
variable {m : ℕ → ℕ} {p q : ℕ → ℕ → ℕ} {ix gi : ℕ → ℕ → ℕ → ℕ} {gk gp gq : ℕ → ℕ} {x y : R5} {u v : ℕ → ℕ → ℝ}
theorem Sch.sum (S : Sch X A m p q ix) {c} (hc : c < 22) (f : ℕ → ℕ → ℝ) : ∑ i ∈ range (m c), f (p c i) (q c i) =
    ∑ P ∈ range X.n, ∑ Q ∈ range A.n, if Tri (X.l P) (A.l Q) (c / 2) ∧ (X.l P + A.l Q) % 2 = c % 2 then f P Q else 0 := by
  rw [← sum_product', ← sum_filter]
  --> ⊢ … = ∑ a ∈ range X.n ×ˢ range A.n with Tri (X.l a.1) (A.l a.2) (c / 2) ∧ (X.l a.1 + A.l a.2) % 2 = c % 2, f a.1 a.2
  have K (z : ℕ × ℕ) (h : z ∈ (range X.n ×ˢ range A.n).filter fun z => Tri (X.l z.1) (A.l z.2) (c / 2) ∧ (X.l z.1 + A.l z.2) % 2 = c % 2) :
      ix (c / 2) z.1 z.2 < m c ∧ p c (ix (c / 2) z.1 z.2) = z.1 ∧ q c (ix (c / 2) z.1 z.2) = z.2 := by
    simp only [mem_filter, mem_product, mem_range] at h
    --> h : (z.1 < X.n ∧ z.2 < A.n) ∧ Tri (X.l z.1) (A.l z.2) (c / 2) ∧ (X.l z.1 + A.l z.2) % 2 = c % 2
    have := (S.a (c / 2) (by omega) _ h.1.1 _ h.1.2).neg_resolve_left h.2.1
    --> this : ix (c / 2) z.1 z.2 < m (2 * (c / 2) + (X.l z.1 + A.l z.2) % 2) ∧ p (2 * (c / 2) + (X.l z.1 + A.l z.2) % 2) (ix (c / 2) z.1 z.2) = z.1 ∧ q (2 * (c / 2) + (X.l z.1 + A.l z.2) % 2) (ix (c / 2) z.1 z.2) = z.2
    rwa [h.2.2, Nat.div_add_mod] at this
  refine sum_nbij' (fun i => (p c i, q c i)) (fun z => ix (c / 2) z.1 z.2) (fun i h => ?_) (fun z h => mem_range.2 (K z h).1)
    (fun i h => (S.b c hc i (mem_range.1 h)).2.2.2.2) (fun z h => Prod.ext (K z h).2.1 (K z h).2.2) fun _ _ => rfl
  --> i : ℕ;  h : i ∈ range (m c)  ⊢ (p c i, q c i) ∈ {a ∈ range X.n ×ˢ range A.n | …}
  have := S.b c hc i (mem_range.1 h)
  --> this : p c i < X.n ∧ q c i < A.n ∧ Tri (X.l (p c i)) (A.l (q c i)) (c / 2) ∧ (X.l (p c i) + A.l (q c i)) % 2 = c % 2 ∧ ix (c / 2) (p c i) (q c i) = i
  simp only [mem_filter, mem_product, mem_range]; /-> ⊢ (p c i < X.n ∧ q c i < A.n) ∧ Tri (X.l (p c i)) (A.l (q c i)) (c / 2) ∧ (X.l (p c i) + A.l (q c i)) % 2 = c % 2 -/ tauto

section
variable {T U : T4 (Orb X) (Orb A) (Orb B) (Orb C)}
theorem Rep.congr (h : Rep T x) (e : ∀ J < 11, ∀ P < X.n, ∀ Q < A.n, ∀ R < B.n, ∀ S < C.n, Val J (X.l P) (A.l Q) (B.l R) (C.l S) → x J P Q R S = y J P Q R S) : Rep T y :=
  fun p q r s => (h p q r s).trans (sum_congr rfl fun J k => TH_congr (e J (mem_range.1 k) _ p.1.2 _ q.1.2 _ r.1.2 _ s.1.2))
theorem Sch.get (Z : Sch X A m p q ix) (W : Row B C gi gk gp gq) {t : ℕ → ℕ → ℝ} (x : R5)
    (e : ∀ g j, t g j = if j < m (gk g) then x (gk g / 2) (p (gk g) j) (q (gk g) j) (gp g) (gq g) else 0) :
    ∀ J < 11, ∀ P < X.n, ∀ Q < A.n, ∀ R < B.n, ∀ S < C.n, Val J (X.l P) (A.l Q) (B.l R) (C.l S) → x J P Q R S = t (gi J R S) (ix J P Q) := by
  intro J hJ P hP Q hQ R hR S hS V
  --> J : ℕ;  hJ : J < 11;  P : ℕ;  hP : P < X.n;  Q : ℕ;  hQ : Q < A.n;  R : ℕ;  hR : R < B.n;  S : ℕ
  --> hS : S < C.n;  V : Val J (X.l P) (A.l Q) (B.l R) (C.l S)
  obtain ⟨a, b, c⟩ := (Z.a J hJ P hP Q hQ).neg_resolve_left V.1
  --> a : ix J P Q < m (2 * J + (X.l P + A.l Q) % 2);  b : p (2 * J + (X.l P + A.l Q) % 2) (ix J P Q) = P
  --> c : q (2 * J + (X.l P + A.l Q) % 2) (ix J P Q) = Q
  obtain ⟨d, f, g⟩ := (W J hJ R hR S hS).neg_resolve_left V.2.1
  --> d : gk (gi J R S) = 2 * J + (B.l R + C.l S) % 2;  f : gp (gi J R S) = R;  g : gq (gi J R S) = S
  rw [e, d, f, g, ← V.2.2, if_pos a, b, c]; congr 1; /-> ⊢ J = (2 * J + (X.l P + A.l Q) % 2) / 2 -/ omega
theorem Rep.store (h : Rep T x) (Z : Sch X A m p q ix) (W : Row B C gi gk gp gq) (t : ℕ → ℕ → ℝ)
    (e : ∀ g j, t g j = if j < m (gk g) then x (gk g / 2) (p (gk g) j) (q (gk g) j) (gp g) (gq g) else 0) :
    Rep T fun J P Q R S => t (gi J R S) (ix J P Q) := h.congr (Z.get W x e)
theorem Rep.add (h : Rep T x) (k : Rep U y) : Rep (T + U) fun J P Q R S => x J P Q R S + y J P Q R S := fun p q r s => by
  --> ⊢ (T + U) p q r s = ∑ J ∈ range 11, (fun J P Q R S => x J P Q R S + y J P Q R S) J ↑p.fst ↑q.fst ↑r.fst ↑s.fst * TH J (X.l ↑p.fst) (A.l ↑q.fst) (B.l ↑r.fst) (C.l ↑s.fst) ↑p.snd ↑q.snd ↑r.snd ↑s.snd
  simp only [Pi.add_apply, h p, k p, add_mul, sum_add_distrib]
theorem Rep.sub (h : Rep T x) (k : Rep U y) : Rep (T - U) fun J P Q R S => x J P Q R S - y J P Q R S := fun p q r s => by
  --> ⊢ (T - U) p q r s = ∑ J ∈ range 11, (fun J P Q R S => x J P Q R S - y J P Q R S) J ↑p.fst ↑q.fst ↑r.fst ↑s.fst * TH J (X.l ↑p.fst) (A.l ↑q.fst) (B.l ↑r.fst) (C.l ↑s.fst) ↑p.snd ↑q.snd ↑r.snd ↑s.snd
  simp only [Pi.sub_apply, h p, k p, sub_mul, sum_sub_distrib]
theorem Rep.smul (c : ℝ) (h : Rep T x) : Rep (c • T) fun J P Q R S => c * x J P Q R S := fun p q r s => by
  --> ⊢ (c • T) p q r s = ∑ J ∈ range 11, (fun J P Q R S => c * x J P Q R S) J ↑p.fst ↑q.fst ↑r.fst ↑s.fst * TH J (X.l ↑p.fst) (A.l ↑q.fst) (B.l ↑r.fst) (C.l ↑s.fst) ↑p.snd ↑q.snd ↑r.snd ↑s.snd
  simp only [Pi.smul_apply, h p, smul_eq_mul, mul_sum, mul_assoc]
theorem Rep.t (h : Rep T x) : Rep (opT T) fun J P Q R S => x J R S P Q := fun p q r s =>
  (h r s p q).trans (sum_congr rfl fun _ _ => by rw [TH_T])
theorem Rep.s (h : Rep T x) : Rep (opS T) fun J P Q R S => if (C.l R + B.l S + J) % 2 = 0 then x J P Q S R else -x J P Q S R := fun p q r s =>
  (h p q s r).trans (sum_congr rfl fun _ _ => by rw [TH_S]; dsimp only; /-> ⊢ x x✝¹ ↑p.fst ↑q.fst ↑s.fst ↑r.fst * ((if (C.l ↑r.fst + B.l ↑s.fst + x✝¹) % 2 = 0 then 1 else -1) * TH x✝¹ (X.l ↑p.fst) (A.l ↑q.fst) (C.l ↑r.fst) (B.l ↑s.fst) ↑p.snd ↑q.snd ↑r.snd ↑s.snd) = (if (C.l ↑r.fst + B.l ↑s.fst + x✝¹) % 2 = 0 then x x✝¹ ↑p.fst ↑q.fst ↑s.fst ↑r.fst else -x x✝¹ ↑p.fst ↑q.fst ↑s.fst ↑r.fst) * TH x✝¹ (X.l ↑p.fst) (A.l ↑q.fst) (C.l ↑r.fst) (B.l ↑s.fst) ↑p.snd ↑q.snd ↑r.snd ↑s.snd -/ split_ifs <;> ring)
theorem Rep.w (h : Rep T x) : Rep (opW T) fun J P Q R S => x J Q P S R := by
  refine Rep.congr (T := opW T) h.s.t.s.t fun J _ P _ Q _ R _ S _ V => ?_
  --> J : ℕ;  x✝⁴ : J < 11;  P : ℕ;  x✝³ : P < A.n;  Q : ℕ;  x✝² : Q < X.n;  R : ℕ;  x✝¹ : R < C.n;  S : ℕ
  --> x✝ : S < B.n;  V : Val J (A.l P) (X.l Q) (C.l R) (B.l S)
  --> ⊢ (if (A.l P + X.l Q + J) % 2 = 0 then if (C.l R + B.l S + J) % 2 = 0 then x J Q P S R else -x J Q P S R else -if (C.l R + B.l S + J) % 2 = 0 then x J Q P S R else -x J Q P S R) = x J Q P S R
  have := V.2.2
  --> this : (A.l P + X.l Q) % 2 = (C.l R + B.l S) % 2
  split_ifs <;> first | omega | simp
theorem Rep.ex (h : Rep T x) {sj} (Z : Six sj) (hX : X.Lt 19) (hA : A.Lt 6) (hB : B.Lt 6) (hC : C.Lt 6) : Rep (opX T) fun J P Q R S =>
    ∑ k ∈ range 11, if Tri (X.l P) (A.l R) k ∧ Tri (B.l Q) (C.l S) k then sj (X.l P) (B.l Q) (A.l R) (C.l S) J k * x k P R Q S else 0 := fun p q r s => by
  --> ⊢ opX T p q r s = ∑ J ∈ range 11, (fun J P Q R S => ∑ k ∈ range 11, if Tri (X.l P) (A.l R) k ∧ Tri (B.l Q) (C.l S) k then sj (X.l P) (B.l Q) (A.l R) (C.l S) J k * x k P R Q S else 0) J ↑p.fst ↑q.fst ↑r.fst ↑s.fst * TH J (X.l ↑p.fst) (B.l ↑q.fst) (A.l ↑r.fst) (C.l ↑s.fst) ↑p.snd ↑q.snd ↑r.snd ↑s.snd
  simp only [opX, h p, sum_mul]; rw [sum_comm]
  refine sum_congr rfl fun k hk => ?_
  --> k : ℕ;  hk : k ∈ range 11
  --> ⊢ x k ↑p.fst ↑r.fst ↑q.fst ↑s.fst * TH k (X.l ↑p.fst) (A.l ↑r.fst) (B.l ↑q.fst) (C.l ↑s.fst) ↑p.snd ↑r.snd ↑q.snd ↑s.snd = ∑ x_1 ∈ range 11, (if Tri (X.l ↑p.fst) (A.l ↑r.fst) k ∧ Tri (B.l ↑q.fst) (C.l ↑s.fst) k then sj (X.l ↑p.fst) (B.l ↑q.fst) (A.l ↑r.fst) (C.l ↑s.fst) x_1 k * x k ↑p.fst ↑r.fst ↑q.fst ↑s.fst else 0) * TH x_1 (X.l ↑p.fst) (B.l ↑q.fst) (A.l ↑r.fst) (C.l ↑s.fst) ↑p.snd ↑q.snd ↑r.snd ↑s.snd
  split_ifs with c; swap
  --> c : ¬(Tri (X.l ↑p.fst) (A.l ↑r.fst) k ∧ Tri (B.l ↑q.fst) (C.l ↑s.fst) k)
  --> ⊢ … = ∑ x ∈ range 11, 0 * TH x (X.l ↑p.fst) (B.l ↑q.fst) (A.l ↑r.fst) (C.l ↑s.fst) ↑p.snd ↑q.snd ↑r.snd ↑s.snd
  · rw [TH_zero fun V => c ⟨V.1, V.2.1⟩]; /-> ⊢ x k ↑p.fst ↑r.fst ↑q.fst ↑s.fst * 0 = … -/ simp
  --> c : Tri (X.l ↑p.fst) (A.l ↑r.fst) k ∧ Tri (B.l ↑q.fst) (C.l ↑s.fst) k  ⊢ … = ∑ x_1 ∈ range 11, … * …
  have e : δ ((X.l p.1 + A.l r.1) % 2) ((B.l q.1 + C.l s.1) % 2) = δ ((X.l p.1 + B.l q.1) % 2) ((A.l r.1 + C.l s.1) % 2) := if_congr (by omega) rfl rfl
  rw [TH, e, Z.1.recouple (hX.o p) (hB.o q) (hA.o r) (hC.o s), mul_sum, mul_sum]
  --> ⊢ ∑ i ∈ range 11, x k ↑p.fst ↑r.fst ↑q.fst ↑s.fst * (δ ((X.l ↑p.fst + B.l ↑q.fst) % 2) ((A.l ↑r.fst + C.l ↑s.fst) % 2) * (SJ (X.l ↑p.fst) (B.l ↑q.fst) (A.l ↑r.fst) (C.l ↑s.fst) i k * Th i (X.l ↑p.fst) (B.l ↑q.fst) (A.l ↑r.fst) (C.l ↑s.fst) ↑p.snd ↑q.snd ↑r.snd ↑s.snd)) = …
  refine sum_congr rfl fun J hJ => ?_
  --> J : ℕ;  hJ : J ∈ range 11
  --> ⊢ x k ↑p.fst ↑r.fst ↑q.fst ↑s.fst * (… * (SJ (X.l ↑p.fst) (B.l ↑q.fst) (A.l ↑r.fst) (C.l ↑s.fst) J k * Th J (X.l ↑p.fst) (B.l ↑q.fst) (A.l ↑r.fst) (C.l ↑s.fst) ↑p.snd ↑q.snd ↑r.snd ↑s.snd)) = sj (X.l ↑p.fst) (B.l ↑q.fst) (A.l ↑r.fst) (C.l ↑s.fst) J k * x k ↑p.fst ↑r.fst ↑q.fst ↑s.fst * TH J (X.l ↑p.fst) (B.l ↑q.fst) (A.l ↑r.fst) (C.l ↑s.fst) ↑p.snd ↑q.snd ↑r.snd ↑s.snd
  rw [TH_congr fun V => congrArg (· * x k p.1 r.1 q.1 s.1) (Z.2 _ (hX.o p) _ (hB.o q) _ (hA.o r) _ (hC.o s) J (mem_range.1 hJ) k (mem_range.1 hk) V c), TH]; /-> ⊢ … = SJ (X.l ↑p.fst) (B.l ↑q.fst) (A.l ↑r.fst) (C.l ↑s.fst) J k * x k ↑p.fst ↑r.fst ↑q.fst ↑s.fst * (δ ((X.l ↑p.fst + B.l ↑q.fst) % 2) ((A.l ↑r.fst + C.l ↑s.fst) % 2) * Th J (X.l ↑p.fst) (B.l ↑q.fst) (A.l ↑r.fst) (C.l ↑s.fst) ↑p.snd ↑q.snd ↑r.snd ↑s.snd) -/ ring
theorem Rep.mul {E : Fam} {U : T4 (Orb X) (Orb A) (Orb D) (Orb E)} (h : Rep T x) (k : Rep U y) (Z : Sch X A m p q ix) : Rep (mm T U) fun J P Q R S =>
    ∑ i ∈ range (m (2 * J + (B.l P + C.l Q) % 2)), x J (p (2 * J + (B.l P + C.l Q) % 2) i) (q (2 * J + (B.l P + C.l Q) % 2) i) P Q *
      y J (p (2 * J + (B.l P + C.l Q) % 2) i) (q (2 * J + (B.l P + C.l Q) % 2) i) R S := fun a b r s => by
  --> ⊢ mm T U a b r s = ∑ J ∈ range 11, (fun J P Q R S => ∑ i ∈ range (m (2 * J + (B.l P + C.l Q) % 2)), x J (p (2 * J + (B.l P + C.l Q) % 2) i) (q (2 * J + (B.l P + C.l Q) % 2) i) P Q * y J (p (2 * J + (B.l P + C.l Q) % 2) i) (q (2 * J + (B.l P + C.l Q) % 2) i) R S) J ↑a.fst ↑b.fst ↑r.fst ↑s.fst * TH J (B.l ↑a.fst) (C.l ↑b.fst) (D.l ↑r.fst) (E.l ↑s.fst) ↑a.snd ↑b.snd ↑r.snd ↑s.snd
  trans ∑ K : Fin X.n, ∑ L : Fin A.n, ∑ J ∈ range 11, ∑ I ∈ range 11, x J K L a.1 b.1 * y I K L r.1 s.1 * ∑ i : M (X.l K), ∑ j : M (A.l L),
    TH J (X.l K) (A.l L) (B.l a.1) (C.l b.1) i j a.2 b.2 * TH I (X.l K) (A.l L) (D.l r.1) (E.l s.1) i j r.2 s.2
  --> ⊢ mm T U a b r s = ∑ K, ∑ L, ∑ J ∈ range 11, ∑ I ∈ range 11, x J ↑K ↑L ↑a.fst ↑b.fst * y I ↑K ↑L ↑r.fst ↑s.fst * ∑ i, ∑ j, TH J (X.l ↑K) (A.l ↑L) (B.l ↑a.fst) (C.l ↑b.fst) ↑i ↑j ↑a.snd ↑b.snd * TH I (X.l ↑K) (A.l ↑L) (D.l ↑r.fst) (E.l ↑s.fst) ↑i ↑j ↑r.snd ↑s.snd
  · simp only [mm, Fintype.sum_sigma]
    --> ⊢ ∑ x, ∑ y, ∑ x_1, ∑ y_1, T ⟨x, y⟩ ⟨x_1, y_1⟩ a b * U ⟨x, y⟩ ⟨x_1, y_1⟩ r s = …
    refine sum_congr rfl fun K _ => ?_
    --> K : Fin X.n;  x✝ : K ∈ univ  ⊢ ∑ y, ∑ x, ∑ y_1, T ⟨K, y⟩ ⟨x, y_1⟩ a b * U ⟨K, y⟩ ⟨x, y_1⟩ r s = …
    rw [sum_comm]
    --> ⊢ ∑ y, ∑ x, ∑ y_1, T ⟨K, x⟩ ⟨y, y_1⟩ a b * U ⟨K, x⟩ ⟨y, y_1⟩ r s = …
    refine sum_congr rfl fun L _ => ?_
    --> L : Fin A.n;  x✝ : L ∈ univ  ⊢ ∑ x, ∑ y, T ⟨K, x⟩ ⟨L, y⟩ a b * U ⟨K, x⟩ ⟨L, y⟩ r s = …
    simp only [h _, k _, sum_range]; einsum
  --> ⊢ ∑ K, ∑ L, ∑ J ∈ range 11, ∑ I ∈ range 11, x J ↑K ↑L ↑a.fst ↑b.fst * y I ↑K ↑L ↑r.fst ↑s.fst * ∑ i, ∑ j, TH J (X.l ↑K) (A.l ↑L) (B.l ↑a.fst) (C.l ↑b.fst) ↑i ↑j ↑a.snd ↑b.snd * TH I (X.l ↑K) (A.l ↑L) (D.l ↑r.fst) (E.l ↑s.fst) ↑i ↑j ↑r.snd ↑s.snd = …
  rw [sum_congr rfl fun _ _ => sum_comm, sum_comm]
  --> ⊢ ∑ y_1 ∈ range 11, ∑ x_1, ∑ x_2, ∑ I ∈ range 11, x y_1 ↑x_1 ↑x_2 ↑a.fst ↑b.fst * y I ↑x_1 ↑x_2 ↑r.fst ↑s.fst * ∑ i, ∑ j, TH y_1 (X.l ↑x_1) (A.l ↑x_2) (B.l ↑a.fst) (C.l ↑b.fst) ↑i ↑j ↑a.snd ↑b.snd * TH I (X.l ↑x_1) (A.l ↑x_2) (D.l ↑r.fst) (E.l ↑s.fst) ↑i ↑j ↑r.snd ↑s.snd = …
  refine sum_congr rfl fun J hJ => ?_
  --> J : ℕ;  hJ : J ∈ range 11
  --> ⊢ ∑ x_1, ∑ x_2, ∑ I ∈ range 11, x J ↑x_1 ↑x_2 ↑a.fst ↑b.fst * y I ↑x_1 ↑x_2 ↑r.fst ↑s.fst * ∑ i, ∑ j, TH J (X.l ↑x_1) (A.l ↑x_2) (B.l ↑a.fst) (C.l ↑b.fst) ↑i ↑j ↑a.snd ↑b.snd * … = …
  have := mem_range.1 hJ
  --> this : J < 11
  dsimp only
  --> ⊢ … = (∑ i ∈ range (m (2 * J + (B.l ↑a.fst + C.l ↑b.fst) % 2)), x J (p (2 * J + (B.l ↑a.fst + C.l ↑b.fst) % 2) i) (q (2 * J + (B.l ↑a.fst + C.l ↑b.fst) % 2) i) ↑a.fst ↑b.fst * y J (p (2 * J + (B.l ↑a.fst + C.l ↑b.fst) % 2) i) (q (2 * J + (B.l ↑a.fst + C.l ↑b.fst) % 2) i) ↑r.fst ↑s.fst) * …
  rw [Z.sum (by omega) fun K L => x J K L a.1 b.1 * y J K L r.1 s.1, sum_range, sum_mul]
  --> ⊢ … = ∑ i, (∑ Q ∈ range A.n, if Tri (X.l ↑i) (A.l Q) (… / 2) ∧ (X.l ↑i + A.l Q) % 2 = … % 2 then x J (↑i) Q ↑a.fst ↑b.fst * y J (↑i) Q ↑r.fst ↑s.fst else 0) * …
  refine sum_congr rfl fun K _ => ?_
  --> K : Fin X.n;  x✝ : K ∈ univ
  --> ⊢ ∑ x_1, ∑ I ∈ range 11, x J ↑K ↑x_1 ↑a.fst ↑b.fst * y I ↑K ↑x_1 ↑r.fst ↑s.fst * ∑ i, ∑ j, TH J (X.l ↑K) (A.l ↑x_1) (B.l ↑a.fst) (C.l ↑b.fst) ↑i ↑j ↑a.snd ↑b.snd * TH I (X.l ↑K) (A.l ↑x_1) (D.l ↑r.fst) (E.l ↑s.fst) ↑i ↑j ↑r.snd ↑s.snd = (∑ Q ∈ range A.n, if Tri (X.l ↑K) (A.l Q) … ∧ (X.l ↑K + A.l Q) % 2 = … then x J (↑K) Q ↑a.fst ↑b.fst * y J (↑K) Q ↑r.fst ↑s.fst else 0) * …
  rw [sum_range, sum_mul]
  --> ⊢ … = ∑ i, (if Tri (X.l ↑K) (A.l ↑i) … ∧ (X.l ↑K + A.l ↑i) % 2 = … then x J ↑K ↑i ↑a.fst ↑b.fst * y J ↑K ↑i ↑r.fst ↑s.fst else 0) * …
  refine sum_congr rfl fun L _ => ?_
  --> L : Fin A.n;  x✝ : L ∈ univ
  --> ⊢ ∑ I ∈ range 11, x J ↑K ↑L ↑a.fst ↑b.fst * y I ↑K ↑L ↑r.fst ↑s.fst * ∑ i, ∑ j, TH J (X.l ↑K) (A.l ↑L) (B.l ↑a.fst) (C.l ↑b.fst) ↑i ↑j ↑a.snd ↑b.snd * TH I (X.l ↑K) (A.l ↑L) (D.l ↑r.fst) (E.l ↑s.fst) ↑i ↑j ↑r.snd ↑s.snd = (if Tri (X.l ↑K) (A.l ↑L) … ∧ (X.l ↑K + A.l ↑L) % 2 = … then x J ↑K ↑L ↑a.fst ↑b.fst * y J ↑K ↑L ↑r.fst ↑s.fst else 0) * …
  simp only [TH_mm Z.ok (Z.x _ K.2) (Z.y _ L.2)]
  rw [sum_eq_single_of_mem J hJ fun I _ h => by simp [δ_ne h], show (2 * J + (B.l a.1 + C.l b.1) % 2) / 2 = J by omega,
    show (2 * J + (B.l a.1 + C.l b.1) % 2) % 2 = (B.l a.1 + C.l b.1) % 2 by omega]
  --> ⊢ … * ((δ J J * if Tri (X.l ↑K) (A.l ↑L) J ∧ (X.l ↑K + A.l ↑L) % 2 = (B.l ↑a.fst + C.l ↑b.fst) % 2 then 1 else 0) * …) = (if Tri (X.l ↑K) (A.l ↑L) J ∧ (X.l ↑K + A.l ↑L) % 2 = (B.l ↑a.fst + C.l ↑b.fst) % 2 then x J ↑K ↑L ↑a.fst ↑b.fst * y J ↑K ↑L ↑r.fst ↑s.fst else 0) * TH J (B.l ↑a.fst) (C.l ↑b.fst) (D.l ↑r.fst) (E.l ↑s.fst) ↑a.snd ↑b.snd ↑r.snd ↑s.snd
  split_ifs <;> simp
theorem Rep.lg {w : T2 (Orb X) (Orb D)} (k : Rep2 w u) (h : Rep T x) : Rep (leg w T) fun J P Q R S =>
    ∑ K ∈ range X.n, if X.l K = D.l P then u K P * x J K Q R S else 0 := fun a b r s => by
  --> ⊢ leg w T a b r s = ∑ J ∈ range 11, (fun J P Q R S => ∑ K ∈ range X.n, if X.l K = D.l P then u K P * x J K Q R S else 0) J ↑a.fst ↑b.fst ↑r.fst ↑s.fst * TH J (D.l ↑a.fst) (A.l ↑b.fst) (B.l ↑r.fst) (C.l ↑s.fst) ↑a.snd ↑b.snd ↑r.snd ↑s.snd
  simp only [leg, k _, h _, mul_sum]; rw [sum_comm]
  refine sum_congr rfl fun J _ => ?_
  --> J : ℕ;  x✝ : J ∈ range 11
  --> ⊢ ∑ x_1, δ (X.l ↑x_1.fst) (D.l ↑a.fst) * δ ↑x_1.snd ↑a.snd * u ↑x_1.fst ↑a.fst * (x J ↑x_1.fst ↑b.fst ↑r.fst ↑s.fst * TH J (X.l ↑x_1.fst) (A.l ↑b.fst) (B.l ↑r.fst) (C.l ↑s.fst) ↑x_1.snd ↑b.snd ↑r.snd ↑s.snd) = (∑ K ∈ range X.n, if X.l K = D.l ↑a.fst then u K ↑a.fst * x J K ↑b.fst ↑r.fst ↑s.fst else 0) * …
  have := orb_sum X a.2 fun K l i => u K a.1 * (x J K b.1 r.1 s.1 * TH J l (A.l b.1) (B.l r.1) (C.l s.1) i b.2 r.2 s.2)
  --> this : ∑ k, δ (X.l ↑k.fst) (D.l ↑a.fst) * δ ↑k.snd ↑a.snd * (u ↑k.fst ↑a.fst * (x J ↑k.fst ↑b.fst ↑r.fst ↑s.fst * TH J (X.l ↑k.fst) (A.l ↑b.fst) (B.l ↑r.fst) (C.l ↑s.fst) ↑k.snd ↑b.snd ↑r.snd ↑s.snd)) = ∑ K ∈ range X.n, if X.l K = D.l ↑a.fst then u K ↑a.fst * (x J K ↑b.fst ↑r.fst ↑s.fst * TH J (D.l ↑a.fst) (A.l ↑b.fst) (B.l ↑r.fst) (C.l ↑s.fst) ↑a.snd ↑b.snd ↑r.snd ↑s.snd) else 0
  simp only [mul_assoc, sum_mul, ite_mul, zero_mul] at this ⊢; /-> this : ∑ x_1, δ (X.l ↑x_1.fst) (D.l ↑a.fst) * (δ ↑x_1.snd ↑a.snd * (u ↑x_1.fst ↑a.fst * (x J ↑x_1.fst ↑b.fst ↑r.fst ↑s.fst * TH J (X.l ↑x_1.fst) (A.l ↑b.fst) (B.l ↑r.fst) (C.l ↑s.fst) ↑x_1.snd ↑b.snd ↑r.snd ↑s.snd))) = …  ⊢ ∑ x_1, δ (X.l ↑x_1.fst) (D.l ↑a.fst) * (δ ↑x_1.snd ↑a.snd * (u ↑x_1.fst ↑a.fst * …)) = ∑ x_1 ∈ range X.n, if X.l x_1 = D.l ↑a.fst then u x_1 ↑a.fst * (x J x_1 ↑b.fst ↑r.fst ↑s.fst * …) else 0 -/ exact this
end
theorem Rep.sq {T : T4 (Orb X) (Orb A) (Orb B) (Orb C)} (h : Rep T x) (Z : Sch X A m p q ix) {m' p' q' ix'} (Z' : Sch B C m' p' q' ix') (W : Row B C gi gk gp gq) (t : ℕ → ℕ → ℝ) (y : R5)
    (e1 : ∀ J P Q R S, y J P Q R S = if ix' J P Q ≤ ix' J R S then ∑ i ∈ range (m (2 * J + (B.l P + C.l Q) % 2)), x J (p (2 * J + (B.l P + C.l Q) % 2) i) (q (2 * J + (B.l P + C.l Q) % 2) i) P Q *
      x J (p (2 * J + (B.l P + C.l Q) % 2) i) (q (2 * J + (B.l P + C.l Q) % 2) i) R S else 0)
    (e : ∀ g j, t g j = if j < m' (gk g) then y (gk g / 2) (p' (gk g) j) (q' (gk g) j) (gp g) (gq g) else 0) :
    Rep (mm T T) fun J P Q R S => if ix' J P Q ≤ ix' J R S then t (gi J R S) (ix' J P Q) else t (gi J P Q) (ix' J R S) :=
  (h.mul h Z).congr fun J hJ P hP Q hQ R hR S hS V => by
    --> ⊢ ∑ i ∈ range (m (2 * J + (B.l P + C.l Q) % 2)), x J (p (2 * J + (B.l P + C.l Q) % 2) i) (q (2 * J + (B.l P + C.l Q) % 2) i) P Q * x J (p (2 * J + (B.l P + C.l Q) % 2) i) (q (2 * J + (B.l P + C.l Q) % 2) i) R S = if ix' J P Q ≤ ix' J R S then t (gi J R S) (ix' J P Q) else t (gi J P Q) (ix' J R S)
    rw [← Z'.get W y e J hJ P hP Q hQ R hR S hS V, ← Z'.get W y e J hJ R hR S hS P hP Q hQ ⟨V.2.1, V.1, V.2.2.symm⟩, e1, e1]
    split_ifs
    --> h✝ : ix' J P Q ≤ ix' J R S
    --> ⊢ … = ∑ i ∈ range (m (2 * J + (B.l P + C.l Q) % 2)), x J (p (2 * J + (B.l P + C.l Q) % 2) i) (q (2 * J + (B.l P + C.l Q) % 2) i) P Q * x J (p (2 * J + (B.l P + C.l Q) % 2) i) (q (2 * J + (B.l P + C.l Q) % 2) i) R S
    · rfl
    --> h✝¹ : ¬ix' J P Q ≤ ix' J R S;  h✝ : ix' J R S ≤ ix' J P Q
    --> ⊢ … = ∑ i ∈ range (m (2 * J + (B.l R + C.l S) % 2)), x J (p (2 * J + (B.l R + C.l S) % 2) i) (q (2 * J + (B.l R + C.l S) % 2) i) R S * x J (p (2 * J + (B.l R + C.l S) % 2) i) (q (2 * J + (B.l R + C.l S) % 2) i) P Q
    · rw [V.2.2]; /-> ⊢ ∑ i ∈ …, … * x J (p (2 * J + (B.l R + C.l S) % 2) i) (q (2 * J + (B.l R + C.l S) % 2) i) R S = ∑ i ∈ range (m (2 * J + (B.l R + C.l S) % 2)), x J (p (2 * J + (B.l R + C.l S) % 2) i) (q (2 * J + (B.l R + C.l S) % 2) i) R S * x J (p (2 * J + (B.l R + C.l S) % 2) i) (q (2 * J + (B.l R + C.l S) % 2) i) P Q -/ exact sum_congr rfl fun _ _ => mul_comm _ _
    --> h✝¹ : ¬ix' J P Q ≤ ix' J R S;  h✝ : ¬ix' J R S ≤ ix' J P Q
    --> ⊢ ∑ i ∈ range (m (2 * J + (B.l P + C.l Q) % 2)), x J (p (2 * J + (B.l P + C.l Q) % 2) i) (q (2 * J + (B.l P + C.l Q) % 2) i) P Q * x J (p (2 * J + (B.l P + C.l Q) % 2) i) (q (2 * J + (B.l P + C.l Q) % 2) i) R S = 0
    · omega
theorem Rep.kr {a : T2 (Orb X) (Orb B)} {b : T2 (Orb A) (Orb C)} (h : Rep2 a u) (k : Rep2 b v) (ok : Ok) (hB : B.Lt 6) (hC : C.Lt 6) :
    Rep (kron a b) fun J P Q R S => if X.l P = B.l R ∧ A.l Q = C.l S then u P R * v Q S else 0 := fun p q r s => by
  --> ⊢ kron a b p q r s = ∑ J ∈ range 11, (fun J P Q R S => if X.l P = B.l R ∧ A.l Q = C.l S then u P R * v Q S else 0) J ↑p.fst ↑q.fst ↑r.fst ↑s.fst * TH J (X.l ↑p.fst) (A.l ↑q.fst) (B.l ↑r.fst) (C.l ↑s.fst) ↑p.snd ↑q.snd ↑r.snd ↑s.snd
  have K (a b d e) (i : M a) (j : M b) (r : M d) (s : M e) (hd : d < 6) (he : e < 6) (x y : ℝ) : δ a d * δ (i : ℕ) r * x * (δ b e * δ (j : ℕ) s * y) =
      ∑ J ∈ range 11, (if a = d ∧ b = e then x * y else 0) * TH J a b d e i j r s := by
    by_cases h : a = d; swap; /-> h : ¬a = d -/ simp [h, δ_ne h]
    --> h : a = d
    by_cases k : b = e; swap; /-> k : ¬b = e -/ simp [k, δ_ne k]
    --> k : b = e
    subst h k
    --> h : Rep2 a✝ u;  k : Rep2 b✝ v;  r : M a;  hd : a < 6;  s : M b;  he : b < 6
    --> ⊢ δ a a * δ ↑i ↑r * x * (δ b b * δ ↑j ↑s * y) = ∑ J ∈ range 11, (if a = a ∧ b = b then x * y else 0) * TH J a b a b ↑i ↑j ↑r ↑s
    simp only [TH, δ_self, one_mul, ← mul_sum, and_self, if_true]; rw [ok.compl (by omega) he (by omega), δ_val, δ_val]; /-> ⊢ δ i r * x * (δ j s * y) = x * y * (δ i r * δ j s) -/ ring
  rw [kron, h, k]; /-> ⊢ δ (X.l ↑p.fst) (B.l ↑r.fst) * δ ↑p.snd ↑r.snd * u ↑p.fst ↑r.fst * (δ (A.l ↑q.fst) (C.l ↑s.fst) * δ ↑q.snd ↑s.snd * v ↑q.fst ↑s.fst) = … -/ exact K _ _ _ _ _ _ _ _ (hB.o r) (hC.o s) _ _
theorem Rep.tr {T : T4 (Orb X) (Orb A) (Orb B) (Orb A)} (h : Rep T x) (ok : Ok) (hX : X.Lt 19) (hA : A.Lt 6) : Rep2 (tr13 T) fun P R =>
    ∑ Q ∈ range A.n, ∑ J ∈ range 11, if Tri (X.l P) (A.l Q) J then ((2 * J + 1 : ℕ) : ℝ) / (2 * X.l P + 1 : ℕ) * x J P Q R Q else 0 := fun p r => by
  --> ⊢ tr13 T p r = δ (X.l ↑p.fst) (B.l ↑r.fst) * δ ↑p.snd ↑r.snd * (fun P R => ∑ Q ∈ range A.n, ∑ J ∈ range 11, if Tri (X.l P) (A.l Q) J then ↑(2 * J + 1) / ↑(2 * X.l P + 1) * x J P Q R Q else 0) ↑p.fst ↑r.fst
  simp only [tr13, Fintype.sum_sigma, h _]; rw [sum_range, mul_sum]
  --> ⊢ ∑ x_1, ∑ x_2, ∑ x_3 ∈ range 11, x x_3 ↑p.fst ↑x_1 ↑r.fst ↑x_1 * TH x_3 (X.l ↑p.fst) (A.l ↑x_1) (B.l ↑r.fst) (A.l ↑x_1) ↑p.snd ↑x_2 ↑r.snd ↑x_2 = ∑ i, … * ∑ J ∈ range 11, if Tri (X.l ↑p.fst) (A.l ↑i) J then ↑(2 * J + 1) / ↑(2 * X.l ↑p.fst + 1) * x J ↑p.fst ↑i ↑r.fst ↑i else 0
  refine sum_congr rfl fun Q _ => ?_
  --> Q : Fin A.n;  x✝ : Q ∈ univ
  --> ⊢ ∑ x_1, ∑ x_2 ∈ range 11, x x_2 ↑p.fst ↑Q ↑r.fst ↑Q * TH x_2 (X.l ↑p.fst) (A.l ↑Q) (B.l ↑r.fst) (A.l ↑Q) ↑p.snd ↑x_1 ↑r.snd ↑x_1 = … * ∑ J ∈ range 11, if Tri (X.l ↑p.fst) (A.l ↑Q) J then … * x J ↑p.fst ↑Q ↑r.fst ↑Q else 0
  rw [sum_comm, mul_sum]
  --> ⊢ ∑ y ∈ range 11, ∑ x_1, x y ↑p.fst ↑Q ↑r.fst ↑Q * TH y (X.l ↑p.fst) (A.l ↑Q) (B.l ↑r.fst) (A.l ↑Q) ↑p.snd ↑x_1 ↑r.snd ↑x_1 = ∑ i ∈ range 11, … * if Tri (X.l ↑p.fst) (A.l ↑Q) i then ↑(2 * i + 1) / ↑(2 * X.l ↑p.fst + 1) * x i ↑p.fst ↑Q ↑r.fst ↑Q else 0
  refine sum_congr rfl fun J _ => ?_
  --> J : ℕ;  x✝ : J ∈ range 11
  --> ⊢ ∑ x_1, x J ↑p.fst ↑Q ↑r.fst ↑Q * TH J (X.l ↑p.fst) (A.l ↑Q) (B.l ↑r.fst) (A.l ↑Q) ↑p.snd ↑x_1 ↑r.snd ↑x_1 = … * if Tri (X.l ↑p.fst) (A.l ↑Q) J then ↑(2 * J + 1) / ↑(2 * X.l ↑p.fst + 1) * x J ↑p.fst ↑Q ↑r.fst ↑Q else 0
  rw [← mul_sum, TH_tr ok (hX.o p) (hA _ Q.2)]; /-> ⊢ x J ↑p.fst ↑Q ↑r.fst ↑Q * (… * if Tri (X.l ↑p.fst) (A.l ↑Q) J then … else 0) = δ (X.l ↑p.fst) (B.l ↑r.fst) * δ ↑p.snd ↑r.snd * if Tri (X.l ↑p.fst) (A.l ↑Q) J then ↑(2 * J + 1) / ↑(2 * X.l ↑p.fst + 1) * x J ↑p.fst ↑Q ↑r.fst ↑Q else 0 -/ split_ifs <;> ring
theorem ct_eq {α β γ ε : Type} [Fintype α] [Fintype β] [Fintype γ] [Fintype ε] (v : T2 α β) (A : T4 α β γ ε) : ct v A = tr13 (opW (leg v (opX A))) := by
  ext r s; simp only [ct, tr13, opW, leg, opX]; /-> r : γ;  s : ε  ⊢ ∑ p, ∑ q, v p q * A p q r s = ∑ q, ∑ k, v k q * A k q r s -/ exact sum_comm

section
variable {a b : T2 (Orb X) (Orb A)}
theorem Rep2.congr (h : Rep2 a u) (e : ∀ P < X.n, ∀ Q < A.n, X.l P = A.l Q → u P Q = v P Q) : Rep2 a v := fun p q => by
  --> ⊢ a p q = δ (X.l ↑p.fst) (A.l ↑q.fst) * δ ↑p.snd ↑q.snd * v ↑p.fst ↑q.fst
  rw [h]; by_cases k : X.l p.1 = A.l q.1
  --> k : X.l ↑p.fst = A.l ↑q.fst
  --> ⊢ … * u ↑p.fst ↑q.fst = δ (X.l ↑p.fst) (A.l ↑q.fst) * δ ↑p.snd ↑q.snd * v ↑p.fst ↑q.fst
  · rw [e _ p.1.2 _ q.1.2 k]
  --> k : ¬X.l ↑p.fst = A.l ↑q.fst
  --> ⊢ … * u ↑p.fst ↑q.fst = δ (X.l ↑p.fst) (A.l ↑q.fst) * δ ↑p.snd ↑q.snd * v ↑p.fst ↑q.fst
  · simp [δ_ne k]
theorem Rep2.store (h : Rep2 a u) (v : ℕ → ℕ → ℝ) (e : ∀ P Q, v P Q = if X.l P = A.l Q then u P Q else 0) : Rep2 a v :=
  h.congr fun P _ Q _ k => by rw [e, if_pos k]
theorem Rep2.of (h : Rep2 a u) (e : b = a) : Rep2 b u := e ▸ h
theorem Rep2.add (h : Rep2 a u) (k : Rep2 b v) : Rep2 (a + b) fun P Q => u P Q + v P Q := fun p q => by simp only [Pi.add_apply, h p, k p]; /-> ⊢ δ (X.l ↑p.fst) (A.l ↑q.fst) * δ ↑p.snd ↑q.snd * u ↑p.fst ↑q.fst + δ (X.l ↑p.fst) (A.l ↑q.fst) * δ ↑p.snd ↑q.snd * v ↑p.fst ↑q.fst = δ (X.l ↑p.fst) (A.l ↑q.fst) * δ ↑p.snd ↑q.snd * (u ↑p.fst ↑q.fst + v ↑p.fst ↑q.fst) -/ ring
theorem Rep2.sub (h : Rep2 a u) (k : Rep2 b v) : Rep2 (a - b) fun P Q => u P Q - v P Q := fun p q => by simp only [Pi.sub_apply, h p, k p]; /-> ⊢ δ (X.l ↑p.fst) (A.l ↑q.fst) * δ ↑p.snd ↑q.snd * u ↑p.fst ↑q.fst - δ (X.l ↑p.fst) (A.l ↑q.fst) * δ ↑p.snd ↑q.snd * v ↑p.fst ↑q.fst = δ (X.l ↑p.fst) (A.l ↑q.fst) * δ ↑p.snd ↑q.snd * (u ↑p.fst ↑q.fst - v ↑p.fst ↑q.fst) -/ ring
theorem Rep2.smul (c : ℝ) (h : Rep2 a u) : Rep2 (c • a) fun P Q => c * u P Q := fun p q => by simp only [Pi.smul_apply, h p, smul_eq_mul]; /-> ⊢ c * (δ (X.l ↑p.fst) (A.l ↑q.fst) * δ ↑p.snd ↑q.snd * u ↑p.fst ↑q.fst) = δ (X.l ↑p.fst) (A.l ↑q.fst) * δ ↑p.snd ↑q.snd * (c * u ↑p.fst ↑q.fst) -/ ring
def tp {α β : Type} (a : T2 α β) : T2 β α := fun p q => a q p
theorem Rep2.t (h : Rep2 a u) : Rep2 (tp a) fun P Q => u Q P := fun p q => by rw [tp, h, δ_comm (X.l _), δ_comm (q.2 : ℕ)]
theorem Rep2.mul {b : T2 (Orb X) (Orb B)} (h : Rep2 a u) (k : Rep2 b v) : Rep2 (mm2 a b) fun P Q => ∑ K ∈ range X.n, if X.l K = A.l P then u K P * v K Q else 0 := fun p q => by
  --> ⊢ mm2 a b p q = δ (A.l ↑p.fst) (B.l ↑q.fst) * δ ↑p.snd ↑q.snd * (fun P Q => ∑ K ∈ range X.n, if X.l K = A.l P then u K P * v K Q else 0) ↑p.fst ↑q.fst
  have := orb_sum X p.2 fun K l i => u K p.1 * (δ l (B.l q.1) * δ i q.2 * v K q.1)
  --> this : ∑ k, δ (X.l ↑k.fst) (A.l ↑p.fst) * δ ↑k.snd ↑p.snd * (u ↑k.fst ↑p.fst * (δ (X.l ↑k.fst) (B.l ↑q.fst) * δ ↑k.snd ↑q.snd * v ↑k.fst ↑q.fst)) = ∑ K ∈ range X.n, if X.l K = A.l ↑p.fst then u K ↑p.fst * (δ (A.l ↑p.fst) (B.l ↑q.fst) * δ ↑p.snd ↑q.snd * v K ↑q.fst) else 0
  simp only [mm2, h _, k _, mul_assoc] at this ⊢
  --> this : ∑ x, δ (X.l ↑x.fst) (A.l ↑p.fst) * (δ ↑x.snd ↑p.snd * (u ↑x.fst ↑p.fst * (δ (X.l ↑x.fst) (B.l ↑q.fst) * (δ ↑x.snd ↑q.snd * v ↑x.fst ↑q.fst)))) = ∑ x ∈ range X.n, if X.l x = A.l ↑p.fst then u x ↑p.fst * (δ (A.l ↑p.fst) (B.l ↑q.fst) * (δ ↑p.snd ↑q.snd * v x ↑q.fst)) else 0
  --> ⊢ ∑ x, δ (X.l ↑x.fst) (A.l ↑p.fst) * (δ ↑x.snd ↑p.snd * (u ↑x.fst ↑p.fst * (δ (X.l ↑x.fst) (B.l ↑q.fst) * (δ ↑x.snd ↑q.snd * v ↑x.fst ↑q.fst)))) = δ (A.l ↑p.fst) (B.l ↑q.fst) * (δ ↑p.snd ↑q.snd * ∑ K ∈ range X.n, if X.l K = A.l ↑p.fst then u K ↑p.fst * v K ↑q.fst else 0)
  rw [this, mul_sum, mul_sum]; /-> ⊢ (∑ x ∈ range X.n, if X.l x = A.l ↑p.fst then u x ↑p.fst * (δ (A.l ↑p.fst) (B.l ↑q.fst) * (δ ↑p.snd ↑q.snd * v x ↑q.fst)) else 0) = ∑ i ∈ range X.n, δ (A.l ↑p.fst) (B.l ↑q.fst) * (δ ↑p.snd ↑q.snd * if X.l i = A.l ↑p.fst then u i ↑p.fst * v i ↑q.fst else 0) -/ exact sum_congr rfl fun _ _ => by split_ifs <;> ring
theorem orb_δ (p q : Orb A) : δ p q = δ (A.l p.1) (A.l q.1) * δ (p.2 : ℕ) q.2 * δ (p.1 : ℕ) q.1 := by
  obtain ⟨P, i⟩ := p; obtain ⟨Q, j⟩ := q
  --> P : Fin A.n;  i : M (A.l ↑P);  Q : Fin A.n;  j : M (A.l ↑Q)
  --> ⊢ δ ⟨P, i⟩ ⟨Q, j⟩ = δ (A.l ↑⟨P, i⟩.fst) (A.l ↑⟨Q, j⟩.fst) * δ ↑⟨P, i⟩.snd ↑⟨Q, j⟩.snd * δ ↑⟨P, i⟩.fst ↑⟨Q, j⟩.fst
  by_cases h : P = Q
  --> h : P = Q
  · subst h; /-> j : M (A.l ↑P)  ⊢ δ ⟨P, i⟩ ⟨P, j⟩ = δ (A.l ↑⟨P, i⟩.fst) (A.l ↑⟨P, j⟩.fst) * δ ↑⟨P, i⟩.snd ↑⟨P, j⟩.snd * δ ↑⟨P, i⟩.fst ↑⟨P, j⟩.fst -/ simp [δ, Fin.val_inj]
  --> h : ¬P = Q
  · simp [δ, h, Fin.val_inj]
theorem Rep2.one (A : Fam) : Rep2 (δ : T2 (Orb A) (Orb A)) fun P Q => if P = Q then 1 else 0 := orb_δ
theorem Rep2.dg (A : Fam) (d : ℕ → ℝ) : Rep2 (diag fun p : Orb A => d p.1) fun P Q => if P = Q then d P else 0 := fun p q => by
  --> ⊢ diag (fun p => d ↑p.fst) p q = δ (A.l ↑p.fst) (A.l ↑q.fst) * δ ↑p.snd ↑q.snd * (fun P Q => if P = Q then d P else 0) ↑p.fst ↑q.fst
  rw [diag, orb_δ, mul_assoc]; congr 1; /-> ⊢ δ ↑p.fst ↑q.fst * d ↑p.fst = (fun P Q => if P = Q then d P else 0) ↑p.fst ↑q.fst -/ simp [δ]
theorem Rep2.tr {a : T2 (Orb A) (Orb A)} (h : Rep2 a u) : trc a = ∑ P ∈ range A.n, ((2 * A.l P + 1 : ℕ) : ℝ) * u P P := by
  simp [trc, Fintype.sum_sigma, h _, sum_range]
end
def Psd (n : ℕ) (m : ℕ → ℕ → ℝ) : Prop := … (left out)
theorem Psd.lift {ι : Type} [Fintype ι] {n} (h : Psd n u) (b : ℕ → ι → ℝ) (x : ι → ℝ) :
    0 ≤ ∑ p, ∑ q, x p * x q * ∑ i ∈ range n, b i p * ∑ j ∈ range n, b j q * u i j := by
  refine (h fun i => ∑ p, b i p * x p).trans_eq ?_
  --> ⊢ ∑ i ∈ range n, ∑ j ∈ range n, (∑ p, b i p * x p) * u i j * ∑ p, b j p * x p = …
  simp only [sum_range]; /-> ⊢ ∑ i, ∑ i_1, (∑ p, b (↑i) p * x p) * u ↑i ↑i_1 * ∑ p, b (↑i_1) p * x p = ∑ x_1, ∑ x_2, x x_1 * x x_2 * ∑ i, b (↑i) x_1 * ∑ i_1, b (↑i_1) x_2 * u ↑i ↑i_1 -/ einsum
theorem Rep2.psd {a : T2 (Orb A) (Orb A)} (h : Rep2 a u) (hA : A.Lt 19) (k : Psd A.n fun P Q => if A.l P = A.l Q then u P Q else 0) : PSD2 a := fun x => by
  --> ⊢ 0 ≤ qf1 a x x
  refine (sum_nonneg (s := range 37) fun m _ => k.lift (fun i (p : Orb A) => if i = p.1 then δ m p.2 else 0) x).trans_eq ?_
  --> ⊢ (∑ i ∈ range 37, ∑ p, ∑ q, x p * x q * ∑ i_1 ∈ range A.n, (if i_1 = ↑p.fst then δ i ↑p.snd else 0) * ∑ j ∈ range A.n, (if j = ↑q.fst then δ i ↑q.snd else 0) * if A.l i_1 = A.l j then u i_1 j else 0) = qf1 a x x
  rw [sum_comm]; refine sum_congr rfl fun p _ => ?_
  --> p : Orb A;  x✝ : p ∈ univ
  --> ⊢ (∑ x_1 ∈ range 37, ∑ q, x p * x q * ∑ i ∈ range A.n, (if i = ↑p.fst then δ x_1 ↑p.snd else 0) * ∑ j ∈ range A.n, (if j = ↑q.fst then δ x_1 ↑q.snd else 0) * if A.l i = A.l j then u i j else 0) = ∑ q, x p * x q * a p q
  rw [sum_comm]; refine sum_congr rfl fun q _ => ?_
  --> q : Orb A;  x✝ : q ∈ univ  ⊢ (∑ x_1 ∈ range 37, …) = x p * x q * a p q
  rw [← mul_sum, h]; congr 1
  --> ⊢ (∑ i ∈ range 37, ∑ i_1 ∈ range A.n, (if i_1 = ↑p.fst then δ i ↑p.snd else 0) * ∑ j ∈ range A.n, (if j = ↑q.fst then δ i ↑q.snd else 0) * if A.l i_1 = A.l j then u i_1 j else 0) = δ (A.l ↑p.fst) (A.l ↑q.fst) * δ ↑p.snd ↑q.snd * u ↑p.fst ↑q.fst
  have : (p.2 : ℕ) < 37 := by have := hA.o p; have := p.2.2; /-> this✝ : A.l ↑p.fst < 19;  this : ↑p.snd < 2 * A.l ↑p.fst + 1 -/ omega
  simp only [ite_mul, zero_mul, sum_ite_eq', mem_range, Fin.is_lt, if_true]
  --> ⊢ ∑ x ∈ range 37, δ x ↑p.snd * (δ x ↑q.snd * if A.l ↑p.fst = A.l ↑q.fst then u ↑p.fst ↑q.fst else 0) = …
  rw [sum_eq_single_of_mem _ (mem_range.2 this) fun I _ h => by simp [δ_ne h]]
  --> ⊢ δ ↑p.snd ↑p.snd * (δ ↑p.snd ↑q.snd * …) = …
  simp only [δ]; /-> ⊢ (if True then 1 else 0) * ((if ↑p.snd = ↑q.snd then 1 else 0) * …) = ((if A.l ↑p.fst = A.l ↑q.fst then 1 else 0) * if ↑p.snd = ↑q.snd then 1 else 0) * u ↑p.fst ↑q.fst -/ split_ifs <;> simp
theorem sum_22 (n) (f : ℕ → ℝ) : ∑ c ∈ range (2 * n), f c = ∑ J ∈ range n, (f (2 * J) + f (2 * J + 1)) := by
  induction n with
  | zero => simp
  | succ n h => rw [mul_add, mul_one, sum_range_succ, sum_range_succ, sum_range_succ, h, add_assoc]
theorem Rep.psd {T : TT (Orb A)} (h : Rep T x) (Z : Sch A A m p q ix) (k : ∀ c < 22, Psd (m c) fun i j => x (c / 2) (p c i) (q c i) (p c j) (q c j)) : PSD4 T := fun z => by
  --> ⊢ 0 ≤ qf T z z
  let G (c n : ℕ) (a : Orb A × Orb A) := CG (A.l a.1.1) (A.l a.2.1) (c / 2) a.1.2 a.2.2 n
  let b (c n P Q : ℕ) (a : Orb A × Orb A) := δ P a.1.1 * δ Q a.2.1 * G c n a
  have K {c} (hc : c ∈ range 22) (n a) (f : ℕ → ℕ → ℝ) : ∑ i ∈ range (m c), b c n (p c i) (q c i) a * f (p c i) (q c i) = δ ((A.l a.1.1 + A.l a.2.1) % 2) (c % 2) * G c n a * f a.1.1 a.2.1 := by
    rw [Z.sum (mem_range.1 hc) fun P Q => b c n P Q a * f P Q, sum_eq_single_of_mem _ (mem_range.2 a.1.1.2) fun I _ h => by simp [b, δ_ne h],
      sum_eq_single_of_mem _ (mem_range.2 a.2.1.2) fun I _ h => by simp [b, δ_ne h]]
    --> ⊢ (if Tri (A.l ↑a.1.fst) (A.l ↑a.2.fst) (c / 2) ∧ (A.l ↑a.1.fst + A.l ↑a.2.fst) % 2 = c % 2 then b c n (↑a.1.fst) (↑a.2.fst) a * f ↑a.1.fst ↑a.2.fst else 0) = …
    by_cases t : Tri (A.l a.1.1) (A.l a.2.1) (c / 2)
    --> t : Tri (A.l ↑a.1.fst) (A.l ↑a.2.fst) (c / 2)
    · simp [t, b, δ]
    --> t : ¬Tri (A.l ↑a.1.fst) (A.l ↑a.2.fst) (c / 2)
    · simp [t, G, CG]
  refine (sum_nonneg (s := range 22) fun c hc => sum_nonneg (s := range (2 * (c / 2) + 1)) fun n _ => (k c (mem_range.1 hc)).lift (fun i => b c n (p c i) (q c i)) fun a => z a.1 a.2).trans_eq ?_
  --> ⊢ ∑ i ∈ range 22, ∑ i_1 ∈ range (2 * (i / 2) + 1), ∑ p_1, ∑ q_1, z p_1.1 p_1.2 * z q_1.1 q_1.2 * ∑ i_2 ∈ range (m i), b i i_1 (p i i_2) (q i i_2) p_1 * ∑ j ∈ range (m i), b i i_1 (p i j) (q i j) q_1 * x (i / 2) (p i i_2) (q i i_2) (p i j) (q i j) = qf T z z
  trans ∑ a : Orb A × Orb A, ∑ e : Orb A × Orb A, z a.1 a.2 * z e.1 e.2 * T a.1 a.2 e.1 e.2
  swap; /-> ⊢ ∑ a, ∑ e, z a.1 a.2 * z e.1 e.2 * T a.1 a.2 e.1 e.2 = qf T z z -/ simp only [qf, Fintype.sum_prod_type]
  --> ⊢ … = ∑ a, ∑ e, z a.1 a.2 * z e.1 e.2 * T a.1 a.2 e.1 e.2
  rw [sum_congr rfl fun _ _ => sum_comm, sum_comm]; refine sum_congr rfl fun a _ => ?_
  --> a : Orb A × Orb A;  x✝ : a ∈ univ
  --> ⊢ ∑ x_1 ∈ range 22, ∑ x_2 ∈ range (2 * (x_1 / 2) + 1), ∑ q_1, z a.1 a.2 * z q_1.1 q_1.2 * ∑ i ∈ range (m x_1), b x_1 x_2 (p x_1 i) (q x_1 i) a * ∑ j ∈ range (m x_1), b x_1 x_2 (p x_1 j) (q x_1 j) q_1 * x (x_1 / 2) (p x_1 i) (q x_1 i) (p x_1 j) (q x_1 j) = …
  rw [sum_congr rfl fun _ _ => sum_comm, sum_comm]; refine sum_congr rfl fun e _ => ?_
  --> e : Orb A × Orb A;  x✝ : e ∈ univ
  --> ⊢ ∑ x_1 ∈ range 22, ∑ x_2 ∈ range (2 * (x_1 / 2) + 1), z a.1 a.2 * z e.1 e.2 * ∑ i ∈ range (m x_1), b x_1 x_2 (p x_1 i) (q x_1 i) a * ∑ j ∈ range (m x_1), b x_1 x_2 (p x_1 j) (q x_1 j) e * … = …
  simp only [← mul_sum]; congr 1
  --> ⊢ ∑ i ∈ range 22, ∑ i_1 ∈ range (2 * (i / 2) + 1), ∑ i_2 ∈ range (m i), b i i_1 (p i i_2) (q i i_2) a * ∑ j ∈ range (m i), b i i_1 (p i j) (q i j) e * x (i / 2) (p i i_2) (q i i_2) (p i j) (q i j) = T a.1 a.2 e.1 e.2
  trans ∑ c ∈ range (2 * 11), δ ((A.l a.1.1 + A.l a.2.1) % 2) (c % 2) * δ ((A.l e.1.1 + A.l e.2.1) % 2) (c % 2) *
    (x (c / 2) a.1.1 a.2.1 e.1.1 e.2.1 * Th (c / 2) (A.l a.1.1) (A.l a.2.1) (A.l e.1.1) (A.l e.2.1) a.1.2 a.2.2 e.1.2 e.2.2)
  --> ⊢ … = ∑ c ∈ range (2 * 11), δ ((A.l ↑a.1.fst + A.l ↑a.2.fst) % 2) (c % 2) * δ ((A.l ↑e.1.fst + A.l ↑e.2.fst) % 2) (c % 2) * (x (c / 2) ↑a.1.fst ↑a.2.fst ↑e.1.fst ↑e.2.fst * Th (c / 2) (A.l ↑a.1.fst) (A.l ↑a.2.fst) (A.l ↑e.1.fst) (A.l ↑e.2.fst) ↑a.1.snd ↑a.2.snd ↑e.1.snd ↑e.2.snd)
  · refine sum_congr rfl fun c hc => ?_
    --> c : ℕ;  hc : c ∈ range (2 * 11)
    --> ⊢ ∑ i ∈ range (2 * (c / 2) + 1), ∑ i_1 ∈ range (m c), b c i (p c i_1) (q c i_1) a * ∑ j ∈ range (m c), b c i (p c j) (q c j) e * x (c / 2) (p c i_1) (q c i_1) (p c j) (q c j) = …
    rw [Th, mul_sum, mul_sum, sum_range]; refine sum_congr rfl fun n _ => ?_
    --> n : Fin (2 * (c / 2) + 1);  x✝ : n ∈ univ
    --> ⊢ ∑ i ∈ range (m c), b c (↑n) (p c i) (q c i) a * ∑ j ∈ range (m c), b c (↑n) (p c j) (q c j) e * x (c / 2) (p c i) (q c i) (p c j) (q c j) = … * (… * (CG (A.l ↑a.1.fst) (A.l ↑a.2.fst) (c / 2) ↑a.1.snd ↑a.2.snd ↑n * CG (A.l ↑e.1.fst) (A.l ↑e.2.fst) (c / 2) ↑e.1.snd ↑e.2.snd ↑n))
    rw [K hc n a fun P Q => ∑ j ∈ range (m c), b c n (p c j) (q c j) e * x (c / 2) P Q (p c j) (q c j), K hc]; simp only [G]; /-> ⊢ … * … * (δ ((A.l ↑e.1.fst + A.l ↑e.2.fst) % 2) (c % 2) * … * x (c / 2) ↑a.1.fst ↑a.2.fst ↑e.1.fst ↑e.2.fst) = δ ((A.l ↑a.1.fst + A.l ↑a.2.fst) % 2) (c % 2) * δ ((A.l ↑e.1.fst + A.l ↑e.2.fst) % 2) (c % 2) * (x (c / 2) ↑a.1.fst ↑a.2.fst ↑e.1.fst ↑e.2.fst * (CG (A.l ↑a.1.fst) (A.l ↑a.2.fst) (c / 2) ↑a.1.snd ↑a.2.snd ↑n * CG (A.l ↑e.1.fst) (A.l ↑e.2.fst) (c / 2) ↑e.1.snd ↑e.2.snd ↑n)) -/ ring
  --> ⊢ ∑ c ∈ range (2 * 11), δ ((A.l ↑a.1.fst + A.l ↑a.2.fst) % 2) (c % 2) * δ ((A.l ↑e.1.fst + A.l ↑e.2.fst) % 2) (c % 2) * (x (c / 2) ↑a.1.fst ↑a.2.fst ↑e.1.fst ↑e.2.fst * Th (c / 2) (A.l ↑a.1.fst) (A.l ↑a.2.fst) (A.l ↑e.1.fst) (A.l ↑e.2.fst) ↑a.1.snd ↑a.2.snd ↑e.1.snd ↑e.2.snd) = T a.1 a.2 e.1 e.2
  rw [sum_22, h]; refine sum_congr rfl fun J _ => ?_
  --> J : ℕ;  x✝ : J ∈ range 11  ⊢ (long)
  rw [show 2 * J / 2 = J by omega, show (2 * J + 1) / 2 = J by omega, show 2 * J % 2 = 0 by omega, show (2 * J + 1) % 2 = 1 by omega, TH]
  rcases Nat.mod_two_eq_zero_or_one (A.l a.1.1 + A.l a.2.1) with h | h <;> rcases Nat.mod_two_eq_zero_or_one (A.l e.1.1 + A.l e.2.1) with k | k <;> simp [h, k, δ]
end Ni
end
end

-- Module An
section
open MeasureTheory
set_option maxRecDepth 10000
set_option maxHeartbeats 800000
noncomputable section
namespace Ni
run_cmd Lean.modifyEnv fun e => Lean.Meta.congrExtension.modifyState e fun s => {lemmas := s.lemmas.insert ``Finset.sum []}
open Finset QM QM.Harmonic Real Numerics
theorem fw_eq : Numerics.fw = fw := rfl
theorem nd_eq : Numerics.nd = nd := rfl
theorem lft_eq (m j g) : lft m j g = lf m j (xg g) := by
  induction j using Nat.twoStepInduction with
  --> ⊢ lft m 0 g = lf m 0 (xg g)
  | zero => rw [lft, lf_zero]; /-> ⊢ (if 0 = 0 then ∏ i ∈ range m, (2 * ↑i + 1) else if 0 = 1 then (2 * ↑m + 1) * xg g * lft m (0 - 1) g else ((2 * ↑0 + 2 * ↑m - 1) * xg g * lft m (0 - 1) g - (↑0 + 2 * ↑m - 1) * lft m (0 - 2) g) / ↑0) = ∏ i ∈ range m, (2 * ↑i + 1) -/ rfl
  --> ⊢ lft m 1 g = lf m 1 (xg g)
  | one => rw [lft, lft, lf_one, lf_zero]; rfl
  | more j a b =>
    --> a : lft m j g = lf m j (xg g);  b : lft m (j + 1) g = lf m (j + 1) (xg g)
    --> ⊢ lft m (j + 2) g = lf m (j + 2) (xg g)
    rw [lft, if_neg (by omega), if_neg (by omega), lf_rec, ← a, ← b]
    --> ⊢ ((2 * ↑(j + 2) + 2 * ↑m - 1) * xg g * lft m (j + 2 - 1) g - (↑(j + 2) + 2 * ↑m - 1) * lft m (j + 2 - 2) g) / ↑(j + 2) = ((2 * ↑j + 2 * ↑m + 3) * xg g * lft m (j + 1) g - (↑j + 2 * ↑m + 1) * lft m j g) / (↑j + 2)
    change (_ * lft m (j + 1) g - _ * lft m j g) / _ = _
    --> ⊢ ((2 * ↑(j + 2) + 2 * ↑m - 1) * xg g * lft m (j + 1) g - (↑(j + 2) + 2 * ↑m - 1) * lft m j g) / ↑(j + 2) = …
    push_cast; /-> ⊢ ((2 * (↑j + 2) + 2 * ↑m - 1) * xg g * lft m (j + 1) g - (↑j + 2 + 2 * ↑m - 1) * lft m j g) / (↑j + 2) = … -/ ring
theorem FRt_eq (l n g) : FRt l n g = FR l n (xg g) := by rw [FRt, lft_eq]; /-> ⊢ (1 - xg g ^ 2) ^ l * (2 * (Numerics.nc (2 * l + 1) n * lf (2 * l + 1) n (xg g))) = FR l n (xg g) -/ rfl
theorem iK_eq (l n) : iK l n = 2 * π / KK l n := rfl
theorem xg_hi (g) : xg (172 + g) = nd 49 g := by rw [xg, if_neg (by omega), Nat.add_sub_cancel_left]; /-> ⊢ Numerics.nd 49 g = nd 49 g -/ rfl
theorem ip_quad {d e f g} (hf : IsP d f) (hg : IsP e g) (h : d + e < 170) : ip f g = ∑ k ∈ range 172, wg k * (f (xg k) * g (xg k)) := by
  rw [ip, ((((IsP.s.cmul (1/4)).mul (hf.mul hg))).congr (g := fun x => (1 - x ^ 2) / 4 * (f x * g x)) fun x => by ring).quad (n := 172) (by omega)]
  --> ⊢ ∑ i ∈ range 172, fw 172 i * ((1 - nd 172 i ^ 2) / 4 * (f (nd 172 i) * g (nd 172 i))) = …
  refine sum_congr rfl fun k hk => ?_
  --> k : ℕ;  hk : k ∈ range 172
  --> ⊢ fw 172 k * ((1 - nd 172 k ^ 2) / 4 * (f (nd 172 k) * g (nd 172 k))) = wg k * (f (xg k) * g (xg k))
  rw [wg, xg, if_pos (mem_range.1 hk), fw_eq, nd_eq]; /-> ⊢ … = fw 172 k * ((1 - nd 172 k ^ 2) / 4) * (f (nd 172 k) * g (nd 172 k)) -/ ring
theorem tcN_eq (k p) : Numerics.tc k p = tc k p := by
  induction k using Nat.twoStepInduction generalizing p with
  --> ⊢ Numerics.tc 0 p = tc 0 p
  | zero => rw [Numerics.tc, tc]; /-> ⊢ (if 0 < 2 then ↑(if p = 0 then 1 else 0) else (if p = 0 then 0 else 2 * Numerics.tc (0 - 1) (p - 1)) - Numerics.tc (0 - 2) p) = if p = 0 then 1 else 0 -/ simp
  --> ⊢ Numerics.tc 1 p = tc 1 p
  | one => rw [Numerics.tc, tc]; /-> ⊢ (if 1 < 2 then ↑(if p = 1 then 1 else 0) else (if p = 0 then 0 else 2 * Numerics.tc (1 - 1) (p - 1)) - Numerics.tc (1 - 2) p) = if p = 1 then 1 else 0 -/ simp
  --> j : ℕ;  a : ∀ (p : ℕ), Numerics.tc j p = tc j p;  b : ∀ (p : ℕ), Numerics.tc (j + 1) p = tc (j + 1) p
  --> ⊢ Numerics.tc (j + 2) p = tc (j + 2) p
  | more j a b => rw [Numerics.tc, if_neg (by omega), tc, ← a, ← b]; /-> ⊢ (if p = 0 then 0 else 2 * Numerics.tc (j + 2 - 1) (p - 1)) - Numerics.tc (j + 2 - 2) p = (if p = 0 then 0 else 2 * Numerics.tc (j + 1) (p - 1)) - Numerics.tc j p -/ rfl
theorem O0_eq (i j) : Numerics.O0 i j = O0 i j := by
  have a (i p) : Numerics.lmo i p = lmo i p := by simp only [Numerics.lmo, tcN_eq]; /-> ⊢ ∑ k ∈ range 49, Numerics.lc 49 i k * tc k p = lmo i p -/ rfl
  have b (p q) : LC p q = -2 * (LA p q + LB p q) := rfl
  simp only [Numerics.O0, a, b, O0]
theorem OO_eq (J i j) : Numerics.OO J i j = OO J i j := by
  have e0 : Numerics.OO 0 i j = OO 0 i j := by rw [Numerics.OO, OO, O0_eq, if_pos rfl]; /-> ⊢ O0 i j / Numerics.be (Numerics.nd 49 i) (Numerics.nd 49 j) = O0 i j / be (nd 49 i) (nd 49 j) -/ rfl
  induction J using Nat.twoStepInduction with
  --> ⊢ Numerics.OO 0 i j = OO 0 i j
  | zero => exact e0
  --> ⊢ Numerics.OO 1 i j = OO 1 i j
  | one => rw [Numerics.OO, OO, ← e0, if_neg (by omega), if_pos rfl]; /-> ⊢ (Numerics.al (Numerics.nd 49 i) (Numerics.nd 49 j) * Numerics.OO (1 - 1) i j - 2 * (wh i * wh j)) / Numerics.be (Numerics.nd 49 i) (Numerics.nd 49 j) = (al (nd 49 i) (nd 49 j) * Numerics.OO 0 i j - 2 * (fw 49 i * fw 49 j)) / be (nd 49 i) (nd 49 j) -/ rfl
  | more J a b =>
    --> a : Numerics.OO J i j = OO J i j;  b : Numerics.OO (J + 1) i j = OO (J + 1) i j
    --> ⊢ Numerics.OO (J + 2) i j = OO (J + 2) i j
    rw [Numerics.OO, if_neg (by omega), if_neg (by omega), OO, ← a, ← b]
    change (_ * (al (nd 49 i) (nd 49 j) * Numerics.OO (J + 1) i j) - _ * (be (nd 49 i) (nd 49 j) * Numerics.OO J i j)) / _ / be (nd 49 i) (nd 49 j) = _
    --> ⊢ ((2 * ↑(J + 2) - 1) * (al (nd 49 i) (nd 49 j) * Numerics.OO (J + 1) i j) - (↑(J + 2) - 1) * (be (nd 49 i) (nd 49 j) * Numerics.OO J i j)) / ↑(J + 2) / be (nd 49 i) (nd 49 j) = ((2 * ↑J + 3) * (al (nd 49 i) (nd 49 j) * Numerics.OO (J + 1) i j) - (↑J + 1) * (be (nd 49 i) (nd 49 j) * Numerics.OO J i j)) / (↑J + 2) / be (nd 49 i) (nd 49 j)
    push_cast; /-> ⊢ ((2 * (↑J + 2) - 1) * … - (↑J + 2 - 1) * …) / (↑J + 2) / be (nd 49 i) (nd 49 j) = … -/ ring
theorem cq_eq (k : ℕ) : cos (k * (π / 2)) = cq k := by
  have : (k : ℝ) * (π / 2) = (k % 4 : ℕ) * (π / 2) + (k / 4 : ℕ) * (2 * π) := by
    conv_lhs => rw [← Nat.mod_add_div k 4]
    --> ⊢ ↑(k % 4 + 4 * (k / 4)) * (π / 2) = ↑(k % 4) * (π / 2) + ↑(k / 4) * (2 * π)
    push_cast; /-> ⊢ (↑(k % 4) + 4 * ↑(k / 4)) * (π / 2) = ↑(k % 4) * (π / 2) + ↑(k / 4) * (2 * π) -/ ring
  rw [this, cos_add_nat_mul_two_pi, cq]
  --> ⊢ cos (↑(k % 4) * (π / 2)) = if k % 4 = 0 then 1 else if k % 4 = 2 then -1 else 0
  have h := Nat.mod_lt k (show 0 < 4 by omega)
  --> h : k % 4 < 4
  interval_cases k % 4
  --> this : ↑k * (π / 2) = ↑0 * (π / 2) + ↑(k / 4) * (2 * π);  h : 0 < 4
  --> ⊢ cos (↑0 * (π / 2)) = if 0 = 0 then 1 else if 0 = 2 then -1 else 0
  · simp
  --> this : ↑k * (π / 2) = ↑1 * (π / 2) + ↑(k / 4) * (2 * π);  h : 1 < 4
  --> ⊢ cos (↑1 * (π / 2)) = if 1 = 0 then 1 else if 1 = 2 then -1 else 0
  · simp
  --> this : ↑k * (π / 2) = ↑2 * (π / 2) + ↑(k / 4) * (2 * π);  h : 2 < 4
  --> ⊢ cos (↑2 * (π / 2)) = if 2 = 0 then 1 else if 2 = 2 then -1 else 0
  · rw [show ((2 : ℕ) : ℝ) * (π / 2) = π by push_cast; ring]; /-> ⊢ cos π = if 2 = 0 then 1 else if 2 = 2 then -1 else 0 -/ simp
  --> this : ↑k * (π / 2) = ↑3 * (π / 2) + ↑(k / 4) * (2 * π);  h : 3 < 4
  --> ⊢ cos (↑3 * (π / 2)) = if 3 = 0 then 1 else if 3 = 2 then -1 else 0
  · rw [show ((3 : ℕ) : ℝ) * (π / 2) = π / 2 + π by push_cast; ring]; /-> ⊢ cos (π / 2 + π) = if 3 = 0 then 1 else if 3 = 2 then -1 else 0 -/ simp
theorem int_cq (p q k : ℕ) : ∫ φ in -π..π, cos (((p : ℝ) - q) * φ + k * (π / 2)) = 2 * π * if p = q then cq k else 0 := by
  split_ifs with h
  --> h : p = q  ⊢ ∫ (φ : ℝ) in -π..π, cos ((↑p - ↑q) * φ + ↑k * (π / 2)) = 2 * π * cq k
  · simp [h, cq_eq]; left; /-> ⊢ π + π = 2 * π -/ ring
  --> h : ¬p = q  ⊢ ∫ (φ : ℝ) in -π..π, cos ((↑p - ↑q) * φ + ↑k * (π / 2)) = 2 * π * 0
  · rw [intervalIntegral.integral_comp_mul_add cos (sub_ne_zero.2 (by exact_mod_cast h)), integral_cos,
      show ((p : ℝ) - q) * π + k * (π / 2) = ((p : ℝ) - q) * -π + k * (π / 2) + (p - q : ℤ) * (2 * π) by push_cast; ring, sin_add_int_mul_two_pi]
    --> ⊢ (↑p - ↑q)⁻¹ • (sin ((↑p - ↑q) * -π + ↑k * (π / 2)) - sin ((↑p - ↑q) * -π + ↑k * (π / 2))) = 2 * π * 0
    simp
theorem trig_eq (a i : ℕ) (φ) : trig ((i : ℤ) - a) φ = cos (((i : ℝ) - a) * φ + sn a i * (π / 2)) := by
  by_cases h : a ≤ i <;> simp [trig, sn, h]
theorem az_eq (a b c i j k : ℕ) : ∫ φ in -π..π, trig ((i : ℤ) - a) φ * trig ((j : ℤ) - b) φ * trig ((k : ℤ) - c) φ = π / 2 * az a b c i j k := by
  have t (A B C : ℝ) (m n : ℕ) : cos A * cos B * cos C = (1 / 4) * (cos (A + B + C) + cos (A + B + (-C + n * (2 * π))) + cos (A + (-B + m * (2 * π)) + C) + cos (A + (-B + m * (2 * π)) + (-C + n * (2 * π)))) := by
    have c1 := cos_add_nat_mul_two_pi (-B) m; have c2 := cos_add_nat_mul_two_pi (-C) n
    --> c1 : cos (-B + ↑m * (2 * π)) = cos (-B);  c2 : cos (-C + ↑n * (2 * π)) = cos (-C)
    have s1 := sin_add_nat_mul_two_pi (-B) m; have s2 := sin_add_nat_mul_two_pi (-C) n
    --> s1 : sin (-B + ↑m * (2 * π)) = sin (-B);  s2 : sin (-C + ↑n * (2 * π)) = sin (-C)
    generalize -B + m * (2 * π) = B' at *; generalize -C + n * (2 * π) = C' at *
    --> B' : ℝ;  c1 : cos B' = cos (-B);  s1 : sin B' = sin (-B);  C' : ℝ;  c2 : cos C' = cos (-C)
    --> s2 : sin C' = sin (-C)
    --> ⊢ cos A * cos B * cos C = 1 / 4 * (cos (A + B + C) + cos (A + B + C') + cos (A + B' + C) + cos (A + B' + C'))
    simp only [cos_add, sin_add, c1, c2, s1, s2, cos_neg, sin_neg]; /-> ⊢ cos A * cos B * cos C = 1 / 4 * ((cos A * cos B - sin A * sin B) * cos C - (sin A * cos B + cos A * sin B) * sin C + ((cos A * cos B - sin A * sin B) * cos C - (sin A * cos B + cos A * sin B) * -sin C) + ((cos A * cos B - sin A * -sin B) * cos C - (sin A * cos B + cos A * -sin B) * sin C) + ((cos A * cos B - sin A * -sin B) * cos C - (sin A * cos B + cos A * -sin B) * -sin C)) -/ ring
  have e := int_cq
  --> e : ∀ (p q k : ℕ), ∫ (φ : ℝ) in -π..π, cos ((↑p - ↑q) * φ + ↑k * (π / 2)) = 2 * π * if p = q then cq k else 0
  obtain ⟨F, hF⟩ : ∃ F : ℕ → ℕ → ℕ → ℝ → ℝ, ∀ p q k φ, F p q k φ = cos (((p : ℝ) - q) * φ + k * (π / 2)) := ⟨_, fun _ _ _ _ => rfl⟩
  have I (p q k) : IntervalIntegrable (fun φ => F p q k φ) volume (-π) π := by simp only [hF]; /-> ⊢ IntervalIntegrable (fun φ => cos ((↑p - ↑q) * φ + ↑k * (π / 2))) volume (-π) π -/ exact Continuous.intervalIntegrable (by fun_prop) _ _
  simp only [← hF] at e
  --> e : ∀ (p q k : ℕ), ∫ (φ : ℝ) in -π..π, F p q k φ = 2 * π * if p = q then cq k else 0
  trans ∫ φ in -π..π, (1 / 4) * (F (i + j + k) (a + b + c) (sn a i + sn b j + sn c k) φ + F (i + j + c) (a + b + k) (sn a i + sn b j + 3 * sn c k) φ + F (i + b + k) (a + j + c) (sn a i + 3 * sn b j + sn c k) φ + F (i + b + c) (a + j + k) (sn a i + 3 * sn b j + 3 * sn c k) φ)
  --> ⊢ … = ∫ (φ : ℝ) in -π..π, 1 / 4 * (F (i + j + k) (a + b + c) (sn a i + sn b j + sn c k) φ + F (i + j + c) (a + b + k) (sn a i + sn b j + 3 * sn c k) φ + F (i + b + k) (a + j + c) (sn a i + 3 * sn b j + sn c k) φ + F (i + b + c) (a + j + k) (sn a i + 3 * sn b j + 3 * sn c k) φ)
  · congr 1; funext φ; simp only [trig_eq, hF]; rw [t _ _ _ (sn b j) (sn c k)]; push_cast; /-> φ : ℝ  ⊢ (long) -/ ring_nf
  --> ⊢ ∫ (φ : ℝ) in -π..π, 1 / 4 * (F (i + j + k) (a + b + c) (sn a i + sn b j + sn c k) φ + F (i + j + c) (a + b + k) (sn a i + sn b j + 3 * sn c k) φ + F (i + b + k) (a + j + c) (sn a i + 3 * sn b j + sn c k) φ + F (i + b + c) (a + j + k) (sn a i + 3 * sn b j + 3 * sn c k) φ) = π / 2 * az a b c i j k
  · rw [intervalIntegral.integral_const_mul, intervalIntegral.integral_add (((I _ _ _).add (I _ _ _)).add (I _ _ _)) (I _ _ _), intervalIntegral.integral_add ((I _ _ _).add (I _ _ _)) (I _ _ _), intervalIntegral.integral_add (I _ _ _) (I _ _ _), e, e, e, e, az]; ring
theorem am_aux {a b c i j k : ℕ} (u : ¬ am c k = am a i + am b j) (v : ¬ am c k = am (am a i) (am b j)) : i + j + k ≠ a + b + c ∧ i + j + c ≠ a + b + k ∧ i + b + k ≠ a + j + c ∧ i + b + c ≠ a + j + k := by
  have e (a b) : (am a b : ℤ) = a - b ∨ (am a b : ℤ) = b - a := by clear u v; unfold am; /-> ⊢ ↑(b - a + (a - b)) = ↑a - ↑b ∨ ↑(b - a + (a - b)) = ↑b - ↑a -/ omega
  have e1 := e a i; have e2 := e b j; have e3 := e c k; have e4 := e (am a i) (am b j)
  --> e1 : ↑(am a i) = ↑a - ↑i ∨ ↑(am a i) = ↑i - ↑a;  e2 : ↑(am b j) = ↑b - ↑j ∨ ↑(am b j) = ↑j - ↑b
  --> e3 : ↑(am c k) = ↑c - ↑k ∨ ↑(am c k) = ↑k - ↑c
  --> e4 : ↑(am (am a i) (am b j)) = ↑(am a i) - ↑(am b j) ∨ ↑(am (am a i) (am b j)) = ↑(am b j) - ↑(am a i)
  generalize am a i = x at *; generalize am b j = y at *; generalize am c k = z at *; generalize am x y = w at *
  --> x : ℕ;  e1 : ↑x = ↑a - ↑i ∨ ↑x = ↑i - ↑a;  y : ℕ;  e2 : ↑y = ↑b - ↑j ∨ ↑y = ↑j - ↑b;  z : ℕ
  --> e3 : ↑z = ↑c - ↑k ∨ ↑z = ↑k - ↑c;  u : ¬z = x + y;  w : ℕ;  e4 : ↑w = ↑x - ↑y ∨ ↑w = ↑y - ↑x
  --> v : ¬z = w
  rcases e1 with e1 | e1 <;> rcases e2 with e2 | e2 <;> rcases e3 with e3 | e3 <;> rcases e4 with e4 | e4 <;> refine ⟨?_, ?_, ?_, ?_⟩ <;> omega
theorem Gat_eq {a b c i j k} (hi : i < 2 * a + 1) (hj : j < 2 * b + 1) (hk : k < 2 * c + 1) (h : a + b + c < 49) : Gat a b c i j k = Ga a b c i j k := by
  have ea : Numerics.am = am := rfl
  by_cases n : Tri a b c ∧ (a + b + c) % 2 = 0
  swap
  --> n : ¬(Tri a b c ∧ (a + b + c) % 2 = 0)
  · have z (i j k) : pol a b c i j k = 0 := if_neg fun h => n h.2.2.2
    rw [Ga_zero ⟨i, hi⟩ ⟨j, hj⟩ ⟨k, hk⟩ n]; /-> ⊢ Gat a b c i j k = 0 -/ simp [Gat, polt, z]
  --> n : Tri a b c ∧ (a + b + c) % 2 = 0
  obtain ⟨P, hP⟩ : ∃ P : ℕ → ℕ → ℝ → ℝ, ∀ l m x, P l m x = tn ((m : ℤ) - l) * NP (am l m) (l - am l m) x := ⟨_, fun _ _ _ => rfl⟩
  have e : Ga a b c i j k = (∫ θ in 0..π, sin θ * (sin θ ^ (am a i + am b j + am c k) * (P a i (cos θ) * P b j (cos θ) * P c k (cos θ)))) * (π / 2 * az a b c i j k) := by
    rw [Ga, SI, integral_solidAngle (by fun_prop), ← az_eq, ← intervalIntegral.integral_mul_const]
    --> ⊢ ∫ (θ : ℝ) in 0..π, ∫ (φ : ℝ) in -π..π, sin θ * (Y a i (direction θ φ) * Y b j (direction θ φ) * Y c k (direction θ φ)) = ∫ (x : ℝ) in 0..π, sin x * (sin x ^ (am a i + am b j + am c k) * (P a i (cos x) * P b j (cos x) * P c k (cos x))) * ∫ (φ : ℝ) in -π..π, trig (↑i - ↑a) φ * trig (↑j - ↑b) φ * trig (↑k - ↑c) φ
    congr 1; funext θ; simp only [← intervalIntegral.integral_const_mul]; congr 1; funext φ
    --> θ φ : ℝ
    --> ⊢ … = sin θ * (sin θ ^ (am a i + am b j + am c k) * (P a i (cos θ) * P b j (cos θ) * P c k (cos θ))) * (trig (↑i - ↑a) φ * trig (↑j - ↑b) φ * trig (↑k - ↑c) φ)
    rw [Y_dir ⟨i, hi⟩, Y_dir ⟨j, hj⟩, Y_dir ⟨k, hk⟩]; simp only [hP]; ring
  have l (a i) (h : i < 2 * a + 1) : am a i ≤ a := by unfold am; /-> ⊢ i - a + (a - i) ≤ a -/ omega
  have l1 := l _ _ hi; have l2 := l _ _ hj; have l3 := l _ _ hk
  --> l1 : am a i ≤ a;  l2 : am b j ≤ b;  l3 : am c k ≤ c
  have q (v : (am a i + am b j + am c k) % 2 = 0) : az a b c i j k * pol a b c (am a i) (am b j) (am c k) = Ga a b c i j k := by
    have p (l m) : IsP (l - am l m) (P l m) := ((NP_P _ _).cmul _).congr fun x => (hP l m x).symm
    have r := (IsP.s.pow ((am a i + am b j + am c k) / 2)).mul (((p a i).mul (p b j)).mul (p c k))
    --> r : IsP (2 * ((am a i + am b j + am c k) / 2) + (a - am a i + (b - am b j) + (c - am c k))) fun x => (1 - x ^ 2) ^ ((am a i + am b j + am c k) / 2) * (P a i x * P b j x * P c k x)
    have u := r.quad (n := 49) (by omega)
    --> u : ∫ (x : ℝ) in -1..1, (1 - x ^ 2) ^ ((am a i + am b j + am c k) / 2) * (P a i x * P b j x * P c k x) = ∑ i_1 ∈ range 49, fw 49 i_1 * ((1 - nd 49 i_1 ^ 2) ^ ((am a i + am b j + am c k) / 2) * (P a i (nd 49 i_1) * P b j (nd 49 i_1) * P c k (nd 49 i_1)))
    rw [← int_cos r.cont] at u
    --> u : ∫ (θ : ℝ) in 0..π, sin θ * ((1 - cos θ ^ 2) ^ ((am a i + am b j + am c k) / 2) * (P a i (cos θ) * P b j (cos θ) * P c k (cos θ))) = …
    have w (l m g) : Pn l (am l m) g = P l m (nd 49 g) := by
      have : am l m = 0 ↔ (m : ℤ) - l = 0 := by unfold am; /-> ⊢ m - l + (l - m) = 0 ↔ ↑m - ↑l = 0 -/ omega
      rw [Pn, lft_eq, xg_hi, hP, tn]; simp only [this]; /-> ⊢ √(1 / ((if ↑m - ↑l = 0 then 2 else 1) * π)) * (Numerics.nc (am l m) (l - am l m) * lf (am l m) (l - am l m) (nd 49 g)) = √(1 / ((if ↑m - ↑l = 0 then 2 else 1) * π)) * NP (am l m) (l - am l m) (nd 49 g) -/ rfl
    simp only [← sin_sq, ← pow_mul, Nat.mul_div_cancel' (Nat.dvd_of_mod_eq_zero v)] at u
    --> u : ∫ (θ : ℝ) in 0..π, sin θ * (sin θ ^ (am a i + am b j + am c k) * …) = …
    rw [e, u, pol, if_pos ⟨l1, l2, l3, n⟩]; simp only [w, xg_hi, wh, fw_eq]; /-> ⊢ az a b c i j k * (π / 2 * ∑ g ∈ range 49, fw 49 g * ((1 - nd 49 g ^ 2) ^ ((am a i + am b j + am c k) / 2) * (P a i (nd 49 g) * P b j (nd 49 g) * P c k (nd 49 g)))) = (∑ g ∈ range 49, fw 49 g * ((1 - nd 49 g ^ 2) ^ ((am a i + am b j + am c k) / 2) * (P a i (nd 49 g) * P b j (nd 49 g) * P c k (nd 49 g)))) * (π / 2 * az a b c i j k) -/ ring
  rw [Gat, ea]; split_ifs with u v
  --> u : am c k = am a i + am b j  ⊢ az a b c i j k * polt a b c (am a i) (am b j) 0 = Ga a b c i j k
  · rw [← q (by omega), u]; /-> ⊢ … = az a b c i j k * pol a b c (am a i) (am b j) (am a i + am b j) -/ rfl
  --> u : ¬am c k = am a i + am b j;  v : am c k = am (am a i) (am b j)
  --> ⊢ az a b c i j k * polt a b c (am a i) (am b j) 1 = Ga a b c i j k
  · rw [← q (by rw [v]; unfold am; omega), v]; /-> ⊢ … = az a b c i j k * pol a b c (am a i) (am b j) (am (am a i) (am b j)) -/ rfl
  --> u : ¬am c k = am a i + am b j;  v : ¬am c k = am (am a i) (am b j)  ⊢ 0 = Ga a b c i j k
  · have w : i + j + k ≠ a + b + c ∧ i + j + c ≠ a + b + k ∧ i + b + k ≠ a + j + c ∧ i + b + c ≠ a + j + k := am_aux u v
    rw [e, az, if_neg w.1, if_neg w.2.1, if_neg w.2.2.1, if_neg w.2.2.2]; /-> ⊢ 0 = (∫ (θ : ℝ) in 0..π, sin θ * (sin θ ^ (am a i + am b j + am c k) * (P a i (cos θ) * P b j (cos θ) * P c k (cos θ)))) * (π / 2 * (0 + 0 + 0 + 0)) -/ simp
theorem if_z (a b : ℝ) : (if a = 0 then 0 else a * b) = a * b := by split_ifs with h <;> simp [h]
theorem sum_M {n} {f : ℕ → ℝ} {g : Fin n → ℝ} (h : ∀ i : Fin n, f i = g i) : ∑ i ∈ range n, f i = ∑ i, g i := by rw [sum_range]; simp only [h]
theorem W3_eq {a b c i j k} (hi : i < 2 * a + 1) (hj : j < 2 * b + 1) (hk : k < 2 * c + 1) (ha : a < 19) (hb : b < 6) : Numerics.W3 a b c i j k = W3 a b c i j k := by
  refine if_ctx_congr Iff.rfl (fun t => ?_) fun _ => rfl
  --> t : Tri a b c
  --> ⊢ (if (a + b + c) % 2 = 0 then Gat a b c i j k else Numerics.Wu a b c i j k) = if (a + b + c) % 2 = 0 then Ga a b c i j k else Wu a b c i j k
  have hc : c < 24 := by have := t.1; /-> this : c ≤ a + b -/ omega
  refine if_congr Iff.rfl (Gat_eq hi hj hk (by omega)) ?_
  --> ⊢ Numerics.Wu a b c i j k = Wu a b c i j k
  have g {a i} (h : i < 2 * a + 1) (l : a < 24) (x : M 1) (p : M (a - 1)) : G1 a i x p = Ga a 1 (a - 1) i x p := by rw [G1, if_pos h, Gat_eq h x.2 p.2 (by omega)]
  simp only [Numerics.Wu, if_z, Wu]
  --> ⊢ ∑ x ∈ range (2 * 1 + 1), ∑ p ∈ range (2 * (a - 1) + 1), G1 a i x p * ∑ y ∈ range (2 * 1 + 1), ∑ q ∈ range (2 * (b - 1) + 1), G1 b j y q * ∑ z ∈ range (2 * 1 + 1), Numerics.eps x y z * ∑ r ∈ range (2 * (c - 1) + 1), G1 c k z r * Gat (a - 1) (b - 1) (c - 1) p q r = ∑ x, ∑ p, Ga a 1 (a - 1) i ↑x ↑p * ∑ y, ∑ q, Ga b 1 (b - 1) j ↑y ↑q * ∑ z, eps ↑x ↑y ↑z * ∑ r, Ga c 1 (c - 1) k ↑z ↑r * Ga (a - 1) (b - 1) (c - 1) ↑p ↑q ↑r
  refine sum_M fun x => sum_M fun p => congrArg₂ _ (g hi (by omega) _ _) <| sum_M fun y => sum_M fun q => congrArg₂ _ (g hj (by omega) _ _) <| sum_M fun z => congrArg₂ _ rfl <| sum_M fun r => congrArg₂ _ (g hk hc _ _) (Gat_eq p.2 q.2 r.2 (by omega))
theorem nW_eq {a b} (ha : a < 19) (hb : b < 6) (c) : Numerics.nW a b c = nW a b c :=
  sum_M fun i => sum_M fun j => by rw [W3_eq i.2 j.2 (by omega) ha hb]
theorem F1.o (h : F1) : Ok := fun a ha b hb c hc t => nW_eq ha hb c ▸ (h.ok a ha b hb c hc).resolve_left (not_not.2 t)
theorem gc_eq {a b} (ha : a < 19) (hb : b < 6) (c) : Numerics.gc a b c = gc a b c := if_congr Iff.rfl (by rw [nW_eq ha hb]) rfl
theorem CG_eq {a b c i j k} (hi : i < 2 * a + 1) (hj : j < 2 * b + 1) (hk : k < 2 * c + 1) (ha : a < 19) (hb : b < 6) : Numerics.CG a b c i j k = CG a b c i j k :=
  if_congr (by simp only [hi, hj, hk, true_and, Tri]) (by rw [nW_eq ha hb, W3_eq hi hj hk ha hb, div_eq_inv_mul]) rfl
theorem F1.six (h : F1) : Six sj := by
  refine ⟨h.o, fun a ha b hb d hd e he J _ k _ v t => ?_⟩
  --> a : ℕ;  ha : a < 19;  b : ℕ;  hb : b < 6;  d : ℕ;  hd : d < 6;  e : ℕ;  he : e < 6;  J : ℕ
  --> x✝¹ : J < 11;  k : ℕ;  x✝ : k < 11;  v : Val J a b d e;  t : Tri a d k ∧ Tri b e k
  --> ⊢ sj a b d e J k = SJ a b d e J k
  have j : J < 2 * J + 1 := by omega
  rw [sj, if_pos ⟨v, t⟩]
  --> ⊢ ∑ j ∈ range (2 * b + 1), ∑ r ∈ range (2 * d + 1), ∑ m ∈ range (2 * k + 1), (∑ s ∈ range (2 * e + 1), Numerics.CG d e J r s J * Numerics.CG b e k j s m) * ∑ i ∈ range (2 * a + 1), Numerics.CG a b J i j J * Numerics.CG a d k i r m = SJ a b d e J k
  exact sum_M fun q => sum_M fun r => sum_M fun m => congrArg₂ _ (sum_M fun s => by rw [CG_eq r.2 s.2 j (by omega) he, CG_eq q.2 s.2 m.2 (by omega) he]) (sum_M fun i => by rw [CG_eq i.2 q.2 j ha hb, CG_eq i.2 r.2 m.2 ha hd])
theorem zz_eq {a b d k l J} (ha : a < 19) (hb : b < 6) (hd : d < 6) (hk : k < 24) (hl : l < 24) (hJ : J < 11) : Numerics.zz a b d k l J = zz a b d k l J := by
  rw [Numerics.zz, zz, nW_eq (by omega) hd]; congr 3
  --> ⊢ ∑ i ∈ range (2 * b + 1), ∑ j ∈ range (2 * d + 1), Gat b d J i j J * ∑ x ∈ range (2 * a + 1), Gat a b k x i k * Gat a d l x j l = ∑ i, ∑ j, Ga b d J (↑i) (↑j) J * ∑ x, Ga a b k (↑x) (↑i) k * Ga a d l (↑x) (↑j) l
  exact sum_M fun i => sum_M fun j => congrArg₂ _ (Gat_eq i.2 j.2 (by omega) (by omega)) (sum_M fun x => by rw [Gat_eq x.2 i.2 (by omega) (by omega), Gat_eq x.2 j.2 (by omega) (by omega)])
end Ni
end
end

-- Module Sys1
section
open MeasureTheory
set_option maxRecDepth 10000
set_option maxHeartbeats 800000
noncomputable section
namespace Ni
run_cmd Lean.modifyEnv fun e => Lean.Meta.congrExtension.modifyState e fun s => {lemmas := s.lemmas.insert ``Finset.sum []}
open Finset QM Real
variable {X A B C D E : Fam} {x y : R5}
instance (J a b d e) : Decidable (Val J a b d e) := by unfold Val; /-> ⊢ Decidable (Tri a b J ∧ Tri d e J ∧ (a + b) % 2 = (d + e) % 2) -/ infer_instance
theorem sum_R {n} {f g : ℕ → ℝ} (h : ∀ i < n, f i = g i) : ∑ i ∈ range n, f i = ∑ i ∈ range n, g i := sum_congr rfl fun i hi => h i (mem_range.1 hi)
theorem sum_U {ι : Type} [Fintype ι] {f g : ι → ℝ} (h : ∀ i, f i = g i) : ∑ i, f i = ∑ i, g i := sum_congr rfl fun i _ => h i
theorem Rep.eq {T : T4 (Orb X) (Orb A) (Orb B) (Orb C)} (h : Rep T x) : T = rep X A B C x := by ext p q r s; /-> p : Orb X;  q : Orb A;  r : Orb B;  s : Orb C  ⊢ T p q r s = rep X A B C x p q r s -/ exact h p q r s
theorem Rep.of {T U : T4 (Orb X) (Orb A) (Orb B) (Orb C)} (h : Rep T x) (e : U = T) : Rep U x := e ▸ h
def nt (X A B C : Fam) (x : R5) : T4 (Orb X) (Orb A) (Orb B) (Orb C) := fun p q r s => ∑ J ∈ range 11, x J p.1 q.1 r.1 s.1 * GG J (X.l p.1) (A.l q.1) (B.l r.1) (C.l s.1) p.2 q.2 r.2 s.2
theorem Rep.nat (ok : Ok) (hX : X.Lt 19) (hA : A.Lt 6) (hB : B.Lt 6) (hC : C.Lt 6)
    (e : ∀ J < 11, ∀ P < X.n, ∀ Q < A.n, ∀ R < B.n, ∀ S < C.n, Val J (X.l P) (A.l Q) (B.l R) (C.l S) → (X.l P + A.l Q + J) % 2 = 0 → y J P Q R S = x J P Q R S) :
    Rep (nt X A B C x) fun J P Q R S => if (X.l P + A.l Q + J) % 2 = 0 then Numerics.gc (X.l P) (A.l Q) J * Numerics.gc (B.l R) (C.l S) J * y J P Q R S else 0 := by
  refine fun p q r s => sum_R fun J hJ => ?_
  --> p : Orb X;  q : Orb A;  r : Orb B;  s : Orb C;  J : ℕ;  hJ : J < 11
  --> ⊢ x J ↑p.fst ↑q.fst ↑r.fst ↑s.fst * GG J (X.l ↑p.fst) (A.l ↑q.fst) (B.l ↑r.fst) (C.l ↑s.fst) ↑p.snd ↑q.snd ↑r.snd ↑s.snd = (fun J P Q R S => …) J ↑p.fst ↑q.fst ↑r.fst ↑s.fst * TH J (X.l ↑p.fst) (A.l ↑q.fst) (B.l ↑r.fst) (C.l ↑s.fst) ↑p.snd ↑q.snd ↑r.snd ↑s.snd
  have g : GG J (X.l p.1) (A.l q.1) (B.l r.1) (C.l s.1) p.2 q.2 r.2 s.2 = gc (X.l p.1) (A.l q.1) J * gc (B.l r.1) (C.l s.1) J * Th J (X.l p.1) (A.l q.1) (B.l r.1) (C.l s.1) p.2 q.2 r.2 s.2 := by
    rw [GG, Th, mul_sum]; refine sum_U fun k => ?_
    --> k : M J
    --> ⊢ Ga (X.l ↑p.fst) (A.l ↑q.fst) J ↑p.snd ↑q.snd ↑k * Ga (B.l ↑r.fst) (C.l ↑s.fst) J ↑r.snd ↑s.snd ↑k = … * (CG (X.l ↑p.fst) (A.l ↑q.fst) J ↑p.snd ↑q.snd ↑k * CG (B.l ↑r.fst) (C.l ↑s.fst) J ↑r.snd ↑s.snd ↑k)
    rw [ok.ga (hX.o p) (hA.o q), ok.ga (hB.up.o r) (hC.o s)]; /-> ⊢ gc (X.l ↑p.fst) (A.l ↑q.fst) J * … * (gc (B.l ↑r.fst) (C.l ↑s.fst) J * …) = gc (X.l ↑p.fst) (A.l ↑q.fst) J * gc (B.l ↑r.fst) (C.l ↑s.fst) J * (CG (X.l ↑p.fst) (A.l ↑q.fst) J ↑p.snd ↑q.snd ↑k * CG (B.l ↑r.fst) (C.l ↑s.fst) J ↑r.snd ↑s.snd ↑k) -/ ring
  beta_reduce
  --> ⊢ … = (if (X.l ↑p.fst + A.l ↑q.fst + J) % 2 = 0 then Numerics.gc (X.l ↑p.fst) (A.l ↑q.fst) J * Numerics.gc (B.l ↑r.fst) (C.l ↑s.fst) J * y J ↑p.fst ↑q.fst ↑r.fst ↑s.fst else 0) * …
  rw [g, gc_eq (hX.o p) (hA.o q), gc_eq (hB.up.o r) (hC.o s), TH]
  by_cases a : Tri (X.l p.1) (A.l q.1) J ∧ (X.l p.1 + A.l q.1 + J) % 2 = 0
  swap; /-> a : ¬(Tri (X.l ↑p.fst) (A.l ↑q.fst) J ∧ (X.l ↑p.fst + A.l ↑q.fst + J) % 2 = 0)  ⊢ (long) -/ · rw [show gc _ _ _ = 0 from if_neg a]; /-> ⊢ x J ↑p.fst ↑q.fst ↑r.fst ↑s.fst * (0 * gc (B.l ↑r.fst) (C.l ↑s.fst) J * Th J (X.l ↑p.fst) (A.l ↑q.fst) (B.l ↑r.fst) (C.l ↑s.fst) ↑p.snd ↑q.snd ↑r.snd ↑s.snd) = (if … then 0 * gc (B.l ↑r.fst) (C.l ↑s.fst) J * y J ↑p.fst ↑q.fst ↑r.fst ↑s.fst else 0) * (δ ((X.l ↑p.fst + A.l ↑q.fst) % 2) ((B.l ↑r.fst + C.l ↑s.fst) % 2) * Th J (X.l ↑p.fst) (A.l ↑q.fst) (B.l ↑r.fst) (C.l ↑s.fst) ↑p.snd ↑q.snd ↑r.snd ↑s.snd) -/ simp
  --> a : Tri (X.l ↑p.fst) (A.l ↑q.fst) J ∧ (X.l ↑p.fst + A.l ↑q.fst + J) % 2 = 0  ⊢ (long)
  by_cases b : Tri (B.l r.1) (C.l s.1) J ∧ (B.l r.1 + C.l s.1 + J) % 2 = 0
  swap; /-> b : ¬(Tri (B.l ↑r.fst) (C.l ↑s.fst) J ∧ (B.l ↑r.fst + C.l ↑s.fst + J) % 2 = 0)  ⊢ (long) -/ · rw [show gc _ _ _ = 0 from if_neg b]; /-> ⊢ x J ↑p.fst ↑q.fst ↑r.fst ↑s.fst * (gc (X.l ↑p.fst) (A.l ↑q.fst) J * 0 * Th J (X.l ↑p.fst) (A.l ↑q.fst) (B.l ↑r.fst) (C.l ↑s.fst) ↑p.snd ↑q.snd ↑r.snd ↑s.snd) = (if … then gc (X.l ↑p.fst) (A.l ↑q.fst) J * 0 * y J ↑p.fst ↑q.fst ↑r.fst ↑s.fst else 0) * (δ ((X.l ↑p.fst + A.l ↑q.fst) % 2) ((B.l ↑r.fst + C.l ↑s.fst) % 2) * Th J (X.l ↑p.fst) (A.l ↑q.fst) (B.l ↑r.fst) (C.l ↑s.fst) ↑p.snd ↑q.snd ↑r.snd ↑s.snd) -/ simp
  --> b : Tri (B.l ↑r.fst) (C.l ↑s.fst) J ∧ (B.l ↑r.fst + C.l ↑s.fst + J) % 2 = 0  ⊢ (long)
  have v : (X.l p.1 + A.l q.1) % 2 = (B.l r.1 + C.l s.1) % 2 := by have := a.2; have := b.2; /-> this✝ : (X.l ↑p.fst + A.l ↑q.fst + J) % 2 = 0;  this : (B.l ↑r.fst + C.l ↑s.fst + J) % 2 = 0 -/ omega
  rw [if_pos a.2, e J hJ _ p.1.2 _ q.1.2 _ r.1.2 _ s.1.2 ⟨a.1, b.1, v⟩ a.2, v, δ_self]; /-> ⊢ x J ↑p.fst ↑q.fst ↑r.fst ↑s.fst * (gc (X.l ↑p.fst) (A.l ↑q.fst) J * gc (B.l ↑r.fst) (C.l ↑s.fst) J * Th J (X.l ↑p.fst) (A.l ↑q.fst) (B.l ↑r.fst) (C.l ↑s.fst) ↑p.snd ↑q.snd ↑r.snd ↑s.snd) = gc (X.l ↑p.fst) (A.l ↑q.fst) J * gc (B.l ↑r.fst) (C.l ↑s.fst) J * x J ↑p.fst ↑q.fst ↑r.fst ↑s.fst * (1 * Th J (X.l ↑p.fst) (A.l ↑q.fst) (B.l ↑r.fst) (C.l ↑s.fst) ↑p.snd ↑q.snd ↑r.snd ↑s.snd) -/ ring
theorem TH_dot (ok : Ok) {a b d e} (ha : a < 19) (hb : b < 6) (hd : d < 6) (he : e < 6) (J K) :
    ∑ r : M d, ∑ s : M e, ∑ i : M a, ∑ j : M b, TH J a b d e i j r s * TH K a b d e i j r s = δ K J * if Val J a b d e then ((2 * J + 1 : ℕ) : ℝ) else 0 := by
  simp only [TH_mm ok ha hb, ← mul_sum, TH_tr ok (show d < 19 by omega) he, δ_self]
  --> ⊢ (δ K J * if Tri a b J ∧ (a + b) % 2 = (d + e) % 2 then 1 else 0) * (1 * 1 * ∑ i, if Tri d e J then ↑(2 * J + 1) / ↑(2 * d + 1) else 0) = …
  rw [sum_const, card_univ, Fintype.card_fin, nsmul_eq_mul]; unfold Val
  --> ⊢ … * (1 * 1 * (↑(2 * d + 1) * …)) = δ K J * if Tri a b J ∧ Tri d e J ∧ (a + b) % 2 = (d + e) % 2 then ↑(2 * J + 1) else 0
  by_cases u : Tri a b J <;> by_cases v : Tri d e J <;> by_cases w : (a + b) % 2 = (d + e) % 2 <;> simp [u, v, w]
  --> u : Tri a b J;  v : Tri d e J;  w : (a + b) % 2 = (d + e) % 2
  --> ⊢ (2 * ↑d + 1) * ((2 * ↑J + 1) / (2 * ↑d + 1)) = 2 * ↑J + 1 ∨ δ K J = 0
  left; /-> ⊢ (2 * ↑d + 1) * ((2 * ↑J + 1) / (2 * ↑d + 1)) = 2 * ↑J + 1 -/ field_simp
section
variable {T U : T4 (Orb X) (Orb A) (Orb B) (Orb C)}
theorem Rep.wt (h : Rep T x) (w : ℕ → ℕ → ℕ → ℕ → ℝ) : Rep (fun p q r s => w p.1 q.1 r.1 s.1 * T p q r s) fun J P Q R S => w P Q R S * x J P Q R S := fun p q r s => by
  --> ⊢ (fun p q r s => w ↑p.fst ↑q.fst ↑r.fst ↑s.fst * T p q r s) p q r s = ∑ J ∈ range 11, (fun J P Q R S => w P Q R S * x J P Q R S) J ↑p.fst ↑q.fst ↑r.fst ↑s.fst * TH J (X.l ↑p.fst) (A.l ↑q.fst) (B.l ↑r.fst) (C.l ↑s.fst) ↑p.snd ↑q.snd ↑r.snd ↑s.snd
  simp only [h p q r s, mul_sum, mul_assoc]
theorem Rep.dt (h : Rep T x) (k : Rep U y) (ok : Ok) (hX : X.Lt 19) (hA : A.Lt 6) (hB : B.Lt 6) (hC : C.Lt 6) :
    dot T U = ∑ P ∈ range X.n, ∑ Q ∈ range A.n, ∑ R ∈ range B.n, ∑ S ∈ range C.n, ∑ J ∈ range 11, if Val J (X.l P) (A.l Q) (B.l R) (C.l S) then ((2 * J + 1 : ℕ) : ℝ) * (x J P Q R S * y J P Q R S) else 0 := by
  trans ∑ P, ∑ Q, ∑ R, ∑ S, ∑ r, ∑ s, ∑ i, ∑ j, T ⟨P, i⟩ ⟨Q, j⟩ ⟨R, r⟩ ⟨S, s⟩ * U ⟨P, i⟩ ⟨Q, j⟩ ⟨R, r⟩ ⟨S, s⟩
  --> ⊢ dot T U = ∑ P, ∑ Q, ∑ R, ∑ S, ∑ r, ∑ s, ∑ i, ∑ j, T ⟨P, i⟩ ⟨Q, j⟩ ⟨R, r⟩ ⟨S, s⟩ * U ⟨P, i⟩ ⟨Q, j⟩ ⟨R, r⟩ ⟨S, s⟩
  · have a (X A : Fam) (f : Orb X → Orb A → ℝ) : ∑ p, ∑ q, f p q = ∑ P, ∑ Q, ∑ i : M (X.l (P : Fin X.n)) × M (A.l (Q : Fin A.n)), f ⟨P, i.1⟩ ⟨Q, i.2⟩ := by
      simp only [Fintype.sum_sigma, Fintype.sum_prod_type]; /-> ⊢ ∑ x, ∑ y, ∑ x_1, ∑ y_1, f ⟨x, y⟩ ⟨x_1, y_1⟩ = ∑ P, ∑ Q, ∑ x, ∑ y, f ⟨P, x⟩ ⟨Q, y⟩ -/ exact sum_U fun P => sum_comm
    rw [dot, a]; refine sum_U fun P => sum_U fun Q => ?_
    --> P : Fin X.n;  Q : Fin A.n  ⊢ ∑ i, ∑ r, ∑ s, T ⟨P, i.1⟩ ⟨Q, i.2⟩ r s * U ⟨P, i.1⟩ ⟨Q, i.2⟩ r s = …
    rw [sum_comm, sum_U fun _ => sum_comm, a]; /-> ⊢ ∑ P_1, ∑ Q_1, ∑ i, ∑ x, T ⟨P, x.1⟩ ⟨Q, x.2⟩ ⟨P_1, i.1⟩ ⟨Q_1, i.2⟩ * U ⟨P, x.1⟩ ⟨Q, x.2⟩ ⟨P_1, i.1⟩ ⟨Q_1, i.2⟩ = … -/ simp only [Fintype.sum_prod_type]
  --> ⊢ ∑ P, ∑ Q, ∑ R, ∑ S, ∑ r, ∑ s, ∑ i, ∑ j, T ⟨P, i⟩ ⟨Q, j⟩ ⟨R, r⟩ ⟨S, s⟩ * U ⟨P, i⟩ ⟨Q, j⟩ ⟨R, r⟩ ⟨S, s⟩ = …
  symm; refine sum_M fun P => sum_M fun Q => sum_M fun R => sum_M fun S => ?_
  --> P : Fin X.n;  Q : Fin A.n;  R : Fin B.n;  S : Fin C.n
  --> ⊢ (∑ J ∈ range 11, if Val J (X.l ↑P) (A.l ↑Q) (B.l ↑R) (C.l ↑S) then ↑(2 * J + 1) * (x J ↑P ↑Q ↑R ↑S * y J ↑P ↑Q ↑R ↑S) else 0) = …
  have e (J K : Fin 11) := TH_dot ok (hX P P.2) (hA Q Q.2) (hB R R.2) (hC S S.2) J K
  --> e : ∀ (J K : Fin 11), ∑ r, ∑ s, ∑ i, ∑ j, TH (↑J) (X.l ↑P) (A.l ↑Q) (B.l ↑R) (C.l ↑S) ↑i ↑j ↑r ↑s * TH (↑K) (X.l ↑P) (A.l ↑Q) (B.l ↑R) (C.l ↑S) ↑i ↑j ↑r ↑s = δ ↑K ↑J * if Val (↑J) (X.l ↑P) (A.l ↑Q) (B.l ↑R) (C.l ↑S) then ↑(2 * ↑J + 1) else 0
  have g {α β γ ε : Type} [Fintype α] [Fintype β] [Fintype γ] [Fintype ε] (x y : Fin 11 → ℝ) (t : Fin 11 → T4 α β γ ε) :
      ∑ r, ∑ s, ∑ i, ∑ j, (∑ J, x J * t J i j r s) * ∑ J, y J * t J i j r s = ∑ J, ∑ K, x J * y K * ∑ r, ∑ s, ∑ i, ∑ j, t J i j r s * t K i j r s := by einsum
  simp only [h _ _ _ _, k _ _ _ _, sum_range]; rw [g]
  --> ⊢ (∑ i, if Val (↑i) (X.l ↑P) (A.l ↑Q) (B.l ↑R) (C.l ↑S) then ↑(2 * ↑i + 1) * (x ↑i ↑P ↑Q ↑R ↑S * y ↑i ↑P ↑Q ↑R ↑S) else 0) = ∑ J, ∑ K, x ↑J ↑P ↑Q ↑R ↑S * y ↑K ↑P ↑Q ↑R ↑S * ∑ r, ∑ s, ∑ i, ∑ j, TH (↑J) (X.l ↑P) (A.l ↑Q) (B.l ↑R) (C.l ↑S) ↑i ↑j ↑r ↑s * TH (↑K) (X.l ↑P) (A.l ↑Q) (B.l ↑R) (C.l ↑S) ↑i ↑j ↑r ↑s
  refine sum_U fun J => ?_
  --> J : Fin 11
  --> ⊢ (if Val (↑J) (X.l ↑P) (A.l ↑Q) (B.l ↑R) (C.l ↑S) then ↑(2 * ↑J + 1) * (x ↑J ↑P ↑Q ↑R ↑S * y ↑J ↑P ↑Q ↑R ↑S) else 0) = …
  simp only [e]; rw [Fintype.sum_eq_single J fun K n => by rw [δ_ne (Fin.val_ne_of_ne n)]; ring, δ_self]; /-> ⊢ … = x ↑J ↑P ↑Q ↑R ↑S * y ↑J ↑P ↑Q ↑R ↑S * (1 * if Val (↑J) (X.l ↑P) (A.l ↑Q) (B.l ↑R) (C.l ↑S) then ↑(2 * ↑J + 1) else 0) -/ split_ifs <;> ring
variable {m : ℕ → ℕ} {p q : ℕ → ℕ → ℕ} {ix gi gj : ℕ → ℕ → ℕ → ℕ} {gk gp gq : ℕ → ℕ}
theorem Sch.ixi (Z : Sch X A m p q ix) {J e i} (hJ : J < 11) (h : i < m (2 * J + e % 2)) : ix J (p (2 * J + e % 2) i) (q (2 * J + e % 2) i) = i := by
  have := (Z.b _ (by omega) i h).2.2.2.2
  --> this : ix ((2 * J + e % 2) / 2) (p (2 * J + e % 2) i) (q (2 * J + e % 2) i) = i
  rwa [show (2 * J + e % 2) / 2 = J by omega] at this
theorem Rep.mulT {U : T4 (Orb X) (Orb A) (Orb D) (Orb E)} {t u : ℕ → ℕ → ℝ} (h : Rep T fun J P Q R S => t (gi J R S) (ix J P Q)) (k : Rep U fun J P Q R S => u (gj J R S) (ix J P Q)) (Z : Sch X A m p q ix) :
    Rep (mm T U) fun J P Q R S => ∑ i ∈ range (m (2 * J + (B.l P + C.l Q) % 2)), t (gi J P Q) i * u (gj J R S) i :=
  (h.mul k Z).congr fun J hJ P _ Q _ R _ S _ _ => sum_R fun i hi => by rw [Z.ixi hJ hi]
theorem Rep.sqT {t : ℕ → ℕ → ℝ} (h : Rep T fun J P Q R S => t (gi J R S) (ix J P Q)) (Z : Sch X A m p q ix) {m' p' q' ix'} (Z' : Sch B C m' p' q' ix') (W : Row B C gi gk gp gq) (u : ℕ → ℕ → ℝ) (y : R5)
    (e1 : ∀ J P Q R S, y J P Q R S = if ix' J P Q ≤ ix' J R S then ∑ i ∈ range (m (2 * J + (B.l P + C.l Q) % 2)), t (gi J P Q) i * t (gi J R S) i else 0)
    (e : ∀ g j, u g j = if j < m' (gk g) then y (gk g / 2) (p' (gk g) j) (q' (gk g) j) (gp g) (gq g) else 0) :
    Rep (mm T T) fun J P Q R S => if ix' J P Q ≤ ix' J R S then u (gi J R S) (ix' J P Q) else u (gi J P Q) (ix' J R S) := by
  refine (h.mulT h Z).congr fun J hJ P a Q b R c S d v => ?_
  --> J : ℕ;  hJ : J < 11;  P : ℕ;  a : P < B.n;  Q : ℕ;  b : Q < C.n;  R : ℕ;  c : R < B.n;  S : ℕ
  --> d : S < C.n;  v : Val J (B.l P) (C.l Q) (B.l R) (C.l S)
  --> ⊢ ∑ i ∈ range (m (2 * J + (B.l P + C.l Q) % 2)), t (gi J P Q) i * t (gi J R S) i = …
  split_ifs with l
  --> l : ix' J P Q ≤ ix' J R S
  --> ⊢ ∑ i ∈ range (m (2 * J + (B.l P + C.l Q) % 2)), t (gi J P Q) i * t (gi J R S) i = u (gi J R S) (ix' J P Q)
  · rw [← Z'.get W y e J hJ P a Q b R c S d v, e1, if_pos l]
  --> l : ¬ix' J P Q ≤ ix' J R S
  --> ⊢ ∑ i ∈ range (m (2 * J + (B.l P + C.l Q) % 2)), t (gi J P Q) i * t (gi J R S) i = u (gi J P Q) (ix' J R S)
  · rw [← Z'.get W y e J hJ R c S d P a Q b ⟨v.2.1, v.1, v.2.2.symm⟩, e1, if_pos (by omega), v.2.2]; /-> ⊢ ∑ i ∈ range (m (2 * J + (B.l R + C.l S) % 2)), t (gi J P Q) i * t (gi J R S) i = ∑ i ∈ range (m (2 * J + (B.l R + C.l S) % 2)), t (gi J R S) i * t (gi J P Q) i -/ exact sum_R fun _ _ => mul_comm _ _
end
theorem Y_proj {n J} (hJ : J < n) (ν : M J) (c : ℕ → ℕ → ℝ) {f : Space → ℝ} (h : ∀ ω, ‖ω‖ = 1 → f ω = ∑ K ∈ range n, ∑ μ : M K, c K μ * Y K μ ω) : SI (fun ω => f ω * Y J ν ω) = c J ν := by
  rw [SI_lin ((range n).sigma fun K => (univ : Finset (M K))) (fun k => c k.1 k.2) (fun k ω => Y k.1 k.2 ω * Y J ν ω) (fun ω o => by simp only [h ω o, sum_sigma, sum_mul, mul_assoc]) (by fun_prop), sum_sigma]
  --> ⊢ (∑ a ∈ range n, ∑ s, c ⟨a, s⟩.fst ↑⟨a, s⟩.snd * SI fun ω => Y ⟨a, s⟩.fst (↑⟨a, s⟩.snd) ω * Y J (↑ν) ω) = c J ↑ν
  simp only [Y_δ, mul_comm (c _ _), M_sum ν _ c]; /-> ⊢ (∑ a ∈ range n, if a = J then c J ↑ν else 0) = c J ↑ν -/ simp [hJ]
theorem tri3 (ok : Ok) {a b d} (ha : a < 19) (hb : b < 6) (hd : d < 6) (p q) {J} (hJ : J < 11) (i : M b) (j : M d) (ν : M J) :
    ∑ x : M a, ∑ μ : M p, ∑ μ' : M q, Ga a b p x i μ * Ga a d q x j μ' * Ga p q J μ μ' ν = zz a b d p q J * Ga b d J i j ν := by
  refine .trans ?_ (Y_proj hJ ν (fun K μ => zz a b d p q K * Ga b d K i j μ) (f := fun ω => ∑ x : M a, ZZ a b p x i ω * ZZ a d q x j ω) fun ω o => by
    --> ω : Space;  o : ‖ω‖ = 1
    --> ⊢ ∑ x, ZZ a b p (↑x) (↑i) ω * ZZ a d q (↑x) (↑j) ω = ∑ K ∈ range 11, ∑ μ, zz a b d p q K * Ga b d K ↑i ↑j ↑μ * Y K (↑μ) ω
    rw [ok.zzz ha hb hd p q i j o]; /-> ⊢ ∑ J ∈ range 11, zz a b d p q J * ZZ b d J (↑i) (↑j) ω = … -/ simp only [ZZ, mul_sum, mul_assoc])
  --> ⊢ … = SI fun ω => (∑ x, ZZ a b p (↑x) (↑i) ω * ZZ a d q (↑x) (↑j) ω) * Y J (↑ν) ω
  rw [SI_lin (univ : Finset (M a × M p × M q)) (fun k => Ga a b p k.1 i k.2.1 * Ga a d q k.1 j k.2.2) (fun k ω => Y p k.2.1 ω * Y q k.2.2 ω * Y J ν ω) (fun ω _ => by simp only [Fintype.sum_prod_type, ZZ]; einsum) (by fun_prop)]
  --> ⊢ … = ∑ k, Ga a b p ↑k.1 ↑i ↑k.2.1 * Ga a d q ↑k.1 ↑j ↑k.2.2 * SI fun ω => Y p (↑k.2.1) ω * Y q (↑k.2.2) ω * Y J (↑ν) ω
  simp only [Fintype.sum_prod_type]; /-> ⊢ … = ∑ x, ∑ x_1, ∑ y, Ga a b p ↑x ↑i ↑x_1 * Ga a d q ↑x ↑j ↑y * SI fun ω => Y p (↑x_1) ω * Y q (↑y) ω * Y J (↑ν) ω -/ rfl
theorem sum_nat {a b n} (h : a + b < n) {f : ℕ → ℝ} (z : ∀ k, ¬(Tri a b k ∧ (a + b + k) % 2 = 0) → f k = 0) : ∑ k ∈ range n, f k = ∑ i ∈ range (min a b + 1), f (a + b - 2 * i) := by
  rw [← sum_image (g := fun i => a + b - 2 * i) (f := f) (s := range (min a b + 1)) (by intro i hi j hj e; simp only [coe_range, Set.mem_Iio] at *; /-> i j : ℕ;  e : a + b - 2 * i = a + b - 2 * j;  hi : i < min a b + 1;  hj : j < min a b + 1  ⊢ i = j -/ omega)]
  --> ⊢ ∑ k ∈ range n, f k = ∑ x ∈ image (fun i => a + b - 2 * i) (range (min a b + 1)), f x
  refine (sum_subset (fun k hk => ?_) fun k _ hk => z k fun t => hk ?_).symm
  --> k : ℕ;  hk : k ∈ image (fun i => a + b - 2 * i) (range (min a b + 1))  ⊢ k ∈ range n
  · obtain ⟨i, _, rfl⟩ := mem_image.1 hk; /-> i : ℕ;  left✝ : i ∈ range (min a b + 1);  hk : a + b - 2 * i ∈ image (fun i => a + b - 2 * i) (range (min a b + 1))  ⊢ a + b - 2 * i ∈ range n -/ exact mem_range.2 (by omega)
  --> k : ℕ;  x✝ : k ∈ range n;  hk : k ∉ image (fun i => a + b - 2 * i) (range (min a b + 1))
  --> t : Tri a b k ∧ (a + b + k) % 2 = 0  ⊢ k ∈ image (fun i => a + b - 2 * i) (range (min a b + 1))
  · unfold Tri at t; /-> t : (k ≤ a + b ∧ a ≤ b + k ∧ b ≤ a + k) ∧ (a + b + k) % 2 = 0 -/ exact mem_image.2 ⟨(a + b - k) / 2, mem_range.2 (by omega), by omega⟩
theorem clos (ok : Ok) {a b b'} (ha : a < 19) (hb : b < 6) (hd : b' < 6) (c d k l) (j : M b) (j' : M b') (I : ℕ → ℕ → ℝ) :
    ∑ i : M a, ∑ J ∈ range 11, ∑ ν : M J, ∑ q ∈ range 24, ∑ μ' : M q, ∑ p ∈ range 24, ∑ μ : M p, Ga a b p i j μ * Ga a b' q i j' μ' * Ga c d J k l ν * (Ga p q J μ μ' ν * I p q) =
    ∑ J ∈ range 11, (∑ s ∈ range (min a b + 1), ∑ t ∈ range (min a b' + 1), zz a b b' (a + b - 2 * s) (a + b' - 2 * t) J * I (a + b - 2 * s) (a + b' - 2 * t)) * GG J b b' c d j j' k l := by
  rw [sum_comm]; refine sum_R fun J hJ => ?_
  --> J : ℕ;  hJ : J < 11
  --> ⊢ ∑ x, ∑ ν, ∑ q ∈ range 24, ∑ μ', ∑ p ∈ range 24, ∑ μ, Ga a b p ↑x ↑j ↑μ * Ga a b' q ↑x ↑j' ↑μ' * Ga c d J k l ↑ν * (Ga p q J ↑μ ↑μ' ↑ν * I p q) = …
  rw [GG, mul_sum, sum_comm]; refine sum_U fun ν => ?_
  --> ν : M J  ⊢ ∑ x, … = … * (Ga b b' J ↑j ↑j' ↑ν * Ga c d J k l ↑ν)
  have z1 (p q) (h : ¬(Tri a b p ∧ (a + b + p) % 2 = 0)) : zz a b b' p q J = 0 := by
    have z (x : M a) (i : M b) : Ga a b p x i p = 0 := Ga_zero x i (mid p) h
    simp [zz, z]
  have z2 (p q) (h : ¬(Tri a b' q ∧ (a + b' + q) % 2 = 0)) : zz a b b' p q J = 0 := by
    have z (x : M a) (i : M b') : Ga a b' q x i q = 0 := Ga_zero x i (mid q) h
    simp [zz, z]
  trans (∑ p ∈ range 24, ∑ q ∈ range 24, zz a b b' p q J * I p q) * (Ga b b' J j j' ν * Ga c d J k l ν)
  --> ⊢ … = (∑ p ∈ range 24, ∑ q ∈ range 24, zz a b b' p q J * I p q) * …
  · rw [sum_comm, sum_comm (s := range 24) (t := range 24), sum_mul]; refine sum_R fun q _ => ?_
    --> q : ℕ;  x✝ : q < 24  ⊢ ∑ x, … = (∑ x ∈ range 24, zz a b b' x q J * I x q) * …
    rw [sum_U fun _ => sum_comm, sum_comm, sum_mul]; refine sum_R fun p _ => ?_
    --> p : ℕ;  x✝ : p < 24
    --> ⊢ ∑ x, ∑ x_1, ∑ μ, Ga a b p ↑x ↑j ↑μ * Ga a b' q ↑x ↑j' ↑x_1 * Ga c d J k l ↑ν * (Ga p q J ↑μ ↑x_1 ↑ν * I p q) = zz a b b' p q J * I p q * …
    rw [mul_mul_mul_comm, ← tri3 ok ha hb hd p q hJ]; /-> ⊢ … = (∑ x, ∑ μ, ∑ μ', Ga a b p ↑x ↑j ↑μ * Ga a b' q ↑x ↑j' ↑μ' * Ga p q J ↑μ ↑μ' ↑ν) * (I p q * Ga c d J k l ↑ν) -/ einsum
  --> ⊢ (∑ p ∈ range 24, ∑ q ∈ range 24, zz a b b' p q J * I p q) * … = (∑ s ∈ range (min a b + 1), ∑ t ∈ range (min a b' + 1), zz a b b' (a + b - 2 * s) (a + b' - 2 * t) J * I (a + b - 2 * s) (a + b' - 2 * t)) * (Ga b b' J ↑j ↑j' ↑ν * Ga c d J k l ↑ν)
  · rw [sum_nat (a := a) (b := b) (by omega) fun p h => by simp [z1 _ _ h]]
    --> ⊢ (∑ i ∈ range (min a b + 1), ∑ q ∈ range 24, zz a b b' (a + b - 2 * i) q J * I (a + b - 2 * i) q) * … = …
    congr 1; /-> ⊢ ∑ i ∈ range (min a b + 1), … = ∑ s ∈ range (min a b + 1), … -/ exact sum_R fun s _ => sum_nat (by omega) fun q h => by simp [z2 _ _ h]
def RF (l D : ℕ) (c : ℕ → ℝ) (x : ℝ) : ℝ := ∑ n ∈ range (D - 2 * l), c n * FR l n x
@[fun_prop] theorem RF_cont (l D c) : Continuous (RF l D c) := by unfold RF; /-> ⊢ Continuous fun x => ∑ n ∈ range (D - 2 * l), c n * FR l n x -/ fun_prop
theorem RF_dv {l} (d) (h : 2 * l ≤ d) (c) : Dv l d (RF l (d + 1) c) := Dv.lin _ _ h fun n hn => (FR_dv l n).mono le_rfl (by have := mem_range.1 hn; /-> this : n < d + 1 - 2 * l  ⊢ n + 2 * l ≤ d -/ omega)
theorem RF_mul {l e g} (hg : IsP e g) (d) (h : 2 * l ≤ d + e) (c) : Dv l (d + e) fun x => g x * RF l (d + 1) c x :=
  (Dv.lin (range (d + 1 - 2 * l)) c h fun n hn => ((FR_dv l n).mul hg.dv).mono le_rfl (by have := mem_range.1 hn; omega)).congr fun x => by rw [RF, mul_sum]; /-> ⊢ ∑ k ∈ range (d + 1 - 2 * l), c k * (FR l k x * g x) = ∑ i ∈ range (d + 1 - 2 * l), g x * (c i * FR l i x) -/ exact sum_R fun _ _ => by ring
theorem RF_xg (l D) (c : ℕ → ℝ) (g) : ∑ n ∈ range (D - 2 * l), c n * Numerics.FRt l n g = RF l D c (Numerics.xg g) := by simp only [FRt_eq, RF]
def Mom (X A : Fam) (F G : ℕ → ℝ → ℝ) (L N : ℕ) (mz : ℕ → ℕ → ℕ → ℕ → ℝ) : Prop :=
  ∀ P < X.n, ∀ R < A.n, ∀ j k n, j < min (X.l P) (A.l R) + 1 ∧ k = X.l P + A.l R - 2 * j ∧ k < L ∧ n < N - 2 * k → mz P R j n = ip (pr (F P) (G R)) (FR k n)
structure Tab (X : Fam) (d : ℕ) (F : ℕ → ℝ → ℝ) (v : ℕ → ℕ → ℝ) : Prop where
  dv : ∀ P < X.n, Dv (X.l P) d (F P)
  e : ∀ P g, v P g = F P (Numerics.xg g)
theorem Tab.o {d F v} (h : Tab X d F v) (p : Orb X) (e := d) (l : d ≤ e := by omega) : Dv (X.l p.1) e (F p.1) := (h.dv _ p.1.2).mono le_rfl l
theorem Tab.c {d F v} (h : Tab X d F v) (p : Orb X) : Continuous (F p.1) := (h.dv _ p.1.2).isP.cont
open Numerics (xg wg FRt) in
theorem Tab.mom {d e F G v w} (h : Tab X d F v) (k : Tab A e G w) (L N) (mz : ℕ → ℕ → ℕ → ℕ → ℝ) (l : d + e + N < 170)
    (q : ∀ P R j n, mz P R j n = if j < min (X.l P) (A.l R) + 1 ∧ X.l P + A.l R - 2 * j < L ∧ n < N - 2 * (X.l P + A.l R - 2 * j) then ∑ g ∈ range 172, wg g * (v P g * w R g * (1 - xg g)) * FRt (X.l P + A.l R - 2 * j) n g else 0) : Mom X A F G L N mz := by
  rintro P hP R hR j _ n ⟨a, rfl, b, c⟩
  --> P : ℕ;  hP : P < X.n;  R : ℕ;  hR : R < A.n;  j n : ℕ;  a : j < min (X.l P) (A.l R) + 1
  --> b : X.l P + A.l R - 2 * j < L;  c : n < N - 2 * (X.l P + A.l R - 2 * j)
  --> ⊢ mz P R j n = ip (pr (F P) (G R)) (FR (X.l P + A.l R - 2 * j) n)
  rw [q, if_pos ⟨a, b, c⟩, ip_quad ((h.dv P hP).prod (k.dv R hR)).isP (FR_dv _ _).isP (by omega)]; /-> ⊢ ∑ g ∈ range 172, wg g * (v P g * w R g * (1 - xg g)) * FRt (X.l P + A.l R - 2 * j) n g = ∑ k ∈ range 172, wg k * (pr (F P) (G R) (xg k) * FR (X.l P + A.l R - 2 * j) n (xg k)) -/ simp only [h.e, k.e, FRt_eq, pr, mul_assoc]
theorem Mom.get {F G L N mz} (h : Mom X A F G L N mz) {P R J n} (hP : P < X.n) (hR : R < A.n) (t : Tri (X.l P) (A.l R) J) (e : (X.l P + A.l R + J) % 2 = 0) (l : J < L ∧ n < N - 2 * J) :
    mz P R ((X.l P + A.l R - J) / 2) n = ip (pr (F P) (G R)) (FR J n) := h P hP R hR _ _ _ (by unfold Tri at t; /-> t : J ≤ X.l P + A.l R ∧ X.l P ≤ A.l R + J ∧ A.l R ≤ X.l P + J  ⊢ (X.l P + A.l R - J) / 2 < min (X.l P) (A.l R) + 1 ∧ J = X.l P + A.l R - 2 * ((X.l P + A.l R - J) / 2) ∧ J < L ∧ n < N - 2 * J -/ omega)
def En (X : Fam) (nn : ℕ → ℕ) (iz : ℕ → ℕ → ℕ) (c : ℕ → ℕ) : Prop :=
  (∀ P < X.n, X.l P < 19 ∧ nn P < c (X.l P) ∧ iz (X.l P) (nn P) = P) ∧ ∀ l < 19, ∀ n < c l, iz l n < X.n ∧ X.l (iz l n) = l ∧ nn (iz l n) = n
def emb (nn : ℕ → ℕ) (p : Orb X) : XX := ⟨(X.l p.1, nn p.1), p.2⟩
def ES (X : Fam) (nn : ℕ → ℕ) : Finset XX := univ.image (emb (X := X) nn)
def co (X : Fam) (c : ℕ → ℕ → ℝ) (p : Orb X) (x : XX) : ℝ := δ (X.l p.1) x.1.1 * δ (p.2 : ℕ) x.2 * c p.1 x.1.2
namespace En
variable {nn : ℕ → ℕ} {iz : ℕ → ℕ → ℕ} {c : ℕ → ℕ} (h : En X nn iz c)
include h
theorem lt : X.Lt 19 := fun P k => (h.1 P k).1
theorem sum (f : ℕ → ℕ → ℝ) : ∑ P ∈ range X.n, f (X.l P) P = ∑ a ∈ range 19, ∑ n ∈ range (c a), f a (iz a n) := by
  rw [sum_sigma']
  --> ⊢ ∑ P ∈ range X.n, f (X.l P) P = ∑ x ∈ (range 19).sigma fun a => range (c a), f x.fst (iz x.fst x.snd)
  refine sum_nbij' (fun P => ⟨X.l P, nn P⟩) (fun x => iz x.1 x.2) ?_ ?_ ?_ ?_ ?_ <;> simp only [mem_range, mem_sigma]
  --> ⊢ ∀ a < X.n, X.l a < 19 ∧ nn a < c (X.l a)
  · exact fun P k => ⟨(h.1 P k).1, (h.1 P k).2.1⟩
  --> ⊢ ∀ (a : (_ : ℕ) × ℕ), a.fst < 19 ∧ a.snd < c a.fst → iz a.fst a.snd < X.n
  · exact fun x k => (h.2 _ k.1 _ k.2).1
  --> ⊢ ∀ a < X.n, iz (X.l a) (nn a) = a
  · exact fun P k => (h.1 P k).2.2
  --> ⊢ ∀ (a : (_ : ℕ) × ℕ), a.fst < 19 ∧ a.snd < c a.fst → ⟨X.l (iz a.fst a.snd), nn (iz a.fst a.snd)⟩ = a
  · intro x k; /-> x : (_ : ℕ) × ℕ;  k : x.fst < 19 ∧ x.snd < c x.fst  ⊢ ⟨X.l (iz x.fst x.snd), nn (iz x.fst x.snd)⟩ = x -/ rw [(h.2 _ k.1 _ k.2).2.1, (h.2 _ k.1 _ k.2).2.2]
  --> ⊢ ∀ a < X.n, f (X.l a) a = f (X.l a) (iz (X.l a) (nn a))
  · intro P k; /-> P : ℕ;  k : P < X.n  ⊢ f (X.l P) P = f (X.l P) (iz (X.l P) (nn P)) -/ rw [(h.1 P k).2.2]
theorem sumS (f : XX → ℝ) : ∑ x ∈ ES X nn, f x = ∑ p : Orb X, f (emb nn p) := sum_image <| by
  --> ⊢ Set.InjOn (emb nn) ↑univ
  rintro ⟨P, i⟩ _ ⟨Q, j⟩ _ e
  --> P : Fin X.n;  i : M (X.l ↑P);  a✝¹ : ⟨P, i⟩ ∈ ↑univ;  Q : Fin X.n;  j : M (X.l ↑Q)
  --> a✝ : ⟨Q, j⟩ ∈ ↑univ;  e : emb nn ⟨P, i⟩ = emb nn ⟨Q, j⟩  ⊢ ⟨P, i⟩ = ⟨Q, j⟩
  obtain rfl : P = Q := Fin.ext ((h.1 P P.2).2.2.symm.trans ((congrArg (fun x : XX => iz x.1.1 x.1.2) e).trans (h.1 Q Q.2).2.2))
  --> ⊢ ⟨P, i⟩ = ⟨P, j⟩
  obtain rfl : i = j := Fin.ext (congrArg (fun x : XX => (x.2 : ℕ)) e)
  --> ⊢ ⟨P, i⟩ = ⟨P, i⟩
  rfl
theorem mem (x : XX) : x ∈ ES X nn ↔ x.1.1 < 19 ∧ x.1.2 < c x.1.1 := by
  simp only [ES, mem_image, mem_univ, true_and]; constructor
  --> ⊢ (∃ a, emb nn a = x) → x.fst.1 < 19 ∧ x.fst.2 < c x.fst.1
  · rintro ⟨p, rfl⟩; /-> p : Orb X  ⊢ (emb nn p).fst.1 < 19 ∧ (emb nn p).fst.2 < c (emb nn p).fst.1 -/ exact ⟨(h.1 _ p.1.2).1, (h.1 _ p.1.2).2.1⟩
  --> ⊢ x.fst.1 < 19 ∧ x.fst.2 < c x.fst.1 → ∃ a, emb nn a = x
  · obtain ⟨⟨l, n⟩, i⟩ := x; intro k
    --> l n : ℕ;  i : M (l, n).1;  k : ⟨(l, n), i⟩.fst.1 < 19 ∧ ⟨(l, n), i⟩.fst.2 < c ⟨(l, n), i⟩.fst.1
    --> ⊢ ∃ a, emb nn a = ⟨(l, n), i⟩
    obtain ⟨P, a, rfl, rfl⟩ : ∃ P, P < X.n ∧ X.l P = l ∧ nn P = n := ⟨_, h.2 _ k.1 _ k.2⟩
    --> ⊢ ∃ a, emb nn a = ⟨(X.l P, nn P), i⟩
    exact ⟨⟨⟨P, a⟩, i⟩, rfl⟩
theorem co_sum (hA : A.Lt 19) (u) (p : Orb A) (f : ℕ → ℕ → ℕ → ℝ) : ∑ x ∈ ES X nn, co A u p x * f x.1.1 x.1.2 x.2 = ∑ n ∈ range (c (A.l p.1)), u p.1 n * f (A.l p.1) n p.2 := by
  rw [h.sumS]
  --> ⊢ ∑ p_1, co A u p (emb nn p_1) * f (emb nn p_1).fst.1 (emb nn p_1).fst.2 ↑(emb nn p_1).snd = …
  refine .trans (sum_U fun k => ?_) ((orb_sum X p.2 fun K l m => u p.1 (nn K) * f l (nn K) m).trans ?_)
  --> k : Orb X
  --> ⊢ co A u p (emb nn k) * f (emb nn k).fst.1 (emb nn k).fst.2 ↑(emb nn k).snd = δ (X.l ↑k.fst) (A.l ↑p.fst) * δ ↑k.snd ↑p.snd * (u (↑p.fst) (nn ↑k.fst) * f (X.l ↑k.fst) (nn ↑k.fst) ↑k.snd)
  · simp only [co, emb]; rw [δ_comm, δ_comm (p.2 : ℕ)]; /-> ⊢ … * u (↑p.fst) (nn ↑k.fst) * f (X.l ↑k.fst) (nn ↑k.fst) ↑k.snd = δ (X.l ↑k.fst) (A.l ↑p.fst) * δ ↑k.snd ↑p.snd * … -/ exact mul_assoc ..
  --> ⊢ (∑ K ∈ range X.n, if X.l K = A.l ↑p.fst then u (↑p.fst) (nn K) * f (A.l ↑p.fst) (nn K) ↑p.snd else 0) = …
  rw [h.sum fun a K => if a = A.l p.1 then u p.1 (nn K) * f (A.l p.1) (nn K) p.2 else 0, sum_eq_single_of_mem _ (mem_range.2 (hA.o p)) fun a _ n => by simp [n]]
  --> ⊢ (∑ n ∈ range (c (A.l ↑p.fst)), if A.l ↑p.fst = A.l ↑p.fst then u (↑p.fst) (nn (iz (A.l ↑p.fst) n)) * f (A.l ↑p.fst) (nn (iz (A.l ↑p.fst) n)) ↑p.snd else 0) = …
  exact sum_R fun n k => by rw [if_pos rfl, (h.2 _ (hA.o p) n k).2.2]
end En
theorem psd2 {a b c : T2 (Orb A) (Orb A)} {u v w} (hA : A.Lt 19) (ha : Rep2 a u) (hb : Rep2 b v) (hc : Rep2 c w) (z : ∀ P Q, ¬ A.l P = A.l Q → u P Q = 0 ∧ v P Q = 0 ∧ w P Q = 0)
    (k : Psd (A.n + A.n) fun i j => if i < A.n then (if j < A.n then u i j else 2 * v i (j - A.n)) else if j < A.n then 0 else w (i - A.n) (j - A.n)) (x y) :
    0 ≤ qf1 a x x + 2 * qf1 b x y + qf1 c y y := by
  obtain ⟨sl, s⟩ : ∃ sl : (Orb A → ℝ) → ℕ → ℕ → ℝ, ∀ x m (f : ℕ → ℝ), ∑ P ∈ range A.n, sl x m P * f P = ∑ p : Orb A, δ m p.2 * x p * f p.1 :=
    ⟨fun x m P => ∑ p : Orb A, δ P p.1 * (δ m p.2 * x p), fun x m f => by
      --> m : ℕ;  f : ℕ → ℝ
      --> ⊢ ∑ P ∈ range A.n, (fun x m P => ∑ p, δ P ↑p.fst * (δ m ↑p.snd * x p)) x m P * f P = ∑ p, δ m ↑p.snd * x p * f ↑p.fst
      simp only [sum_mul]; rw [sum_comm]; refine sum_U fun p => ?_
      --> p : Orb A
      --> ⊢ ∑ x_1 ∈ range A.n, δ x_1 ↑p.fst * (δ m ↑p.snd * x p) * f x_1 = δ m ↑p.snd * x p * f ↑p.fst
      rw [sum_eq_single_of_mem _ (mem_range.2 p.1.2) fun a _ n => by simp [δ_ne n]]; /-> ⊢ δ ↑p.fst ↑p.fst * (δ m ↑p.snd * x p) * f ↑p.fst = δ m ↑p.snd * x p * f ↑p.fst -/ simp⟩
  have e {a : T2 (Orb A) (Orb A)} {u} (h : Rep2 a u) (z : ∀ P Q, ¬ A.l P = A.l Q → u P Q = 0) (x y) : qf1 a x y = ∑ m ∈ range 37, ∑ P ∈ range A.n, sl x m P * ∑ Q ∈ range A.n, sl y m Q * u P Q := by
    simp only [s]; simp only [mul_sum]; rw [sum_comm]; refine sum_U fun p => ?_; rw [sum_comm]; refine sum_U fun q => ?_
    --> p q : Orb A
    --> ⊢ x p * y q * a p q = ∑ x_1 ∈ range 37, δ x_1 ↑p.snd * x p * (δ x_1 ↑q.snd * y q * u ↑p.fst ↑q.fst)
    rw [sum_eq_single_of_mem (p.2 : ℕ) (mem_range.2 (by have := hA.o p; omega)) fun a _ n => by simp [δ_ne n], h p q]
    --> ⊢ x p * y q * (δ (A.l ↑p.fst) (A.l ↑q.fst) * δ ↑p.snd ↑q.snd * u ↑p.fst ↑q.fst) = δ ↑p.snd ↑p.snd * x p * (δ ↑p.snd ↑q.snd * y q * u ↑p.fst ↑q.fst)
    by_cases l : A.l p.1 = A.l q.1
    --> l : A.l ↑p.fst = A.l ↑q.fst
    · rw [show δ (A.l p.1) (A.l q.1) = 1 from if_pos l, δ_self]; /-> ⊢ x p * y q * (1 * δ ↑p.snd ↑q.snd * u ↑p.fst ↑q.fst) = 1 * x p * (δ ↑p.snd ↑q.snd * y q * u ↑p.fst ↑q.fst) -/ ring
    --> l : ¬A.l ↑p.fst = A.l ↑q.fst
    · simp [z _ _ l]
  rw [e ha fun P Q h => (z P Q h).1, e hb fun P Q h => (z P Q h).2.1, e hc fun P Q h => (z P Q h).2.2, mul_sum, ← sum_add_distrib, ← sum_add_distrib]
  --> ⊢ 0 ≤ ∑ x_1 ∈ range 37, (∑ P ∈ range A.n, sl x x_1 P * ∑ Q ∈ range A.n, sl x x_1 Q * u P Q + 2 * ∑ P ∈ range A.n, sl x x_1 P * ∑ Q ∈ range A.n, sl y x_1 Q * v P Q + ∑ P ∈ range A.n, sl y x_1 P * ∑ Q ∈ range A.n, sl y x_1 Q * w P Q)
  refine sum_nonneg fun m _ => (k fun i => if i < A.n then sl x m i else sl y m (i - A.n)).trans_eq ?_
  --> m : ℕ;  x✝ : m ∈ range 37  ⊢ (long)
  simp only [sum_range_add]; simp only [mul_sum, ← sum_add_distrib]
  refine sum_R fun P hP => sum_R fun Q hQ => ?_
  --> P : ℕ;  hP : P < A.n;  Q : ℕ;  hQ : Q < A.n  ⊢ (long)
  simp [hP, hQ]; /-> ⊢ sl x m P * u P Q * sl x m Q + sl x m P * (2 * v P Q) * sl y m Q + sl y m P * w P Q * sl y m Q = sl x m P * (sl x m Q * u P Q) + 2 * (sl x m P * (sl y m Q * v P Q)) + sl y m P * (sl y m Q * w P Q) -/ ring
theorem gram_s (n) (l : ℕ → ℕ) (N : ℕ → ℕ) (G : ℕ → ℕ → ℕ → ℝ) (sy : ∀ l i j, G l i j = G l j i) (a g : ℕ → ℕ → ℝ) (ph : ℕ → (ℕ → ℝ) → (ℕ → ℝ) → ℝ)
    (hp : ∀ l x y, ph l x y = ∑ i ∈ range (N l), ∑ j ∈ range (N l), x i * y j * G l i j)
    (e : ∀ P i, g P i = a P i - ∑ Q ∈ range P, if l Q = l P then ph (l P) (a P) (g Q) / ph (l P) (g Q) (g Q) * g Q i else 0) (p : ∀ P < n, 0 < ph (l P) (g P) (g P)) :
    ∀ P < n, ∀ Q < n, P ≠ Q → l P = l Q → ph (l P) (g P) (g Q) = 0 := by
  have s (l x y) : ph l x y = ph l y x := by rw [hp, hp, sum_comm]; /-> ⊢ ∑ y_1 ∈ range (N l), ∑ x_1 ∈ range (N l), x x_1 * y y_1 * G l x_1 y_1 = ∑ i ∈ range (N l), ∑ j ∈ range (N l), y i * x j * G l i j -/ exact sum_R fun i _ => sum_R fun j _ => by rw [sy]; /-> i : ℕ;  x✝¹ : i < N l;  j : ℕ;  x✝ : j < N l  ⊢ x j * y i * G l i j = y i * x j * G l i j -/ ring
  induction n with
  --> p : ∀ P < 0, 0 < ph (l P) (g P) (g P)
  --> ⊢ ∀ P < 0, ∀ Q < 0, P ≠ Q → l P = l Q → ph (l P) (g P) (g Q) = 0
  | zero => simp
  | succ n ih =>
    --> ih : (∀ P < n, 0 < ph (l P) (g P) (g P)) → ∀ P < n, ∀ Q < n, P ≠ Q → l P = l Q → ph (l P) (g P) (g Q) = 0
    --> p : ∀ P < n + 1, 0 < ph (l P) (g P) (g P)
    --> ⊢ ∀ P < n + 1, ∀ Q < n + 1, P ≠ Q → l P = l Q → ph (l P) (g P) (g Q) = 0
    replace ih := ih fun P h => p P (by omega)
    --> ih : ∀ P < n, ∀ Q < n, P ≠ Q → l P = l Q → ph (l P) (g P) (g Q) = 0
    have k (Q) (hQ : Q < n) (h : l n = l Q) : ph (l n) (g n) (g Q) = 0 := by
      obtain ⟨c, hc⟩ : ∃ c : ℕ → ℝ, ∀ R, c R = if l R = l n then ph (l n) (a n) (g R) / ph (l n) (g R) (g R) else 0 := ⟨_, fun _ => rfl⟩
      have e' (i) : g n i = a n i - ∑ R ∈ range n, c R * g R i := by rw [e]; /-> ⊢ (a n i - ∑ Q ∈ range n, if l Q = l n then ph (l n) (a n) (g Q) / ph (l n) (g Q) (g Q) * g Q i else 0) = a n i - ∑ R ∈ range n, c R * g R i -/ simp only [hc, ite_mul, zero_mul]
      have : ph (l n) (g n) (g Q) = ph (l n) (a n) (g Q) - ∑ R ∈ range n, c R * ph (l n) (g R) (g Q) := by simp only [hp, e', sum_range]; /-> ⊢ ∑ i, ∑ i_1, (a n ↑i - ∑ i_2, c ↑i_2 * g ↑i_2 ↑i) * g Q ↑i_1 * G (l n) ↑i ↑i_1 = ∑ i, ∑ i_1, a n ↑i * g Q ↑i_1 * G (l n) ↑i ↑i_1 - ∑ i, c ↑i * ∑ i_1, ∑ i_2, g ↑i ↑i_1 * g Q ↑i_2 * G (l n) ↑i_1 ↑i_2 -/ einsum
      rw [this, sum_eq_single_of_mem Q (mem_range.2 hQ), hc, if_pos h.symm, h, div_mul_cancel₀ _ (p Q (by omega)).ne', sub_self]
      --> ⊢ ∀ b ∈ range n, b ≠ Q → c b * ph (l n) (g b) (g Q) = 0
      intro R hR ne; rw [hc]; split_ifs with r
      --> R : ℕ;  hR : R ∈ range n;  ne : R ≠ Q;  r : l R = l n
      --> ⊢ ph (l n) (a n) (g R) / ph (l n) (g R) (g R) * ph (l n) (g R) (g Q) = 0
      · rw [← r, ih R (mem_range.1 hR) Q hQ ne (r.trans h), mul_zero]
      --> R : ℕ;  hR : R ∈ range n;  ne : R ≠ Q;  r : ¬l R = l n  ⊢ 0 * ph (l n) (g R) (g Q) = 0
      · exact zero_mul _
    intro P hP Q hQ ne h
    --> P : ℕ;  hP : P < n + 1;  Q : ℕ;  hQ : Q < n + 1;  ne : P ≠ Q;  h : l P = l Q
    by_cases u : P = n; /-> u : P = n -/ · subst u; /-> p : ∀ P_1 < P + 1, 0 < ph (l P_1) (g P_1) (g P_1);  ih : ∀ P_1 < P, ∀ Q < P, P_1 ≠ Q → l P_1 = l Q → ph (l P_1) (g P_1) (g Q) = 0;  k : ∀ Q < P, l P = l Q → ph (l P) (g P) (g Q) = 0;  hP : P < P + 1;  hQ : Q < P + 1 -/ exact k Q (by omega) h
    --> u : ¬P = n
    by_cases v : Q = n; /-> v : Q = n -/ · subst v; rw [s, h]; /-> p : ∀ P < Q + 1, 0 < ph (l P) (g P) (g P);  ih : ∀ P < Q, ∀ Q_1 < Q, P ≠ Q_1 → l P = l Q_1 → ph (l P) (g P) (g Q_1) = 0;  k : ∀ Q_1 < Q, l Q = l Q_1 → ph (l Q) (g Q) (g Q_1) = 0;  hP : P < Q + 1;  hQ : Q < Q + 1;  u : ¬P = Q  ⊢ ph (l Q) (g Q) (g P) = 0 -/ exact k P (by omega) h.symm
    --> v : ¬Q = n
    exact ih P (by omega) Q (by omega) ne h
theorem BB_om2 {l k} (m : M l) (n : M k) {F G} (hF : Continuous F) (hG : Continuous G) :
    HasInt volume (fun z => om (xz z) * BB l m F z * (om (xz z) * BB k n G z)) ((∫ x in (-1)..1, (1 - x) ^ 4 / 4 * (F x * G x)) * (δ l k * δ (m : ℕ) n)) :=
  (int_rad (fun x => (1 - x) ^ 4 / 4 * (F x * G x)) fun ω => Y l m ω * Y k n ω).ne (fun z h => by have := u_pos h; unfold BB om rho; field_simp) (by rw [Y_δ])
theorem ww_WB (l m F z) : ww z * WB l m F z = om (xz z) * BB l m F z := by rw [WB, ← mul_assoc, ww_sq]
theorem WB_L2 {l} (m : M l) {F} (hF : Continuous F) : MemLp (fun z => ww z * WB l m F z) 2 :=
  (memLp_two_iff_integrable_sq (f := fun z => ww z * WB l m F z) (ww_meas.mul (ww_meas.mul (BB_bd l m hF).measurable)).aestronglyMeasurable).2 (by simp only [sq, ww_WB]; /-> ⊢ Integrable (fun x => om (xz x) * BB l (↑m) F x * (om (xz x) * BB l (↑m) F x)) volume -/ exact (BB_om2 m m hF hF).i)
theorem v_le (z) : 1 - xz z ≤ 2 := by linarith [u_nn z]
theorem om_r (z) : om (xz z) = (1 - xz z) ^ 2 / 2 * ‖z‖⁻¹ := by
  rw [om, xz_u]; have := v_pos z
  --> this : 0 < 1 - xz z  ⊢ (1 - xz z) ^ 3 / (2 * ‖z‖ * (1 - xz z)) = (1 - xz z) ^ 2 / 2 * ‖z‖⁻¹
  by_cases h : ‖z‖ = 0; /-> h : ‖z‖ = 0 -/ · simp [h]
  --> h : ¬‖z‖ = 0
  field_simp
theorem ww_W : Weight₂ ww := by
  refine Weight₂.mono (g := fun z => 1 + 2 * ‖z‖⁻¹) ((Weight₂.const 1).add (Weight₂.const_mul (by fun_prop) 2)) ww_meas.aestronglyMeasurable fun z => ?_
  --> z : Space  ⊢ |ww z| ≤ 1 + 2 * ‖z‖⁻¹
  have a : om (xz z) ≤ 2 * ‖z‖⁻¹ := by rw [om_r]; gcongr; /-> ⊢ (1 - xz z) ^ 2 / 2 ≤ 2 -/ nlinarith [v_pos z, v_le z]
  rw [← ww_sq] at a; rw [abs_le]; /-> a : ww z * ww z ≤ 2 * ‖z‖⁻¹  ⊢ -(1 + 2 * ‖z‖⁻¹) ≤ ww z ∧ ww z ≤ 1 + 2 * ‖z‖⁻¹ -/ constructor <;> nlinarith [sq_nonneg (ww z - 1), sq_nonneg (ww z + 1)]
theorem WB_bd (l m) {F : ℝ → ℝ} (hF : Continuous F) : FockSpace.Bounded (WB l m fun x => F x * (1 + x)) := by
  convert BB_bd l m (F := fun x => F x * √((1 - x) ^ 3 * (1 + x))) (by fun_prop) using 1; funext z
  --> z : Space  ⊢ WB l m (fun x => F x * (1 + x)) z = BB l m (fun x => F x * √((1 - x) ^ 3 * (1 + x))) z
  have : √((1 - xz z) ^ 3 * (1 + xz z)) = ww z * (1 + xz z) := by
    rcases (u_nn z).eq_or_lt with h | h; /-> h : 0 = 1 + xz z -/ · simp [← h]
    --> h : 0 < 1 + xz z
    rw [show (1 - xz z) ^ 3 * (1 + xz z) = om (xz z) * (1 + xz z) ^ 2 by unfold om; field_simp, sqrt_mul' _ (sq_nonneg _), sqrt_sq h.le, ww]
  simp only [WB, BB, this]; /-> ⊢ ww z * ((1 - xz z) * (F (xz z) * (1 + xz z)) * Y l m (dir z)) = (1 - xz z) * (F (xz z) * (ww z * (1 + xz z))) * Y l m (dir z) -/ ring
end Ni
end
end

-- Module N2
section
open MeasureTheory
set_option maxRecDepth 10000
set_option maxHeartbeats 800000
structure Ni.F2 : Prop where
  lt : (∀ «P» : ℕ, «P» < Numerics.«nA» → ((Numerics.«lA» «P») < (6 : ℕ)))
  dw : (∀ «P» : ℕ, «P» < Numerics.«nA» → ((0 : ℝ) < (Numerics.«dwt» «P»)))
  rt : (∀ «R» : ℕ, «R» < Numerics.«nA» → (∀ «i» : ℕ, «i» < ((Numerics.«lA» «R») + (1 : ℕ)) → (((Numerics.«tR» … (the rest restates the numerics in Lean)
end

-- Module Sys2
section
open MeasureTheory
set_option maxRecDepth 10000
set_option maxHeartbeats 800000
noncomputable section
namespace Ni
run_cmd Lean.modifyEnv fun e => Lean.Meta.congrExtension.modifyState e fun s => {lemmas := s.lemmas.insert ``Finset.sum []}
open Finset QM Real
open Numerics hiding KK fw nd gc zz OO
abbrev FA : Fam := ⟨nA, lA⟩
abbrev FK : Fam := ⟨nK, lK⟩
abbrev FB : Fam := ⟨nB, lB⟩
abbrev FC : Fam := ⟨nC, lC⟩
def fG (P : ℕ) (x : ℝ) : ℝ := 1 / 8 * RF (lA P) 22 (ptc P) x * (1 + x)
def fT (P : ℕ) (x : ℝ) : ℝ := 1 / 8 * RF (lA P) 22 (ptc P) x * (1 - x) ^ 3
def fP (P : ℕ) : ℝ → ℝ := RF (lA P) 25 (pcf P)
def fK (P : ℕ) : ℝ → ℝ := RF (lK P) 38 (rfc P)
def W4 (X : Fam) (F H : ℕ → ℝ → ℝ) := nt X FA FA FA fun J P Q R S => cou J (pr (F P) (fG Q)) (pr (H R) (fT S))
def cX (X : Fam) (F : ℕ → ℝ → ℝ) : R5 := fun J P Q R S => ∑ m ∈ range X.n, ∑ s ∈ range (min (X.l m) (lA P) + 1), ∑ t ∈ range (min (X.l m) (lA Q) + 1),
  zz (X.l m) (lA P) (lA Q) (X.l m + lA P - 2 * s) (X.l m + lA Q - 2 * t) J * ip (pr (pot (X.l m + lA P - 2 * s) 61 (pr (F m) (fG P))) (pot (X.l m + lA Q - 2 * t) 61 (pr (F m) (fG Q)))) (pr (fG R) (fT S))
def gA (t : ℕ → ℕ → ℝ) : TT (Orb FA) := rep FA FA FA FA fun J P Q R S => t (gi J R S) (ixA J P Q)
def iI (p : Orb FA) : ℝ := if isI p.1 = 1 then 1 else 0
namespace F2
variable (h : F2) (h1 : F1)
include h
theorem l6 : FA.Lt 6 := h.lt
theorem enK : En FK nnK izK cK := h.eK
theorem enB : En FB nnB izB cB := h.eB
theorem enC : En FC nnC izC cC := h.eC
theorem rw' : Row FA FA gi gk gp gq := h.row
theorem bG : Tab FA 22 fG vG := ⟨fun P k => (RF_mul (IsP.u.cmul (1/8)) 21 (l := lA P) (by have := h.lt P k; omega) (ptc P)).congr fun x => by rw [fG]; ring, fun P g => by rw [vG, RF_xg, fG]⟩
theorem bT : Tab FA 24 fT vT := ⟨fun P k => (RF_mul ((IsP.v.pow 3).cmul (1/8)) 21 (l := lA P) (by have := h.lt P k; omega) (ptc P)).congr fun x => by rw [fT]; ring, fun P g => by rw [vT, RF_xg, fT]⟩
theorem bP : Tab FA 24 fP vP := ⟨fun P k => RF_dv (l := lA P) 24 (by have := h.lt P k; omega) _, fun P g => RF_xg ..⟩
theorem bF : Tab FK 37 fK vK := ⟨fun P k => RF_dv (l := lK P) 37 (by have := (h.eK.1 P k).1; omega) _, fun P g => RF_xg ..⟩
theorem bB : Tab FB 37 (fun P => FR (lB P) (nnB P)) fun P => FRt (lB P) (nnB P) := ⟨fun P k => (FR_dv _ _).mono le_rfl (by have := (h.eB.1 P k).2.1; unfold cB at this; omega), fun P g => FRt_eq ..⟩
theorem bC : Tab FC 72 (fun P => FR (lC P) (nnC P)) fun P => FRt (lC P) (nnC P) := ⟨fun P k => (FR_dv _ _).mono le_rfl (by have := (h.eC.1 P k).2.1; unfold cC at this; split_ifs at this <;> omega), fun P g => FRt_eq ..⟩
theorem moK : Mom FK FA fK fG 24 61 mzK := h.bF.mom h.bG _ _ _ (by omega) fun _ _ _ _ => rfl
theorem moB : Mom FB FA (fun P => FR (lB P) (nnB P)) fG 24 61 mzB := h.bB.mom h.bG _ _ _ (by omega) fun _ _ _ _ => rfl
theorem moC : Mom FC FA (fun P => FR (lC P) (nnC P)) fG 11 50 mzC := h.bC.mom h.bG _ _ _ (by omega) fun _ _ _ _ => rfl
theorem moA : Mom FA FA fT fG 11 50 mzA := h.bT.mom h.bG _ _ _ (by omega) fun _ _ _ _ => rfl
theorem moG : Mom FA FA fG fT 11 50 mzG := h.bG.mom h.bT _ _ _ (by omega) fun _ _ _ _ => rfl
theorem moP : Mom FA FA fP fT 11 50 mzP := h.bP.mom h.bT _ _ _ (by omega) fun _ _ _ _ => rfl
theorem orth {P Q} (hP : P < nA) (hQ : Q < nA) (l : lA P = lA Q) : ∫ x in (-1)..1, (1 - x) ^ 4 / 4 * (fP P x * fP Q x) = δ P Q := by
  obtain ⟨ph, hp⟩ : ∃ ph : ℕ → (ℕ → ℝ) → (ℕ → ℝ) → ℝ, ∀ l x y, ph l x y = ∑ i ∈ range (25 - 2 * l), ∑ j ∈ range (25 - 2 * l), x i * y j * Mg l i j := ⟨_, fun _ _ _ => rfl⟩
  have n (P) : ph (lA P) (gs P) (gs P) = Numerics.gn P := hp ..
  have o := gram_s nA lA (fun l => 25 - 2 * l) Mg (fun l i j => sum_R fun g _ => by ring) pcr gs ph hp (fun P i => by rw [gs]; simp only [hp]) fun P k => n P ▸ h.gn P k
  --> o : ∀ P < nA, ∀ Q < nA, P ≠ Q → lA P = lA Q → ph (lA P) (gs P) (gs Q) = 0
  trans ph (lA P) (gs P) (gs Q) * ((√(Numerics.gn P))⁻¹ * (√(Numerics.gn Q))⁻¹)
  --> ⊢ … = ph (lA P) (gs P) (gs Q) * ((√(Numerics.gn P))⁻¹ * (√(Numerics.gn Q))⁻¹)
  · rw [((((IsP.v.pow 4).cmul (1/4)).mul ((h.bP.dv P hP).isP.mul (h.bP.dv Q hQ).isP)).congr (g := fun x => (1 - x) ^ 4 / 4 * (fP P x * fP Q x)) fun x => by ring).quad (n := 172) (by omega), hp]
    --> ⊢ ∑ i ∈ range 172, fw 172 i * ((1 - nd 172 i) ^ 4 / 4 * (fP P (nd 172 i) * fP Q (nd 172 i))) = (∑ i ∈ range (25 - 2 * lA P), ∑ j ∈ range (25 - 2 * lA P), gs P i * gs Q j * Mg (lA P) i j) * …
    simp only [Mg, mul_sum, sum_mul]; symm; rw [sum_R fun _ _ => sum_comm, sum_comm]
    --> ⊢ ∑ y ∈ range 172, ∑ x ∈ range (25 - 2 * lA P), ∑ x_1 ∈ range (25 - 2 * lA P), gs P x * gs Q x_1 * (wf y * ((1 - xg y) ^ 4 / 4 * (FRt (lA P) x y * FRt (lA P) x_1 y))) * … = ∑ i ∈ range 172, fw 172 i * ((1 - nd 172 i) ^ 4 / 4 * (fP P (nd 172 i) * fP Q (nd 172 i)))
    refine sum_R fun g hg => ?_
    --> g : ℕ;  hg : g < 172
    --> ⊢ ∑ x ∈ range (25 - 2 * lA P), ∑ x_1 ∈ range (25 - 2 * lA P), gs P x * gs Q x_1 * (wf g * ((1 - xg g) ^ 4 / 4 * (FRt (lA P) x g * FRt (lA P) x_1 g))) * … = fw 172 g * ((1 - nd 172 g) ^ 4 / 4 * (fP P (nd 172 g) * fP Q (nd 172 g)))
    rw [show nd 172 g = xg g from (if_pos hg).symm, ← h.bP.e, ← h.bP.e, vP, vP, ← l, sum_mul_sum]; simp only [mul_sum]
    --> ⊢ … = ∑ i ∈ range (25 - 2 * lA P), ∑ i_1 ∈ range (25 - 2 * lA P), fw 172 g * ((1 - xg g) ^ 4 / 4 * (pcf P i * FRt (lA P) i g * (pcf Q i_1 * FRt (lA P) i_1 g)))
    refine sum_R fun i a => sum_R fun j b => ?_
    --> i : ℕ;  a : i < 25 - 2 * lA P;  j : ℕ;  b : j < 25 - 2 * lA P
    --> ⊢ gs P i * gs Q j * (wf g * ((1 - xg g) ^ 4 / 4 * (FRt (lA P) i g * FRt (lA P) j g))) * … = fw 172 g * ((1 - xg g) ^ 4 / 4 * (pcf P i * FRt (lA P) i g * (pcf Q j * FRt (lA P) j g)))
    rw [pcf, pcf, if_pos a, if_pos (l ▸ b), wf, fw_eq]; /-> ⊢ gs P i * gs Q j * (fw 172 g * …) * … = fw 172 g * ((1 - xg g) ^ 4 / 4 * (gs P i / √(Numerics.gn P) * FRt (lA P) i g * (gs Q j / √(Numerics.gn Q) * FRt (lA P) j g))) -/ ring
  --> ⊢ ph (lA P) (gs P) (gs Q) * ((√(Numerics.gn P))⁻¹ * (√(Numerics.gn Q))⁻¹) = δ P Q
  by_cases e : P = Q
  --> e : P = Q
  · subst e; /-> hQ : P < nA;  l : lA P = lA P  ⊢ ph (lA P) (gs P) (gs P) * ((√(Numerics.gn P))⁻¹ * (√(Numerics.gn P))⁻¹) = δ P P -/ rw [n, ← mul_inv, mul_self_sqrt (h.gn P hP).le, mul_inv_cancel₀ (h.gn P hP).ne', δ_self]
  --> e : ¬P = Q
  · rw [o P hP Q hQ e l, δ_ne e, zero_mul]
theorem cX_eq {X F v nn iz c mz} (en : En X nn iz c) (tb : Tab X 37 F v) (mo : Mom X FA F fG 24 61 mz) (uz : ℕ → ℕ → ℕ → ℝ)
    (e : ∀ g t P, uz g t P = ∑ n ∈ range (61 - 2 * (X.l P + lA (tR t) - 2 * ti t)), mz P (tR t) (ti t) n * FKt (X.l P + lA (tR t) - 2 * ti t) g n)
    {J P Q R S} (hJ : J < 11) (hP : P < nA) (hQ : Q < nA) (hR : R < nA) (hS : S < nA) (t : Tri (lA P) (lA Q) J ∧ (lA P + lA Q + J) % 2 = 0) :
    cX X F J P Q R S = ∑ g ∈ range 172, (∑ a ∈ range 19, ∑ i ∈ range (min a (lA P) + 1), ∑ j ∈ range (min a (lA Q) + 1), zt a (lA P) (lA Q) i j J * ∑ n ∈ range (c a), uz g (Numerics.rt P i) (iz a n) * uz g (Numerics.rt Q j) (iz a n)) * ((1 - xg g) * pzG R S g) := by
  have u (m) (hm : m < X.n) (P) (hP : P < nA) (i) (hi : i < min (X.l m) (lA P) + 1) (g) : uz g (Numerics.rt P i) m = pot (X.l m + lA P - 2 * i) 61 (pr (F m) (fG P)) (xg g) := by
    have r := h.rt P hP i (by omega); have := en.lt m hm; have := h.lt P hP
    --> r : tR (Numerics.rt P i) = P ∧ ti (Numerics.rt P i) = i;  this✝ : X.l m < 19;  this : lA P < 6
    rw [e, r.1, r.2]; refine sum_R fun n hn => ?_
    --> n : ℕ;  hn : n < 61 - 2 * (X.l m + lA P - 2 * i)
    --> ⊢ mz m P i n * FKt (X.l m + lA P - 2 * i) g n = 2 * π / KK (X.l m + lA P - 2 * i) n * ip (pr (F m) (fG P)) (FR (X.l m + lA P - 2 * i) n) * FR (X.l m + lA P - 2 * i) n (xg g)
    rw [mo m hm P hP i (X.l m + lA P - 2 * i) n ⟨hi, rfl, by omega, hn⟩, FKt, FRt_eq, iK_eq]; /-> ⊢ … * (2 * π / KK (X.l m + lA P - 2 * i) n * FR (X.l m + lA P - 2 * i) n (xg g)) = 2 * π / KK (X.l m + lA P - 2 * i) n * ip (pr (F m) (fG P)) (FR (X.l m + lA P - 2 * i) n) * FR (X.l m + lA P - 2 * i) n (xg g) -/ ring
  obtain ⟨f, hf⟩ : ∃ f : ℕ → ℕ → ℕ → ℝ, ∀ g a m, f g a m = ∑ i ∈ range (min a (lA P) + 1), ∑ j ∈ range (min a (lA Q) + 1), zt a (lA P) (lA Q) i j J * (uz g (Numerics.rt P i) m * uz g (Numerics.rt Q j) m) := ⟨_, fun _ _ _ => rfl⟩
  trans ∑ g ∈ range 172, (∑ m ∈ range X.n, f g (X.l m) m) * ((1 - xg g) * pzG R S g)
  --> ⊢ cX X F J P Q R S = ∑ g ∈ range 172, (∑ m ∈ range X.n, f g (X.l m) m) * ((1 - xg g) * pzG R S g)
  · simp only [hf, sum_mul]; rw [sum_comm]; refine sum_R fun m hm => ?_
    --> m : ℕ;  hm : m < X.n  ⊢ (long)
    symm; rw [sum_comm]; refine sum_R fun i hi => ?_
    --> i : ℕ;  hi : i < min (X.l m) (lA P) + 1
    --> ⊢ ∑ x ∈ range 172, ∑ i_1 ∈ range (min (X.l m) (lA Q) + 1), zt (X.l m) (lA P) (lA Q) i i_1 J * (uz x (Numerics.rt P i) m * uz x (Numerics.rt Q i_1) m) * ((1 - xg x) * pzG R S x) = ∑ t ∈ range (min (X.l m) (lA Q) + 1), zz (X.l m) (lA P) (lA Q) (X.l m + lA P - 2 * i) (X.l m + lA Q - 2 * t) J * ip (pr (pot (X.l m + lA P - 2 * i) 61 (pr (F m) (fG P))) (pot (X.l m + lA Q - 2 * t) 61 (pr (F m) (fG Q)))) (pr (fG R) (fT S))
    rw [sum_comm]; refine sum_R fun j hj => ?_
    --> j : ℕ;  hj : j < min (X.l m) (lA Q) + 1
    --> ⊢ ∑ x ∈ range 172, zt (X.l m) (lA P) (lA Q) i j J * (uz x (Numerics.rt P i) m * uz x (Numerics.rt Q j) m) * ((1 - xg x) * pzG R S x) = zz (X.l m) (lA P) (lA Q) (X.l m + lA P - 2 * i) (X.l m + lA Q - 2 * j) J * ip (pr … (pot (X.l m + lA Q - 2 * j) 61 (pr (F m) (fG Q)))) (pr (fG R) (fT S))
    have a := en.lt m hm; have b := h.lt P hP; have c := h.lt Q hQ
    --> en : En X nn iz c✝;  a : X.l m < 19;  b : lA P < 6;  c : lA Q < 6
    rw [ip_quad (d := 60 + 60 + 1) (f := pr _ _) (((pot_P _ 60 _).mul (pot_P _ 60 _)).mul .v) ((h.bG.dv R hR).prod (h.bT.dv S hS)).isP (by omega), mul_sum]
    --> ⊢ … = ∑ i_1 ∈ range 172, … * (wg i_1 * (pr (pot (X.l m + lA P - 2 * i) (60 + 1) (pr (F m) (fG P))) (pot (X.l m + lA Q - 2 * j) (60 + 1) (pr (F m) (fG Q))) (xg i_1) * pr (fG R) (fT S) (xg i_1)))
    refine sum_R fun g _ => ?_
    --> g : ℕ;  x✝ : g < 172
    --> ⊢ zt (X.l m) (lA P) (lA Q) i j J * (uz g (Numerics.rt P i) m * uz g (Numerics.rt Q j) m) * ((1 - xg g) * pzG R S g) = … * (wg g * (pr … … (xg g) * pr (fG R) (fT S) (xg g)))
    rw [u m hm P hP i hi, u m hm Q hQ j hj, zt, if_pos ⟨hi, hj, t⟩, zz_eq a b c (by omega) (by omega) hJ, pzG, h.bG.e, h.bT.e]; simp only [pr]; ring
  --> ⊢ ∑ g ∈ range 172, (∑ m ∈ range X.n, f g (X.l m) m) * ((1 - xg g) * pzG R S g) = …
  refine sum_R fun g _ => congrArg (· * _) ?_
  --> g : ℕ;  x✝ : g < 172  ⊢ ∑ m ∈ range X.n, f g (X.l m) m = ∑ a ∈ range 19, …
  rw [en.sum]; refine sum_R fun a _ => ?_
  --> a : ℕ;  x✝ : a < 19  ⊢ ∑ n ∈ range (c a), f g a (iz a n) = …
  simp only [hf, mul_sum]; rw [sum_comm]; /-> ⊢ ∑ y ∈ range (min a (lA P) + 1), ∑ x ∈ range (c a), ∑ j ∈ range (min a (lA Q) + 1), zt a (lA P) (lA Q) y j J * (uz g (Numerics.rt P y) (iz a x) * uz g (Numerics.rt Q j) (iz a x)) = ∑ i ∈ range (min a (lA P) + 1), ∑ j ∈ range (min a (lA Q) + 1), ∑ i_1 ∈ range (c a), zt a (lA P) (lA Q) i j J * (uz g (Numerics.rt P i) (iz a i_1) * uz g (Numerics.rt Q j) (iz a i_1)) -/ exact sum_R fun i _ => sum_comm
include h1
theorem sA : Sch FA FA mA pA qA ixA := ⟨h.aA, h.bA, h.l6.up, h.l6, h1.o⟩
theorem sK : Sch FK FA mK pK qK ixK := ⟨h.aK, h.bK, h.enK.lt, h.l6, h1.o⟩
theorem w4 {X F H L N mz my} (hX : X.Lt 19) (a : Mom X FA F fG L N mz) (b : Mom FA FA H fT 11 50 my) (l : 11 ≤ L ∧ 50 ≤ N) :
    Rep (W4 X F H) fun J P Q R S => if (X.l P + lA Q + J) % 2 = 0 then Numerics.gc (X.l P) (lA Q) J * Numerics.gc (lA R) (lA S) J * ∑ n ∈ range (50 - 2 * J), mz P Q ((X.l P + lA Q - J) / 2) n * (iK J n * my R S ((lA R + lA S - J) / 2) n) else 0 := by
  refine Rep.nat h1.o hX h.l6 h.l6 h.l6 fun J hJ P hP Q hQ R hR S hS v e => sum_R fun n hn => ?_
  --> J : ℕ;  hJ : J < 11;  P : ℕ;  hP : P < X.n;  Q : ℕ;  hQ : Q < FA.n;  R : ℕ;  hR : R < FA.n;  S : ℕ
  --> hS : S < FA.n;  v : Val J (X.l P) (FA.l Q) (FA.l R) (FA.l S);  e : (X.l P + FA.l Q + J) % 2 = 0
  --> n : ℕ;  hn : n < 50 - 2 * J
  --> ⊢ … = 2 * π / KK J n * ip (pr (F P) (fG Q)) (FR J n) * ip (pr (H R) (fT S)) (FR J n)
  have x := a.get (n := n) hP hQ v.1 e (by omega); have y := b.get (n := n) hR hS v.2.1 (by have := v.2.2; omega) (by omega)
  --> x : mz P Q ((X.l P + FA.l Q - J) / 2) n = ip (pr (F P) (fG Q)) (FR J n)
  --> y : my R S ((FA.l R + FA.l S - J) / 2) n = ip (pr (H R) (fT S)) (FR J n)
  rw [← x, ← y, iK_eq]; /-> ⊢ mz P Q ((X.l P + lA Q - J) / 2) n * (2 * π / KK J n * my R S ((lA R + lA S - J) / 2) n) = 2 * π / KK J n * mz P Q ((X.l P + FA.l Q - J) / 2) n * my R S ((FA.l R + FA.l S - J) / 2) n -/ ring
theorem rClo : Rep (nt FA FA FA FA fun J P Q R S => cX FK fK J P Q R S + (1 / 100000000000000 - 1 / 730) * cX FB (fun P => FR (lB P) (nnB P)) J P Q R S + 1 / 730 * co2 J (pr (fG P) (fG Q)) (pr (fG R) (fT S))) xtC0 := by
  refine Rep.nat h1.o h.l6.up h.l6 h.l6 h.l6 fun J hJ P hP Q hQ R hR S hS v e => congrArg₂ _ ?_ (congrArg _ (congrArg _ ?_))
  --> J : ℕ;  hJ : J < 11;  P : ℕ;  hP : P < FA.n;  Q : ℕ;  hQ : Q < FA.n;  R : ℕ;  hR : R < FA.n;  S : ℕ
  --> hS : S < FA.n;  v : Val J (FA.l P) (FA.l Q) (FA.l R) (FA.l S);  e : (FA.l P + FA.l Q + J) % 2 = 0
  --> ⊢ ∑ g ∈ range 172, KJ P Q J g * ((1 - xg g) * pzG R S g) = …
  · rw [h.cX_eq h.enK h.bF h.moK uzK (fun _ _ _ => rfl) hJ hP hQ hR hS ⟨v.1, e⟩, h.cX_eq h.enB h.bB h.moB uzB (fun _ _ _ => rfl) hJ hP hQ hR hS ⟨v.1, e⟩, mul_sum, ← sum_add_distrib]
    refine sum_R fun g _ => ?_
    --> g : ℕ;  x✝ : g < 172  ⊢ (long)
    rw [← mul_assoc (_ - _ : ℝ) (∑ _ ∈ _, _), ← add_mul, KJ, if_pos ⟨v.1, e⟩]; congr 1
    iterate 3 (rw [mul_sum, ← sum_add_distrib]; refine sum_R fun _ _ => ?_)
    --> x✝⁴ : x✝⁵ < 19;  x✝² : x✝³ < min x✝⁵ (lA P) + 1;  x✝ : x✝¹ < min x✝⁵ (lA Q) + 1  ⊢ (long)
    split_ifs with l
    --> l : Numerics.rt P x✝³ ≤ Numerics.rt Q x✝¹
    --> ⊢ zt x✝⁵ (lA P) (lA Q) x✝³ x✝¹ J * kk g (Numerics.rt P x✝³) (Numerics.rt Q x✝¹) x✝⁵ = zt x✝⁵ (lA P) (lA Q) x✝³ x✝¹ J * ∑ n ∈ range (cK x✝⁵), uzK g (Numerics.rt P x✝³) (izK x✝⁵ n) * uzK g (Numerics.rt Q x✝¹) (izK x✝⁵ n) + (1 / 100000000000000 - 1 / 730) * (zt x✝⁵ (lA P) (lA Q) x✝³ x✝¹ J * ∑ n ∈ range (cB x✝⁵), uzB g (Numerics.rt P x✝³) (izB x✝⁵ n) * uzB g (Numerics.rt Q x✝¹) (izB x✝⁵ n))
    · rw [kk, if_pos l]; /-> ⊢ zt x✝⁵ (lA P) (lA Q) x✝³ x✝¹ J * (… + (1 / 100000000000000 - 1 / 730) * …) = zt x✝⁵ (lA P) (lA Q) x✝³ x✝¹ J * ∑ n ∈ range (cK x✝⁵), uzK g (Numerics.rt P x✝³) (izK x✝⁵ n) * uzK g (Numerics.rt Q x✝¹) (izK x✝⁵ n) + (1 / 100000000000000 - 1 / 730) * (zt x✝⁵ (lA P) (lA Q) x✝³ x✝¹ J * ∑ n ∈ range (cB x✝⁵), uzB g (Numerics.rt P x✝³) (izB x✝⁵ n) * uzB g (Numerics.rt Q x✝¹) (izB x✝⁵ n)) -/ ring
    --> l : ¬Numerics.rt P x✝³ ≤ Numerics.rt Q x✝¹
    --> ⊢ zt x✝⁵ (lA P) (lA Q) x✝³ x✝¹ J * kk g (Numerics.rt Q x✝¹) (Numerics.rt P x✝³) x✝⁵ = zt x✝⁵ (lA P) (lA Q) x✝³ x✝¹ J * ∑ n ∈ range (cK x✝⁵), uzK g (Numerics.rt P x✝³) (izK x✝⁵ n) * uzK g (Numerics.rt Q x✝¹) (izK x✝⁵ n) + (1 / 100000000000000 - 1 / 730) * (zt x✝⁵ (lA P) (lA Q) x✝³ x✝¹ J * ∑ n ∈ range (cB x✝⁵), uzB g (Numerics.rt P x✝³) (izB x✝⁵ n) * uzB g (Numerics.rt Q x✝¹) (izB x✝⁵ n))
    · rw [kk, if_pos (by omega)]; simp only [mul_comm (uzK g (Numerics.rt Q _) _), mul_comm (uzB g (Numerics.rt Q _) _)]; ring
  --> J : ℕ;  hJ : J < 11;  P : ℕ;  hP : P < FA.n;  Q : ℕ;  hQ : Q < FA.n;  R : ℕ;  hR : R < FA.n;  S : ℕ
  --> hS : S < FA.n;  v : Val J (FA.l P) (FA.l Q) (FA.l R) (FA.l S);  e : (FA.l P + FA.l Q + J) % 2 = 0
  --> ⊢ ∑ i ∈ range 49, j1 P Q i * oj R S J i = ∑ i ∈ range 49, ∑ j ∈ range 49, jj (pr (fG P) (fG Q)) (nd 49 i) * jj (pr (fG R) (fT S)) (nd 49 j) * OO J i j
  · refine sum_R fun i _ => ?_
    --> i : ℕ;  x✝ : i < 49  ⊢ j1 P Q i * oj R S J i = …
    rw [oj, mul_sum]; refine sum_R fun j _ => ?_
    --> j : ℕ;  x✝ : j < 49  ⊢ j1 P Q i * (j2 R S j * Numerics.OO J i j) = …
    simp only [Numerics.j1, Numerics.j2, h.bG.e, h.bT.e, xg_hi, jj, pr, OO_eq]; /-> ⊢ fG P (nd 49 i) * fG Q (nd 49 i) * (1 - nd 49 i) * (1 - nd 49 i ^ 2) * (1 - nd 49 i) * (fG R (nd 49 j) * fT S (nd 49 j) * (1 - nd 49 j) * (1 - nd 49 j ^ 2) * (1 - nd 49 j) * OO J i j) = fG P (nd 49 i) * fG Q (nd 49 i) * (1 - nd 49 i) * (1 - nd 49 i ^ 2) * (1 - nd 49 i) * (fG R (nd 49 j) * fT S (nd 49 j) * (1 - nd 49 j) * (1 - nd 49 j ^ 2) * (1 - nd 49 j)) * OO J i j -/ ring
end F2
end Ni
end
end

-- Module Core
section
open MeasureTheory
set_option maxRecDepth 10000
set_option maxHeartbeats 800000
noncomputable section
namespace Ni
run_cmd Lean.modifyEnv fun e => Lean.Meta.congrExtension.modifyState e fun s => {lemmas := s.lemmas.insert ``Finset.sum []}
open Finset
open scoped RealInnerProductSpace

structure CAR (H F : Type) [NormedAddCommGroup H] [InnerProductSpace ℝ H] [NormedAddCommGroup F] [InnerProductSpace ℝ F] where
  a : Bool → H →L[ℝ] F →L[ℝ] F
  c : Bool → H →ₗ[ℝ] F →L[ℝ] F
  adj : ∀ σ p u v, ⟪c σ p u, v⟫ = ⟪u, a σ p v⟫
  aa : ∀ p q σ τ u, a σ p (a τ q u) = -a τ q (a σ p u)
  ac : ∀ p q σ τ u, a σ p (c τ q u) = (δ σ τ * ⟪p, q⟫) • u - c τ q (a σ p u)

namespace CAR
variable {H F ι : Type} [NormedAddCommGroup H] [InnerProductSpace ℝ H] [NormedAddCommGroup F] [InnerProductSpace ℝ F]
  (C : CAR H F) [DecidableEq ι] {p : ι → H}
def fer (hp : ∀ i j, ⟪p i, p j⟫ = δ i j) : Fer ι F where
  a σ i := C.a σ (p i)
  c σ i := C.c σ (p i)
  adj σ i := C.adj σ _
  aa i j := C.aa _ _
  cc i j σ τ u := ext_inner_right ℝ fun v => by
    --> ⊢ ⟪↑((C.c σ) (p i)) (↑((C.c τ) (p j)) u), v⟫ = ⟪-↑((C.c τ) (p j)) (↑((C.c σ) (p i)) u), v⟫
    simp only [ContinuousLinearMap.coe_coe, inner_neg_left, C.adj, C.aa (p j) (p i), inner_neg_right]
  ac i j σ τ u := by rw [← hp]; /-> ⊢ ↑((C.a σ) (p i)) (↑((C.c τ) (p j)) u) = (δ σ τ * ⟪p i, p j⟫) • u - ↑((C.c τ) (p j)) (↑((C.a σ) (p i)) u) -/ exact C.ac ..
theorem fer_a (hp : ∀ i j, ⟪p i, p j⟫ = δ i j) (σ i u) : (C.fer hp).a σ i u = C.a σ (p i) u := rfl
def Deg : ℕ → F → Prop
  | 0, ψ => ∀ σ p, C.a σ p ψ = 0
  | n + 1, ψ => ∀ σ p, Deg n (C.a σ p ψ)
variable {C} {n : ℕ} {ψ : F}
theorem Deg.fer (h : C.Deg n ψ) (hp : ∀ i j, ⟪p i, p j⟫ = δ i j) : (C.fer hp).Deg n ψ := by
  induction n generalizing ψ with
  --> h : C.Deg 0 ψ  ⊢ (C.fer hp).Deg 0 ψ
  | zero => exact fun σ i => h σ _
  --> ih : ∀ {ψ : F}, C.Deg n ψ → (C.fer hp).Deg n ψ;  h : C.Deg (n + 1) ψ  ⊢ (C.fer hp).Deg (n + 1) ψ
  | succ n ih => exact fun σ i => ih (h σ _)

theorem a_sum {κ : Type} (s : Finset κ) (σ z) (u : κ → F) : C.a σ z (∑ k ∈ s, u k) = ∑ k ∈ s, C.a σ z (u k) := map_sum (C.a σ z).toLinearMap ..
theorem a_smul (σ z u) (c : ℝ) : C.a σ z (c • u) = c • C.a σ z u := (C.a σ z).map_smul ..
theorem c_sum {κ : Type} (s : Finset κ) (σ z) (u : κ → F) : C.c σ z (∑ k ∈ s, u k) = ∑ k ∈ s, C.c σ z (u k) := map_sum (C.c σ z).toLinearMap ..
theorem c_smul (σ z u) (c : ℝ) : C.c σ z (c • u) = c • C.c σ z u := (C.c σ z).map_smul ..
theorem sum_c {κ : Type} (s : Finset κ) (σ u) (z : κ → H) : C.c σ (∑ k ∈ s, z k) u = ∑ k ∈ s, C.c σ (z k) u := by rw [map_sum, ContinuousLinearMap.sum_apply]
theorem smul_c (σ z u) (c : ℝ) : C.c σ (c • z) u = c • C.c σ z u := by rw [LinearMap.map_smul]; /-> ⊢ (c • (C.c σ) z) u = c • ((C.c σ) z) u -/ rfl
theorem pauli0 {κ : Type} [Fintype κ] [DecidableEq κ] (f : Fer κ F) (y : κ → Bool → F) :
    ‖∑ k, ∑ σ, f.c σ k (y k σ)‖ ^ 2 ≤ ∑ k, ∑ σ, (⟪y k σ, y k σ⟫ + ∑ l, ∑ τ, ⟪f.a τ l (y k σ), f.a τ l (y k σ)⟫) := by
  have h := sum_nonneg fun k (_ : k ∈ univ) => sum_nonneg fun σ (_ : σ ∈ univ) => sum_nonneg fun l (_ : l ∈ univ) =>
    sum_nonneg fun τ (_ : τ ∈ univ) => real_inner_self_nonneg (x := f.a τ l (y k σ) + f.a σ k (y l τ))
  --> h : 0 ≤ ∑ i, ∑ i_1, ∑ i_2, ∑ i_3, ⟪(f.a i_3 i_2) (y i i_1) + (f.a i_1 i) (y i_2 i_3), (f.a i_3 i_2) (y i i_1) + (f.a i_1 i) (y i_2 i_3)⟫
  simp only [real_inner_add_add_self] at h
  --> h : 0 ≤ ∑ i, ∑ i_1, ∑ i_2, ∑ i_3, (⟪(f.a i_3 i_2) (y i i_1), (f.a i_3 i_2) (y i i_1)⟫ + 2 * ⟪(f.a i_3 i_2) (y i i_1), (f.a i_1 i) (y i_2 i_3)⟫ + ⟪(f.a i_1 i) (y i_2 i_3), (f.a i_1 i) (y i_2 i_3)⟫)
  rw [← real_inner_self_eq_norm_sq]; inner_nf
  --> ⊢ ∑ i, ∑ i_1, ∑ i_2, ∑ i_3, ⟪(f.c i_3 i_2) (y i_2 i_3), (f.c i_1 i) (y i i_1)⟫ ≤ …
  simp only [f.adj]; simp only [f.ac, inner_sub_right, real_inner_smul_right, f.adj']
  --> ⊢ ∑ i, ∑ i_1, ∑ i_2, ∑ i_3, (δ i_3 i_1 * δ i_2 i * ⟪y i_2 i_3, y i i_1⟫ - ⟪(f.a i_1 i) (y i_2 i_3), (f.a i_3 i_2) (y i i_1)⟫) ≤ …
  ein_nf at h ⊢; linarith

theorem pauli {κ : Type} [Fintype κ] (hp : ∀ i j, ⟪p i, p j⟫ = δ i j) (I : Finset ι) (z : κ → H)
    (hz : ∀ i ∈ I, ∀ k, ⟪p i, z k⟫ = 0) (ξ : κ → Bool → F) (hξ : ∀ k τ, C.Deg n (ξ k τ)) :
    ‖∑ k, ∑ τ, C.c τ (z k) (ξ k τ)‖ ^ 2 ≤ ∑ k, ∑ l, ⟪z k, z l⟫ *
      ∑ τ, ((n + 1) * ⟪ξ k τ, ξ l τ⟫ - ∑ i ∈ I, ∑ ρ, ⟪C.a ρ (p i) (ξ k τ), C.a ρ (p i) (ξ l τ)⟫) := by
  obtain ⟨d, e, w, he, hw, hpe⟩ : ∃ (d : ℕ) (e : Fin d → H) (w : κ → Fin d → ℝ), (∀ i j, ⟪e i, e j⟫ = δ i j) ∧
      (∀ k, z k = ∑ j, w k j • e j) ∧ ∀ i ∈ I, ∀ j, ⟪p i, e j⟫ = 0 := by
    let S := Submodule.span ℝ (Set.range z)
    have : FiniteDimensional ℝ S := FiniteDimensional.span_of_finite ℝ (Set.finite_range z)
    let b := stdOrthonormalBasis ℝ S
    refine ⟨_, fun j => b j, fun k j => b.repr ⟨z k, Submodule.subset_span ⟨k, rfl⟩⟩ j, fun i j => orthonormal_iff_ite.1 b.orthonormal i j, fun k => ?_, fun i hi j => ?_⟩
    --> k : κ  ⊢ z k = ∑ j, (fun k j => (b.repr ⟨z k, ⋯⟩).ofLp j) k j • (fun j => ↑(b j)) j
    · simpa only [Submodule.coe_sum, Submodule.coe_smul] using congrArg Subtype.val (b.sum_repr ⟨z k, Submodule.subset_span ⟨k, rfl⟩⟩).symm
    --> i : ι;  hi : i ∈ I;  j : Fin (Module.finrank ℝ ↥S)  ⊢ ⟪p i, (fun j => ↑(b j)) j⟫ = 0
    · have : S ≤ (ℝ ∙ p i)ᗮ := Submodule.span_le.2 (by rintro _ ⟨k, rfl⟩; /-> k : κ  ⊢ z k ∈ ↑(ℝ ∙ p i)ᗮ -/ exact Submodule.mem_orthogonal_singleton_iff_inner_right.2 (hz i hi k))
      exact Submodule.mem_orthogonal_singleton_iff_inner_right.1 (this (b j).2)
  let q : Fin d ⊕ I → H := Sum.elim e fun i => p i
  have hq (i j) : ⟪q i, q j⟫ = δ i j := by
    rcases i with i | i <;> rcases j with j | j
    --> i j : Fin d  ⊢ ⟪q (Sum.inl i), q (Sum.inl j)⟫ = δ (Sum.inl i) (Sum.inl j)
    · exact (he i j).trans (by simp [δ])
    --> i : Fin d;  j : ↥I  ⊢ ⟪q (Sum.inl i), q (Sum.inr j)⟫ = δ (Sum.inl i) (Sum.inr j)
    · rw [real_inner_comm]; /-> ⊢ ⟪q (Sum.inr j), q (Sum.inl i)⟫ = δ (Sum.inl i) (Sum.inr j) -/ exact (hpe j j.2 i).trans (by simp [δ])
    --> i : ↥I;  j : Fin d  ⊢ ⟪q (Sum.inr i), q (Sum.inl j)⟫ = δ (Sum.inr i) (Sum.inl j)
    · exact (hpe i i.2 j).trans (by simp [δ])
    --> i j : ↥I  ⊢ ⟪q (Sum.inr i), q (Sum.inr j)⟫ = δ (Sum.inr i) (Sum.inr j)
    · exact (hp i j).trans (by simp [δ])
  let y (j τ) := ∑ k, w k j • ξ k τ
  have h1 := pauli0 (C.fer he) y
  --> h1 : ‖∑ k, ∑ σ, ((C.fer he).c σ k) (y k σ)‖ ^ 2 ≤ ∑ k, ∑ σ, (⟪y k σ, y k σ⟫ + ∑ l, ∑ τ, ⟪((C.fer he).a τ l) (y k σ), ((C.fer he).a τ l) (y k σ)⟫)
  have h2 (j τ) : ∑ l, ∑ ρ, ⟪C.a ρ (e l) (y j τ), C.a ρ (e l) (y j τ)⟫ ≤ n * ⟪y j τ, y j τ⟫ - ∑ i ∈ I, ∑ ρ, ⟪C.a ρ (p i) (y j τ), C.a ρ (p i) (y j τ)⟫ := by
    have := (Fer.Deg.sum univ fun k => ((hξ k τ).fer hq).smul (w k j)).num
    --> this : ∑ p, ∑ σ, ⟪((C.fer hq).a σ p) (∑ k, w k j • ξ k τ), ((C.fer hq).a σ p) (∑ k, w k j • ξ k τ)⟫ ≤ ↑n * ⟪∑ k, w k j • ξ k τ, ∑ k, w k j • ξ k τ⟫
    rw [Fintype.sum_sum_type] at this
    --> this : ∑ a₁, ∑ σ, ⟪((C.fer hq).a σ (Sum.inl a₁)) (∑ k, w k j • ξ k τ), ((C.fer hq).a σ (Sum.inl a₁)) (∑ k, w k j • ξ k τ)⟫ + ∑ a₂, ∑ σ, ⟪((C.fer hq).a σ (Sum.inr a₂)) (∑ k, w k j • ξ k τ), ((C.fer hq).a σ (Sum.inr a₂)) (∑ k, w k j • ξ k τ)⟫ ≤ …
    rw [← sum_coe_sort I]; /-> ⊢ … ≤ ↑n * ⟪y j τ, y j τ⟫ - ∑ i, ∑ ρ, ⟪((C.a ρ) (p ↑i)) (y j τ), ((C.a ρ) (p ↑i)) (y j τ)⟫ -/ exact le_sub_iff_add_le.2 this
  refine le_of_eq_of_le ?_ (h1.trans ((sum_le_sum fun j _ => sum_le_sum fun τ _ => add_le_add le_rfl (h2 j τ)).trans_eq ?_))
  --> ⊢ ‖∑ k, ∑ τ, ((C.c τ) (z k)) (ξ k τ)‖ ^ 2 = ‖∑ k, ∑ σ, ((C.fer he).c σ k) (y k σ)‖ ^ 2
  · refine congrArg (fun v : F => ‖v‖ ^ 2) (ext_inner_right ℝ fun v => ?_)
    --> v : F  ⊢ ⟪∑ k, ∑ τ, ((C.c τ) (z k)) (ξ k τ), v⟫ = ⟪∑ k, ∑ σ, ((C.fer he).c σ k) (y k σ), v⟫
    have fc (σ j u) : (C.fer he).c σ j u = C.c σ (e j) u := rfl
    simp only [fc, hw, y, c_sum, c_smul, sum_c, smul_c]; inner_nf; /-> ⊢ ∑ i, ∑ i_1, ∑ i_2, w i i_2 * ⟪((C.c i_1) (e i_2)) (ξ i i_1), v⟫ = ∑ i, ∑ i_1, ∑ i_2, w i_2 i * ⟪((C.c i_1) (e i)) (ξ i_2 i_1), v⟫ -/ einsum
  --> ⊢ ∑ i, ∑ i_1, (⟪y i i_1, y i i_1⟫ + (↑n * ⟪y i i_1, y i i_1⟫ - ∑ i_2 ∈ I, ∑ ρ, ⟪((C.a ρ) (p i_2)) (y i i_1), ((C.a ρ) (p i_2)) (y i i_1)⟫)) = …
  · simp only [hw, y, a_sum, a_smul]; inner_nf; simp only [he]; /-> ⊢ ∑ i, ∑ i_1, (∑ i_2, ∑ i_3, w i_2 i * (w i_3 i * ⟪ξ i_3 i_1, ξ i_2 i_1⟫) + (↑n * ∑ i_2, ∑ i_3, w i_2 i * (w i_3 i * ⟪ξ i_3 i_1, ξ i_2 i_1⟫) - ∑ i_2 ∈ I, ∑ ρ, ∑ i_3, ∑ i_4, w i_3 i * (w i_4 i * ⟪((C.a ρ) (p i_2)) (ξ i_4 i_1), ((C.a ρ) (p i_2)) (ξ i_3 i_1)⟫))) = ∑ k, ∑ l, (∑ i, ∑ i_1, w l i * (w k i_1 * δ i_1 i)) * … -/ einsum

theorem cauchy3 {c1 c2 c3 : ℝ} (h1 : 0 < c1) (h2 : 0 < c2) (h3 : 0 < c3) (h : 1 / c1 + 1 / c2 + 1 / c3 ≤ 1) (u v w : F) :
    ‖u + v + w‖ ^ 2 ≤ c1 * ‖u‖ ^ 2 + c2 * ‖v‖ ^ 2 + c3 * ‖w‖ ^ 2 := by
  have k {c : ℝ} (hc : 0 < c) (a s : ℝ) : 2 * a * s ≤ c * a ^ 2 + 1 / c * s ^ 2 := by
    rw [← sub_nonneg, show c * a ^ 2 + 1 / c * s ^ 2 - 2 * a * s = (c * a - s) ^ 2 / c by field_simp; ring]; /-> ⊢ 0 ≤ (c * a - s) ^ 2 / c -/ positivity
  have := mul_le_mul_of_nonneg_right (norm_add₃_le (a := u) (b := v) (c := w)) (norm_nonneg (u + v + w))
  --> this : ‖u + v + w‖ * ‖u + v + w‖ ≤ (‖u‖ + ‖v‖ + ‖w‖) * ‖u + v + w‖
  linarith [k h1 ‖u‖ ‖u + v + w‖, k h2 ‖v‖ ‖u + v + w‖, k h3 ‖w‖ ‖u + v + w‖, mul_le_mul_of_nonneg_right h (sq_nonneg ‖u + v + w‖)]

variable [Fintype ι]
variable (C p ψ) in
def yv (σ : Bool) : (ι → ι → H) →ₗ[ℝ] F where
  toFun z := ∑ r, ∑ s, ∑ τ, C.c τ (z r s) (C.a τ (p s) (C.a σ (p r) ψ))
  map_add' _ _ := by simp only [Pi.add_apply, map_add, ContinuousLinearMap.add_apply, sum_add_distrib]
  map_smul' _ _ := by simp only [Pi.smul_apply, map_smul, ContinuousLinearMap.smul_apply, smul_sum, RingHom.id_apply]
def gram (z : ι → ι → H) : TT ι := fun p q r s => ⟪z p q, z r s⟫
variable (hp : ∀ i j, ⟪p i, p j⟫ = δ i j) (hψ : C.Deg 12 ψ) {I : ι → ℝ} (hI : ∀ i, I i = 0 ∨ I i = 1)
local notation "G" => Fer.G (C.fer hp) ψ
local notation "W" => Fer.G (C.fer hp) ψ + Fer.GE (C.fer hp) ψ I
include hψ hI in
theorem yv_le (z : ι → ι → H) (hz : ∀ i r s, I i * ⟪p i, z r s⟫ = 0) : ∑ σ, ‖C.yv p ψ σ z‖ ^ 2 ≤ dot (gram z) W := by
  classical
  have := sum_le_sum fun σ (_ : σ ∈ univ) => pauli (C := C) (n := 10) hp {i | I i = 1} (fun k : ι × ι => z k.1 k.2)
    (fun i hi k => by simpa [(mem_filter.1 hi).2] using hz i k.1 k.2) (fun k τ => C.a τ (p k.2) (C.a σ (p k.1) ψ)) fun k τ => hψ _ _ _ _
  --> this : ∑ i, ‖∑ k, ∑ τ, ((C.c τ) (z k.1 k.2)) (((C.a τ) (p k.2)) (((C.a i) (p k.1)) ψ))‖ ^ 2 ≤ ∑ i, ∑ k, ∑ l, ⟪z k.1 k.2, z l.1 l.2⟫ * ∑ τ, ((↑10 + 1) * ⟪((C.a τ) (p k.2)) (((C.a i) (p k.1)) ψ), ((C.a τ) (p l.2)) (((C.a i) (p l.1)) ψ)⟫ - ∑ i_1 with I i_1 = 1, ∑ ρ, ⟪((C.a ρ) (p i_1)) (((C.a τ) (p k.2)) (((C.a i) (p k.1)) ψ)), ((C.a ρ) (p i_1)) (((C.a τ) (p l.2)) (((C.a i) (p l.1)) ψ))⟫)
  have e (f : ι → ℝ) : ∑ i with I i = 1, f i = ∑ i, I i * f i := by
    rw [sum_filter]; /-> ⊢ (∑ a, if I a = 1 then f a else 0) = ∑ i, I i * f i -/ exact sum_ext _ _ _ fun i => by rcases hI i with h | h <;> simp [h]
  simp only [Fintype.sum_prod_type, e] at this
  --> this : ∑ i, ‖∑ x, ∑ y, ∑ τ, ((C.c τ) (z x y)) (((C.a τ) (p y)) (((C.a i) (p x)) ψ))‖ ^ 2 ≤ ∑ i, ∑ x, ∑ y, ∑ x_1, ∑ y_1, ⟪z x y, z x_1 y_1⟫ * ∑ τ, ((↑10 + 1) * ⟪((C.a τ) (p y)) (((C.a i) (p x)) ψ), ((C.a τ) (p y_1)) (((C.a i) (p x_1)) ψ)⟫ - ∑ i_1, I i_1 * ∑ ρ, ⟪((C.a ρ) (p i_1)) (((C.a τ) (p y)) (((C.a i) (p x)) ψ)), ((C.a ρ) (p i_1)) (((C.a τ) (p y_1)) (((C.a i) (p x_1)) ψ))⟫)
  refine this.trans_eq ?_
  --> ⊢ ∑ i, ∑ x, ∑ y, ∑ x_1, ∑ y_1, ⟪z x y, z x_1 y_1⟫ * ∑ τ, ((↑10 + 1) * ⟪((C.a τ) (p y)) (((C.a i) (p x)) ψ), ((C.a τ) (p y_1)) (((C.a i) (p x_1)) ψ)⟫ - ∑ i_1, I i_1 * ∑ ρ, ⟪((C.a ρ) (p i_1)) (((C.a τ) (p y)) (((C.a i) (p x)) ψ)), ((C.a ρ) (p i_1)) (((C.a τ) (p y_1)) (((C.a i) (p x_1)) ψ))⟫) = …
  simp only [dot, gram, Pi.add_apply, Fer.GE, Fer.G_a]; simp only [Fer.G, fer_a, Nat.cast_ofNat]; einsum
include hψ in
theorem yv_le' (z : ι → ι → H) : ∑ σ, ‖C.yv p ψ σ z‖ ^ 2 ≤ 11 * dot (gram z) G :=
  (yv_le hp hψ (I := fun _ => 0) (by simp) z (by simp)).trans_eq (by simp only [dot, Pi.add_apply, Fer.GE]; /-> ⊢ ∑ p_1, ∑ q, ∑ r, ∑ s, gram z p_1 q r s * ((C.fer hp).G ψ p_1 q r s + (10 * (C.fer hp).G ψ p_1 q r s - ∑ t, 0 * ∑ ρ, (C.fer hp).G (((C.fer hp).a ρ t) ψ) p_1 q r s)) = 11 * ∑ p_1, ∑ q, ∑ r, ∑ s, gram z p_1 q r s * (C.fer hp).G ψ p_1 q r s -/ einsum)
theorem qf_W (x : T2 ι ι) : qf W x x = 11 * qf G x x - ∑ t, I t * ∑ ρ, qf ((C.fer hp).G ((C.fer hp).a ρ t ψ)) x x := by
  simp only [qf, Pi.add_apply, Fer.GE]; /-> ⊢ ∑ p_1, ∑ q, ∑ r, ∑ s, x p_1 q * x r s * ((C.fer hp).G ψ p_1 q r s + (10 * (C.fer hp).G ψ p_1 q r s - ∑ t, I t * ∑ ρ, (C.fer hp).G (((C.fer hp).a ρ t) ψ) p_1 q r s)) = 11 * ∑ p_1, ∑ q, ∑ r, ∑ s, x p_1 q * x r s * (C.fer hp).G ψ p_1 q r s - ∑ t, I t * ∑ ρ, ∑ p_1, ∑ q, ∑ r, ∑ s, x p_1 q * x r s * (C.fer hp).G (((C.fer hp).a ρ t) ψ) p_1 q r s -/ einsum
include hI in
theorem W_le (x : T2 ι ι) : qf W x x ≤ 11 * qf G x x := by
  rw [qf_W]; /-> ⊢ 11 * qf ((C.fer hp).G ψ) x x - ∑ t, I t * ∑ ρ, qf ((C.fer hp).G (((C.fer hp).a ρ t) ψ)) x x ≤ 11 * qf ((C.fer hp).G ψ) x x -/ exact sub_le_self _ (sum_nonneg fun t _ => mul_nonneg (by rcases hI t with h | h <;> simp [h]) (sum_nonneg fun _ _ => Fer.G_psd _ _ _))
theorem W_T (a b c d) : (W) a b c d = (W) c d a b := by simp only [Pi.add_apply, Fer.GE, Fer.G_T _ _ a b c d]
include hψ hI in
theorem W_psd : PSD4 W := fun x => by
  --> ⊢ 0 ≤ qf ((C.fer hp).G ψ + (C.fer hp).GE ψ I) x x
  have h1 := sum_le_sum fun σ (_ : σ ∈ univ) => sum_le_sum fun τ (_ : τ ∈ univ) =>
    (Fer.Deg.sum univ fun r => Fer.Deg.sum univ fun s => Fer.Deg.smul (hψ.fer hp σ r τ s) (x r s)).num
  --> h1 : ∑ i, ∑ i_1, ∑ p_1, ∑ σ, ⟪((C.fer hp).a σ p_1) (∑ k, ∑ k_1, x k k_1 • ((C.fer hp).a i_1 k_1) (((C.fer hp).a i k) ψ)), ((C.fer hp).a σ p_1) (∑ k, ∑ k_1, x k k_1 • ((C.fer hp).a i_1 k_1) (((C.fer hp).a i k) ψ))⟫ ≤ ∑ i, ∑ i_1, ↑10 * ⟪∑ k, ∑ k_1, x k k_1 • ((C.fer hp).a i_1 k_1) (((C.fer hp).a i k) ψ), ∑ k, ∑ k_1, x k k_1 • ((C.fer hp).a i_1 k_1) (((C.fer hp).a i k) ψ)⟫
  have h2 : ∑ t, ∑ ρ, qf ((C.fer hp).G ((C.fer hp).a ρ t ψ)) x x ≤ 10 * qf G x x := by
    refine le_of_eq_of_le ?_ (h1.trans_eq ?_) <;>
    · simp only [qf, Fer.G_a]; simp only [Fer.G, a_sum, a_smul, map_sum, map_smul, Nat.cast_ofNat]; inner_nf; einsum
  have h3 := sum_le_sum fun t (_ : t ∈ univ) => mul_le_of_le_one_left (sum_nonneg fun ρ (_ : ρ ∈ univ) => (C.fer hp).G_psd ((C.fer hp).a ρ t ψ) x)
    (show I t ≤ 1 by rcases hI t with h | h <;> simp [h])
  --> h3 : ∑ i, I i * ∑ i_1, qf ((C.fer hp).G (((C.fer hp).a i_1 i) ψ)) x x ≤ ∑ i, ∑ i_1, qf ((C.fer hp).G (((C.fer hp).a i_1 i) ψ)) x x
  rw [qf_W]; /-> ⊢ 0 ≤ 11 * qf ((C.fer hp).G ψ) x x - ∑ t, I t * ∑ ρ, qf ((C.fer hp).G (((C.fer hp).a ρ t) ψ)) x x -/ linarith [(C.fer hp).G_psd ψ x]

variable (p) in
def Z (pt : ι → H) : (ι → ι → H) →ₗ[ℝ] (ι → ι → H) where
  toFun g r s := (2⁻¹ : ℝ) • (g r s + ∑ q, ⟪pt q, g r s⟫ • p q)
  map_add' _ _ := by funext r s; simp only [Pi.add_apply, inner_add_right, add_smul, sum_add_distrib]; /-> r s : ι  ⊢ 2⁻¹ • (x✝¹ r s + x✝ r s + (∑ x, ⟪pt x, x✝¹ r s⟫ • p x + ∑ x, ⟪pt x, x✝ r s⟫ • p x)) = 2⁻¹ • (x✝¹ r s + ∑ q, ⟪pt q, x✝¹ r s⟫ • p q) + 2⁻¹ • (x✝ r s + ∑ q, ⟪pt q, x✝ r s⟫ • p q) -/ module
  map_smul' _ _ := by funext r s; simp only [Pi.smul_apply, real_inner_smul_right, mul_smul, ← smul_sum, RingHom.id_apply]; /-> r s : ι  ⊢ 2⁻¹ • (x✝¹ • x✝ r s + x✝¹ • ∑ x, ⟪pt x, x✝ r s⟫ • p x) = x✝¹ • 2⁻¹ • (x✝ r s + ∑ q, ⟪pt q, x✝ r s⟫ • p q) -/ module

include hψ hI in
theorem loss {c1 c2 c3 : ℝ} (h1 : 0 < c1) (h2 : 0 < c2) (h3 : 0 < c3) (hc : 1 / c1 + 1 / c2 + 1 / c3 ≤ 1)
    (pt : ι → H) (g : ι → ι → H) (b : ι → ℝ) (w wt : ι → T2 ι ι) (hw : ∀ q r s, w q r s = ⟪p q, g r s⟫)
    (hwt : ∀ q r s, wt q r s = ⟪pt q, g r s⟫ + 2 / 11 * (b r * δ q s)) :
    ∑ σ, ‖C.yv p ψ σ (Z p pt g) + ∑ r, b r • C.a σ (p r) ψ‖ ^ 2 ≤
      c1 / 4 * (dot (gram g) W + ∑ q, qf W (wt q) (wt q + (2:ℝ) • w q)) +
      11 * c2 / 4 * ∑ q, I q * qf G (wt q + w q) (wt q + w q) +
      c3 / 11 * (11 * qf1 ((C.fer hp).g ψ) b b - qf1 (tr13 G) b b) := by
  let z (r s) := (2⁻¹ : ℝ) • (g r s + ∑ q, wt q r s • p q)
  let zI (r s) := ∑ q, (I q * (wt q r s + w q r s) / 2) • p q
  let φ (σ) := ∑ r, b r • C.a σ (p r) ψ
  let Nφ (σ) := ∑ s, ∑ τ, C.c τ (p s) (C.a τ (p s) (φ σ))
  have hw' (q r s) : ⟪g r s, p q⟫ = w q r s := by rw [hw, real_inner_comm]
  have hII (i) : I i * I i = I i := by rcases hI i with h | h <;> simp [h]
  have pz (q r s) : ⟪p q, z r s⟫ = (wt q r s + w q r s) / 2 := by simp only [z]; inner_nf; simp only [hp, ← hw]; /-> ⊢ 2⁻¹ * (w q r s + ∑ i, wt i r s * δ q i) = (wt q r s + w q r s) / 2 -/ einsum
  have pzI (q r s) : ⟪p q, zI r s⟫ = I q * ((wt q r s + w q r s) / 2) := by simp only [zI]; inner_nf; simp only [hp]; /-> ⊢ ∑ i, I i * (wt i r s + w i r s) / 2 * δ q i = I q * ((wt q r s + w q r s) / 2) -/ einsum
  have o (i r s) : I i * ⟪p i, (z - zI) r s⟫ = 0 := by
    simp only [Pi.sub_apply, inner_sub_right, pz, pzI, mul_sub, ← mul_assoc, hII, sub_self]
  have o2 (a b r s) : ⟪zI a b, (z - zI) r s⟫ = 0 := by
    refine (sum_inner ..).trans (sum_eq_zero fun q _ => ?_)
    --> q : ι;  x✝ : q ∈ univ  ⊢ ⟪(I q * (wt q a b + w q a b) / 2) • p q, (z - zI) r s⟫ = 0
    rw [real_inner_smul_left]; /-> ⊢ I q * (wt q a b + w q a b) / 2 * ⟪p q, (z - zI) r s⟫ = 0 -/ linear_combination (wt q a b + w q a b) / 2 * o q r s
  have gI (a b r s) : gram zI a b r s = ∑ q, I q * (wt q a b + w q a b) * (wt q r s + w q r s) / 4 := by
    refine (sum_inner ..).trans (sum_ext _ _ _ fun q => ?_)
    --> q : ι
    --> ⊢ ⟪(I q * (wt q a b + w q a b) / 2) • p q, zI r s⟫ = I q * (wt q a b + w q a b) * (wt q r s + w q r s) / 4
    rw [real_inner_smul_left, pzI]; /-> ⊢ I q * (wt q a b + w q a b) / 2 * (I q * ((wt q r s + w q r s) / 2)) = … -/ linear_combination (wt q a b + w q a b) * (wt q r s + w q r s) / 4 * hII q
  have dI (A : TT ι) : dot (gram zI) A = (∑ q, I q * qf A (wt q + w q) (wt q + w q)) / 4 := by
    simp only [dot, gI, qf, Pi.add_apply]; /-> ⊢ ∑ p, ∑ q, ∑ r, ∑ s, (∑ q_1, I q_1 * (wt q_1 p q + w q_1 p q) * (wt q_1 r s + w q_1 r s) / 4) * A p q r s = (∑ q, I q * ∑ p, ∑ q_1, ∑ r, ∑ s, (wt q p q_1 + w q p q_1) * (wt q r s + w q r s) * A p q_1 r s) / 4 -/ einsum
  have gE : gram (z - zI) = gram z - gram zI := by
    funext a b r s
    --> hwt : ∀ (q r s : ι), wt q r s = ⟪pt q, g r s⟫ + 2 / 11 * (b✝ r * δ q s);  a b r s : ι
    --> ⊢ gram (z - zI) a b r s = (gram z - gram zI) a b r s
    have h1 := o2 a b r s; have h2 := o2 r s a b; rw [real_inner_comm] at h2
    --> h1 : ⟪zI a b, (z - zI) r s⟫ = 0;  h2 : ⟪(z - zI) a b, zI r s⟫ = 0
    simp only [gram, Pi.sub_apply, inner_sub_left, inner_sub_right] at h1 h2 ⊢; /-> h1 : ⟪zI a b, z r s⟫ - ⟪zI a b, zI r s⟫ = 0;  h2 : ⟪z a b, zI r s⟫ - ⟪zI a b, zI r s⟫ = 0  ⊢ ⟪z a b, z r s⟫ - ⟪zI a b, z r s⟫ - (⟪z a b, zI r s⟫ - ⟪zI a b, zI r s⟫) = ⟪z a b, z r s⟫ - ⟪zI a b, zI r s⟫ -/ linarith
  have dz (A : TT ι) (hA : ∀ a b c d, A a b c d = A c d a b) : dot (gram z) A = (dot (gram g) A + ∑ q, qf A (wt q) (wt q + (2:ℝ) • w q)) / 4 := by
    obtain ⟨B, hB⟩ : ∃ B : TT ι, ∀ a b c d, A a b c d = (B a b c d + B c d a b) / 2 := ⟨A, fun a b c d => by rw [hA c d]; /-> hwt : ∀ (q r s : ι), wt q r s = ⟪pt q, g r s⟫ + 2 / 11 * (b✝ r * δ q s);  a b c d : ι  ⊢ A a b c d = (A a b c d + A a b c d) / 2 -/ ring⟩
    simp only [dot, gram, z, qf, Pi.add_apply, Pi.smul_apply, smul_eq_mul, hB]; inner_nf; simp only [hp, ← hw, hw']; /-> ⊢ ∑ p, ∑ q, ∑ r, ∑ s, 2⁻¹ * (2⁻¹ * (⟪g p q, g r s⟫ + ∑ i, wt i p q * w i r s) + ∑ i, wt i r s * (2⁻¹ * (w i p q + ∑ i_1, wt i_1 p q * δ i_1 i))) * ((B p q r s + B r s p q) / 2) = (∑ p, ∑ q, ∑ r, ∑ s, ⟪g p q, g r s⟫ * ((B p q r s + B r s p q) / 2) + ∑ q, ∑ p, ∑ q_1, ∑ r, ∑ s, wt q p q_1 * (wt q r s + 2 * w q r s) * ((B p q_1 r s + B r s p q_1) / 2)) / 4 -/ einsum
  replace dz := dz W (W_T hp)
  --> dz : dot (gram z) ((C.fer hp).G ψ + (C.fer hp).GE ψ I) = (dot (gram g) ((C.fer hp).G ψ + (C.fer hp).GE ψ I) + ∑ q, qf ((C.fer hp).G ψ + (C.fer hp).GE ψ I) (wt q) (wt q + 2 • w q)) / 4
  have e (σ) : C.yv p ψ σ (Z p pt g) + φ σ = C.yv p ψ σ (z - zI) + C.yv p ψ σ zI + (φ σ - (11⁻¹ : ℝ) • Nφ σ) := by
    have e1 : z = Z p pt g + (11⁻¹ : ℝ) • fun r s => b r • p s := by
      funext r s
      --> r s : ι  ⊢ z r s = ((Z p pt) g + 11⁻¹ • fun r s => b r • p s) r s
      simp only [z, Z, hwt, LinearMap.coe_mk, AddHom.coe_mk, Pi.add_apply, Pi.smul_apply, add_smul, sum_add_distrib, δ, mul_ite, mul_zero, ite_smul, zero_smul, sum_ite_eq', mem_univ, if_true]
      --> ⊢ 2⁻¹ • (g r s + (∑ x, ⟪pt x, g r s⟫ • p x + (2 / 11 * (b r * 1)) • p s)) = 2⁻¹ • (g r s + ∑ q, ⟪pt q, g r s⟫ • p q) + 11⁻¹ • b r • p s
      module
    have e2 : C.yv p ψ σ (fun r s => b r • p s) = Nφ σ := by
      simp only [yv, LinearMap.coe_mk, AddHom.coe_mk, Nφ, φ, map_sum, map_smul, ContinuousLinearMap.smul_apply]
      --> ⊢ ∑ r, ∑ s, ∑ τ, b r • ((C.c τ) (p s)) (((C.a τ) (p s)) (((C.a σ) (p r)) ψ)) = ∑ s, ∑ τ, ∑ x, b x • ((C.c τ) (p s)) (((C.a τ) (p s)) (((C.a σ) (p x)) ψ))
      rw [sum_comm]; /-> ⊢ ∑ y, ∑ x, ∑ τ, b x • ((C.c τ) (p y)) (((C.a τ) (p y)) (((C.a σ) (p x)) ψ)) = … -/ exact sum_congr rfl fun _ _ => sum_comm
    rw [map_sub, sub_add_cancel, e1, map_add, map_smul, e2]; /-> ⊢ (C.yv p ψ σ) ((Z p pt) g) + φ σ = (C.yv p ψ σ) ((Z p pt) g) + 11⁻¹ • Nφ σ + (φ σ - 11⁻¹ • Nφ σ) -/ abel
  have k1 := yv_le hp hψ hI _ o
  --> k1 : ∑ σ, ‖(C.yv p ψ σ) (z - zI)‖ ^ 2 ≤ dot (gram (z - zI)) ((C.fer hp).G ψ + (C.fer hp).GE ψ I)
  have k2 := yv_le' hp hψ zI
  --> k2 : ∑ σ, ‖(C.yv p ψ σ) zI‖ ^ 2 ≤ 11 * dot (gram zI) ((C.fer hp).G ψ)
  have k3 : ∑ σ, ‖φ σ - (11⁻¹ : ℝ) • Nφ σ‖ ^ 2 ≤ (11 * qf1 ((C.fer hp).g ψ) b b - qf1 (tr13 G) b b) / 11 := by
    have this (σ) : ‖φ σ - (11⁻¹ : ℝ) • Nφ σ‖ ^ 2 ≤ ⟪φ σ, φ σ⟫ - (∑ s, ∑ τ, ⟪C.a τ (p s) (φ σ), C.a τ (p s) (φ σ)⟫) / 11 := by
      have d : (C.fer hp).Deg 11 (φ σ) := Fer.Deg.sum _ fun r => Fer.Deg.smul (hψ.fer hp σ r) _
      have h1 : ‖Nφ σ‖ ^ 2 ≤ 11 * ∑ s, ∑ τ, ⟪C.a τ (p s) (φ σ), C.a τ (p s) (φ σ)⟫ := by
        refine (pauli0 (C.fer hp) fun s τ => C.a τ (p s) (φ σ)).trans ?_
        --> ⊢ ∑ k, ∑ σ_1, (⟪((C.a σ_1) (p k)) (φ σ), ((C.a σ_1) (p k)) (φ σ)⟫ + ∑ l, ∑ τ, ⟪((C.fer hp).a τ l) (((C.a σ_1) (p k)) (φ σ)), ((C.fer hp).a τ l) (((C.a σ_1) (p k)) (φ σ))⟫) ≤ …
        simp only [mul_sum]; refine sum_le_sum fun s _ => sum_le_sum fun τ _ => ?_
        --> s : ι;  x✝¹ : s ∈ univ;  τ : Bool;  x✝ : τ ∈ univ
        --> ⊢ … + ∑ l, ∑ τ_1, ⟪((C.fer hp).a τ_1 l) (((C.a τ) (p s)) (φ σ)), ((C.fer hp).a τ_1 l) (((C.a τ) (p s)) (φ σ))⟫ ≤ 11 * ⟪((C.a τ) (p s)) (φ σ), ((C.a τ) (p s)) (φ σ)⟫
        have := Fer.Deg.num (d τ s); simp only [fer_a, Nat.cast_ofNat] at this ⊢; /-> this : ∑ p_1, ∑ σ_1, ⟪((C.a σ_1) (p p_1)) (((C.a τ) (p s)) (φ σ)), ((C.a σ_1) (p p_1)) (((C.a τ) (p s)) (φ σ))⟫ ≤ 10 * ⟪((C.a τ) (p s)) (φ σ), ((C.a τ) (p s)) (φ σ)⟫  ⊢ … + ∑ l, ∑ τ_1, ⟪((C.a τ_1) (p l)) (((C.a τ) (p s)) (φ σ)), ((C.a τ_1) (p l)) (((C.a τ) (p s)) (φ σ))⟫ ≤ … -/ linarith
      have h2 : ⟪φ σ, Nφ σ⟫ = ∑ s, ∑ τ, ⟪C.a τ (p s) (φ σ), C.a τ (p s) (φ σ)⟫ := by
        rw [real_inner_comm]; /-> ⊢ ⟪Nφ σ, φ σ⟫ = ∑ s, ∑ τ, ⟪((C.a τ) (p s)) (φ σ), ((C.a τ) (p s)) (φ σ)⟫ -/ simp only [Nφ, sum_inner, C.adj]
      rw [norm_sub_sq_real, real_inner_smul_right, norm_smul, mul_pow, h2, real_inner_self_eq_norm_sq (φ σ), Real.norm_eq_abs, sq_abs]
      --> ⊢ ‖φ σ‖ ^ 2 - 2 * (11⁻¹ * ∑ s, …) + 11⁻¹ ^ 2 * ‖Nφ σ‖ ^ 2 ≤ ‖φ σ‖ ^ 2 - (∑ s, ∑ τ, ⟪((C.a τ) (p s)) (φ σ), ((C.a τ) (p s)) (φ σ)⟫) / 11
      linarith
    refine (sum_le_sum fun σ _ => this σ).trans_eq ?_
    --> ⊢ ∑ i, (⟪φ i, φ i⟫ - (∑ s, ∑ τ, ⟪((C.a τ) (p s)) (φ i), ((C.a τ) (p s)) (φ i)⟫) / 11) = …
    simp only [φ, map_sum, map_smul, qf1, tr13, Fer.g, Fer.G, fer_a]; inner_nf; einsum
  have k4 : 0 ≤ ∑ q, I q * qf W (wt q + w q) (wt q + w q) :=
    sum_nonneg fun t _ => mul_nonneg (by rcases hI t with h | h <;> simp [h]) (W_psd hp hψ hI _)
  refine (sum_le_sum fun σ _ => (congrArg (‖·‖ ^ 2) (e σ)).trans_le (cauchy3 h1 h2 h3 hc _ _ _)).trans ?_
  --> ⊢ ∑ i, (c1 * ‖(C.yv p ψ i) (z - zI)‖ ^ 2 + c2 * ‖(C.yv p ψ i) zI‖ ^ 2 + c3 * ‖φ i - 11⁻¹ • Nφ i‖ ^ 2) ≤ …
  simp only [sum_add_distrib, ← mul_sum]
  --> ⊢ c1 * ∑ i, ‖(C.yv p ψ i) (z - zI)‖ ^ 2 + c2 * ∑ i, ‖(C.yv p ψ i) zI‖ ^ 2 + c3 * ∑ i, ‖φ i - 11⁻¹ • Nφ i‖ ^ 2 ≤ …
  rw [gE, dot_sub, dI, dz] at k1; rw [dI] at k2
  --> k1 : ∑ σ, ‖(C.yv p ψ σ) (z - zI)‖ ^ 2 ≤ (dot (gram g) … + ∑ q, qf ((C.fer hp).G ψ + (C.fer hp).GE ψ I) (wt q) (wt q + 2 • w q)) / 4 - (∑ q, I q * qf ((C.fer hp).G ψ + (C.fer hp).GE ψ I) (wt q + w q) (wt q + w q)) / 4
  --> k2 : ∑ σ, ‖(C.yv p ψ σ) zI‖ ^ 2 ≤ 11 * ((∑ q, I q * qf ((C.fer hp).G ψ) (wt q + w q) (wt q + w q)) / 4)
  linarith [mul_le_mul_of_nonneg_left k1 h1.le, mul_le_mul_of_nonneg_left k2 h2.le, mul_le_mul_of_nonneg_left k3 h3.le, mul_nonneg h1.le k4]

variable (C ψ) in
def B2 (f f' g g' : H) : ℝ := ∑ σ, ∑ τ, ⟪C.a τ f' (C.a σ f ψ), C.a τ g' (C.a σ g ψ)⟫
theorem B2_W (f f' g g' : H) : C.B2 ψ f f' g g' = C.B2 ψ f' f g' g := by
  simp only [B2, C.aa f' f, C.aa g' g, inner_neg_neg]; /-> ⊢ ∑ σ, ∑ τ, ⟪((C.a σ) f) (((C.a τ) f') ψ), ((C.a σ) g) (((C.a τ) g') ψ)⟫ = ∑ σ, ∑ τ, ⟪((C.a τ) f) (((C.a σ) f') ψ), ((C.a τ) g) (((C.a σ) g') ψ)⟫ -/ exact sum_comm

theorem cross {X : Type} (M : Finset X) (pt : ι → H) (e : X → H) (g : X → ι → ι → H) (Pt : ι → X → ℝ)
    (h : ∀ q r s, ∑ x ∈ M, ⟪pt q, g x r s⟫ • e x = ∑ x ∈ M, Pt q x • g x s r) :
    2 * ∑ σ, ∑ x ∈ M, ⟪C.a σ (e x) ψ - ∑ q, Pt q x • C.a σ (p q) ψ, C.yv p ψ σ (Z p pt (g x))⟫ =
      ∑ x ∈ M, ∑ r, ∑ s, C.B2 ψ (e x) (g x r s) (p r) (p s) -
      dot (fun a q r s => ∑ x ∈ M, Pt a x * ⟪pt q, g x r s⟫) G := by
  have h1 := sum_ext univ _ _ fun q => sum_ext univ _ _ fun r => sum_ext univ _ _ fun s =>
    (congrArg (C.B2 ψ · (p q) (p r) (p s)) (h q r s)).trans (B2_W ..)
  --> h1 : ∑ i, ∑ i_1, ∑ i_2, C.B2 ψ (∑ x ∈ M, ⟪pt i, g x i_1 i_2⟫ • e x) (p i) (p i_1) (p i_2) = ∑ i, ∑ i_1, ∑ i_2, C.B2 ψ (p i) (∑ x ∈ M, Pt i x • g x i_2 i_1) (p i_2) (p i_1)
  have adj' (σ p u v) : ⟪v, C.c σ p u⟫ = ⟪C.a σ p v, u⟫ := by rw [real_inner_comm, C.adj, real_inner_comm]
  simp only [B2, dot, Fer.G, fer_a, yv, Z, LinearMap.coe_mk, AddHom.coe_mk, inner_sum, adj'] at h1 ⊢
  --> h1 : ∑ i, ∑ i_1, ∑ i_2, ∑ σ, ∑ τ, ⟪((C.a τ) (p i)) (((C.a σ) …) ψ), ((C.a τ) (p i_2)) (((C.a σ) (p i_1)) ψ)⟫ = ∑ i, ∑ i_1, ∑ i_2, ∑ σ, ∑ τ, ⟪((C.a τ) (∑ x ∈ M, Pt i x • g x i_2 i_1)) (((C.a σ) (p i)) ψ), ((C.a τ) (p i_1)) (((C.a σ) (p i_2)) ψ)⟫
  --> ⊢ (long)
  simp only [map_sum, map_smul, map_add, map_sub, ContinuousLinearMap.sum_apply, ContinuousLinearMap.smul_apply, ContinuousLinearMap.add_apply] at h1 ⊢
  --> h1 : ∑ i, ∑ i_1, ∑ i_2, ∑ σ, ∑ τ, ⟪∑ x ∈ M, ⟪pt i, g x i_1 i_2⟫ • ((C.a τ) (p i)) (((C.a σ) (e x)) ψ), …⟫ = ∑ i, ∑ i_1, ∑ i_2, ∑ σ, ∑ τ, ⟪∑ i_3 ∈ M, Pt i i_3 • ((C.a τ) (g i_3 i_2 i_1)) (((C.a σ) (p i)) ψ), …⟫
  --> ⊢ (long)
  inner_nf at h1 ⊢
  --> h1 : ∑ i, ∑ i_1, ∑ i_2, ∑ σ, ∑ τ, ∑ i_3 ∈ M, ⟪pt i, g i_3 i_1 i_2⟫ * ⟪((C.a τ) (p i)) (((C.a σ) (e i_3)) ψ), …⟫ = ∑ i, ∑ i_1, ∑ i_2, ∑ σ, ∑ τ, ∑ i_3 ∈ M, Pt i i_3 * ⟪…, …⟫
  --> ⊢ (long)
  obtain ⟨B, hB⟩ : ∃ B : Bool → Bool → H → H → H → H → ℝ, ∀ σ τ f f' g g', ⟪C.a τ f' (C.a σ f ψ), C.a τ g' (C.a σ g ψ)⟫ = B σ τ f f' g g' := ⟨_, fun _ _ _ _ _ _ => rfl⟩
  obtain ⟨B', hB'⟩ : ∃ B : H → H → ℝ, ∀ f g : H, ⟪f, g⟫ = B f g := ⟨_, fun _ _ => rfl⟩
  simp only [hB, hB'] at h1 ⊢
  --> h1 : ∑ i, ∑ i_1, ∑ i_2, ∑ σ, ∑ τ, ∑ i_3 ∈ M, B' (pt i) (g i_3 i_1 i_2) * B σ τ (e i_3) (p i) (p i_1) (p i_2) = ∑ i, ∑ i_1, ∑ i_2, ∑ σ, ∑ τ, ∑ i_3 ∈ M, Pt i i_3 * B σ τ (p i) (g i_3 i_2 i_1) (p i_2) (p i_1)
  --> ⊢ (long)
  ein_nf at h1 ⊢; /-> h1 : 1 * ∑ i, ∑ i_1, ∑ i_2 ∈ M, ∑ i_3, ∑ i_4, ∑ i_5, B' (pt i) (g i_2 i_4 i_1) * B i_3 i_5 (e i_2) (p i) (p i_4) (p i_1) = 1 * ∑ i, ∑ i_1, ∑ i_2, ∑ i_3, ∑ i_4, ∑ i_5 ∈ M, B i_1 i_2 (p i_3) (g i_5 i i_4) (p i) (p i_4) * Pt i_3 i_5  ⊢ (long) -/ linear_combination h1
end CAR

theorem qf_frob {ι : Type} [Fintype ι] [DecidableEq ι] {G : TT ι} (hG : PSD4 G) (hs : ∀ p q r s, G p q r s = G r s p q) (d : ι → ℝ) (hd : ∀ i, 0 < d i) (x : T2 ι ι) :
    qf G x x ≤ (∑ r, ∑ s, d r * d s * x r s ^ 2) * dot (kron (diag fun i => 1 / d i) (diag fun i => 1 / d i)) G := by
  have k (p q r s) : 2 * (x p q * x r s * G p q r s) ≤ d r * d s * x r s ^ 2 * (1 / d p * (1 / d q) * G p q p q) +
      d p * d q * x p q ^ 2 * (1 / d r * (1 / d s) * G r s r s) := by
    have h := hG fun a b => d r * d s * x r s * δ a p * δ b q - d p * d q * x p q * δ a r * δ b s
    --> h : 0 ≤ qf G (fun a b => d r * d s * x r s * δ a p * δ b q - d p * d q * x p q * δ a r * δ b s) fun a b => d r * d s * x r s * δ a p * δ b q - d p * d q * x p q * δ a r * δ b s
    simp only [qf] at h; ein_nf at h
    --> h : 0 ≤ d r * d s * x r s * d r * d s * x r s * G p q p q * 1 + -1 * d p * d q * x p q * d r * d s * x r s * G r s p q * 1 + (d r * d s * x r s * -1 * d p * d q * x p q * G p q r s * 1 + -1 * d p * d q * x p q * -1 * d p * d q * x p q * G r s r s * 1)
    have := hd p; have := hd q; have := hd r; have := hd s
    --> this✝² : 0 < d p;  this✝¹ : 0 < d q;  this✝ : 0 < d r;  this : 0 < d s
    rw [hs r s p q] at h; field_simp; /-> h : 0 ≤ … + … * G p q r s * 1 + …  ⊢ 2 * x p q * x r s * G p q r s * d r * d s * d p * d q ≤ x r s ^ 2 * d r ^ 2 * d s ^ 2 * G p q p q + x p q ^ 2 * d p ^ 2 * d q ^ 2 * G r s r s -/ linarith
  have h := sum_le_sum fun p (_ : p ∈ univ) => sum_le_sum fun q (_ : q ∈ univ) => sum_le_sum fun r (_ : r ∈ univ) => sum_le_sum fun s (_ : s ∈ univ) => k p q r s
  --> h : ∑ i, ∑ i_1, ∑ i_2, ∑ i_3, 2 * (x i i_1 * x i_2 i_3 * G i i_1 i_2 i_3) ≤ ∑ i, ∑ i_1, ∑ i_2, ∑ i_3, (d i_2 * d i_3 * x i_2 i_3 ^ 2 * (1 / d i * (1 / d i_1) * G i i_1 i i_1) + d i * d i_1 * x i i_1 ^ 2 * (1 / d i_2 * (1 / d i_3) * G i_2 i_3 i_2 i_3))
  simp only [qf, dot, kron, diag]; ein_nf at h ⊢; linarith
end Ni
end
end

-- Module Lift
section
open MeasureTheory
set_option maxRecDepth 10000
set_option maxHeartbeats 800000
noncomputable section
namespace Ni
open Finset MeasureTheory QM
open scoped RealInnerProductSpace

abbrev HH := Lp ℝ 2 (volume : Measure Space)
abbrev FF := UniformSpace.Completion Fock
open Classical in
def toH (f : Space → ℝ) : HH := if h : MemLp f 2 then h.toLp f else 0
section
variable {f g : Space → ℝ}
theorem toH_ae (h : MemLp f 2) : toH f =ᵐ[volume] f := by rw [toH, dif_pos h]; exact h.coeFn_toLp
theorem toH_coe (f : HH) : toH f = f := Lp.ext (toH_ae (Lp.memLp f))
theorem inner_toH (hf : MemLp f 2) (hg : MemLp g 2) : ⟪toH f, toH g⟫ = ∫ x, f x * g x := by
  rw [L2.inner_def]; refine integral_congr_ae ?_
  --> ⊢ (fun a => ⟪↑↑(toH f) a, ↑↑(toH g) a⟫) =ᵐ[volume] fun x => f x * g x
  filter_upwards [toH_ae hf, toH_ae hg] with x h1 h2; /-> x : Space;  h1 : ↑↑(toH f) x = f x;  h2 : ↑↑(toH g) x = g x  ⊢ ⟪↑↑(toH f) x, ↑↑(toH g) x⟫ = f x * g x -/ simp [h1, h2, mul_comm]
theorem toH_add (hf : MemLp f 2) (hg : MemLp g 2) : toH (f + g) = toH f + toH g := by
  simp only [toH, dif_pos hf, dif_pos hg, dif_pos (hf.add hg)]; /-> ⊢ MemLp.toLp (f + g) ⋯ = MemLp.toLp f hf + MemLp.toLp g hg -/ rfl
theorem toH_smul (hf : MemLp f 2) (c : ℝ) : toH (c • f) = c • toH f := by
  simp only [toH, dif_pos hf, dif_pos (hf.const_smul c)]; /-> ⊢ MemLp.toLp (c • f) ⋯ = c • MemLp.toLp f hf -/ rfl
theorem memLp_lin {κ : Type} (s : Finset κ) {f : κ → Space → ℝ} (hf : ∀ k, MemLp (f k) 2) (c : κ → ℝ) :
    MemLp (fun z => ∑ k ∈ s, c k * f k z) 2 := memLp_finset_sum _ fun k _ => (hf k).const_mul _
theorem toH_lin {κ : Type} (s : Finset κ) {f : κ → Space → ℝ} (hf : ∀ k, MemLp (f k) 2) (c : κ → ℝ) :
    toH (fun z => ∑ k ∈ s, c k * f k z) = ∑ k ∈ s, c k • toH (f k) := by
  classical
  induction s using Finset.induction with
  --> ⊢ (toH fun z => ∑ k ∈ ∅, c k * f k z) = ∑ k ∈ ∅, c k • toH (f k)
  | empty => simp only [sum_empty]; unfold toH; rw [dif_pos MemLp.zero']; /-> ⊢ MemLp.toLp (fun z => 0) ⋯ = 0 -/ rfl
  | insert a s h ih =>
    --> a : κ;  h : a ∉ s;  ih : (toH fun z => ∑ k ∈ s, c k * f k z) = ∑ k ∈ s, c k • toH (f k)
    --> ⊢ (toH fun z => ∑ k ∈ insert a s, c k * f k z) = ∑ k ∈ insert a s, c k • toH (f k)
    simp only [sum_insert h]; rw [← ih, ← toH_smul (hf a), ← toH_add ((hf a).const_smul _) (memLp_lin s hf c)]; /-> ⊢ (toH fun z => c a * f a z + ∑ k ∈ s, c k * f k z) = toH (c a • f a + fun z => ∑ k ∈ s, c k * f k z) -/ rfl
theorem int_mul {α : Type} [MeasurableSpace α] {μ : Measure α} {f g : α → ℝ} (hf : MemLp f 2 μ) (hg : MemLp g 2 μ) :
    Integrable (fun x => f x * g x) μ := hf.integrable_mul hg
end

def Rap : Submodule ℝ (Space → ℝ) where
  carrier := {f | Rapid f}
  zero_mem' := Rapid.zero
  add_mem' := Rapid.add
  smul_mem' c _ h := Rapid.const_mul h c
theorem Rap.r (f : Rap) : Rapid f.1 := f.2
def rapH : Rap →ₗ[ℝ] HH where
  toFun f := toH f.1
  map_add' f g := toH_add (Rap.r f).memLp (Rap.r g).memLp
  map_smul' c f := toH_smul (Rap.r f).memLp c
theorem rap_dense : DenseRange rapH := by
  refine (Lp.dense_hasCompactSupport_contDiff (E := Space) (F := ℝ) (μ := volume) (p := 2) (by simp)).mono ?_
  --> ⊢ {f | ∃ g, ↑↑f =ᵐ[volume] g ∧ HasCompactSupport g ∧ ContDiff ℝ (↑⊤) g} ⊆ Set.range ⇑rapH
  rintro f ⟨g, h1, h2, h3⟩
  --> f : ↥(Lp ℝ 2 volume);  g : Space → ℝ;  h1 : ↑↑f =ᵐ[volume] g;  h2 : HasCompactSupport g
  --> h3 : ContDiff ℝ (↑⊤) g  ⊢ f ∈ Set.range ⇑rapH
  have : Test g := ⟨h3, h2⟩
  exact ⟨⟨g, this.rapid⟩, Lp.ext ((toH_ae this.memLp).trans h1.symm)⟩
theorem inner_rap (f g : Rap) : ⟪rapH f, rapH g⟫ = ∫ x, f.1 x * g.1 x := inner_toH (Rap.r f).memLp (Rap.r g).memLp
theorem destroy_le (s) (f : Rap) (Φ : Fock) : ‖Fock.destroy s f.1 Φ‖ ≤ ‖rapH f‖ * ‖Φ‖ := by
  have := real_inner_self_nonneg (x := Fock.create s f.1 Φ)
  --> this : 0 ≤ ⟪(Fock.create s ↑f) Φ, (Fock.create s ↑f) Φ⟫
  rw [Fock.inner_create, Fock.destroy_create _ _ _ f.2 f.2, if_pos rfl, ← inner_rap, inner_sub_right, real_inner_smul_right,
    real_inner_comm (Fock.create _ _ _), Fock.inner_create] at this
  --> this : 0 ≤ ⟪rapH f, rapH f⟫ * ⟪Φ, Φ⟫ - ⟪(Fock.destroy s ↑f) Φ, (Fock.destroy s ↑f) Φ⟫
  simp only [real_inner_self_eq_norm_sq] at this
  --> this : 0 ≤ ‖rapH f‖ ^ 2 * ‖Φ‖ ^ 2 - ‖(Fock.destroy s ↑f) Φ‖ ^ 2
  exact le_of_sq_le_sq (by linarith) (by positivity)
def des (s : ℕ) (f : Rap) : FF →L[ℝ] FF := ((Fock.destroy s f.1).mkContinuous _ (destroy_le s f)).completion
theorem des_coe (s f) (Φ : Fock) : des s f Φ = (Fock.destroy s f.1 Φ : Fock) := ContinuousLinearMap.completion_apply_coe ..
theorem FF.ext {A B : FF →L[ℝ] FF} (h : ∀ Φ : Fock, A Φ = B Φ) : A = B :=
  ContinuousLinearMap.ext fun u => UniformSpace.Completion.induction_on u (isClosed_eq A.continuous B.continuous) h
def desL (s : ℕ) : Rap →ₗ[ℝ] FF →L[ℝ] FF where
  toFun := des s
  map_add' f g := FF.ext fun Φ => by
    --> ⊢ (des s (f + g)) ↑Φ = (des s f + des s g) ↑Φ
    have := Fock.destroy_sum s Φ (I := univ) (F := fun i => (![f, g] i).1) (fun i _ => Rap.r _) fun _ => 1
    --> this : (Fock.destroy s fun y => ∑ a, 1 * ↑(![f, g] a) y) Φ = ∑ a, 1 • (Fock.destroy s ↑(![f, g] a)) Φ
    simp only [Fin.sum_univ_two, one_mul, one_smul] at this
    --> this : (Fock.destroy s fun y => ↑(![f, g] 0) y + ↑(![f, g] 1) y) Φ = (Fock.destroy s ↑(![f, g] 0)) Φ + (Fock.destroy s ↑(![f, g] 1)) Φ
    simp only [ContinuousLinearMap.add_apply, des_coe, ← UniformSpace.Completion.coe_add]; /-> ⊢ ↑((Fock.destroy s ↑(f + g)) Φ) = ↑((Fock.destroy s ↑f) Φ + (Fock.destroy s ↑g) Φ) -/ exact congrArg _ this
  map_smul' c f := FF.ext fun Φ => by
    --> ⊢ (des s (c • f)) ↑Φ = ((RingHom.id ℝ) c • des s f) ↑Φ
    have := Fock.destroy_sum s Φ (I := {0}) (F := fun _ : ℕ => f.1) (fun i _ => Rap.r _) fun _ => c
    --> this : (Fock.destroy s fun y => ∑ a ∈ {0}, c * ↑f y) Φ = ∑ a ∈ {0}, c • (Fock.destroy s ↑f) Φ
    simp only [sum_singleton] at this
    --> this : (Fock.destroy s fun y => c * ↑f y) Φ = c • (Fock.destroy s ↑f) Φ
    simp only [ContinuousLinearMap.smul_apply, des_coe, ← UniformSpace.Completion.coe_smul]; /-> ⊢ ↑((Fock.destroy s ↑(c • f)) Φ) = ↑((RingHom.id ℝ) c • (Fock.destroy s ↑f) Φ) -/ exact congrArg _ this
instance : IsBoundedSMul ℝ (FF →L[ℝ] FF) := .of_norm_smul_le fun c f => ContinuousLinearMap.opNorm_smul_le c f
def ann (σ : Bool) : HH →L[ℝ] FF →L[ℝ] FF := LinearMap.extendOfNorm (𝕜 := ℝ) (𝕜₂ := ℝ) (σ₁₂ := RingHom.id ℝ) (F := FF →L[ℝ] FF) (desL σ.toNat) rapH
theorem ann_coe (σ f) (Φ : Fock) : ann σ (rapH f) Φ = (Fock.destroy σ.toNat f.1 Φ : Fock) := by
  rw [ann, LinearMap.extendOfNorm_eq rap_dense ⟨1, fun f => ?_⟩]; /-> ⊢ ((desL σ.toNat) f) ↑Φ = ↑((Fock.destroy σ.toNat ↑f) Φ) -/ exact des_coe ..
  --> ⊢ ‖(desL σ.toNat) f‖ ≤ 1 * ‖rapH f‖
  rw [one_mul]; refine ContinuousLinearMap.opNorm_le_bound _ (norm_nonneg _) fun u => ?_
  --> u : FF  ⊢ ‖((desL σ.toNat) f) u‖ ≤ ‖rapH f‖ * ‖u‖
  refine UniformSpace.Completion.induction_on u (isClosed_le (by fun_prop) (by fun_prop)) fun Φ => ?_
  --> ⊢ ‖((desL σ.toNat) f) ↑Φ‖ ≤ ‖rapH f‖ * ‖↑Φ‖
  change ‖des _ f Φ‖ ≤ _
  --> ⊢ ‖(des σ.toNat f) ↑Φ‖ ≤ ‖rapH f‖ * ‖↑Φ‖
  simpa only [des_coe, UniformSpace.Completion.norm_coe] using destroy_le _ f Φ
theorem ext3 {A B : HH → HH → FF → FF} (hA : Continuous fun x : HH × HH × FF => A x.1 x.2.1 x.2.2)
    (hB : Continuous fun x : HH × HH × FF => B x.1 x.2.1 x.2.2) (h : ∀ f g (Φ : Fock), A (rapH f) (rapH g) Φ = B (rapH f) (rapH g) Φ) (p q u) :
    A p q u = B p q u :=
  congrFun ((rap_dense.prodMap (rap_dense.prodMap UniformSpace.Completion.denseRange_coe)).equalizer hA hB (funext fun x => h ..)) (p, q, u)
def cre (σ : Bool) : HH →L[ℝ] FF →L[ℝ] FF where
  toFun p := (ann σ p).adjoint
  map_add' _ _ := by simp
  map_smul' _ _ := by simp
  cont := ContinuousLinearMap.adjoint.continuous.comp (ann σ).continuous
theorem cre_adj (σ p u v) : ⟪cre σ p u, v⟫ = ⟪u, ann σ p v⟫ := ContinuousLinearMap.adjoint_inner_left ..
theorem cre_coe (σ f) (Φ : Fock) : cre σ (rapH f) Φ = (Fock.create σ.toNat f.1 Φ : Fock) := ext_inner_right ℝ fun u => by
  --> ⊢ ⟪((cre σ) (rapH f)) ↑Φ, u⟫ = ⟪↑((Fock.create σ.toNat ↑f) Φ), u⟫
  refine UniformSpace.Completion.induction_on u (isClosed_eq (by fun_prop) (by fun_prop)) fun Ψ => ?_
  --> Ψ : Fock  ⊢ ⟪((cre σ) (rapH f)) ↑Φ, ↑Ψ⟫ = ⟪↑((Fock.create σ.toNat ↑f) Φ), ↑Ψ⟫
  simp only [cre_adj, ann_coe, UniformSpace.Completion.inner_coe, Fock.inner_create]
def car : CAR HH FF where
  a := ann
  c σ := cre σ
  adj := cre_adj
  aa p q σ τ u := ext3 (A := fun p q u => ann σ p (ann τ q u)) (B := fun p q u => -ann τ q (ann σ p u)) (by fun_prop) (by fun_prop)
    (fun f g Φ => by simp only [ann_coe]; rw [Fock.destroy_destroy, UniformSpace.Completion.coe_neg]) p q u
  ac p q σ τ u := ext3 (A := fun p q u => ann σ p (cre τ q u)) (B := fun p q u => (δ σ τ * ⟪p, q⟫) • u - cre τ q (ann σ p u)) (by fun_prop) (by fun_prop)
    (fun f g Φ => by
      --> ⊢ ((ann σ) (rapH f)) (((cre τ) (rapH g)) ↑Φ) = (δ σ τ * ⟪rapH f, rapH g⟫) • ↑Φ - ((cre τ) (rapH g)) (((ann σ) (rapH f)) ↑Φ)
      simp only [ann_coe, cre_coe, Fock.destroy_create _ _ _ f.2 g.2, inner_rap, UniformSpace.Completion.coe_sub, UniformSpace.Completion.coe_smul]
      --> ⊢ (if σ.toNat = τ.toNat then ∫ (y : Space), ↑f y * ↑g y else 0) • ↑Φ - ↑((Fock.create τ.toNat ↑g) ((Fock.destroy σ.toNat ↑f) Φ)) = (δ σ τ * ∫ (y : Space), ↑f y * ↑g y) • ↑Φ - ↑((Fock.create τ.toNat ↑g) ((Fock.destroy σ.toNat ↑f) Φ))
      congr 2; cases σ <;> cases τ <;> simp [δ]) p q u
theorem deg_closed (n) : IsClosed {u | car.Deg n u} := by
  induction n with
  --> ⊢ IsClosed {u | car.Deg 0 u}
  | zero => simp only [CAR.Deg, Set.setOf_forall]; /-> ⊢ IsClosed (⋂ i, ⋂ i_1, {x | ((car.a i) i_1) x = 0}) -/ exact isClosed_iInter fun σ => isClosed_iInter fun p => isClosed_eq (by fun_prop) (by fun_prop)
  --> ih : IsClosed {u | car.Deg n u}  ⊢ IsClosed {u | car.Deg (n + 1) u}
  | succ n ih => simp only [CAR.Deg, Set.setOf_forall]; /-> ⊢ IsClosed (⋂ i, ⋂ i_1, {x | car.Deg n (((car.a i) i_1) x)}) -/ exact isClosed_iInter fun σ => isClosed_iInter fun p => ih.preimage (car.a σ p).continuous
theorem deg_coe (n) (Φ : Fock) (h : ∀ k > n, Φ.part k = 0) : car.Deg n (Φ : FF) := by
  have e (Φ : Fock) (s k) (f : Rap) (h : Φ.part (k + 1) = 0) : (Fock.destroy s f.1 Φ).part k = 0 := by
    rw [Fock.destroy, FockSpace.part_remove _ (FockSpace.tame_orbital _ f.2), h]; funext z; /-> z : Fin k → FockSpace.Label × Space  ⊢ FockSpace.lower (FockSpace.tag { spin := s, copy := 0 } ↑f) 0 z = 0 z -/ simp [FockSpace.lower]
  induction n generalizing Φ with
  | zero =>
    --> h : ∀ k > 0, FockSpace.Vec.part Φ k = 0  ⊢ car.Deg 0 ↑Φ
    refine fun σ p => rap_dense.induction_on p (isClosed_eq (by fun_prop) (by fun_prop)) fun f => (ann_coe ..).trans ?_
    --> σ : Bool;  p : ↥HH;  f : ↥Rap  ⊢ ↑((Fock.destroy σ.toNat ↑f) Φ) = 0
    rw [← UniformSpace.Completion.coe_zero]; congr 1; ext k z; rw [e _ _ _ _ (h _ k.succ_pos)]; /-> k : ℕ;  z : Fin k → FockSpace.Label × Space  ⊢ 0 z = FockSpace.Vec.part 0 k z -/ rfl
  | succ n ih =>
    --> ih : ∀ (Φ : Fock), (∀ k > n, FockSpace.Vec.part Φ k = 0) → car.Deg n ↑Φ
    --> h : ∀ k > n + 1, FockSpace.Vec.part Φ k = 0  ⊢ car.Deg (n + 1) ↑Φ
    refine fun σ p => rap_dense.induction_on p ((deg_closed n).preimage (f := fun p => car.a σ p Φ) (by fun_prop)) fun f => ?_
    --> σ : Bool;  p : ↥HH;  f : ↥Rap  ⊢ car.Deg n (((car.a σ) (rapH f)) ↑Φ)
    change car.Deg n (ann _ _ _); rw [ann_coe]; /-> ⊢ car.Deg n ↑((Fock.destroy σ.toNat ↑f) Φ) -/ exact ih _ fun k hk => e _ _ _ _ (h _ (by omega))
def st (ψ : Config 12 → ℝ) : FF := (Fock.embed 6 ψ : Fock)
theorem st_deg (ψ) : car.Deg 12 (st ψ) := deg_coe _ _ fun k hk => by
  --> ⊢ FockSpace.Vec.part (Fock.embed 6 ψ) k = 0
  funext z; simp only [Fock.embed, FockSpace.place, FockSpace.part_smul]; /-> z : Fin k → FockSpace.Label × Space  ⊢ (√(FockSpace.symmetries 12 6))⁻¹ * (if hψ : FockSpace.Tame ψ then FockSpace.Vec.mk (Pi.single 12 (FockSpace.alt (FockSpace.withSpin 6 ψ))) ⋯ ⋯ else 0).part k z = 0 z -/ split <;> simp [hk.ne']


theorem fub2 {G : Config 2 → ℝ} (h : Integrable G) :
    (∀ᵐ y, Integrable fun z => G ![z, y]) ∧ HasInt volume (fun y => ∫ z, G ![z, y]) (∫ x, G x) := by
  have m := (volume_preserving_finTwoArrow Space).symm
  --> m : MeasurePreserving (⇑MeasurableEquiv.finTwoArrow.symm) volume volume
  have i : Integrable (fun p : Space × Space => G ![p.1, p.2]) (volume.prod volume) := (m.integrable_comp_emb (MeasurableEquiv.measurableEmbedding _)).2 h
  exact ⟨i.prod_left_ae, i.integral_prod_right, (integral_prod_symm _ i).symm.trans (m.integral_comp' G)⟩
theorem int_pair {f g : Space → ℝ} (hf : Integrable f) (hg : Integrable g) :
    HasInt volume (fun x : Config 2 => f (x 0) * g (x 1)) ((∫ x, f x) * ∫ x, g x) := by
  have m := volume_preserving_finTwoArrow Space
  --> m : MeasurePreserving (⇑MeasurableEquiv.finTwoArrow) volume volume
  exact ⟨(m.integrable_comp_emb (MeasurableEquiv.measurableEmbedding _)).2 (hf.mul_prod hg), (m.integral_comp' fun p => f p.1 * g p.2).trans (integral_prod_mul f g)⟩
theorem memLp_pair {f g : Space → ℝ} (hf : MemLp f 2) (hg : MemLp g 2) : MemLp (fun x : Config 2 => f (x 0) * g (x 1)) 2 := by
  refine (memLp_two_iff_integrable_sq ((hf.1.comp_quasiMeasurePreserving (Measure.quasiMeasurePreserving_eval (fun _ : Fin 2 => volume) 0)).mul
    (hg.1.comp_quasiMeasurePreserving (Measure.quasiMeasurePreserving_eval (fun _ : Fin 2 => volume) 1)))).2 ?_
  --> ⊢ Integrable (fun x => ((f ∘ fun x => x 0) * g ∘ fun x => x 1) x ^ 2) volume
  simpa [mul_pow] using (int_pair hf.integrable_sq hg.integrable_sq).i

variable {ψ : Config 12 → ℝ}
def ov (f g : Space → ℝ) (u : Config 2 → ℝ) : ℝ := ∫ x, f (x 0) * g (x 1) * u x
theorem ov_toH {f g : Space → ℝ} (hf : MemLp f 2) (hg : MemLp g 2) (u) : ov (toH f) (toH g) u = ov f g u := by
  refine integral_congr_ae ?_
  --> ⊢ (fun x => ↑↑(toH f) (x 0) * ↑↑(toH g) (x 1) * u x) =ᵐ[volume] fun x => f (x 0) * g (x 1) * u x
  filter_upwards [(Measure.quasiMeasurePreserving_eval (fun _ : Fin 2 => volume) 0).ae (toH_ae hf),
    (Measure.quasiMeasurePreserving_eval (fun _ : Fin 2 => volume) 1).ae (toH_ae hg)] with x h1 h2
  --> x : Config 2;  h1 : ↑↑(toH f) (Function.eval 0 x) = f (Function.eval 0 x)
  --> h2 : ↑↑(toH g) (Function.eval 1 x) = g (Function.eval 1 x)
  --> ⊢ ↑↑(toH f) (x 0) * ↑↑(toH g) (x 1) * u x = f (x 0) * g (x 1) * u x
  simp only [Function.eval] at h1 h2; /-> h1 : ↑↑(toH f) (x 0) = f (x 0);  h2 : ↑↑(toH g) (x 1) = g (x 1) -/ rw [h1, h2]
theorem int_cs {α : Type} [MeasurableSpace α] {μ : Measure α} {f g : α → ℝ} (hf : MemLp f 2 μ) (hg : MemLp g 2 μ) :
    |∫ x, f x * g x ∂μ| ≤ √(∫ x, f x ^ 2 ∂μ) * √(∫ x, g x ^ 2 ∂μ) := by
  have := discrim_le_zero (a := ∫ x, f x ^ 2 ∂μ) (b := 2 * ∫ x, f x * g x ∂μ) (c := ∫ x, g x ^ 2 ∂μ) fun t => by
    --> t : ℝ
    --> ⊢ 0 ≤ (∫ (x : α), f x ^ 2 ∂μ) * (t * t) + (2 * ∫ (x : α), f x * g x ∂μ) * t + ∫ (x : α), g x ^ 2 ∂μ
    have := ((HasInt.of (int_mul hf hg)).mul (-2 * t)).le (((HasInt.of hf.integrable_sq).mul (t * t)).add (.of hg.integrable_sq))
      fun x => by linarith [sq_nonneg (t * f x + g x)]
    --> this : -2 * t * ∫ (x : α), f x * g x ∂μ ≤ t * t * ∫ (x : α), f x ^ 2 ∂μ + ∫ (x : α), g x ^ 2 ∂μ
    linarith
  --> this : discrim (∫ (x : α), f x ^ 2 ∂μ) (2 * ∫ (x : α), f x * g x ∂μ) (∫ (x : α), g x ^ 2 ∂μ) ≤ 0
  rw [← Real.sqrt_mul (integral_nonneg fun _ => sq_nonneg _)]; /-> ⊢ |∫ (x : α), f x * g x ∂μ| ≤ √((∫ (x : α), f x ^ 2 ∂μ) * ∫ (x : α), g x ^ 2 ∂μ) -/ exact Real.abs_le_sqrt (by rw [discrim] at this; /-> this : (2 * ∫ (x : α), f x * g x ∂μ) ^ 2 - (4 * ∫ (x : α), f x ^ 2 ∂μ) * ∫ (x : α), g x ^ 2 ∂μ ≤ 0  ⊢ (∫ (x : α), f x * g x ∂μ) ^ 2 ≤ (∫ (x : α), f x ^ 2 ∂μ) * ∫ (x : α), g x ^ 2 ∂μ -/ linarith)
theorem normH (f : HH) : √(∫ x, f x ^ 2) = ‖f‖ := by
  simp only [pow_two]; /-> ⊢ √(∫ (x : Space), ↑↑f x * ↑↑f x) = ‖f‖ -/ rw [← inner_toH (Lp.memLp f) (Lp.memLp f), toH_coe, norm_eq_sqrt_real_inner]
theorem ov_le (f g : HH) {u} (hu : MemLp u 2) : |ov f g u| ≤ ‖f‖ * ‖g‖ * √(∫ x, u x ^ 2) := by
  refine (int_cs (memLp_pair (Lp.memLp f) (Lp.memLp g)) hu).trans_eq ?_
  --> ⊢ √(∫ (x : Config 2), (↑↑f (x 0) * ↑↑g (x 1)) ^ 2) * √(∫ (x : Config 2), u x ^ 2) = …
  simp only [mul_pow]
  --> ⊢ √(∫ (x : Config 2), ↑↑f (x 0) ^ 2 * ↑↑g (x 1) ^ 2) * √(∫ (x : Config 2), u x ^ 2) = …
  rw [(int_pair (Lp.memLp f).integrable_sq (Lp.memLp g).integrable_sq).e, Real.sqrt_mul (integral_nonneg fun _ => sq_nonneg _), normH, normH]
theorem ov_cont {u} (hu : MemLp u 2) : Continuous fun p : HH × HH => ov p.1 p.2 u := by
  have m (f : HH) := Lp.memLp f
  --> m : ∀ (f : ↥HH), MemLp (↑↑f) 2 volume
  have i (f g : HH) := HasInt.of (int_mul (memLp_pair (m f) (m g)) hu)
  --> i : ∀ (f g : ↥HH), HasInt volume (fun x => ↑↑f (x 0) * ↑↑g (x 1) * u x) (∫ (x : Config 2), ↑↑f (x 0) * ↑↑g (x 1) * u x)
  have ea (f g : HH) : f + g = toH (⇑f + ⇑g) := by rw [toH_add (m f) (m g), toH_coe, toH_coe]
  have es (c : ℝ) (f : HH) : c • f = toH (c • ⇑f) := by rw [toH_smul (m f), toH_coe]
  have l {f} (hf : MemLp f 2) (g : HH) : ov (toH f) g u = ov f g u := by rw [← ov_toH hf (m g), toH_coe]
  have r {f} (hf : MemLp f 2) (g : HH) : ov g (toH f) u = ov g f u := by rw [← ov_toH (m g) hf, toH_coe]
  refine IsBoundedBilinearMap.continuous (𝕜 := ℝ) ⟨fun f f' g => ?_, fun c f g => ?_, fun f g g' => ?_, fun c f g => ?_, √(∫ x, u x ^ 2) + 1, by positivity, fun f g => ?_⟩
  --> f f' g : ↥HH
  --> ⊢ ov (↑↑(f + f', g).1) (↑↑(f + f', g).2) u = ov (↑↑(f, g).1) (↑↑(f, g).2) u + ov (↑↑(f', g).1) (↑↑(f', g).2) u
  · dsimp only; rw [ea, l ((m f).add (m f'))]; /-> ⊢ ov (↑↑f + ↑↑f') (↑↑g) u = ov (↑↑f) (↑↑g) u + ov (↑↑f') (↑↑g) u -/ exact (((i f g).add (i f' g)).congr (fun x => by simp only [Pi.add_apply]; ring) rfl).e
  --> c : ℝ;  f g : ↥HH  ⊢ ov (↑↑(c • f, g).1) (↑↑(c • f, g).2) u = c • ov (↑↑(f, g).1) (↑↑(f, g).2) u
  · dsimp only; rw [es, l ((m f).const_smul c)]; /-> ⊢ ov (c • ↑↑f) (↑↑g) u = c • ov (↑↑f) (↑↑g) u -/ exact (((i f g).mul c).congr (fun x => by simp only [Pi.smul_apply, smul_eq_mul]; ring) rfl).e
  --> f g g' : ↥HH
  --> ⊢ ov (↑↑(f, g + g').1) (↑↑(f, g + g').2) u = ov (↑↑(f, g).1) (↑↑(f, g).2) u + ov (↑↑(f, g').1) (↑↑(f, g').2) u
  · dsimp only; rw [ea, r ((m g).add (m g'))]; /-> ⊢ ov (↑↑f) (↑↑g + ↑↑g') u = ov (↑↑f) (↑↑g) u + ov (↑↑f) (↑↑g') u -/ exact (((i f g).add (i f g')).congr (fun x => by simp only [Pi.add_apply]; ring) rfl).e
  --> c : ℝ;  f g : ↥HH  ⊢ ov (↑↑(f, c • g).1) (↑↑(f, c • g).2) u = c • ov (↑↑(f, g).1) (↑↑(f, g).2) u
  · dsimp only; rw [es, r ((m g).const_smul c)]; /-> ⊢ ov (↑↑f) (c • ↑↑g) u = c • ov (↑↑f) (↑↑g) u -/ exact (((i f g).mul c).congr (fun x => by simp only [Pi.smul_apply, smul_eq_mul]; ring) rfl).e
  --> f g : ↥HH  ⊢ ‖ov (↑↑(f, g).1) (↑↑(f, g).2) u‖ ≤ (√(∫ (x : Config 2), u x ^ 2) + 1) * ‖f‖ * ‖g‖
  · exact (ov_le f g hu).trans (by linarith [mul_nonneg (norm_nonneg f) (norm_nonneg g)])
theorem cont_int {α T : Type} [MeasurableSpace α] {μ : Measure α} [MetricSpace T] {o : T → α → ℝ} {n : T → ℝ} {b : α → ℝ}
    (hb : Integrable b μ) (h0 : ∀ x, 0 ≤ b x) (hn : Continuous n) (ho : ∀ x, Continuous (o · x)) (hi : ∀ s t, Integrable (fun x => o s x * o t x) μ)
    (hl : ∀ t x, |o t x| ≤ n t * √(b x)) : Continuous fun p : T × T => ∫ x, o p.1 x * o p.2 x ∂μ := by
  refine continuous_iff_continuousAt.2 fun p => continuousAt_of_dominated (.of_forall fun p => (hi _ _).1) ?_ (hb.const_mul (n p.1 * n p.2 + 1))
    (.of_forall fun x => ((ho x).fst'.mul (ho x).snd').continuousAt)
  --> p : T × T  ⊢ ∀ᶠ (x : T × T) in nhds p, ∀ᵐ (a : α) ∂μ, ‖o x.1 a * o x.2 a‖ ≤ (n p.1 * n p.2 + 1) * b a
  filter_upwards [((hn.fst'.mul hn.snd').tendsto p).eventually_le_const (lt_add_one _)] with q hq
  --> q : T × T;  hq : ((fun x => n x.1) * fun x => n x.2) q ≤ ((fun x => n x.1) * fun x => n x.2) p + 1
  --> ⊢ ∀ᵐ (a : α) ∂μ, ‖o q.1 a * o q.2 a‖ ≤ (n p.1 * n p.2 + 1) * b a
  refine .of_forall fun x => ?_
  --> x : α  ⊢ ‖o q.1 x * o q.2 x‖ ≤ (n p.1 * n p.2 + 1) * b x
  rw [norm_mul]; refine (mul_le_mul (hl _ _) (hl _ _) (abs_nonneg _) ((abs_nonneg _).trans (hl _ _))).trans ?_
  --> ⊢ n q.1 * √(b x) * (n q.2 * √(b x)) ≤ (n p.1 * n p.2 + 1) * b x
  rw [mul_mul_mul_comm, Real.mul_self_sqrt (h0 x)]; /-> ⊢ n q.1 * n q.2 * b x ≤ (n p.1 * n p.2 + 1) * b x -/ exact mul_le_mul_of_nonneg_right hq (h0 x)

def Lone (ψ : Config 12 → ℝ) (q : (Space → ℝ) → ℝ) (Q : ℝ) : Prop := ∃ R : Fin 12 → ℝ, (∀ i, (Slice.one i).Lifts ψ q (R i)) ∧ Q = ∑ i, R i
theorem B1_eq (hψ : Test ψ) (hP : Pauli 6 ψ) (f g : HH) : ∑ σ, ⟪car.a σ f (st ψ), car.a σ g (st ψ)⟫ = ∑ i, rdm₁ ψ i f g := by
  have w (f : HH) : Weight f := (Weight₂.of_memLp (Lp.memLp f)).weight
  have L (i) (f g : HH) := (Slice.one i).lifts_overlaps hψ.rapid (w f) (w g)
  --> L : ∀ (i : Fin 12) (f g : ↥HH), (Slice.one i).Lifts ψ (fun u => (∫ (y : Space), ↑↑f y * u y) * ∫ (y : Space), ↑↑g y * u y) ((Slice.one i).rdm ψ ↑↑f ↑↑g)
  have m (i x) := ((Slice.one i).test hψ x).memLp
  --> m : ∀ (i : Fin 12) (x : Config 12), MemLp (fun y => ψ ((Slice.one i).put x y)) 2 volume
  have e (i x) (f : HH) := inner_toH (Lp.memLp f) (m i x)
  --> e : ∀ (i : Fin 12) (x : Config 12) (f : ↥HH), ⟪toH ↑↑f, toH fun y => ψ ((Slice.one i).put x y)⟫ = ∫ (x_1 : Space), ↑↑f x_1 * ψ ((Slice.one i).put x x_1)
  simp only [toH_coe] at e
  --> e : ∀ (i : Fin 12) (x : Config 12) (f : ↥HH), ⟪f, …⟫ = …
  have c (i) : Continuous fun p : HH × HH => rdm₁ ψ i p.1 p.2 :=
    (cont_int (o := fun (f : HH) x => ∫ y, f y * ψ ((Slice.one i).put x y)) ((Slice.one i).lifts_sq hψ.rapid).1 (fun _ => integral_nonneg fun _ => sq_nonneg _) continuous_norm
      (fun x => by simp only [← e]; fun_prop) (fun f g => (L i f g).1) fun f x => by rw [← normH]; exact int_cs (Lp.memLp f) (m i x)).congr fun p => (L i p.1 p.2).2.trans (by simp)
  refine congrFun ((rap_dense.prodMap rap_dense).equalizer (g := fun p => ∑ σ, ⟪ann σ p.1 (st ψ), ann σ p.2 (st ψ)⟫) (by fun_prop)
    (continuous_finset_sum univ fun i _ => c i) (funext fun ⟨f, g⟩ => ?_)) (f, g)
  --> x✝ : ↥Rap × ↥Rap;  f g : ↥Rap
  --> ⊢ ((fun p => ∑ σ, ⟪((ann σ) p.1) (st ψ), ((ann σ) p.2) (st ψ)⟫) ∘ Prod.map ⇑rapH ⇑rapH) (f, g) = ((fun a => ∑ i, rdm₁ ψ i ↑↑a.1 ↑↑a.2) ∘ Prod.map ⇑rapH ⇑rapH) (f, g)
  have this (i) : rdm₁ ψ i (rapH f) (rapH g) = rdm₁ ψ i f.1 g.1 := by
    rw [← Slice.one_rdm, ← Slice.one_rdm]
    --> ⊢ (Slice.one i).rdm ψ ↑↑(rapH f) ↑↑(rapH g) = (Slice.one i).rdm ψ ↑f ↑g
    refine (L i (rapH f) (rapH g)).eq ((Slice.one i).lifts_overlaps hψ.rapid (Rap.r f).weight (Rap.r g).weight) fun x => ?_
    --> x : Config 12
    --> ⊢ (∫ (y : Space), ↑↑(rapH f) y * (fun y => ψ ((Slice.one i).put x y)) y) * ∫ (y : Space), ↑↑(rapH g) y * (fun y => ψ ((Slice.one i).put x y)) y = (∫ (y : Space), ↑f y * (fun y => ψ ((Slice.one i).put x y)) y) * ∫ (y : Space), ↑g y * (fun y => ψ ((Slice.one i).put x y)) y
    simp only [← e]; /-> ⊢ ⟪rapH f, toH fun y => ψ ((Slice.one i).put x y)⟫ * ⟪rapH g, toH fun y => ψ ((Slice.one i).put x y)⟫ = (∫ (y : Space), ↑f y * ψ ((Slice.one i).put x y)) * ∫ (y : Space), ↑g y * ψ ((Slice.one i).put x y) -/ exact congrArg₂ _ (inner_toH (Rap.r f).memLp (m i x)) (inner_toH (Rap.r g).memLp (m i x))
  simp only [Function.comp, Prod.map, this, st, ann_coe, UniformSpace.Completion.inner_coe, Fock.inner_destroy₁ _ hP hψ.rapid f.2 g.2]
  --> ⊢ ∑ x, spinRdm₁ 6 ψ x.toNat ↑f ↑g = ∑ x, rdm₁ ψ x ↑f ↑g
  rw [sum_by_spin 6]; /-> ⊢ ∑ x, spinRdm₁ 6 ψ x.toNat ↑f ↑g = ∑ s ∈ range 2, ∑ i with spin 6 i = s, rdm₁ ψ i ↑f ↑g -/ simp [sum_range_succ, spinRdm₁, add_comm]

abbrev Pr := {p : Fin 12 × Fin 12 // p.1 ≠ p.2}
def Pr.s (p : Pr) : Slice (Config 2) (Config 12) := Slice.several ![p.1.1, p.1.2] (Slice.injective_pair p.2)
theorem sum_Pr (F : Fin 12 → Fin 12 → ℝ) : ∑ p : Pr, F p.1.1 p.1.2 = ∑ i, ∑ j ∈ Iio i, (F i j + F j i) := by
  rw [← sum_subtype (univ.filter fun p : Fin 12 × Fin 12 => p.1 ≠ p.2) (by simp) fun p => F p.1 p.2, sum_filter, Fintype.sum_prod_type]
  --> ⊢ (∑ x, ∑ y, if (x, y).1 ≠ (x, y).2 then F (x, y).1 (x, y).2 else 0) = ∑ i, ∑ j < i, (F i j + F j i)
  simp only [← filter_gt_eq_Iio, sum_add_distrib, sum_filter]
  --> ⊢ (∑ x, ∑ x_1, if x ≠ x_1 then F x x_1 else 0) = (∑ x, ∑ a, if a < x then F x a else 0) + ∑ x, ∑ a, if a < x then F a x else 0
  rw [sum_comm (f := fun i j => if j < i then F j i else 0)]; simp only [← sum_add_distrib]
  --> ⊢ … = ∑ x, ∑ x_1, ((if x_1 < x then F x x_1 else 0) + if x < x_1 then F x x_1 else 0)
  refine sum_ext _ _ _ fun i => sum_ext _ _ _ fun j => ?_
  --> i j : Fin 12
  --> ⊢ (if i ≠ j then F i j else 0) = (if j < i then F i j else 0) + if i < j then F i j else 0
  split_ifs <;> first | omega | simp
theorem lifts_ov (hψ : Test ψ) (p : Pr) (f f' g g' : HH) : p.s.Lifts ψ (fun u => ov f f' u * ov g g' u)
    (p.s.rdm ψ (fun x => f (x 0) * f' (x 1)) fun x => g (x 0) * g' (x 1)) :=
  have w (f g : HH) := (Weight₂.of_memLp (memLp_pair (Lp.memLp f) (Lp.memLp g))).weight
  p.s.lifts_overlaps hψ.rapid (w f f') (w g g')
theorem B2_eq (hψ : Test ψ) (hP : Pauli 6 ψ) (f f' g g' : HH) : car.B2 (st ψ) f f' g g' =
    ∑ p : Pr, p.s.rdm ψ (fun x => f (x 0) * f' (x 1)) fun x => g (x 0) * g' (x 1) := by
  have m (i : Pr) (x) := (i.s.test hψ x).memLp
  --> m : ∀ (i : Pr) (x : Config 12), MemLp (fun y => ψ (i.s.put x y)) 2 volume
  have c (i : Pr) := (cont_int (o := fun (f : HH × HH) x => ov f.1 f.2 fun y => ψ (i.s.put x y)) (n := fun f => ‖f.1‖ * ‖f.2‖)
    (i.s.lifts_sq hψ.rapid).1 (fun _ => integral_nonneg fun _ => sq_nonneg _) (by fun_prop)
      (fun x => ov_cont (m i x)) (fun f g => (lifts_ov hψ i ..).1) fun f x => ov_le _ _ (m i x)).congr fun p => (lifts_ov hψ i p.1.1 p.1.2 p.2.1 p.2.2).2
  --> c : ∀ (i : Pr), Continuous fun p => i.s.rdm ψ (fun x => ↑↑p.1.1 (x 0) * ↑↑p.1.2 (x 1)) fun x => ↑↑p.2.1 (x 0) * ↑↑p.2.2 (x 1)
  have d := rap_dense.prodMap rap_dense
  --> d : DenseRange (Prod.map ⇑rapH ⇑rapH)
  refine congrFun ((d.prodMap d).equalizer (g := fun p => car.B2 (st ψ) p.1.1 p.1.2 p.2.1 p.2.2) (by unfold CAR.B2; /-> ⊢ Continuous fun p => ∑ σ, ∑ τ, ⟪((car.a τ) p.1.2) (((car.a σ) p.1.1) (st ψ)), ((car.a τ) p.2.2) (((car.a σ) p.2.1) (st ψ))⟫ -/ fun_prop)
    (continuous_finset_sum univ fun i _ => c i) (funext fun ⟨⟨f, f'⟩, g, g'⟩ => ?_)) ((f, f'), g, g')
  --> x✝ : (↥Rap × ↥Rap) × ↥Rap × ↥Rap;  f f' g g' : ↥Rap
  --> ⊢ ((fun p => car.B2 (st ψ) p.1.1 p.1.2 p.2.1 p.2.2) ∘ Prod.map (Prod.map ⇑rapH ⇑rapH) (Prod.map ⇑rapH ⇑rapH)) ((f, f'), g, g') = ((fun a => ∑ i, i.s.rdm ψ (fun x => ↑↑a.1.1 (x 0) * ↑↑a.1.2 (x 1)) fun x => ↑↑a.2.1 (x 0) * ↑↑a.2.2 (x 1)) ∘ Prod.map (Prod.map ⇑rapH ⇑rapH) (Prod.map ⇑rapH ⇑rapH)) ((f, f'), g, g')
  have this (i : Pr) := (lifts_ov hψ i (rapH f) (rapH f') (rapH g) (rapH g')).eq
    (i.s.lifts_overlaps hψ.rapid ((Rap.r f).pair f'.2).weight ((Rap.r g).pair g'.2).weight) fun x =>
      congrArg₂ _ (ov_toH (Rap.r f).memLp (Rap.r f').memLp _) (ov_toH (Rap.r g).memLp (Rap.r g').memLp _)
  --> this : ∀ (i : Pr), (i.s.rdm ψ (fun x => ↑↑(rapH f) (x 0) * ↑↑(rapH f') (x 1)) fun x => ↑↑(rapH g) (x 0) * ↑↑(rapH g') (x 1)) = i.s.rdm ψ (fun x => ↑f (x 0) * ↑f' (x 1)) fun x => ↑g (x 0) * ↑g' (x 1)
  simp only [Function.comp, Prod.map, this, CAR.B2, car, st, ann_coe, UniformSpace.Completion.inner_coe, Fock.inner_destroy₂ _ _ hP hψ.rapid f.2 f'.2 g.2 g'.2]
  --> ⊢ ∑ x, ∑ x_1, spinRdm₂ 6 ψ x.toNat x_1.toNat ↑f ↑f' ↑g ↑g' = ∑ x, x.s.rdm ψ (fun x => ↑f (x 0) * ↑f' (x 1)) fun x => ↑g (x 0) * ↑g' (x 1)
  simp only [Pr.s, Slice.pair_rdm]
  --> ⊢ … = ∑ x, rdm₂ ψ (↑x).1 (↑x).2 (fun x => ↑f (x 0) * ↑f' (x 1)) fun x => ↑g (x 0) * ↑g' (x 1)
  rw [sum_Pr fun i j => rdm₂ ψ i j _ _, sum_pairs_by_spin 6]
  --> ⊢ … = ∑ s ∈ range 2, ∑ t ∈ range 2, ∑ i with spin 6 i = s, ∑ j with spin 6 j = t ∧ j ≠ i, rdm₂ ψ i j (fun x => ↑f (x 0) * ↑f' (x 1)) fun x => ↑g (x 0) * ↑g' (x 1)
  simp only [sum_range_succ, sum_range_zero, spinRdm₂, Fintype.sum_bool, Bool.toNat_true, Bool.toNat_false]; ring

def h1 (u : Space → ℝ) : ℝ := (∫ y, gradSq u y) / 2 - 28 * (∫ y, ‖y‖⁻¹ * u y ^ 2) + 20 * ∫ y, u y ^ 2
def Vee (ψ : Config 12 → ℝ) : ℝ := ∑ p : Pr, ∫ x, ‖x p.1.1 - x p.1.2‖⁻¹ * ψ x ^ 2
theorem one_body (hψ : Test ψ) (hP : Pauli 6 ψ) (hn : ∫ x, ψ x ^ 2 = 1) {X : Type} (A B : Finset X) (e : X → HH) (F : X → X → ℝ) (Λ : ℝ)
    (h : ∀ u, Test u → ∑ x ∈ A, ∑ y ∈ A, F x y * (⟪e x, toH u⟫ * ⟪e y, toH u⟫) + ∑ x ∈ B, Λ * (⟪e x, toH u⟫ * ⟪e x, toH u⟫) ≤ h1 u) :
    ∑ x ∈ A, ∑ y ∈ A, F x y * ∑ σ, ⟪car.a σ (e x) (st ψ), car.a σ (e y) (st ψ)⟫ + ∑ x ∈ B, Λ * ∑ σ, ⟪car.a σ (e x) (st ψ), car.a σ (e x) (st ψ)⟫ ≤
      (molecule 12 6 nuclei).energy ψ + 240 - Vee ψ / 2 := by
  have w (f : HH) : Weight f := (Weight₂.of_memLp (Lp.memLp f)).weight
  have r := hψ.rapid
  --> r : Rapid ψ
  have L (i x y) := (Slice.one i).lifts_overlaps r (w (e x)) (w (e y))
  --> L : ∀ (i : Fin 12) (x y : X), (Slice.one i).Lifts ψ (fun u => (∫ (y : Space), ↑↑(e x) y * u y) * ∫ (y_1 : Space), ↑↑(e y) y_1 * u y_1) ((Slice.one i).rdm ψ ↑↑(e x) ↑↑(e y))
  have k := sum_le_sum fun i (_ : i ∈ univ) => ((Slice.Lifts.sum A fun x _ => Slice.Lifts.sum A fun y _ => (L i x y).const_mul (F x y)).add
    (Slice.Lifts.sum B fun x _ => (L i x x).const_mul Λ)).le ((((lifts_gradSq hψ i (Weight.const 1)).div_const 2).sub
    (((Slice.one i).lifts_mean r (v := fun y => ‖y‖⁻¹) (by fun_prop)).const_mul 28)).add (((Slice.one i).lifts_sq r).const_mul 20)) fun x => by
      --> i : Fin 12;  x✝ : i ∈ univ;  x : Config 12  ⊢ (long)
      have t := (Slice.one i).test hψ x
      --> t : Test fun y => ψ ((Slice.one i).put x y)  ⊢ (long)
      have e (f : HH) := inner_toH (Lp.memLp f) t.memLp
      --> h : ∀ (u : Space → ℝ), Test u → ∑ x ∈ A, ∑ y ∈ A, F x y * (⟪e✝ x, toH u⟫ * ⟪e✝ y, toH u⟫) + ∑ x ∈ B, Λ * (⟪e✝ x, toH u⟫ * ⟪e✝ x, toH u⟫) ≤ h1 u
      --> L : ∀ (i : Fin 12) (x y : X), (Slice.one i).Lifts ψ (fun u => (∫ (y : Space), ↑↑(e✝ x) y * u y) * ∫ (y_1 : Space), ↑↑(e✝ y) y_1 * u y_1) ((Slice.one i).rdm ψ ↑↑(e✝ x) ↑↑(e✝ y))
      --> e : ∀ (f : ↥HH), ⟪toH ↑↑f, toH fun y => ψ ((Slice.one i).put x y)⟫ = ∫ (x_1 : Space), ↑↑f x_1 * ψ ((Slice.one i).put x x_1)
      --> ⊢ (long)
      simp only [toH_coe] at e
      --> e : ∀ (f : ↥HH), ⟪f, …⟫ = …  ⊢ (long)
      simpa only [e, h1, one_mul] using h _ t
  --> k : ∑ i, (∑ a ∈ A, ∑ a_1 ∈ A, F a a_1 * (Slice.one i).rdm ψ ↑↑(e a) ↑↑(e a_1) + ∑ a ∈ B, Λ * (Slice.one i).rdm ψ ↑↑(e a) ↑↑(e a)) ≤ ∑ i, (((∫ (x : Config 12), 1 * gradSqOf i ψ x) / 2 - 28 * ∫ (x : Config 12), ‖(Slice.one i).get x‖⁻¹ * ψ x ^ 2) + 20 * ∫ (x : Config 12), ψ x ^ 2)
  have i1 (i) : Integrable fun x => ‖x i‖⁻¹ * ψ x ^ 2 := by fun_prop
  have i2 (p : Pr) : Integrable fun x => ‖x p.1.1 - x p.1.2‖⁻¹ * ψ x ^ 2 := by
    obtain ⟨⟨i, j⟩, h⟩ := p; dsimp only at h ⊢; /-> i j : Fin 12;  h : i ≠ j  ⊢ Integrable (fun x => ‖x i - x j‖⁻¹ * ψ x ^ 2) volume -/ fun_prop (disch := assumption)
  have hV : ∫ x, (molecule 12 6 nuclei).potential x * ψ x ^ 2 = Vee ψ / 2 - 28 * ∑ i, ∫ x, ‖x i‖⁻¹ * ψ x ^ 2 := by
    refine ((((HasInt.sum univ fun p => .of (i2 p)).mul 2⁻¹).sub ((HasInt.sum univ fun i => .of (i1 i)).mul 28)).congr (fun x => ?_) (by rw [Vee]; ring)).e
    --> x : Config 12  ⊢ 2⁻¹ * ∑ k, ‖x (↑k).1 - x (↑k).2‖⁻¹ * ψ x ^ 2 - 28 * ∑ k, ‖x k‖⁻¹ * ψ x ^ 2 = …
    rw [sum_Pr fun i j => ‖x i - x j‖⁻¹ * ψ x ^ 2]
    --> ⊢ 2⁻¹ * ∑ i, ∑ j < i, (‖x i - x j‖⁻¹ * ψ x ^ 2 + ‖x j - x i‖⁻¹ * ψ x ^ 2) - 28 * ∑ k, ‖x k‖⁻¹ * ψ x ^ 2 = …
    have z : (!₂[0, 0, 0] : Space) = 0 := by ext i; /-> i : Fin 3  ⊢ !₂[0, 0, 0].ofLp i = WithLp.ofLp 0 i -/ fin_cases i <;> rfl
    simp only [molecule, coulomb, nuclei, nuclearRepulsion, z, List.map, List.sum_cons, List.sum_nil, add_zero, sub_zero, sum_mul, mul_sum, ← sum_sub_distrib, sub_mul]
    --> ⊢ ∑ x_1, (∑ i < x_1, 2⁻¹ * (‖x x_1 - x i‖⁻¹ * ψ x ^ 2 + ‖x i - x x_1‖⁻¹ * ψ x ^ 2) - 28 * (‖x x_1‖⁻¹ * ψ x ^ 2)) = ∑ x_1, (∑ i < x_1, 1 / ‖x x_1 - x i‖ * ψ x ^ 2 - 28 / ‖x x_1‖ * ψ x ^ 2)
    refine sum_ext _ _ _ fun i => congrArg₂ _ (sum_ext _ _ _ fun j => by rw [norm_sub_rev]; ring) (by ring)
  rw [energy_eq (Weight.molecule ..) hψ.trial, hV]
  --> ⊢ … ≤ ∑ i, (∫ (x : Config 12), gradSqOf i ψ x) / (2 * (molecule 12 6 nuclei).mass i) + (Vee ψ / 2 - 28 * ∑ i, ∫ (x : Config 12), ‖x i‖⁻¹ * ψ x ^ 2) + 240 - Vee ψ / 2
  refine le_of_eq_of_le ?_ (k.trans_eq ?_)
  --> ⊢ … = ∑ i, (∑ a ∈ A, ∑ a_1 ∈ A, F a a_1 * (Slice.one i).rdm ψ ↑↑(e a) ↑↑(e a_1) + ∑ a ∈ B, Λ * (Slice.one i).rdm ψ ↑↑(e a) ↑↑(e a))
  · simp only [B1_eq hψ hP, rdm₁, Slice.rdm, Slice.one_get, Slice.one_put, mul_sum, sum_add_distrib]; simp only [sum_comm (t := (univ : Finset (Fin 12)))]
  --> ⊢ ∑ i, (((∫ (x : Config 12), 1 * gradSqOf i ψ x) / 2 - 28 * ∫ (x : Config 12), ‖(Slice.one i).get x‖⁻¹ * ψ x ^ 2) + 20 * ∫ (x : Config 12), ψ x ^ 2) = …
  · simp only [molecule, one_mul, mul_one, hn, Slice.one_get, sum_add_distrib, sum_sub_distrib, ← mul_sum]; norm_num; /-> ⊢ (∑ x, (∫ (x_1 : Config 12), gradSqOf x ψ x_1) / 2 - …) + 240 = ∑ x, (∫ (x_1 : Config 12), gradSqOf x ψ x_1) / 2 + (Vee ψ / 2 - 28 * ∑ i, ∫ (x : Config 12), ‖x i‖⁻¹ * ψ x ^ 2) + 240 - Vee ψ / 2 -/ ring

def Good {X : Type} (a : X → ℝ) (q b : ℝ) : Prop := (∀ M, ∑ x ∈ M, |a x| ≤ b) ∧ ∑' x, a x ≤ q
theorem Good.summable {X : Type} {a : X → ℝ} {q b} (h : Good a q b) : Summable a := (summable_of_sum_le (fun _ => abs_nonneg _) h.1).of_abs
theorem Good.int {X α : Type} [Countable X] [MeasurableSpace α] {μ : Measure α} {a : X → α → ℝ} {q b : α → ℝ} {A : X → ℝ} {Q B : ℝ}
    (ha : ∀ x, HasInt μ (a x) (A x)) (hq : HasInt μ q Q) (hb : HasInt μ b B) (h : ∀ᵐ y ∂μ, Good (a · y) (q y) (b y)) : Good A Q B := by
  have k (M) : ∑ x ∈ M, ∫ y, ‖a x y‖ ∂μ ≤ B := by
    have := HasInt.sum M fun x => .of (ha x).i.norm
    --> this : HasInt μ (fun x => ∑ k ∈ M, ‖a k x‖) (∑ k ∈ M, ∫ (x : α), ‖a k x‖ ∂μ)
    rw [← this.e, ← hb.e]; /-> ⊢ ∫ (x : α), ∑ k ∈ M, ‖a k x‖ ∂μ ≤ ∫ (x : α), b x ∂μ -/ exact integral_mono_ae this.i hb.i (h.mono fun y h => h.1 M)
  refine ⟨fun M => (sum_le_sum fun x _ => ?_).trans (k M), ?_⟩
  --> M : Finset X;  x : X;  x✝ : x ∈ M  ⊢ |A x| ≤ ∫ (y : α), ‖a x y‖ ∂μ
  · rw [← (ha x).e]; /-> ⊢ |∫ (x_1 : α), a x x_1 ∂μ| ≤ ∫ (y : α), ‖a x y‖ ∂μ -/ exact norm_integral_le_integral_norm (a x)
  --> ⊢ ∑' (x : X), A x ≤ Q
  · simp only [← (ha _).e, ← hq.e]
    --> ⊢ ∑' (x : X), ∫ (x_1 : α), a x x_1 ∂μ ≤ ∫ (x : α), q x ∂μ
    rw [integral_tsum_of_summable_integral_norm (fun x => (ha x).i) (summable_of_sum_le (fun _ => integral_nonneg fun _ => norm_nonneg _) k)]
    --> ⊢ ∫ (a_1 : α), ∑' (i : X), a i a_1 ∂μ ≤ ∫ (x : α), q x ∂μ
    refine integral_mono_ae (hb.i.mono' (aestronglyMeasurable_of_tendsto_ae Filter.atTop (fun M => (HasInt.sum M ha).i.1) (h.mono fun y h => h.summable.hasSum))
      (h.mono fun y h => ?_)) hq.i (h.mono fun y h => h.2)
    --> y : α;  h : Good (fun x => a x y) (q y) (b y)  ⊢ ‖∑' (i : X), a i y‖ ≤ b y
    exact le_of_tendsto' h.summable.hasSum.norm fun M => (abs_sum_le_sum_abs _ _).trans (h.1 M)
end Ni
end
end

-- Module Red
section
open MeasureTheory
set_option maxRecDepth 10000
set_option maxHeartbeats 800000
noncomputable section
namespace Ni
open Finset MeasureTheory QM
open scoped RealInnerProductSpace
open FockSpace (Bounded)

theorem bd_memLp {f g : Space → ℝ} {p} (hf : Bounded f) (hg : MemLp g p) : MemLp (fun y => f y * g y) p := by
  obtain ⟨C, h⟩ := hf.2
  --> C : ℝ;  h : ∀ (x : Space), ‖f x‖ ≤ C
  exact hg.of_le_mul (c := C) (hf.1.aestronglyMeasurable.mul hg.1) (.of_forall fun x => by rw [norm_mul]; gcongr; /-> x : Space  ⊢ ‖f x‖ ≤ C -/ exact h x)
theorem bd_int {f g : Space → ℝ} (hf : Bounded f) (hg : Integrable g) : Integrable fun y => f y * g y :=
  memLp_one_iff_integrable.1 (bd_memLp hf (memLp_one_iff_integrable.2 hg))
theorem ker_bd {f : Space → ℝ} (hb : Bounded f) (hf : MemLp f 2) :
    ∃ K, ∀ y, MemLp (fun z => f z / ‖z - y‖) 2 ∧ ∫ z, (f z / ‖z - y‖) ^ 2 ≤ K := by
  obtain ⟨m, C, hC⟩ := hb
  --> m : Measurable f;  C : ℝ;  hC : ∀ (x : Space), ‖f x‖ ≤ C
  obtain ⟨n, hn⟩ : Weight fun z : Space => (‖z‖ ^ 2)⁻¹ := by fun_prop
  refine ⟨C ^ 2 * 2 ^ n * (∫ z : Space, (‖z‖ ^ 2)⁻¹ / (1 + ‖z‖) ^ n) + ∫ z, f z ^ 2, fun y => ?_⟩
  --> y : Space
  --> ⊢ … ∧ ∫ (z : Space), (f z / ‖z - y‖) ^ 2 ≤ (C ^ 2 * 2 ^ n * ∫ (z : Space), (‖z‖ ^ 2)⁻¹ / (1 + ‖z‖) ^ n) + ∫ (z : Space), f z ^ 2
  have i := ((HasInt.mk (hn.comp_sub_right y) (integral_sub_right_eq_self (fun z : Space => (‖z‖ ^ 2)⁻¹ / (1 + ‖z‖) ^ n) y)).mul (C ^ 2 * 2 ^ n)).add (.of hf.integrable_sq)
  --> i : HasInt volume (fun x => C ^ 2 * 2 ^ n * ((fun z => (‖z‖ ^ 2)⁻¹) (x - y) / (1 + ‖x - y‖) ^ n) + f x ^ 2) (C ^ 2 * 2 ^ n * ∫ (x : Space), (‖x‖ ^ 2)⁻¹ / (1 + ‖x‖) ^ n ∂volume + ∫ (x : Space), f x ^ 2)
  have l (z) : (f z / ‖z - y‖) ^ 2 ≤ C ^ 2 * 2 ^ n * ((‖z - y‖ ^ 2)⁻¹ / (1 + ‖z - y‖) ^ n) + f z ^ 2 := by
    have h1 : f z ^ 2 ≤ C ^ 2 := sq_le_sq' (abs_le.1 (hC z)).1 (abs_le.1 (hC z)).2
    rw [div_pow]
    --> ⊢ f z ^ 2 / ‖z - y‖ ^ 2 ≤ C ^ 2 * 2 ^ n * ((‖z - y‖ ^ 2)⁻¹ / (1 + ‖z - y‖) ^ n) + f z ^ 2
    rcases le_total ‖z - y‖ 1 with h | h
    --> h : ‖z - y‖ ≤ 1
    · refine le_add_of_le_of_nonneg ?_ (sq_nonneg _)
      --> ⊢ f z ^ 2 / ‖z - y‖ ^ 2 ≤ C ^ 2 * 2 ^ n * ((‖z - y‖ ^ 2)⁻¹ / (1 + ‖z - y‖) ^ n)
      calc _ = f z ^ 2 * 2 ^ n * ((‖z - y‖ ^ 2)⁻¹ / (1 + 1) ^ n) := by norm_num; /-> ⊢ f z ^ 2 / ‖z - y‖ ^ 2 = f z ^ 2 * 2 ^ n * ((‖z - y‖ ^ 2)⁻¹ / 2 ^ n) -/ field_simp
        _ ≤ _ := by gcongr ?_ * _ * (_ / (1 + ?_) ^ n)
    --> h : 1 ≤ ‖z - y‖
    · exact le_add_of_nonneg_of_le (by positivity) (div_le_self (sq_nonneg _) (one_le_pow₀ h))
  have j : Integrable fun z => (f z / ‖z - y‖) ^ 2 := i.i.mono' (Measurable.aestronglyMeasurable (by fun_prop))
    (.of_forall fun z => by rw [Real.norm_of_nonneg (sq_nonneg _)]; /-> z : Space  ⊢ (f z / ‖z - y‖) ^ 2 ≤ C ^ 2 * 2 ^ n * ((fun z => (‖z‖ ^ 2)⁻¹) (z - y) / (1 + ‖z - y‖) ^ n) + f z ^ 2 -/ exact l z)
  exact ⟨(memLp_two_iff_integrable_sq (Measurable.aestronglyMeasurable (by fun_prop))).2 j, (HasInt.of j).le i l⟩
theorem bd_pair {a b : Space → Space → ℝ} (m : Measurable fun p : Space × Space => a p.1 p.2 * b p.1 p.2)
    (ha : ∃ K, ∀ y, MemLp (a y) 2 ∧ ∫ z, a y z ^ 2 ≤ K) (hb : ∃ K, ∀ y, MemLp (b y) 2 ∧ ∫ z, b y z ^ 2 ≤ K) :
    Bounded fun y => ∫ z, a y z * b y z := by
  obtain ⟨K, ha⟩ := ha; obtain ⟨L, hb⟩ := hb
  --> K : ℝ;  ha : ∀ (y : Space), MemLp (a y) 2 volume ∧ ∫ (z : Space), a y z ^ 2 ≤ K;  L : ℝ
  --> hb : ∀ (y : Space), MemLp (b y) 2 volume ∧ ∫ (z : Space), b y z ^ 2 ≤ L
  exact ⟨m.stronglyMeasurable.integral_prod_right'.measurable, √K * √L, fun y => (int_cs (ha y).1 (hb y).1).trans (by gcongr; /-> y : Space  ⊢ ∫ (x : Space), a y x ^ 2 ∂volume ≤ K -/ exacts [(ha y).2, (hb y).2])⟩
theorem parseval {X : Type} [DecidableEq X] {E : X → Space → ℝ} (h : IsL2Basis volume E) {f g : Space → ℝ} (hf : MemLp f 2) (hg : MemLp g 2) :
    HasSum (fun x => (∫ z, E x z * f z) * ∫ z, E x z * g z) (∫ z, f z * g z) := by
  refine (congrArg₂ (fun a b => HasSum a b) ?_ ?_).mpr ((((h.hasSum (hf.add hg)).sub (h.hasSum hf)).sub (h.hasSum hg)).div_const 2)
  --> ⊢ … = fun i => ((∫ (x : Space), E i x * (f + g) x) ^ 2 - (∫ (x : Space), E i x * f x) ^ 2 - (∫ (x : Space), E i x * g x) ^ 2) / 2
  · funext x; simp only [Pi.add_apply, mul_add]; rw [integral_add (int_mul (h.memLp x) hf) (int_mul (h.memLp x) hg)]; /-> x : X  ⊢ … = (((∫ (a : Space), E x a * f a) + ∫ (a : Space), E x a * g a) ^ 2 - (∫ (z : Space), E x z * f z) ^ 2 - (∫ (z : Space), E x z * g z) ^ 2) / 2 -/ ring
  --> ⊢ ∫ (z : Space), f z * g z = (((∫ (x : Space), (f + g) x ^ 2) - ∫ (x : Space), f x ^ 2) - ∫ (x : Space), g x ^ 2) / 2
  · rw [((((HasInt.of hf.integrable_sq).add (.of hg.integrable_sq)).add ((HasInt.of (int_mul hf hg)).mul 2)).congr (g := fun x => (f + g) x ^ 2) (fun x => by simp only [Pi.add_apply]; ring) rfl).e]; /-> ⊢ ∫ (z : Space), f z * g z = (((((∫ (x : Space), f x ^ 2) + ∫ (x : Space), g x ^ 2) + 2 * ∫ (x : Space), f x * g x) - ∫ (x : Space), f x ^ 2) - ∫ (x : Space), g x ^ 2) / 2 -/ ring

structure Setup (X ι : Type) [DecidableEq X] where
  w : Space → ℝ
  E : X → Space → ℝ
  f : ι → Space → ℝ
  B1 : Finset X
  Pt : ι → X → ℝ
  P : ι → X → ℝ
  mE : ∀ x, Measurable (E x)
  ww : Weight₂ w
  basis : IsL2Basis volume E
  eL : ∀ x, MemLp (fun z => w z * E x z) 2
  fb : ∀ r, Bounded (f r)
  fL : ∀ r, MemLp (f r) 2
  ptL : ∀ r, MemLp (fun z => w z * f r z) 2
  hPt : ∀ r z, w z * (w z * f r z) = ∑ x ∈ B1, Pt r x * E x z
namespace Setup
variable {X ι κ : Type} [DecidableEq X] (S : Setup X ι)
def pt (r : ι) (z : Space) : ℝ := S.w z * S.f r z
def lin (c : X → ℝ) (z : Space) : ℝ := ∑ x ∈ S.B1, c x * S.E x z
def pf (r : ι) (z : Space) : ℝ := ∑ x ∈ S.B1, S.P r x * (S.w z * S.E x z)
def U (h : Space → ℝ) (r : ι) (y : Space) : ℝ := ∫ z, h z * (S.f r z / ‖z - y‖)
def Wf (h π : Space → ℝ) : T2 ι ι := fun r s => ∫ y, π y * (S.U h r y * S.pt s y)
def Gr (h : Space → ℝ) : TT ι := fun r s r' s' => ∫ y, (S.U h r y * S.pt s y) * (S.U h r' y * S.pt s' y)
def Cl : TT ι := fun r s r' s' => ∫ y, (∫ z, S.f r z / ‖z - y‖ * (S.f r' z / ‖z - y‖)) * (S.pt s y * S.pt s' y)
def V : TT ι := fun a q => S.Wf (S.lin (S.Pt a)) (S.pt q)
def gH (h : Space → ℝ) (r s : ι) : HH := toH fun y => S.U h r y * S.pt s y
def e (x : X) : HH := toH fun z => S.w z * S.E x z
theorem ptL' (r) : MemLp (S.pt r) 2 := S.ptL r
theorem linL (c) : MemLp (S.lin c) 2 := memLp_lin _ S.basis.memLp c
theorem linM (c) : Measurable (S.lin c) := Finset.measurable_sum _ fun x _ => (S.mE x).const_mul _
theorem kL (r y) : MemLp (fun z => S.f r z / ‖z - y‖) 2 := ((ker_bd (S.fb r) (S.fL r)).choose_spec y).1
theorem Ub {h} (m : Measurable h) (hh : MemLp h 2) (r) : Bounded (S.U h r) :=
  have := (S.fb r).1
  bd_pair (a := fun _ => h) (b := fun y z => S.f r z / ‖z - y‖) (by fun_prop) ⟨_, fun _ => ⟨hh, le_rfl⟩⟩ (ker_bd (S.fb r) (S.fL r))
theorem gL (x r s) : MemLp (fun y => S.U (S.E x) r y * S.pt s y) 2 := bd_memLp (S.Ub (S.mE x) (S.basis.memLp x) r) (S.ptL s)
theorem gL' (c r s) : MemLp (fun y => S.U (S.lin c) r y * S.pt s y) 2 := bd_memLp (S.Ub (S.linM c) (S.linL c) r) (S.ptL s)
theorem U_lin (c r y) : S.U (S.lin c) r y = ∑ x ∈ S.B1, c x * S.U (S.E x) r y :=
  ((HasInt.sum S.B1 fun x => (HasInt.of (int_mul (S.basis.memLp x) (S.kL r y))).mul (c x)).congr (fun z => by simp only [lin, sum_mul, mul_assoc]) rfl).e
theorem gH_lin (c) : S.gH (S.lin c) = ∑ x ∈ S.B1, c x • S.gH (S.E x) := by
  funext r s; simp only [gH, Finset.sum_apply, Pi.smul_apply]; rw [← toH_lin _ fun x => S.gL x r s]; /-> r s : ι  ⊢ (toH fun y => S.U (S.lin c) r y * S.pt s y) = toH fun z => ∑ k ∈ S.B1, c k * (S.U (S.E k) r z * S.pt s z) -/ simp only [U_lin, sum_mul, mul_assoc]
theorem iCl (r s r' s') : HasInt volume (fun y => (∫ z, S.f r z / ‖z - y‖ * (S.f r' z / ‖z - y‖)) * (S.pt s y * S.pt s' y)) (S.Cl r s r' s') :=
  have := (S.fb r).1
  have := (S.fb r').1
  .of (bd_int (bd_pair (a := fun y z => S.f r z / ‖z - y‖) (b := fun y z => S.f r' z / ‖z - y‖) (by fun_prop) (ker_bd (S.fb r) (S.fL r)) (ker_bd (S.fb r') (S.fL r')))
    (int_mul (S.ptL s) (S.ptL s')))
theorem swap (x q r s) : S.Wf (S.E x) (S.pt q) r s = ∫ z, S.E x z * (S.U (S.lin (S.Pt q)) s z * S.f r z) := by
  have m1 := (S.fb r).1; have m2 := S.mE x
  --> m1 : Measurable (S.f r);  m2 : Measurable (S.E x)
  have i := int_mul (S.ptL' q) (S.ptL' s)
  --> i : Integrable (fun x => S.pt q x * S.pt s x) volume
  have b := bd_pair (a := fun _ z => |S.E x z|) (b := fun y z => |S.f r z| / ‖z - y‖) (by fun_prop) ⟨_, fun _ => ⟨(S.basis.memLp x).abs, le_rfl⟩⟩
    (ker_bd (f := fun z => |S.f r z|) ⟨by fun_prop, by simpa using (S.fb r).2⟩ (S.fL r).abs)
  --> b : Bounded fun y => ∫ (z : Space), |S.E x z| * (|S.f r z| / ‖z - y‖)
  have := integral_integral_swap (μ := volume) (ν := volume) (f := fun y z => S.E x z * (S.f r z / ‖z - y‖) * (S.pt q y * S.pt s y))
    ((integrable_prod_iff ((Measurable.aestronglyMeasurable (f := fun p : Space × Space => S.E x p.2 * (S.f r p.2 / ‖p.2 - p.1‖)) (by fun_prop)).mul i.1.comp_fst)).2
      ⟨.of_forall fun y => (int_mul (S.basis.memLp x) (S.kL r y)).mul_const (S.pt q y * S.pt s y), by simpa [integral_mul_const, abs_div] using bd_int b i.norm⟩)
  --> this : ∫ (x_1 : Space) (y : Space), S.E x y * (S.f r y / ‖y - x_1‖) * (S.pt q x_1 * S.pt s x_1) = ∫ (y : Space) (x_1 : Space), S.E x y * (S.f r y / ‖y - x_1‖) * (S.pt q x_1 * S.pt s x_1)
  simp only [Wf, U, ← integral_mul_const, ← integral_const_mul]
  --> ⊢ ∫ (y : Space) (a : Space), S.pt q y * (S.E x a * (S.f r a / ‖a - y‖) * S.pt s y) = ∫ (z : Space) (a : Space), S.E x z * (S.lin (S.Pt q) a * (S.f s a / ‖a - z‖) * S.f r z)
  refine Eq.trans ?_ (this.trans ?_) <;> refine integral_congr_ae (.of_forall fun y => integral_congr_ae (.of_forall fun z => ?_))
  --> y z : Space
  --> ⊢ (fun a => …) z = (fun y_1 => S.E x y_1 * (S.f r y_1 / ‖y_1 - y‖) * (S.pt q y * S.pt s y)) z
  · beta_reduce; /-> ⊢ S.pt q y * (S.E x z * (S.f r z / ‖z - y‖) * S.pt s y) = S.E x z * (S.f r z / ‖z - y‖) * (S.pt q y * S.pt s y) -/ ring
  --> y z : Space
  --> ⊢ (fun x_1 => S.E x y * (S.f r y / ‖y - x_1‖) * (S.pt q x_1 * S.pt s x_1)) z = (fun a => S.E x y * (S.lin (S.Pt q) a * (S.f s a / ‖a - y‖) * S.f r y)) z
  · simp only [lin, ← hPt, pt, norm_sub_rev y z]; /-> ⊢ S.E x y * (S.f r y / ‖z - y‖) * (S.w z * S.f q z * (S.w z * S.f s z)) = S.E x y * (S.w z * (S.w z * S.f q z) * (S.f s z / ‖z - y‖) * S.f r y) -/ ring
theorem expand (M : Finset X) (q r s) (h : ∀ x ∉ M, S.Wf (S.E x) (S.pt q) r s = 0) :
    ∑ x ∈ M, S.Wf (S.E x) (S.pt q) r s • S.e x = S.gH (S.lin (S.Pt q)) s r := by
  have m := bd_memLp (S.Ub (S.linM (S.Pt q)) (S.linL _) s) (S.fL r)
  --> m : MemLp (fun y => S.U (S.lin (S.Pt q)) s y * S.f r y) 2 volume
  have := S.basis.complete _ (m.sub (memLp_lin M S.basis.memLp fun x => S.Wf (S.E x) (S.pt q) r s)) fun x =>
    (((HasInt.of (int_mul (S.basis.memLp x) m)).sub (HasInt.sum M fun y => (HasInt.of (int_mul (S.basis.memLp x) (S.basis.memLp y))).mul (S.Wf (S.E y) (S.pt q) r s))).congr
      (fun z => by simp only [Pi.sub_apply]; einsum) (by rw [← swap]; by_cases hx : x ∈ M <;> simp [S.basis.orthonormal, hx, h])).e
  --> this : ((fun y => S.U (S.lin (S.Pt q)) s y * S.f r y) - fun z => ∑ k ∈ M, S.Wf (S.E k) (S.pt q) r s * S.E k z) =ᵐ[volume] 0
  simp only [e]; rw [← toH_lin _ S.eL]; refine Lp.ext ?_
  --> ⊢ ↑↑(toH fun z => ∑ k ∈ M, S.Wf (S.E k) (S.pt q) r s * (S.w z * S.E k z)) =ᵐ[volume] ↑↑(S.gH (S.lin (S.Pt q)) s r)
  filter_upwards [this, toH_ae (S.gL' (S.Pt q) s r), toH_ae (memLp_lin M S.eL fun x => S.Wf (S.E x) (S.pt q) r s)] with z h1 h2 h3
  --> z : Space
  --> h1 : ((fun y => S.U (S.lin (S.Pt q)) s y * S.f r y) - fun z => ∑ k ∈ M, S.Wf (S.E k) (S.pt q) r s * S.E k z) z = 0 z
  --> h2 : ↑↑(toH fun y => S.U (S.lin (S.Pt q)) s y * S.pt r y) z = S.U (S.lin (S.Pt q)) s z * S.pt r z
  --> h3 : ↑↑(toH fun z => ∑ k ∈ M, S.Wf (S.E k) (S.pt q) r s * (S.w z * S.E k z)) z = ∑ k ∈ M, S.Wf (S.E k) (S.pt q) r s * (S.w z * S.E k z)
  --> ⊢ ↑↑(toH fun z => ∑ k ∈ M, S.Wf (S.E k) (S.pt q) r s * (S.w z * S.E k z)) z = ↑↑(S.gH (S.lin (S.Pt q)) s r) z
  rw [gH, h2, h3]; simp only [Pi.sub_apply, Pi.zero_apply, sub_eq_zero] at h1
  --> h1 : S.U (S.lin (S.Pt q)) s z * S.f r z = ∑ k ∈ M, S.Wf (S.E k) (S.pt q) r s * S.E k z
  --> ⊢ ∑ k ∈ M, S.Wf (S.E k) (S.pt q) r s * (S.w z * S.E k z) = S.U (S.lin (S.Pt q)) s z * S.pt r z
  simp only [mul_left_comm _ (S.w z), ← mul_sum, pt.eq_1 S r z, h1]
variable [Fintype ι]
def ξ (c : T2 ι ι) (y z : Space) : ℝ := ∑ r, ∑ s, c r s * S.pt s y * (S.f r z / ‖z - y‖)
theorem ξL (c y) : MemLp (S.ξ c y) 2 := memLp_finset_sum _ fun r _ => memLp_lin _ (fun _ => S.kL r y) _
theorem iξ {h} (hh : MemLp h 2) (c y) : HasInt volume (fun z => h z * S.ξ c y z) (∑ r, ∑ s, c r s * S.pt s y * S.U h r y) :=
  (HasInt.sum univ fun r => .sum univ fun s => (HasInt.of (int_mul hh (S.kL r y))).mul (c r s * S.pt s y)).congr (fun z => by simp only [ξ]; einsum) rfl
theorem iξ2 (c) : HasInt volume (fun y => ∫ z, S.ξ c y z ^ 2) (qf S.Cl c c) := by
  refine (HasInt.sum univ fun r => .sum univ fun s => .sum univ fun r' => .sum univ fun s' => (S.iCl r s r' s').mul (c r s * c r' s')).congr (fun y => ?_) rfl
  --> y : Space
  --> ⊢ ∑ k, ∑ k_1, ∑ k_2, ∑ k_3, c k k_1 * c k_2 k_3 * ((∫ (z : Space), S.f k z / ‖z - y‖ * (S.f k_2 z / ‖z - y‖)) * (S.pt k_1 y * S.pt k_3 y)) = ∫ (z : Space), S.ξ c y z ^ 2
  refine ((HasInt.sum univ fun r => .sum univ fun s => (S.iξ (S.kL r y) c y).mul (c r s * S.pt s y)).congr (fun z => ?_) ?_).e.symm
  --> z : Space  ⊢ ∑ k, ∑ k_1, c k k_1 * S.pt k_1 y * (S.f k z / ‖z - y‖ * S.ξ c y z) = S.ξ c y z ^ 2
  · simp only [ξ]; /-> ⊢ ∑ k, ∑ k_1, c k k_1 * S.pt k_1 y * (S.f k z / ‖z - y‖ * ∑ r, ∑ s, c r s * S.pt s y * (S.f r z / ‖z - y‖)) = (∑ r, ∑ s, c r s * S.pt s y * (S.f r z / ‖z - y‖)) ^ 2 -/ einsum
  --> ⊢ ∑ k, ∑ k_1, c k k_1 * S.pt k_1 y * ∑ r, ∑ s, c r s * S.pt s y * S.U (fun z => S.f k z / ‖z - y‖) r y = …
  · simp only [U, Finset.mul_sum]
    --> ⊢ ∑ x, ∑ k, ∑ x_1, ∑ i, c x k * S.pt k y * (c x_1 i * S.pt i y * ∫ (z : Space), S.f x z / ‖z - y‖ * (S.f x_1 z / ‖z - y‖)) = …
    exact Finset.sum_congr rfl fun _ _ => Finset.sum_congr rfl fun _ _ => Finset.sum_congr rfl fun _ _ => Finset.sum_congr rfl fun _ _ => by ring
theorem bessel (M : Finset X) : PSD4 (S.Cl - ∑ x ∈ M, S.Gr (S.E x)) := fun c => by
  --> ⊢ 0 ≤ qf (S.Cl - ∑ x ∈ M, S.Gr (S.E x)) c c
  have := (HasInt.sum M fun x => .sum univ fun r => .sum univ fun s => .sum univ fun r' => .sum univ fun s' =>
    (show HasInt volume _ (S.Gr (S.E x) r s r' s') from .of (int_mul (S.gL x r s) (S.gL x r' s'))).mul (c r s * c r' s')).le (S.iξ2 c) fun y => by
      --> y : Space
      --> ⊢ ∑ k ∈ M, ∑ k_1, ∑ k_2, ∑ k_3, ∑ k_4, c k_1 k_2 * c k_3 k_4 * (S.U (S.E k) k_1 y * S.pt k_2 y * (S.U (S.E k) k_3 y * S.pt k_4 y)) ≤ ∫ (z : Space), S.ξ c y z ^ 2
      refine le_of_eq_of_le ?_ (sum_le_hasSum M (fun _ _ => sq_nonneg _) (S.basis.hasSum (S.ξL c y)))
      --> ⊢ … = ∑ i ∈ M, (∫ (x : Space), S.E i x * S.ξ c y x) ^ 2
      simp only [(S.iξ (S.basis.memLp _) c y).e]; /-> ⊢ … = ∑ x ∈ M, (∑ r, ∑ s, c r s * S.pt s y * S.U (S.E x) r y) ^ 2 -/ einsum
  --> this : ∑ k ∈ M, ∑ k_1, ∑ k_2, ∑ k_3, ∑ k_4, c k_1 k_2 * c k_3 k_4 * S.Gr (S.E k) k_1 k_2 k_3 k_4 ≤ qf S.Cl c c
  refine (sub_nonneg.2 this).trans_eq ?_
  --> ⊢ qf S.Cl c c - ∑ k ∈ M, ∑ k_1, ∑ k_2, ∑ k_3, ∑ k_4, c k_1 k_2 * c k_3 k_4 * S.Gr (S.E k) k_1 k_2 k_3 k_4 = …
  simp only [qf, Pi.sub_apply, Finset.sum_apply]; /-> ⊢ ∑ p, ∑ q, ∑ r, ∑ s, c p q * c r s * S.Cl p q r s - … = ∑ x, ∑ x_1, ∑ x_2, ∑ x_3, c x x_1 * c x_2 x_3 * (S.Cl x x_1 x_2 x_3 - ∑ c ∈ M, S.Gr (S.E c) x x_1 x_2 x_3) -/ einsum
theorem good2 [Countable X] {u : Config 2 → ℝ} (hu : Test u) (c : T2 ι ι) :
    Good (fun x => 2 * ∑ r, ∑ s, c r s * ov (S.e x) (S.gH (S.E x) r s) u) ((∫ x, ‖x 0 - x 1‖⁻¹ * u x ^ 2) + qf S.V c c)
      ((∫ x, S.w (x 0) * S.w (x 0) * u x ^ 2) + qf S.Cl c c) := by
  have ru := hu.rapid
  --> ru : Rapid u
  have ww := S.ww
  --> ww : Weight₂ S.w
  have i1 := fub2 (G := fun x => ‖x 0 - x 1‖⁻¹ * u x ^ 2) (by fun_prop (disch := decide))
  --> i1 : (∀ᵐ (y : Space), Integrable (fun z => ‖![z, y] 0 - ![z, y] 1‖⁻¹ * u ![z, y] ^ 2) volume) ∧ HasInt volume (fun y => ∫ (z : Space), ‖![z, y] 0 - ![z, y] 1‖⁻¹ * u ![z, y] ^ 2) (∫ (x : Config 2), ‖x 0 - x 1‖⁻¹ * u x ^ 2)
  have i2 := fub2 (G := fun x => S.w (x 0) * S.w (x 0) * u x ^ 2) (by fun_prop)
  --> i2 : (∀ᵐ (y : Space), Integrable (fun z => S.w (![z, y] 0) * S.w (![z, y] 0) * u ![z, y] ^ 2) volume) ∧ HasInt volume (fun y => ∫ (z : Space), S.w (![z, y] 0) * S.w (![z, y] 0) * u ![z, y] ^ 2) (∫ (x : Config 2), S.w (x 0) * S.w (x 0) * u x ^ 2)
  have i3 (x r s) := (fub2 (int_mul (memLp_pair (S.eL x) (S.gL x r s)) hu.memLp)).2.congr (fun _ => rfl) (ov_toH (S.eL x) (S.gL x r s) u).symm
  --> i3 : ∀ (x : X) (r s : ι), HasInt volume (fun x_1 => ∫ (z : Space), S.w (![z, x_1] 0) * S.E x (![z, x_1] 0) * (S.U (S.E x) r (![z, x_1] 1) * S.pt s (![z, x_1] 1)) * u ![z, x_1]) (ov (↑↑(toH fun z => S.w z * S.E x z)) (↑↑(toH fun y => S.U (S.E x) r y * S.pt s y)) u)
  refine Good.int (fun x => (HasInt.sum univ fun r => .sum univ fun s => (i3 x r s).mul (c r s)).mul 2)
    (i1.2.add (.sum univ fun a => .sum univ fun q => .sum univ fun r => .sum univ fun s => (HasInt.of (int_mul (S.ptL' q) (S.gL' (S.Pt a) r s))).mul (c a q * c r s)))
    (i2.2.add (S.iξ2 c)) (i1.1.mono fun y hy => ?_)
  --> y : Space;  hy : Integrable (fun z => ‖![z, y] 0 - ![z, y] 1‖⁻¹ * u ![z, y] ^ 2) volume  ⊢ (long)
  have t : Rapid fun z => u ![z, y] := by
    convert ((Slice.one 0).test hu ![0, y]).rapid using 3 with z; rw [Slice.one_put]; ext1 i; /-> z : Space;  i : Fin (Nat.succ 1)  ⊢ ![z, y] i = Function.update ![0, y] 0 z i -/ fin_cases i <;> rfl
  have m := (ww.mul_rapid t).memLp
  --> m : MemLp (fun x => S.w x * u ![x, y]) 2 volume  ⊢ (long)
  simp only [Matrix.cons_val_zero, Matrix.cons_val_one] at hy ⊢
  --> hy : Integrable (fun z => ‖z - y‖⁻¹ * u ![z, y] ^ 2) volume
  --> ⊢ Good (fun x => 2 * ∑ k, ∑ k_1, c k k_1 * ∫ (z : Space), S.w z * S.E x z * (S.U (S.E x) k y * S.pt k_1 y) * u ![z, y]) ((∫ (z : Space), ‖z - y‖⁻¹ * u ![z, y] ^ 2) + ∑ k, ∑ k_1, ∑ k_2, ∑ k_3, c k k_1 * c k_2 k_3 * (S.pt k_1 y * (S.U (S.lin (S.Pt k)) k_2 y * S.pt k_3 y))) ((∫ (z : Space), S.w z * S.w z * u ![z, y] ^ 2) + ∫ (z : Space), S.ξ c y z ^ 2)
  have e (x) : ∑ r, ∑ s, c r s * ∫ z, S.w z * S.E x z * (S.U (S.E x) r y * S.pt s y) * u ![z, y] =
      (∫ z, S.E x z * (S.w z * u ![z, y])) * ∫ z, S.E x z * S.ξ c y z := by
    simp only [(S.iξ (S.basis.memLp _) c y).e, mul_sum]
    --> ⊢ … = ∑ x_1, ∑ i, … * (c x_1 i * S.pt i y * S.U (S.E x) x_1 y)
    refine sum_ext _ _ _ fun r => sum_ext _ _ _ fun s => ?_
    --> r s : ι  ⊢ … = … * (c r s * S.pt s y * S.U (S.E x) r y)
    rw [← integral_const_mul, ← integral_mul_const]; congr 1; funext z; /-> z : Space  ⊢ c r s * (… * u ![z, y]) = S.E x z * (S.w z * u ![z, y]) * … -/ ring
  simp only [e]
  --> ⊢ Good (fun x => 2 * ((∫ (z : Space), S.E x z * (S.w z * u ![z, y])) * ∫ (z : Space), S.E x z * S.ξ c y z)) … …
  refine ⟨fun M => ?_, ?_⟩
  --> M : Finset X  ⊢ ∑ x ∈ M, |… x| ≤ … + ∫ (z : Space), S.ξ c y z ^ 2
  · refine (sum_le_sum fun x _ => ?_).trans ((sum_le_hasSum M (fun _ _ => by positivity) ((S.basis.hasSum m).add (S.basis.hasSum (S.ξL c y)))).trans_eq ?_)
    --> x : X;  x✝ : x ∈ M
    --> ⊢ … ≤ (∫ (x_1 : Space), S.E x x_1 * (S.w x_1 * u ![x_1, y])) ^ 2 + (∫ (x_1 : Space), S.E x x_1 * S.ξ c y x_1) ^ 2
    · have this (a b : ℝ) : |2 * (a * b)| ≤ a ^ 2 + b ^ 2 := abs_le.2 ⟨by linarith [sq_nonneg (a + b)], by linarith [sq_nonneg (a - b)]⟩
      exact this _ _
    --> ⊢ (∫ (x : Space), (S.w x * u ![x, y]) ^ 2) + ∫ (x : Space), S.ξ c y x ^ 2 = …
    · congr 2; funext z; /-> z : Space  ⊢ (S.w z * u ![z, y]) ^ 2 = S.w z * S.w z * u ![z, y] ^ 2 -/ ring
  --> ⊢ ∑' (x : X), … x ≤ … + …
  · rw [((parseval S.basis m (S.ξL c y)).mul_left 2).tsum_eq]
    --> ⊢ 2 * ∫ (z : Space), S.w z * u ![z, y] * S.ξ c y z ≤ …
    refine (((HasInt.of (int_mul m (S.ξL c y))).mul 2).le ((HasInt.of hy).add (.sum univ fun a => .sum univ fun q =>
      (S.iξ (S.linL (S.Pt a)) c y).mul (c a q * S.pt q y))) fun z => ?_).trans_eq (congrArg _ (by einsum))
    --> z : Space
    --> ⊢ 2 * (S.w z * u ![z, y] * S.ξ c y z) ≤ ‖z - y‖⁻¹ * u ![z, y] ^ 2 + ∑ k, ∑ k_1, c k k_1 * S.pt k_1 y * (S.lin (S.Pt k) z * S.ξ c y z)
    have : 0 ≤ ‖z - y‖⁻¹ * (u ![z, y] - S.w z * ∑ r, ∑ s, c r s * S.pt s y * S.f r z) ^ 2 := by positivity
    refine sub_nonneg.1 (this.trans_eq ?_)
    --> ⊢ ‖z - y‖⁻¹ * (u ![z, y] - S.w z * ∑ r, ∑ s, c r s * S.pt s y * S.f r z) ^ 2 = … - 2 * (S.w z * u ![z, y] * S.ξ c y z)
    simp only [lin, ← hPt, ξ]; /-> ⊢ … = ‖z - y‖⁻¹ * u ![z, y] ^ 2 + ∑ x, ∑ x_1, c x x_1 * S.pt x_1 y * (S.w z * (S.w z * S.f x z) * ∑ r, ∑ s, c r s * S.pt s y * (S.f r z / ‖z - y‖)) - 2 * (S.w z * u ![z, y] * ∑ r, ∑ s, c r s * S.pt s y * (S.f r z / ‖z - y‖)) -/ einsum
theorem two_body [Countable X] {ψ} (hψ : Test ψ) (hP : Pauli 6 ψ) (p : ι → HH) : ∃ D,
    HasSum (fun x => ∑ r, ∑ s, car.B2 (st ψ) (S.e x) (S.gH (S.E x) r s) (p r) (p s)) D ∧
    2 * D ≤ Vee ψ + dot S.V fun a q r s => car.B2 (st ψ) (p a) (p q) (p r) (p s) := by
  have H {i : Pr} {q Q} (h : i.s.Lifts ψ q Q) := HasInt.mk h.1 h.2
  --> H : ∀ {i : Pr} {q : (Config 2 → ℝ) → ℝ} {Q : ℝ}, i.s.Lifts ψ q Q → HasInt i.s.rest (fun x => q fun y => ψ (i.s.put x y)) Q
  have ww := S.ww
  --> ww : Weight₂ S.w
  have Q (i : Pr) (A : TT ι) := HasInt.sum univ fun a => .sum univ fun q => .sum univ fun r => .sum univ fun s => (H (lifts_ov hψ i (p a) (p q) (p r) (p s))).mul (A a q r s)
  --> Q : ∀ (i : Pr) (A : TT ι), HasInt i.s.rest (fun x => ∑ k, ∑ k_1, ∑ k_2, ∑ k_3, A k k_1 k_2 k_3 * ((ov ↑↑(p k) ↑↑(p k_1) fun y => ψ (i.s.put x y)) * ov ↑↑(p k_2) ↑↑(p k_3) fun y => ψ (i.s.put x y))) (∑ k, ∑ k_1, ∑ k_2, ∑ k_3, A k k_1 k_2 k_3 * i.s.rdm ψ (fun x => ↑↑(p k) (x 0) * ↑↑(p k_1) (x 1)) fun x => ↑↑(p k_2) (x 0) * ↑↑(p k_3) (x 1))
  have k (i : Pr) := Good.int (fun x => (HasInt.sum univ fun r => .sum univ fun s => H (lifts_ov hψ i (S.e x) (S.gH (S.E x) r s) (p r) (p s))).mul 2)
    ((H (i.s.lifts_mean hψ.rapid (v := fun x => ‖x 0 - x 1‖⁻¹) (by fun_prop (disch := decide)))).add (Q i S.V))
    ((H (i.s.lifts_mean hψ.rapid (v := fun x => S.w (x 0) * S.w (x 0)) (by fun_prop))).add (Q i S.Cl)) (.of_forall fun y => by
      --> i : Pr;  y : Config 12  ⊢ (long)
      have := S.good2 (i.s.test hψ y) fun r s => ov (p r) (p s) fun z => ψ (i.s.put y z)
      simpa only [qf, mul_comm (S.V _ _ _ _), mul_comm (S.Cl _ _ _ _), mul_comm (ov (S.e _) _ _)] using this)
  have h := (hasSum_sum fun i (_ : i ∈ univ) => (k i).summable.hasSum).div_const 2
  --> h : HasSum (fun i => (∑ i_1, 2 * ∑ k, ∑ k_1, i_1.s.rdm ψ (fun x => ↑↑(S.e i) (x 0) * ↑↑(S.gH (S.E i) k k_1) (x 1)) fun x => ↑↑(p k) (x 0) * ↑↑(p k_1) (x 1)) / 2) ((∑ i, ∑' (b : X), 2 * ∑ k, ∑ k_1, i.s.rdm ψ (fun x => ↑↑(S.e b) (x 0) * ↑↑(S.gH (S.E b) k k_1) (x 1)) fun x => ↑↑(p k) (x 0) * ↑↑(p k_1) (x 1)) / 2)
  refine ⟨_, h.congr_fun fun x => ?_, ?_⟩
  --> x : X
  --> ⊢ … = (∑ i, 2 * ∑ k, ∑ k_1, i.s.rdm ψ (fun x_1 => ↑↑(S.e x) (x_1 0) * ↑↑(S.gH (S.E x) k k_1) (x_1 1)) fun x => ↑↑(p k) (x 0) * ↑↑(p k_1) (x 1)) / 2
  · simp only [B2_eq hψ hP]; /-> ⊢ (∑ x_1, ∑ x_2, ∑ p_1, p_1.s.rdm ψ (fun x_3 => ↑↑(S.e x) (x_3 0) * ↑↑(S.gH (S.E x) x_1 x_2) (x_3 1)) fun x => ↑↑(p x_1) (x 0) * ↑↑(p x_2) (x 1)) = … -/ einsum
  --> ⊢ 2 * ((∑ i, ∑' (b : X), 2 * ∑ k, ∑ k_1, i.s.rdm ψ (fun x => ↑↑(S.e b) (x 0) * ↑↑(S.gH (S.E b) k k_1) (x 1)) fun x => ↑↑(p k) (x 0) * ↑↑(p k_1) (x 1)) / 2) ≤ …
  · rw [mul_div_cancel₀ _ two_ne_zero]; refine (sum_le_sum fun i _ => (k i).2).trans_eq ?_
    --> ⊢ ∑ i, ((∫ (x : Config 12), ‖i.s.get x 0 - i.s.get x 1‖⁻¹ * ψ x ^ 2) + ∑ k, ∑ k_1, ∑ k_2, ∑ k_3, S.V k k_1 k_2 k_3 * i.s.rdm ψ (fun x => ↑↑(p k) (x 0) * ↑↑(p k_1) (x 1)) fun x => ↑↑(p k_2) (x 0) * ↑↑(p k_3) (x 1)) = …
    rw [sum_add_distrib]; refine congrArg₂ _ rfl ?_
    --> ⊢ (∑ x, ∑ k, ∑ k_1, ∑ k_2, ∑ k_3, S.V k k_1 k_2 k_3 * x.s.rdm ψ … …) = …
    simp only [B2_eq hψ hP, dot]; /-> ⊢ … = ∑ x, ∑ x_1, ∑ x_2, ∑ x_3, S.V x x_1 x_2 x_3 * ∑ p_1, p_1.s.rdm ψ (fun x_4 => ↑↑(p x) (x_4 0) * ↑↑(p x_1) (x_4 1)) fun x => ↑↑(p x_2) (x 0) * ↑↑(p x_3) (x 1) -/ einsum

variable [DecidableEq ι] [Fintype κ] (rf : κ → X → ℝ) (b : T2 κ ι) (I d : ι → ℝ) (Λ η c1 c2 c3 : ℝ)
def wp : T4 κ ι ι ι := fun m q => S.Wf (S.lin (rf m)) (S.pf q)
def wt : T4 κ ι ι ι := (fun m q => S.Wf (S.lin (rf m)) (S.pt q)) + (2 / 11 : ℝ) • kron b δ
def Clo : TT ι := ∑ m, S.Gr (S.lin (rf m)) + (η - 1 / Λ) • ∑ x ∈ S.B1, S.Gr (S.E x) + (1 / Λ) • S.Cl
def St : TT ι := S.Clo rf Λ η + mm (S.wt rf b) (S.wt rf b + (2:ℝ) • S.wp rf)
def SI : TT ι := fun r s r' s' => ∑ m, ∑ q, I q * ((S.wt rf b + S.wp rf) m q r s * (S.wt rf b + S.wp rf) m q r' s')
def tl (x : X) : ℝ := ∑ q, (c1 + c2 * I q) * ∑ r, ∑ s, d r * d s * (S.Wf (S.E x) (S.pt q) r s + S.Wf (S.E x) (S.pf q) r s) ^ 2
variable {rf b I d Λ η c1 c2 c3}
set_option maxHeartbeats 2000000 in
theorem red [Countable X] {B2 : Finset X} {F : X → X → ℝ} {hA : T2 ι ι} (hI : ∀ i, I i = 0 ∨ I i = 1) (hd : ∀ i, 0 < d i) (hΛ : 0 < Λ) (hη : 0 < η)
    (p1 : 0 < c1) (p2 : 0 < c2) (p3 : 0 < c3) (hc : 1 / c1 + 1 / c2 + 1 / c3 ≤ 1)
    (hp : ∀ i j, ∫ z, S.pf i z * S.pf j z = δ i j)
    (hB2 : ∀ x ∉ B2, ∀ q r s, S.Wf (S.E x) (S.pt q) r s = 0 ∧ S.Wf (S.E x) (S.pf q) r s = 0)
    (hF : ∀ M, Disjoint S.B1 M → ∀ u, Test u → ∀ c : X → ℝ, (∀ x, c x = ∫ z, S.w z * S.E x z * u z) →
      ∑ x ∈ S.B1, ∑ y ∈ S.B1, F x y * (c x * c y) + ∑ x ∈ M, Λ * (c x * c x) ≤ h1 u)
    (hR : ∀ (c y : X → ℝ) (a : ι → ℝ), (∀ q, a q = ∑ x ∈ S.B1, S.P q x * c x) →
      0 ≤ ∑ x ∈ S.B1, ∑ y ∈ S.B1, F x y * (c x * c y) - qf1 hA a a + 2 * ∑ x ∈ S.B1, (c x - ∑ q, S.Pt q x * a q) * y x +
        ∑ m, (∑ x ∈ S.B1, rf m x * y x + ∑ r, b m r * a r) ^ 2 + η * ∑ x ∈ S.B1, y x ^ 2)
    {ψ} (hs : (molecule 12 6 nuclei).IsState ψ) : ∃ (f : Fer ι FF) (Ψ : FF), f.Deg 12 Ψ ∧ ⟪Ψ, Ψ⟫ = 1 ∧
    -240 + dot2 hA (f.g Ψ) + dot S.V (f.G Ψ) / 2 - c1 / 4 * dot (S.St rf b Λ η) (f.G Ψ + f.GE Ψ I) - 11 * c2 / 4 * dot (S.SI rf b I) (f.G Ψ)
      - c3 / 11 * (11 * dot2 (mm2 b b) (f.g Ψ) - dot (kron (mm2 b b) δ) (f.G Ψ))
      - 11 / 4 * (∑ x ∈ B2, (if x ∈ S.B1 then η else 1 / Λ) * S.tl I d c1 c2 x) * dot (kron (diag fun i => 1 / d i) (diag fun i => 1 / d i)) (f.G Ψ) ≤
      (molecule 12 6 nuclei).energy ψ := by
  have hψ : Test ψ := ⟨hs.1, hs.2.1⟩
  have hP : Pauli 6 ψ := hs.2.2.1
  have pL (q) : MemLp (S.pf q) 2 := memLp_lin _ S.eL _
  obtain ⟨p, ep⟩ : ∃ p : ι → HH, ∀ q, p q = toH (S.pf q) := ⟨_, fun _ => rfl⟩
  have ho (i j) : ⟪p i, p j⟫ = δ i j := by rw [ep, ep, inner_toH (pL i) (pL j), hp]
  have dg := st_deg ψ
  --> dg : car.Deg 12 (st ψ)
  refine ⟨car.fer ho, st ψ, dg.fer ho, by rw [st, UniformSpace.Completion.inner_coe, Fock.inner_embed hP hψ.rapid hψ.rapid, ← hs.2.2.2]; simp only [pow_two], ?_⟩
  --> ⊢ -240 + dot2 hA ((car.fer ho).g (st ψ)) + dot S.V ((car.fer ho).G (st ψ)) / 2 - c1 / 4 * dot (S.St rf b Λ η) ((car.fer ho).G (st ψ) + (car.fer ho).GE (st ψ) I) - 11 * c2 / 4 * dot (S.SI rf b I) ((car.fer ho).G (st ψ)) - c3 / 11 * (11 * dot2 (mm2 b b) ((car.fer ho).g (st ψ)) - dot (kron (mm2 b b) δ) ((car.fer ho).G (st ψ))) - … * dot … ((car.fer ho).G (st ψ)) ≤ (molecule 12 6 nuclei).energy ψ
  obtain ⟨D, hD, hV⟩ := S.two_body hψ hP p
  --> D : ℝ;  hD : HasSum (fun x => ∑ r, ∑ s, car.B2 (st ψ) (S.e x) (S.gH (S.E x) r s) (p r) (p s)) D
  --> hV : 2 * D ≤ Vee ψ + dot S.V fun a q r s => car.B2 (st ψ) (p a) (p q) (p r) (p s)
  change 2 * D ≤ _ + dot S.V ((car.fer ho).G (st ψ)) at hV
  --> hV : 2 * D ≤ Vee ψ + dot S.V ((car.fer ho).G (st ψ))
  have ob (M) (hM : Disjoint S.B1 M) := one_body hψ hP hs.2.2.2 S.B1 M S.e F Λ fun u hu => hF M hM u hu _ fun x => inner_toH (S.eL x) hu.memLp
  --> ob : ∀ (M : Finset X), Disjoint S.B1 M → ∑ x ∈ S.B1, ∑ y ∈ S.B1, F x y * ∑ σ, ⟪((car.a σ) (S.e x)) (st ψ), ((car.a σ) (S.e y)) (st ψ)⟫ + ∑ x ∈ M, Λ * ∑ σ, ⟪((car.a σ) (S.e x)) (st ψ), ((car.a σ) (S.e x)) (st ψ)⟫ ≤ (molecule 12 6 nuclei).energy ψ + 240 - Vee ψ / 2
  generalize st ψ = Ψ at *
  --> Ψ : FF;  dg : car.Deg 12 Ψ
  --> hD : HasSum (fun x => ∑ r, ∑ s, car.B2 Ψ (S.e x) (S.gH (S.E x) r s) (p r) (p s)) D
  --> hV : 2 * D ≤ Vee ψ + dot S.V ((car.fer ho).G Ψ)
  --> ob : ∀ (M : Finset X), Disjoint S.B1 M → ∑ x ∈ S.B1, ∑ y ∈ S.B1, F x y * ∑ σ, ⟪((car.a σ) (S.e x)) Ψ, ((car.a σ) (S.e y)) Ψ⟫ + ∑ x ∈ M, Λ * ∑ σ, ⟪((car.a σ) (S.e x)) Ψ, ((car.a σ) (S.e x)) Ψ⟫ ≤ …
  --> ⊢ -240 + dot2 hA ((car.fer ho).g Ψ) + dot S.V ((car.fer ho).G Ψ) / 2 - c1 / 4 * dot (S.St rf b Λ η) ((car.fer ho).G Ψ + (car.fer ho).GE Ψ I) - 11 * c2 / 4 * dot (S.SI rf b I) ((car.fer ho).G Ψ) - c3 / 11 * (11 * dot2 (mm2 b b) ((car.fer ho).g Ψ) - dot (kron (mm2 b b) δ) ((car.fer ho).G Ψ)) - … * dot … ((car.fer ho).G Ψ) ≤ (molecule 12 6 nuclei).energy ψ
  have lim (Z : ℝ) (h : ∀ M, S.B1 ∪ B2 ⊆ M → Z + D - (molecule 12 6 nuclei).energy ψ ≤ ∑ x ∈ M, ∑ r, ∑ s, car.B2 Ψ (S.e x) (S.gH (S.E x) r s) (p r) (p s)) :
      Z ≤ (molecule 12 6 nuclei).energy ψ := by linarith [ge_of_tendsto hD (Filter.eventually_atTop.2 ⟨_, h⟩)]
  refine lim _ fun M hM => ?_
  --> M : Finset X;  hM : S.B1 ∪ B2 ⊆ M
  --> ⊢ … + D - (molecule 12 6 nuclei).energy ψ ≤ ∑ x ∈ M, ∑ r, ∑ s, car.B2 Ψ (S.e x) (S.gH (S.E x) r s) (p r) (p s)
  obtain ⟨M1, M2⟩ := union_subset_iff.1 hM
  --> M1 : S.B1 ⊆ M;  M2 : B2 ⊆ M
  have w1 (x q r s) : ⟪toH (S.pt q), S.gH (S.E x) r s⟫ = S.Wf (S.E x) (S.pt q) r s := inner_toH (S.ptL' q) (S.gL x r s)
  have w2 (c q r s) : ⟪toH (S.pt q), S.gH (S.lin c) r s⟫ = S.Wf (S.lin c) (S.pt q) r s := inner_toH (S.ptL' q) (S.gL' c r s)
  have cr := CAR.cross (C := car) (ψ := Ψ) ho M (fun q => toH (S.pt q)) S.e (fun x => S.gH (S.E x)) (fun q x => if x ∈ S.B1 then S.Pt q x else 0) fun q r s => by
    --> q r s : ι
    --> ⊢ ∑ x ∈ M, ⟪toH (S.pt q), S.gH (S.E x) r s⟫ • S.e x = ∑ x ∈ M, (if x ∈ S.B1 then S.Pt q x else 0) • S.gH (S.E x) s r
    simp only [w1, ite_smul, zero_smul, sum_ite_mem, inter_eq_right.2 M1]
    --> ⊢ ∑ x ∈ M, S.Wf (S.E x) (S.pt q) r s • S.e x = ∑ x ∈ S.B1, S.Pt q x • S.gH (S.E x) s r
    rw [S.expand M q r s fun x hx => (hB2 x (fun h => hx (M2 h)) q r s).1, gH_lin]; /-> ⊢ (∑ x ∈ S.B1, S.Pt q x • S.gH (S.E x)) s r = ∑ x ∈ S.B1, S.Pt q x • S.gH (S.E x) s r -/ simp only [Finset.sum_apply, Pi.smul_apply]
  --> cr : 2 * ∑ σ, ∑ x ∈ M, ⟪((car.a σ) (S.e x)) Ψ - ∑ q, (if x ∈ S.B1 then S.Pt q x else 0) • ((car.a σ) (p q)) Ψ, (car.yv p Ψ σ) ((CAR.Z p fun q => toH (S.pt q)) (S.gH (S.E x)))⟫ = ∑ x ∈ M, ∑ r, ∑ s, car.B2 Ψ (S.e x) (S.gH (S.E x) r s) (p r) (p s) - dot (fun a q r s => ∑ x ∈ M, (if x ∈ S.B1 then S.Pt a x else 0) * ⟪toH (S.pt q), S.gH (S.E x) r s⟫) ((car.fer ho).G Ψ)
  have eV : (fun a q r s => ∑ x ∈ M, (if x ∈ S.B1 then S.Pt a x else 0) * ⟪toH (S.pt q), S.gH (S.E x) r s⟫) = S.V := by
    funext a q r s
    --> a q r s : ι
    --> ⊢ ∑ x ∈ M, (if x ∈ S.B1 then S.Pt a x else 0) * ⟪toH (S.pt q), S.gH (S.E x) r s⟫ = S.V a q r s
    simp only [ite_mul, zero_mul, sum_ite_mem, inter_eq_right.2 M1, V, ← w2, gH_lin, Finset.sum_apply, Pi.smul_apply, inner_sum, real_inner_smul_right]
  rw [eV] at cr
  --> cr : … = … - dot S.V ((car.fer ho).G Ψ)
  have l1 (m) := CAR.loss ho dg hI p1 p2 p3 hc (fun q => toH (S.pt q)) (S.gH (S.lin (rf m))) (b m) (S.wp rf m) (S.wt rf b m)
    (fun q r s => by rw [ep]; exact (inner_toH (pL q) (S.gL' _ r s)).symm) fun q r s => by rw [w2]; /-> m : κ;  q r s : ι  ⊢ S.wt rf b m q r s = S.Wf (S.lin (rf m)) (S.pt q) r s + 2 / 11 * (b m r * δ q s) -/ rfl
  have l2 (x) := CAR.loss ho dg hI p1 p2 p3 hc (fun q => toH (S.pt q)) (S.gH (S.E x)) 0 (fun q => S.Wf (S.E x) (S.pf q)) (fun q => S.Wf (S.E x) (S.pt q))
    (fun q r s => by rw [ep]; exact (inner_toH (pL q) (S.gL _ r s)).symm) fun q r s => by rw [w1]; /-> x : X;  q r s : ι  ⊢ S.Wf (S.E x) (S.pt q) r s = S.Wf (S.E x) (S.pt q) r s + 2 / 11 * (0 r * δ q s) -/ simp
  have g1 (c) : CAR.gram (S.gH (S.lin c)) = S.Gr (S.lin c) := by funext r s r' s'; /-> r s r' s' : ι  ⊢ CAR.gram (S.gH (S.lin c)) r s r' s' = S.Gr (S.lin c) r s r' s' -/ exact inner_toH (S.gL' ..) (S.gL' ..)
  have g2 (x) : CAR.gram (S.gH (S.E x)) = S.Gr (S.E x) := by funext r s r' s'; /-> r s r' s' : ι  ⊢ CAR.gram (S.gH (S.E x)) r s r' s' = S.Gr (S.E x) r s r' s' -/ exact inner_toH (S.gL ..) (S.gL ..)
  have Wp := CAR.W_psd ho dg hI
  --> Wp : PSD4 ((car.fer ho).G Ψ + (car.fer ho).GE Ψ I)
  have Wl := CAR.W_le (C := car) (ψ := Ψ) ho hI
  --> Wl : ∀ (x : T2 ι ι), qf ((car.fer ho).G Ψ + (car.fer ho).GE Ψ I) x x ≤ 11 * qf ((car.fer ho).G Ψ) x x
  have be := dot_nonneg (S.bessel M) Wp (CAR.W_T ho)
  --> be : 0 ≤ dot (S.Cl - ∑ x ∈ M, S.Gr (S.E x)) ((car.fer ho).G Ψ + (car.fer ho).GE Ψ I)
  have fr := qf_frob ((car.fer ho).G_psd Ψ) (Fer.G_T _ _) d hd
  --> fr : ∀ (x : T2 ι ι), qf ((car.fer ho).G Ψ) x x ≤ (∑ r, ∑ s, d r * d s * x r s ^ 2) * dot (kron (diag fun i => 1 / d i) (diag fun i => 1 / d i)) ((car.fer ho).G Ψ)
  have eg : dot2 hA ((car.fer ho).g Ψ) = ∑ σ, ∑ q, ∑ r, hA q r * ⟪car.a σ (p q) Ψ, car.a σ (p r) Ψ⟫ := by simp only [dot2, Fer.g, CAR.fer_a, mul_sum]; /-> ⊢ ∑ x, ∑ q, ∑ i, hA x q * ⟪((car.a i) (p x)) Ψ, ((car.a i) (p q)) Ψ⟫ = … -/ exact (sum_congr rfl fun _ _ => sum_comm).trans sum_comm
  obtain ⟨y, hy⟩ : ∃ y : Bool → X → FF, ∀ σ x, car.yv p Ψ σ (CAR.Z p (fun q => toH (S.pt q)) (S.gH (S.E x))) = y σ x := ⟨_, fun _ _ => rfl⟩
  simp only [g1] at l1
  simp only [gH_lin, map_sum, map_smul, hy] at l1
  simp only [g2, hy, qf1, Pi.zero_apply, zero_smul, zero_mul, sum_const_zero, add_zero, mul_zero, sub_zero] at l2
  --> l2 : ∀ (x : X), ∑ x_1, ‖y x_1 x‖ ^ 2 ≤ c1 / 4 * (dot (S.Gr (S.E x)) ((car.fer ho).G Ψ + (car.fer ho).GE Ψ I) + ∑ q, qf ((car.fer ho).G Ψ + (car.fer ho).GE Ψ I) (S.Wf (S.E x) (S.pt q)) (S.Wf (S.E x) (S.pt q) + 2 • S.Wf (S.E x) (S.pf q))) + 11 * c2 / 4 * ∑ q, I q * qf ((car.fer ho).G Ψ) (S.Wf (S.E x) (S.pt q) + S.Wf (S.E x) (S.pf q)) (S.Wf (S.E x) (S.pt q) + S.Wf (S.E x) (S.pf q))
  simp only [hy] at cr
  --> cr : 2 * ∑ x, ∑ x_1 ∈ M, ⟪((car.a x) (S.e x_1)) Ψ - ∑ q, (if x_1 ∈ S.B1 then S.Pt q x_1 else 0) • ((car.a x) (p q)) Ψ, y x x_1⟫ = …
  have WT : ∃ W' : TT ι, ∀ a b c d, ((car.fer ho).G Ψ + (car.fer ho).GE Ψ I) a b c d = W' a b c d + W' c d a b :=
    ⟨fun a b c d => ((car.fer ho).G Ψ + (car.fer ho).GE Ψ I) a b c d / 2, fun a b c d => by linarith [CAR.W_T (C := car) (ψ := Ψ) (I := I) ho a b c d]⟩
  generalize (car.fer ho).G Ψ + (car.fer ho).GE Ψ I = W at *
  --> W : TT ι;  Wp : PSD4 W;  Wl : ∀ (x : T2 ι ι), qf W x x ≤ 11 * qf ((car.fer ho).G Ψ) x x
  --> be : 0 ≤ dot (S.Cl - ∑ x ∈ M, S.Gr (S.E x)) W
  --> l1 : ∀ (m : κ), ∑ x, ‖∑ x_1 ∈ S.B1, rf m x_1 • y x x_1 + ∑ r, b m r • ((car.a x) (p r)) Ψ‖ ^ 2 ≤ c1 / 4 * (dot (S.Gr (S.lin (rf m))) W + ∑ q, qf W (S.wt rf b m q) (S.wt rf b m q + 2 • S.wp rf m q)) + 11 * c2 / 4 * ∑ q, I q * qf ((car.fer ho).G Ψ) (S.wt rf b m q + S.wp rf m q) (S.wt rf b m q + S.wp rf m q) + c3 / 11 * (11 * qf1 ((car.fer ho).g Ψ) (b m) (b m) - qf1 (tr13 ((car.fer ho).G Ψ)) (b m) (b m))
  --> l2 : ∀ (x : X), ∑ x_1, ‖y x_1 x‖ ^ 2 ≤ c1 / 4 * (dot (S.Gr (S.E x)) W + ∑ q, qf W (S.Wf (S.E x) (S.pt q)) …) + …
  --> WT : ∃ W', ∀ (a b c d : ι), W a b c d = W' a b c d + W' c d a b
  --> ⊢ … - c1 / 4 * dot (S.St rf b Λ η) W - … - … - … + D - (molecule 12 6 nuclei).energy ψ ≤ …
  generalize (car.fer ho).G Ψ = G at *
  --> G : TT ι;  hV : 2 * D ≤ Vee ψ + dot S.V G
  --> fr : ∀ (x : T2 ι ι), qf G x x ≤ (∑ r, ∑ s, d r * d s * x r s ^ 2) * dot … G;  cr : … = … - dot S.V G
  --> Wl : ∀ (x : T2 ι ι), qf W x x ≤ 11 * qf G x x
  --> l1 : ∀ (m : κ), … ≤ … + 11 * c2 / 4 * ∑ q, I q * qf G (S.wt rf b m q + S.wp rf m q) (S.wt rf b m q + S.wp rf m q) + c3 / 11 * (… - qf1 (tr13 G) (b m) (b m))
  --> l2 : ∀ (x : X), ∑ x_1, ‖y x_1 x‖ ^ 2 ≤ … + 11 * c2 / 4 * ∑ q, I q * qf G … …
  --> ⊢ -240 + dot2 hA ((car.fer ho).g Ψ) + dot S.V G / 2 - c1 / 4 * dot (S.St rf b Λ η) W - 11 * c2 / 4 * dot (S.SI rf b I) G - c3 / 11 * (… - dot (kron (mm2 b b) δ) G) - … * dot … G + D - (molecule 12 6 nuclei).energy ψ ≤ …
  generalize (car.fer ho).g Ψ = g at *
  --> g : T2 ι ι;  eg : dot2 hA g = ∑ σ, ∑ q, ∑ r, hA q r * ⟪((car.a σ) (p q)) Ψ, ((car.a σ) (p r)) Ψ⟫
  --> l1 : ∀ (m : κ), … ≤ … + c3 / 11 * (11 * qf1 g (b m) (b m) - qf1 (tr13 G) (b m) (b m))
  --> ⊢ -240 + dot2 hA g + dot S.V G / 2 - c1 / 4 * dot (S.St rf b Λ η) W - 11 * c2 / 4 * dot (S.SI rf b I) G - c3 / 11 * (11 * dot2 (mm2 b b) g - dot (kron (mm2 b b) δ) G) - … + D - (molecule 12 6 nuclei).energy ψ ≤ …
  generalize dot (kron (diag fun i => 1 / d i) (diag fun i => 1 / d i)) G = Gd at *
  --> Gd : ℝ;  fr : ∀ (x : T2 ι ι), qf G x x ≤ (∑ r, ∑ s, d r * d s * x r s ^ 2) * Gd
  --> ⊢ … - … * Gd + D - (molecule 12 6 nuclei).energy ψ ≤ …
  have l3 (x) : ∑ σ, ‖y σ x‖ ^ 2 ≤ c1 / 4 * dot (S.Gr (S.E x)) W + 11 / 4 * S.tl I d c1 c2 x * Gd := by
    have k (q) (u v : T2 ι ι) : c1 / 4 * qf W u (u + (2:ℝ) • v) + 11 * c2 / 4 * (I q * qf G (u + v) (u + v)) ≤
        11 / 4 * ((c1 + c2 * I q) * ∑ r, ∑ s, d r * d s * (u r s + v r s) ^ 2) * Gd := by
      have e : qf W (u + v) (u + v) = qf W u (u + (2:ℝ) • v) + qf W v v := by
        obtain ⟨W', h⟩ := WT; simp only [qf, h, Pi.add_apply, Pi.smul_apply, smul_eq_mul]; /-> W' : TT ι;  h : ∀ (a b c d : ι), W a b c d = W' a b c d + W' c d a b  ⊢ ∑ x, ∑ x_1, ∑ x_2, ∑ x_3, (u x x_1 + v x x_1) * (u x_2 x_3 + v x_2 x_3) * (W' x x_1 x_2 x_3 + W' x_2 x_3 x x_1) = ∑ x, ∑ x_1, ∑ x_2, ∑ x_3, u x x_1 * (u x_2 x_3 + 2 * v x_2 x_3) * (W' x x_1 x_2 x_3 + W' x_2 x_3 x x_1) + ∑ x, ∑ x_1, ∑ x_2, ∑ x_3, v x x_1 * v x_2 x_3 * (W' x x_1 x_2 x_3 + W' x_2 x_3 x x_1) -/ einsum
      have i : 0 ≤ I q := by rcases hI q with h | h <;> simp [h]
      have f := fr (u + v); simp only [Pi.add_apply] at f
      --> f : qf G (u + v) (u + v) ≤ (∑ x, ∑ x_1, d x * d x_1 * (u x x_1 + v x x_1) ^ 2) * Gd
      have : qf W u (u + (2:ℝ) • v) ≤ 11 * qf G (u + v) (u + v) := by linarith [Wp v, Wl (u + v)]
      linarith [mul_le_mul_of_nonneg_left this p1.le, mul_le_mul_of_nonneg_left f (show 0 ≤ c1 + c2 * I q by positivity)]
    have := sum_le_sum fun q (_ : q ∈ univ) => k q (S.Wf (S.E x) (S.pt q)) (S.Wf (S.E x) (S.pf q))
    --> this : ∑ i, (c1 / 4 * qf W (S.Wf (S.E x) (S.pt i)) (S.Wf (S.E x) (S.pt i) + 2 • S.Wf (S.E x) (S.pf i)) + 11 * c2 / 4 * (I i * qf G (S.Wf (S.E x) (S.pt i) + S.Wf (S.E x) (S.pf i)) (S.Wf (S.E x) (S.pt i) + S.Wf (S.E x) (S.pf i)))) ≤ ∑ i, 11 / 4 * ((c1 + c2 * I i) * ∑ r, ∑ s, d r * d s * (S.Wf (S.E x) (S.pt i) r s + S.Wf (S.E x) (S.pf i) r s) ^ 2) * Gd
    rw [sum_add_distrib, ← mul_sum, ← mul_sum, ← sum_mul, ← mul_sum] at this
    --> this : c1 / 4 * ∑ i, … + 11 * c2 / 4 * ∑ i, I i * … ≤ (11 / 4 * ∑ i, (c1 + c2 * I i) * …) * Gd
    rw [tl]; /-> ⊢ ∑ σ, ‖y σ x‖ ^ 2 ≤ c1 / 4 * dot (S.Gr (S.E x)) W + (11 / 4 * ∑ q, (c1 + c2 * I q) * ∑ r, ∑ s, d r * d s * (S.Wf (S.E x) (S.pt q) r s + S.Wf (S.E x) (S.pf q) r s) ^ 2) * Gd -/ linarith [l2 x]
  have l4 := sum_le_sum fun x (_ : x ∈ M) => mul_le_mul_of_nonneg_left (l3 x) (show 0 ≤ if x ∈ S.B1 then η else 1 / Λ by positivity)
  --> l4 : ∑ i ∈ M, (if i ∈ S.B1 then η else 1 / Λ) * ∑ σ, ‖y σ i‖ ^ 2 ≤ ∑ i ∈ M, (if i ∈ S.B1 then η else 1 / Λ) * (c1 / 4 * dot (S.Gr (S.E i)) W + 11 / 4 * S.tl I d c1 c2 i * Gd)
  have sp (f : X → ℝ) : ∑ x ∈ M, (if x ∈ S.B1 then η else 1 / Λ) * f x = η * ∑ x ∈ S.B1, f x + 1 / Λ * ∑ x ∈ M \ S.B1, f x := by
    rw [← sum_sdiff M1, add_comm, mul_sum, mul_sum]; congr 1 <;> refine sum_congr rfl fun x hx => ?_
    --> x : X;  hx : x ∈ S.B1  ⊢ (if x ∈ S.B1 then η else 1 / Λ) * f x = η * f x
    exacts [by rw [if_pos hx], by rw [if_neg (mem_sdiff.1 hx).2]]
  have et : ∑ x ∈ B2, (if x ∈ S.B1 then η else 1 / Λ) * S.tl I d c1 c2 x = _ :=
    (sum_subset M2 fun x _ hx => by simp [tl, (hB2 x hx _ _ _).1, (hB2 x hx _ _ _).2]).trans (sp _)
  --> et : ∑ x ∈ B2, (if x ∈ S.B1 then η else 1 / Λ) * S.tl I d c1 c2 x = η * ∑ x ∈ S.B1, S.tl I d c1 c2 x + 1 / Λ * ∑ x ∈ M \ S.B1, S.tl I d c1 c2 x
  simp only [sp] at l4; simp only [sum_add_distrib, ← mul_sum, ← sum_mul] at l4
  --> l4 : η * ∑ x ∈ S.B1, ∑ σ, ‖y σ x‖ ^ 2 + 1 / Λ * ∑ x ∈ M \ S.B1, ∑ σ, ‖y σ x‖ ^ 2 ≤ η * (c1 / 4 * ∑ i ∈ S.B1, dot (S.Gr (S.E i)) W + (11 / 4 * ∑ i ∈ S.B1, S.tl I d c1 c2 i) * Gd) + 1 / Λ * (c1 / 4 * ∑ i ∈ M \ S.B1, dot (S.Gr (S.E i)) W + (11 / 4 * ∑ i ∈ M \ S.B1, S.tl I d c1 c2 i) * Gd)
  have ds {τ : Type} (s : Finset τ) (A : τ → TT ι) : dot (∑ x ∈ s, A x) W = ∑ x ∈ s, dot (A x) W := by simp only [dot, Finset.sum_apply]; /-> ⊢ ∑ x, ∑ x_1, ∑ x_2, ∑ x_3, (∑ c ∈ s, A c x x_1 x_2 x_3) * W x x_1 x_2 x_3 = ∑ x ∈ s, ∑ p, ∑ q, ∑ r, ∑ s, A x p q r s * W p q r s -/ einsum
  rw [dot_sub, ds, ← sum_sdiff M1] at be
  --> be : 0 ≤ dot S.Cl W - (∑ x ∈ M \ S.B1, dot (S.Gr (S.E x)) W + ∑ x ∈ S.B1, dot (S.Gr (S.E x)) W)
  have l5 := sum_le_sum fun m (_ : m ∈ univ) => l1 m
  --> l5 : ∑ i, ∑ x, ‖∑ x_1 ∈ S.B1, rf i x_1 • y x x_1 + ∑ r, b i r • ((car.a x) (p r)) Ψ‖ ^ 2 ≤ ∑ i, (c1 / 4 * (dot (S.Gr (S.lin (rf i))) W + ∑ q, qf W (S.wt rf b i q) (S.wt rf b i q + 2 • S.wp rf i q)) + 11 * c2 / 4 * ∑ q, I q * qf G (S.wt rf b i q + S.wp rf i q) (S.wt rf b i q + S.wp rf i q) + c3 / 11 * (11 * qf1 g (b i) (b i) - qf1 (tr13 G) (b i) (b i)))
  simp only [sum_add_distrib, sum_sub_distrib, ← mul_sum] at l5
  --> l5 : … ≤ c1 / 4 * (∑ x, dot (S.Gr (S.lin (rf x))) W + ∑ x, ∑ q, qf W (S.wt rf b x q) (S.wt rf b x q + 2 • S.wp rf x q)) + 11 * c2 / 4 * ∑ i, … + c3 / 11 * (11 * ∑ i, qf1 g (b i) (b i) - ∑ x, qf1 (tr13 G) (b x) (b x))
  have eI : dot (S.SI rf b I) G = ∑ m, ∑ q, I q * qf G (S.wt rf b m q + S.wp rf m q) (S.wt rf b m q + S.wp rf m q) := by
    simp only [dot, SI, qf, Pi.add_apply]; /-> ⊢ ∑ x, ∑ x_1, ∑ x_2, ∑ x_3, (∑ x_4, ∑ x_5, I x_5 * ((S.wt rf b x_4 x_5 x x_1 + S.wp rf x_4 x_5 x x_1) * (S.wt rf b x_4 x_5 x_2 x_3 + S.wp rf x_4 x_5 x_2 x_3))) * G x x_1 x_2 x_3 = ∑ x, ∑ x_1, I x_1 * ∑ x_2, ∑ x_3, ∑ x_4, ∑ x_5, (S.wt rf b x x_1 x_2 x_3 + S.wp rf x x_1 x_2 x_3) * (S.wt rf b x x_1 x_4 x_5 + S.wp rf x x_1 x_4 x_5) * G x_2 x_3 x_4 x_5 -/ einsum
  simp only [et, eI, St, Clo, dot_add, dot_smul, ds, dot_mm, dot_kron_δ, dot2_mm2, eg, Pi.add_apply, Pi.smul_apply]
  have ea (σ q) : car.a σ (p q) Ψ = ∑ x ∈ S.B1, S.P q x • car.a σ (S.e x) Ψ := by
    rw [ep, show toH (S.pf q) = ∑ x ∈ S.B1, S.P q x • S.e x from toH_lin _ S.eL _]
    --> ⊢ ((car.a σ) (∑ x ∈ S.B1, S.P q x • S.e x)) Ψ = ∑ x ∈ S.B1, S.P q x • ((car.a σ) (S.e x)) Ψ
    simp only [map_sum, map_smul, ContinuousLinearMap.sum_apply, ContinuousLinearMap.smul_apply]
  have o := ob (M \ S.B1) disjoint_sdiff
  --> o : ∑ x ∈ S.B1, ∑ y ∈ S.B1, F x y * ∑ σ, ⟪((car.a σ) (S.e x)) Ψ, ((car.a σ) (S.e y)) Ψ⟫ + ∑ x ∈ M \ S.B1, Λ * ∑ σ, ⟪((car.a σ) (S.e x)) Ψ, ((car.a σ) (S.e x)) Ψ⟫ ≤ (molecule 12 6 nuclei).energy ψ + 240 - Vee ψ / 2
  --> ⊢ (long)
  obtain ⟨c, hc⟩ : ∃ c : Bool → X → FF, ∀ σ x, car.a σ (S.e x) Ψ = c σ x := ⟨_, fun _ _ => rfl⟩
  obtain ⟨a, ha⟩ : ∃ c : Bool → ι → FF, ∀ σ x, car.a σ (p x) Ψ = c σ x := ⟨_, fun _ _ => rfl⟩
  simp only [hc, ha] at o ea cr l5 ⊢
  --> o : ∑ x ∈ S.B1, ∑ x_1 ∈ S.B1, F x x_1 * ∑ x_2, ⟪c x_2 x, c x_2 x_1⟫ + ∑ x ∈ M \ S.B1, Λ * ∑ x_1, ⟪c x_1 x, c x_1 x⟫ ≤ …
  --> ea : ∀ (σ : Bool) (q : ι), a σ q = ∑ x ∈ S.B1, S.P q x • c σ x
  --> cr : 2 * ∑ x, ∑ x_1 ∈ M, ⟪c x x_1 - ∑ x_2, (if x_1 ∈ S.B1 then S.Pt x_2 x_1 else 0) • a x x_2, y x x_1⟫ = …
  --> l5 : ∑ x, ∑ x_1, ‖∑ x_2 ∈ S.B1, rf x x_2 • y x_1 x_2 + ∑ x_2, b x x_2 • a x_1 x_2‖ ^ 2 ≤ …  ⊢ (long)
  have v (σ) : 0 ≤ ∑ x ∈ S.B1, ∑ y ∈ S.B1, F x y * ⟪c σ x, c σ y⟫ + ∑ x ∈ M \ S.B1, Λ * ⟪c σ x, c σ x⟫ - ∑ q, ∑ r, hA q r * ⟪a σ q, a σ r⟫ +
      2 * ∑ x ∈ M, ⟪c σ x - ∑ q, (if x ∈ S.B1 then S.Pt q x else 0) • a σ q, y σ x⟫ + ∑ m, ‖∑ x ∈ S.B1, rf m x • y σ x + ∑ r, b m r • a σ r‖ ^ 2 +
      η * ∑ x ∈ S.B1, ‖y σ x‖ ^ 2 + 1 / Λ * ∑ x ∈ M \ S.B1, ‖y σ x‖ ^ 2 := by
    have k1 : 0 ≤ ∑ x ∈ M \ S.B1, (Λ * ⟪c σ x, c σ x⟫ + 2 * ⟪c σ x - ∑ q, (if x ∈ S.B1 then S.Pt q x else 0) • a σ q, y σ x⟫ + 1 / Λ * ‖y σ x‖ ^ 2) := by
      refine sum_nonneg fun x hx => (div_nonneg (real_inner_self_nonneg (x := Λ • c σ x + y σ x)) hΛ.le).trans_eq ?_
      --> x : X;  hx : x ∈ M \ S.B1  ⊢ ⟪Λ • c σ x + y σ x, Λ • c σ x + y σ x⟫ / Λ = … + 1 / Λ * ‖y σ x‖ ^ 2
      simp only [if_neg (mem_sdiff.1 hx).2, zero_smul, sum_const_zero, sub_zero, real_inner_add_add_self, real_inner_smul_left, real_inner_smul_right, ← real_inner_self_eq_norm_sq]
      --> ⊢ (Λ * (Λ * ⟪c σ x, c σ x⟫) + 2 * (Λ * ⟪c σ x, y σ x⟫) + ⟪y σ x, y σ x⟫) / Λ = Λ * ⟪c σ x, c σ x⟫ + 2 * ⟪c σ x, y σ x⟫ + 1 / Λ * ⟪y σ x, y σ x⟫
      field_simp
    obtain ⟨w, B, -⟩ := exists_hilbertBasis ℝ FF
    --> w : Set FF;  B : HilbertBasis ↑w ℝ FF
    have H (u v : FF) : HasSum (fun i => ⟪B i, u⟫ * ⟪B i, v⟫) ⟪u, v⟫ := by simpa only [real_inner_comm u] using B.hasSum_inner_mul_inner u v
    have k2 := (((((hasSum_sum fun x (_ : x ∈ S.B1) => hasSum_sum fun y (_ : y ∈ S.B1) => (H (c σ x) (c σ y)).mul_left (F x y)).sub
      (hasSum_sum fun q (_ : q ∈ univ) => hasSum_sum fun r (_ : r ∈ univ) => (H (a σ q) (a σ r)).mul_left (hA q r))).add
      ((hasSum_sum fun x (_ : x ∈ S.B1) => H (c σ x - ∑ q, S.Pt q x • a σ q) (y σ x)).mul_left 2)).add
      (hasSum_sum fun m (_ : m ∈ univ) => H (∑ x ∈ S.B1, rf m x • y σ x + ∑ r, b m r • a σ r) (∑ x ∈ S.B1, rf m x • y σ x + ∑ r, b m r • a σ r))).add
      ((hasSum_sum fun x (_ : x ∈ S.B1) => H (y σ x) (y σ x)).mul_left η)).nonneg fun i => by
        --> i : ↑w
        --> ⊢ 0 ≤ ∑ i_1 ∈ S.B1, ∑ i_2 ∈ S.B1, F i_1 i_2 * (⟪B i, c σ i_1⟫ * ⟪B i, c σ i_2⟫) - ∑ i_1, ∑ i_2, hA i_1 i_2 * (⟪B i, a σ i_1⟫ * ⟪B i, a σ i_2⟫) + 2 * ∑ i_1 ∈ S.B1, ⟪B i, c σ i_1 - ∑ q, S.Pt q i_1 • a σ q⟫ * ⟪B i, y σ i_1⟫ + ∑ i_1, ⟪B i, ∑ x ∈ S.B1, rf i_1 x • y σ x + ∑ r, b i_1 r • a σ r⟫ * ⟪B i, ∑ x ∈ S.B1, rf i_1 x • y σ x + ∑ r, b i_1 r • a σ r⟫ + η * ∑ i_1 ∈ S.B1, ⟪B i, y σ i_1⟫ * ⟪B i, y σ i_1⟫
        refine (hR (fun x => ⟪B i, c σ x⟫) (fun x => ⟪B i, y σ x⟫) (fun q => ⟪B i, a σ q⟫) fun q => by rw [ea]; inner_nf).trans_eq ?_
        --> ⊢ (∑ x ∈ S.B1, ∑ y ∈ S.B1, F x y * (⟪B i, c σ x⟫ * ⟪B i, c σ y⟫) - qf1 hA (fun q => ⟪B i, a σ q⟫) fun q => ⟪B i, a σ q⟫) + 2 * ∑ x ∈ S.B1, (⟪B i, c σ x⟫ - ∑ q, S.Pt q x * ⟪B i, a σ q⟫) * ⟪B i, y σ x⟫ + ∑ m, (∑ x ∈ S.B1, rf m x * ⟪B i, y σ x⟫ + ∑ r, b m r * ⟪B i, a σ r⟫) ^ 2 + η * ∑ x ∈ S.B1, ⟪B i, y σ x⟫ ^ 2 = …
        inner_nf; /-> ⊢ … = … + 2 * ∑ x ∈ S.B1, (⟪B i, c σ x⟫ - ∑ x_1, S.Pt x_1 x * ⟪B i, a σ x_1⟫) * ⟪B i, y σ x⟫ + ∑ x, (∑ x_1 ∈ S.B1, rf x x_1 * ⟪B i, y σ x_1⟫ + ∑ x_1, b x x_1 * ⟪B i, a σ x_1⟫) * (∑ x_1 ∈ S.B1, rf x x_1 * ⟪B i, y σ x_1⟫ + ∑ x_1, b x x_1 * ⟪B i, a σ x_1⟫) + … -/ simp only [qf1, pow_two, mul_comm (hA _ _)]
    --> k2 : 0 ≤ ∑ i ∈ S.B1, ∑ i_1 ∈ S.B1, F i i_1 * ⟪c σ i, c σ i_1⟫ - ∑ i, ∑ i_1, hA i i_1 * ⟪a σ i, a σ i_1⟫ + 2 * ∑ i ∈ S.B1, ⟪c σ i - ∑ q, S.Pt q i • a σ q, y σ i⟫ + ∑ i, ⟪∑ x ∈ S.B1, rf i x • y σ x + ∑ r, b i r • a σ r, ∑ x ∈ S.B1, rf i x • y σ x + ∑ r, b i r • a σ r⟫ + η * ∑ i ∈ S.B1, ⟪y σ i, y σ i⟫
    rw [sum_add_distrib, sum_add_distrib, ← mul_sum _ _ 2, ← mul_sum _ _ (1 / Λ)] at k1
    --> k1 : 0 ≤ ∑ x ∈ M \ S.B1, Λ * ⟪c σ x, c σ x⟫ + 2 * ∑ i ∈ M \ S.B1, ⟪c σ i - ∑ q, (if i ∈ S.B1 then S.Pt q i else 0) • a σ q, y σ i⟫ + 1 / Λ * ∑ i ∈ M \ S.B1, ‖y σ i‖ ^ 2
    have : ∑ x ∈ S.B1, ⟪c σ x - ∑ q, (if x ∈ S.B1 then S.Pt q x else 0) • a σ q, y σ x⟫ = ∑ x ∈ S.B1, ⟪c σ x - ∑ q, S.Pt q x • a σ q, y σ x⟫ :=
      sum_congr rfl fun x hx => by simp only [if_pos hx]
    rw [← sum_sdiff M1, this]; simp only [← real_inner_self_eq_norm_sq] at k1 ⊢; /-> k1 : 0 ≤ … + 1 / Λ * ∑ x ∈ M \ S.B1, ⟪y σ x, y σ x⟫  ⊢ 0 ≤ … + 2 * (∑ x ∈ M \ S.B1, … + ∑ x ∈ S.B1, ⟪c σ x - ∑ q, S.Pt q x • a σ q, y σ x⟫) + ∑ x, ⟪∑ x_1 ∈ S.B1, rf x x_1 • y σ x_1 + ∑ r, b x r • a σ r, ∑ x_1 ∈ S.B1, rf x x_1 • y σ x_1 + ∑ r, b x r • a σ r⟫ + η * ∑ x ∈ S.B1, ⟪y σ x, y σ x⟫ + 1 / Λ * ∑ x ∈ M \ S.B1, ⟪y σ x, y σ x⟫ -/ linarith
  simp only [Fintype.sum_bool, mul_add, sum_add_distrib] at o cr l5 l4 ⊢
  --> o : ∑ x ∈ S.B1, ∑ x_1 ∈ S.B1, F x x_1 * ⟪c true x, c true x_1⟫ + ∑ x ∈ S.B1, ∑ x_1 ∈ S.B1, F x x_1 * ⟪c false x, c false x_1⟫ + (∑ x ∈ M \ S.B1, Λ * ⟪c true x, c true x⟫ + ∑ x ∈ M \ S.B1, Λ * ⟪c false x, c false x⟫) ≤ …
  --> cr : 2 * ∑ x ∈ M, ⟪c true x - ∑ x_1, (if x ∈ S.B1 then S.Pt x_1 x else 0) • a true x_1, y true x⟫ + 2 * ∑ x ∈ M, ⟪c false x - ∑ x_1, (if x ∈ S.B1 then S.Pt x_1 x else 0) • a false x_1, y false x⟫ = …
  --> l5 : ∑ x, ‖∑ x_1 ∈ S.B1, rf x x_1 • y true x_1 + ∑ x_1, b x x_1 • a true x_1‖ ^ 2 + ∑ x, ‖∑ x_1 ∈ S.B1, rf x x_1 • y false x_1 + ∑ x_1, b x x_1 • a false x_1‖ ^ 2 ≤ c1 / 4 * ∑ x, dot (S.Gr (S.lin (rf x))) W + c1 / 4 * … + … + …
  --> l4 : η * ∑ x ∈ S.B1, ‖y true x‖ ^ 2 + η * ∑ x ∈ S.B1, ‖y false x‖ ^ 2 + (1 / Λ * ∑ x ∈ M \ S.B1, ‖y true x‖ ^ 2 + 1 / Λ * ∑ x ∈ M \ S.B1, ‖y false x‖ ^ 2) ≤ η * (c1 / 4 * ∑ i ∈ S.B1, dot (S.Gr (S.E i)) W) + η * (… * Gd) + (1 / Λ * (c1 / 4 * …) + 1 / Λ * (… * Gd))
  --> ⊢ (long)
  linarith [v true, v false, mul_nonneg (show 0 ≤ c1 * (1 / Λ) by positivity) be]
end Setup
end Ni
end
end

-- Module Sys3
section
open MeasureTheory
set_option maxRecDepth 10000
set_option maxHeartbeats 800000
noncomputable section
namespace Ni
run_cmd Lean.modifyEnv fun e => Lean.Meta.congrExtension.modifyState e fun s => {lemmas := s.lemmas.insert ``Finset.sum []}
open Finset QM Real
open scoped RealInnerProductSpace
open Numerics hiding KK fw nd gc zz OO
def FX (x y : XX) : ℝ := δ x.1.1 y.1.1 * δ (x.2 : ℕ) y.2 * Fm (izB x.1.1 x.1.2) (izB y.1.1 y.1.2)
theorem G_flip (f : Fer (Orb FA) FF) (Ψ : FF) (p q r s) : f.G Ψ p q r s = f.G Ψ r s p q :=
  sum_U fun _ => sum_U fun _ => real_inner_comm _ _
theorem dot_skew {α β : Type} [Fintype α] [Fintype β] (T G : TT α) (A B : T4 β α α α) (s : ∀ p q r s, G p q r s = G r s p q) : dot (T + (mm A B - mm B A)) G = dot T G := by
  have e : dot (mm A B) G = dot (mm B A) G := by
    have a (F : TT α) : dot F G = ∑ x : α × α, ∑ y : α × α, F x.1 x.2 y.1 y.2 * G x.1 x.2 y.1 y.2 := by simp only [dot, Fintype.sum_prod_type]
    rw [a, a, sum_comm]; refine sum_U fun x => sum_U fun y => ?_
    --> x y : α × α
    --> ⊢ mm A B y.1 y.2 x.1 x.2 * G y.1 y.2 x.1 x.2 = mm B A x.1 x.2 y.1 y.2 * G x.1 x.2 y.1 y.2
    rw [s]; congr 1; /-> ⊢ mm A B y.1 y.2 x.1 x.2 = mm B A x.1 x.2 y.1 y.2 -/ exact sum_U fun _ => sum_U fun _ => mul_comm _ _
  simp only [dot, Pi.add_apply, Pi.sub_apply, add_mul, sub_mul, sum_add_distrib, sum_sub_distrib] at e ⊢; rw [e]; /-> e : ∑ p, ∑ q, ∑ r, ∑ s, mm A B p q r s * G p q r s = ∑ p, ∑ q, ∑ r, ∑ s, mm B A p q r s * G p q r s  ⊢ ∑ x, ∑ x_1, ∑ x_2, ∑ x_3, T x x_1 x_2 x_3 * G x x_1 x_2 x_3 + (∑ p, ∑ q, ∑ r, ∑ s, mm B A p q r s * G p q r s - ∑ x, ∑ x_1, ∑ x_2, ∑ x_3, mm B A x x_1 x_2 x_3 * G x x_1 x_2 x_3) = ∑ x, ∑ x_1, ∑ x_2, ∑ x_3, T x x_1 x_2 x_3 * G x x_1 x_2 x_3 -/ ring
theorem ob_alg {α β γ : Type} [Fintype α] [Fintype β] [Fintype γ] [DecidableEq β] (F : T2 β β) (hA : T2 α α) (P Pt : T2 α β) (b : T2 γ α) (rf : T2 γ β) (η : ℝ) (c y : β → ℝ) :
    qf1 (F - mm2 P (mm2 (tp hA) P) + mm2 (mm2 (tp b) P) (mm2 (tp b) P)) c c + 2 * qf1 (δ - mm2 P Pt + mm2 (mm2 (tp b) P) rf) c y + qf1 (mm2 rf rf + η • δ) y y =
    ∑ x, ∑ z, F x z * (c x * c z) - qf1 hA (fun q => ∑ x, P q x * c x) (fun q => ∑ x, P q x * c x) + 2 * ∑ x, (c x - ∑ q, Pt q x * ∑ x, P q x * c x) * y x +
      ∑ m, (∑ x, rf m x * y x + ∑ r, b m r * ∑ x, P r x * c x) ^ 2 + η * ∑ x, y x ^ 2 := by
  simp only [qf1, mm2, tp, Pi.add_apply, Pi.sub_apply, Pi.smul_apply, smul_eq_mul, sq]; einsum
namespace F2
variable (h : F2) (k1 : F1)
include h
theorem co_lin {X : Fam} (hX : X.Lt 19) (c) (p : Orb X) (z) : ∑ x ∈ ES FB nnB, co X c p x * EE x z = WB (X.l p.1) p.2 (RF (X.l p.1) 38 (c p.1)) z := by
  refine (h.enB.co_sum hX c p fun l n m => ww z * BB l m (FR l n) z).trans ?_
  --> ⊢ ∑ n ∈ range (cB (X.l ↑p.fst)), c (↑p.fst) n * (ww z * BB (X.l ↑p.fst) (↑p.snd) (FR (X.l ↑p.fst) n) z) = …
  rw [WB, BB_lin (F := RF _ _ _) fun x => rfl, mul_sum]; /-> ⊢ … = ∑ i ∈ range (38 - 2 * X.l ↑p.fst), ww z * (c (↑p.fst) i * BB (X.l ↑p.fst) (↑p.snd) (FR (X.l ↑p.fst) i) z) -/ exact sum_R fun _ _ => by ring
theorem co_ip {X : Fam} (hX : X.Lt 19) {F v} (t : Tab X 37 F v) (p : Orb X) (z) :
    ∑ x ∈ ES FB nnB, co X (fun P n => ∑ g ∈ range 172, wg g * (v P g * FRt (X.l P) n g)) p x * EE x z = WB (X.l p.1) p.2 (F p.1) z := by
  rw [h.co_lin hX]; congr 1; funext x
  --> x : ℝ
  --> ⊢ RF (X.l ↑p.fst) 38 (fun n => ∑ g ∈ range 172, wg g * (v (↑p.fst) g * FRt (X.l ↑p.fst) n g)) x = F (↑p.fst) x
  rw [(t.o p).exp (N := 38 - 2 * X.l p.1) (by omega) x]; refine sum_R fun n hn => ?_
  --> n : ℕ;  hn : n < 38 - 2 * X.l ↑p.fst
  --> ⊢ … n * FR (X.l ↑p.fst) n x = ip (F ↑p.fst) (FR (X.l ↑p.fst) n) * FR (X.l ↑p.fst) n x
  rw [ip_quad (t.o p).isP (FR_dv _ _).isP (by omega)]; /-> ⊢ … = (∑ k ∈ range 172, wg k * (F (↑p.fst) (xg k) * FR (X.l ↑p.fst) n (xg k))) * FR (X.l ↑p.fst) n x -/ simp only [t.e, FRt_eq]
def S : Setup XX (Orb FA) where
  w := ww
  E := EE
  f r := WB (lA r.1) r.2 (fG r.1)
  B1 := ES FB nnB
  Pt := co FA Ptc
  P := co FA pcf
  mE x := ww_meas.mul (BB_bd _ _ (FR_cont _ _)).measurable
  ww := ww_W
  basis := EE_basis
  eL x := WB_L2 x.2 (FR_cont _ _)
  fb r := WB_bd _ _ (by fun_prop)
  fL r := BB_L2 r.2 (h.bG.c r)
  ptL r := WB_L2 r.2 (h.bG.c r)
  hPt r z := by
    --> ⊢ ww z * (ww z * WB (lA ↑r.fst) (↑r.snd) (fG ↑r.fst) z) = ∑ x ∈ ES FB nnB, co FA Ptc r x * EE x z
    refine .trans ?_ (h.co_ip h.l6.up ⟨fun P k => (h.bT.dv P k).mono le_rfl (by omega), h.bT.e⟩ r z).symm
    --> ⊢ ww z * (ww z * WB (lA ↑r.fst) (↑r.snd) (fG ↑r.fst) z) = WB (FA.l ↑r.fst) (↑r.snd) (fT ↑r.fst) z
    rw [ww_WB, WB]
    --> ⊢ ww z * (om (xz z) * BB (lA ↑r.fst) (↑r.snd) (fG ↑r.fst) z) = ww z * BB (FA.l ↑r.fst) (↑r.snd) (fT ↑r.fst) z
    rcases (u_nn z).eq_or_lt with e | e; /-> e : 0 = 1 + xz z -/ · simp [ww, om, ← e]
    --> e : 0 < 1 + xz z
    simp only [BB, om, fG, fT]; /-> ⊢ ww z * ((1 - xz z) ^ 3 / (1 + xz z) * ((1 - xz z) * (1 / 8 * RF (lA ↑r.fst) 22 (ptc ↑r.fst) (xz z) * (1 + xz z)) * Y (lA ↑r.fst) (↑r.snd) (dir z))) = ww z * ((1 - xz z) * (1 / 8 * RF (lA ↑r.fst) 22 (ptc ↑r.fst) (xz z) * (1 - xz z) ^ 3) * Y (lA ↑r.fst) (↑r.snd) (dir z)) -/ field_simp
theorem ptG (r z) : h.S.pt r z = om (xz z) * BB (lA r.1) r.2 (fG r.1) z := ww_WB ..
theorem ptT (r) {z} (n : z ≠ 0) : h.S.pt r z = BB (lA r.1) r.2 (fT r.1) z := by
  have := u_pos n; rw [ptG]; simp only [BB, om, fG, fT]; /-> this : 0 < 1 + xz z  ⊢ (1 - xz z) ^ 3 / (1 + xz z) * ((1 - xz z) * (1 / 8 * RF (lA ↑r.fst) 22 (ptc ↑r.fst) (xz z) * (1 + xz z)) * Y (lA ↑r.fst) (↑r.snd) (dir z)) = (1 - xz z) * (1 / 8 * RF (lA ↑r.fst) 22 (ptc ↑r.fst) (xz z) * (1 - xz z) ^ 3) * Y (lA ↑r.fst) (↑r.snd) (dir z) -/ field_simp
theorem pfP (r z) : h.S.pf r z = om (xz z) * BB (lA r.1) r.2 (fP r.1) z := by
  have e : RF (lA r.1) 38 (pcf r.1) = fP r.1 := funext fun x => (sum_subset (range_subset_range.2 (by omega)) fun n _ k => by rw [pcf, if_neg (mt mem_range.2 k), zero_mul]).symm
  have := h.co_lin h.l6.up pcf r z
  --> this : ∑ x ∈ ES FB nnB, co FA pcf r x * EE x z = WB (FA.l ↑r.fst) (↑r.snd) (RF (FA.l ↑r.fst) 38 (pcf ↑r.fst)) z
  rw [← ww_WB, ← e, ← this, mul_sum]; /-> ⊢ h.S.pf r z = ∑ i ∈ ES FB nnB, ww z * (co FA pcf r i * EE i z) -/ exact sum_congr rfl fun x _ => mul_left_comm ..
theorem wf {X d F v e H w} (a : Tab X d F v) (b : Tab FA e H w) (l : e ≤ 24) {u : Orb X → Space → ℝ} {π' : Orb FA → Space → ℝ} (hu : ∀ p z, u p z = WB (X.l p.1) p.2 (F p.1) z) (hp : ∀ q z, π' q z = om (xz z) * BB (lA q.1) q.2 (H q.1) z) :
    (fun p q => h.S.Wf (u p) (π' q)) = opX (W4 X F H) := by
  ext p q r s
  --> p : Orb X;  q r s : Orb FA  ⊢ h.S.Wf (u p) (π' q) r s = opX (W4 X F H) p q r s
  refine ((W_eq p.2 r.2 q.2 s.2 (a.o p) (h.bG.o r) (b.o q 24) (h.bT.o s) (by have := h.l6.o q; have := h.l6.o s; omega)).ne (fun z n => ?_) rfl).e
  --> z : Space;  n : z ≠ 0
  --> ⊢ om (xz z) * (BB (FA.l ↑q.fst) (↑q.snd) (H ↑q.fst) z * BB (FA.l ↑s.fst) (↑s.snd) (fT ↑s.fst) z * UU (WB (X.l ↑p.fst) (↑p.snd) (F ↑p.fst)) (WB (FA.l ↑r.fst) (↑r.snd) (fG ↑r.fst)) z) = π' q z * (h.S.U (u p) r z * h.S.pt s z)
  rw [hp, h.ptT s n, funext (hu p), show h.S.U _ r z = UU _ (WB (lA r.1) r.2 (fG r.1)) z from rfl]; /-> ⊢ … = om (xz z) * BB (lA ↑q.fst) (↑q.snd) (H ↑q.fst) z * (UU (WB (X.l ↑p.fst) (↑p.snd) (F ↑p.fst)) (WB (lA ↑r.fst) (↑r.snd) (fG ↑r.fst)) z * BB (lA ↑s.fst) (↑s.snd) (fT ↑s.fst) z) -/ ring
theorem hF (N) (dj : Disjoint (ES FB nnB) N) (u) (hu : Test u) (c : XX → ℝ) (hc : ∀ x, c x = ∫ z, ww z * EE x z * u z) :
    ∑ x ∈ ES FB nnB, ∑ y ∈ ES FB nnB, FX x y * (c x * c y) + ∑ x ∈ N, 730 * (c x * c x) ≤ h1 u := by
  have I (x) : HasInt volume (fun z => ww z * EE x z * u z) (c x) := ⟨(h.S.eL x).integrable_mul hu.rapid.memLp, (hc x).symm⟩
  have m : MemLp (fun z => ww z * u z) 2 := (ww_W.mul_rapid hu.rapid).memLp
  have P : HasSum (fun x => c x ^ 2) (∫ z, ww z * u z * (ww z * u z)) := by
    convert parseval EE_basis m m using 2 with x; rw [sq, hc]; /-> x : XX  ⊢ (∫ (z : Space), ww z * EE x z * u z) * ∫ (z : Space), ww z * EE x z * u z = (∫ (z : Space), EE x z * (ww z * u z)) * ∫ (z : Space), EE x z * (ww z * u z) -/ simp only [mul_left_comm (EE x _), mul_assoc]
  have K (x : XX) (n : x ∉ ES FB nnB) : 780 ≤ KK x.1.1 x.1.2 := by
    rw [h.enB.mem, cB] at n
    --> n : ¬(x.fst.1 < 19 ∧ x.fst.2 < 38 - 2 * x.fst.1)
    have : (38 : ℝ) ≤ x.1.2 + 2 * x.1.1 := by norm_cast; /-> ⊢ 38 ≤ x.fst.2 + 2 * x.fst.1 -/ omega
    unfold KK; /-> ⊢ 780 ≤ (↑x.fst.2 + 2 * ↑x.fst.1 + 1) * (↑x.fst.2 + 2 * ↑x.fst.1 + 2) / 2 -/ nlinarith
  have a : 50 * ∫ z, ww z * u z * (ww z * u z) ≤ (∫ z, gradSq u z) / 2 - ∑ x ∈ ES FB nnB ∪ N, (KK x.1.1 x.1.2 - 50) * c x ^ 2 := by
    refine hasSum_le_of_sum_le (P.mul_left 50) fun s => ?_
    --> s : Finset XX  ⊢ ∑ i ∈ s, 50 * c i ^ 2 ≤ …
    have b := kin_bessel (s ∪ (ES FB nnB ∪ N)) hu fun x => (I x).i
    --> b : ∑ x ∈ s ∪ (ES FB nnB ∪ N), KK x.fst.1 x.fst.2 * (∫ (z : Space), ww z * EE x z * u z) ^ 2 ≤ (∫ (z : Space), gradSq u z) / 2
    have d : ∑ x ∈ s, 50 * c x ^ 2 ≤ ∑ x ∈ s ∪ (ES FB nnB ∪ N), 50 * c x ^ 2 := sum_le_sum_of_subset_of_nonneg subset_union_left fun _ _ _ => by positivity
    have e : ∑ x ∈ ES FB nnB ∪ N, (KK x.1.1 x.1.2 - 50) * c x ^ 2 ≤ ∑ x ∈ s ∪ (ES FB nnB ∪ N), (KK x.1.1 x.1.2 - 50) * c x ^ 2 :=
      sum_le_sum_of_subset_of_nonneg subset_union_right fun x _ n => mul_nonneg (by linarith [K x fun k => n (mem_union_left _ k)]) (sq_nonneg _)
    simp only [← hc, sub_mul, sum_sub_distrib] at b e ⊢; linarith
  have b : ∑ x ∈ N, 730 * (c x * c x) ≤ ∑ x ∈ N, (KK x.1.1 x.1.2 - 50) * c x ^ 2 := sum_le_sum fun x k => by nlinarith [K x (disjoint_right.1 dj k), sq_nonneg (c x)]
  rw [sum_union dj, h.enB.sumS] at a
  --> a : … ≤ (∫ (z : Space), gradSq u z) / 2 - (∑ p, (KK (emb nnB p).fst.1 (emb nnB p).fst.2 - 50) * c (emb nnB p) ^ 2 + ∑ x ∈ N, (KK x.fst.1 x.fst.2 - 50) * c x ^ 2)
  obtain ⟨q, hq⟩ : ∃ q : ℝ → ℝ, ∀ x, q x = 50 * (1 - x) ^ 3 - 76 * (1 - x) + 40 := ⟨_, fun _ => rfl⟩
  have qP : IsP 3 q := ((((IsP.v.pow 3).cmul 50).sub ((IsP.v.cmul 76).mono (by omega))).add (.const 40)).congr fun x => (hq x).symm
  have tb {q} (qP : IsP 3 q) : Tab FB 37 (fun P x => q x * RF (lB P) 35 (gmc P) x) fun P g => q (xg g) * vY P g :=
    ⟨fun P k => RF_mul qP 34 (l := lB P) (by have := (h.eB.1 P k).1; omega) _, fun P g => by rw [vY, RF_xg]⟩
  have t1 := tb qP; have t2 := tb (IsP.v.pow 3)
  --> t1 : Tab FB 37 (fun P x => q x * RF (lB P) 35 (gmc P) x) fun P g => q (xg g) * vY P g
  --> t2 : Tab FB 37 (fun P x => (1 - x) ^ 3 * RF (lB P) 35 (gmc P) x) fun P g => (1 - xg g) ^ 3 * vY P g
  obtain ⟨G, hG⟩ : ∃ G : Space → ℝ, ∀ z, G z = ∑ p : Orb FB, c (emb nnB p) * BB (lB p.1) p.2 (RF (lB p.1) 35 (gmc p.1)) z := ⟨_, fun _ => rfl⟩
  have i1 := (HasInt.sum univ fun p : Orb FB => (HasInt.sum (ES FB nnB) fun x => (I x).mul (co FB (fun P n => ∑ g ∈ range 172, wg g * (q (xg g) * vY P g * FRt (lB P) n g)) p x)).mul (c (emb nnB p))).congr
    (g := fun z => om (xz z) * q (xz z) * u z * G z) (fun z => by
      --> z : Space
      --> ⊢ ∑ k, c (emb nnB k) * ∑ k_1 ∈ ES FB nnB, co FB (fun P n => ∑ g ∈ range 172, wg g * (q (xg g) * vY P g * FRt (lB P) n g)) k k_1 * (ww z * EE k_1 z * u z) = om (xz z) * q (xz z) * u z * G z
      rw [hG, mul_sum]; refine sum_U fun p => ?_
      --> p : Orb FB
      --> ⊢ c (emb nnB p) * ∑ k ∈ ES FB nnB, co FB … p k * (ww z * EE k z * u z) = om (xz z) * q (xz z) * u z * (c (emb nnB p) * BB (lB ↑p.fst) (↑p.snd) (RF (lB ↑p.fst) 35 (gmc ↑p.fst)) z)
      have := congrArg (c (emb nnB p) * u z * ·) ((congrArg (ww z * ·) (h.co_ip h.enB.lt t1 p z)).trans (ww_WB ..))
      --> this : c (emb nnB p) * u z * (ww z * ∑ x ∈ ES FB nnB, co FB (fun P n => ∑ g ∈ range 172, wg g * (q (xg g) * vY P g * FRt (FB.l P) n g)) p x * EE x z) = c (emb nnB p) * u z * (om (xz z) * BB (FB.l ↑p.fst) (↑p.snd) (fun x => q x * RF (lB ↑p.fst) 35 (gmc ↑p.fst) x) z)
      refine .trans ?_ (this.trans (by simp only [BB]; /-> ⊢ c (emb nnB p) * u z * (om (xz z) * ((1 - xz z) * (q (xz z) * RF (lB ↑p.fst) 35 (gmc ↑p.fst) (xz z)) * Y (lB ↑p.fst) (↑p.snd) (dir z))) = om (xz z) * q (xz z) * u z * (c (emb nnB p) * ((1 - xz z) * RF (lB ↑p.fst) 35 (gmc ↑p.fst) (xz z) * Y (lB ↑p.fst) (↑p.snd) (dir z))) -/ ring))
      --> ⊢ … = c (emb nnB p) * u z * (ww z * ∑ x ∈ ES FB nnB, co FB (fun P n => ∑ g ∈ range 172, wg g * (q (xg g) * vY P g * FRt (FB.l P) n g)) p x * EE x z)
      simp only [mul_sum]; exact sum_congr rfl fun _ _ => by ring) rfl
  --> i1 : HasInt volume (fun z => om (xz z) * q (xz z) * u z * G z) (∑ k, c (emb nnB k) * ∑ k_1 ∈ ES FB nnB, co FB (fun P n => ∑ g ∈ range 172, wg g * (q (xg g) * vY P g * FRt (lB P) n g)) k k_1 * c k_1)
  have i2 := (HasInt.sum univ fun p : Orb FB => HasInt.sum univ fun r : Orb FB => (BB_int p.2 r.2 (t1.c p) (t2.c r)).mul (c (emb nnB p) * c (emb nnB r))).congr
    (g := fun z => om (xz z) * q (xz z) * (1 - xz z) ^ 3 * (G z * G z)) (fun z => by
      --> z : Space
      --> ⊢ ∑ k, ∑ k_1, c (emb nnB k) * c (emb nnB k_1) * (ww z * BB (FB.l ↑k.fst) (↑k.snd) (fun x => q x * RF (lB ↑k.fst) 35 (gmc ↑k.fst) x) z * (ww z * BB (FB.l ↑k_1.fst) (↑k_1.snd) (fun x => (1 - x) ^ 3 * RF (lB ↑k_1.fst) 35 (gmc ↑k_1.fst) x) z)) = om (xz z) * q (xz z) * (1 - xz z) ^ 3 * (G z * G z)
      rw [hG, sum_mul_sum, ← ww_sq]; simp only [mul_sum]; exact sum_U fun p => sum_U fun r => by simp only [BB]; ring) rfl
  --> i2 : HasInt volume (fun z => om (xz z) * q (xz z) * (1 - xz z) ^ 3 * (G z * G z)) (∑ k, ∑ k_1, c (emb nnB k) * c (emb nnB k_1) * ((ip (fun x => q x * RF (lB ↑k.fst) 35 (gmc ↑k.fst) x) fun x => (1 - x) ^ 3 * RF (lB ↑k_1.fst) 35 (gmc ↑k_1.fst) x) * (δ (FB.l ↑k.fst) (FB.l ↑k_1.fst) * δ ↑k.snd ↑k_1.snd)))
  have r := hu.rapid
  --> r : Rapid u
  have i3 : Integrable fun y : Space => ‖y‖⁻¹ * u y ^ 2 := by fun_prop
  have i4 : Integrable fun y : Space => u y ^ 2 := by fun_prop
  have d := ((i1.mul 2).sub i2).le ((((HasInt.of (f := fun z => ww z * u z * (ww z * u z)) (m.integrable_mul m)).mul 50).sub ((HasInt.of i3).mul 28)).add ((HasInt.of i4).mul 20)) fun z => by
    --> z : Space
    --> ⊢ 2 * (om (xz z) * q (xz z) * u z * G z) - om (xz z) * q (xz z) * (1 - xz z) ^ 3 * (G z * G z) ≤ 50 * (ww z * u z * (ww z * u z)) - 28 * (‖z‖⁻¹ * u z ^ 2) + 20 * u z ^ 2
    rw [mul_mul_mul_comm (ww z), ww_sq]
    --> ⊢ … ≤ 50 * (om (xz z) * (u z * u z)) - 28 * (‖z‖⁻¹ * u z ^ 2) + 20 * u z ^ 2
    by_cases n : z = 0; /-> n : z = 0 -/ · simp [om_r, n]; /-> ⊢ 0 ≤ u 0 ^ 2 -/ positivity
    --> n : ¬z = 0
    have u0 := u_pos n; have v0 := v_pos z
    --> u0 : 0 < 1 + xz z;  v0 : 0 < 1 - xz z
    have q0 : 0 ≤ q (xz z) := by rw [hq]; /-> ⊢ 0 ≤ 50 * (1 - xz z) ^ 3 - 76 * (1 - xz z) + 40 -/ nlinarith [mul_nonneg v0.le (sq_nonneg (1 - xz z - 0.7)), sq_nonneg (1 - xz z - 0.72)]
    have e : ‖z‖⁻¹ = 2 * (1 - xz z) / (1 + xz z) := by rw [← rx_xz, rx, inv_div]
    rw [← sub_nonneg]; refine (show 0 ≤ q (xz z) / (1 + xz z) * (u z - (1 - xz z) ^ 3 * G z) ^ 2 by positivity).trans_eq ?_
    --> ⊢ q (xz z) / (1 + xz z) * (u z - (1 - xz z) ^ 3 * G z) ^ 2 = … - (2 * (om (xz z) * q (xz z) * u z * G z) - om (xz z) * q (xz z) * (1 - xz z) ^ 3 * (G z * G z))
    rw [e, om, hq]; field_simp; /-> ⊢ ((1 - xz z) * (50 * (1 - xz z) ^ 2 - 76) + 40) * (u z - (1 - xz z) ^ 3 * G z) ^ 2 = u z ^ 2 * ((1 - xz z) * (50 * (1 - xz z) ^ 2 - 28 * 2) + (1 + xz z) * 20) - (1 - xz z) ^ 3 * ((1 - xz z) * (50 * (1 - xz z) ^ 2 - 76) + 40) * G z * (u z * 2 - (1 - xz z) ^ 3 * G z) -/ ring
  have e (A B C D : ℝ) (d : 2 * A - B ≤ 50 * (∫ z, ww z * u z * (ww z * u z)) - 28 * (∫ y, ‖y‖⁻¹ * u y ^ 2) + 20 * ∫ y, u y ^ 2)
    (a : 50 * ∫ z, ww z * u z * (ww z * u z) ≤ (∫ z, gradSq u z) / 2 - (C + ∑ x ∈ N, (KK x.1.1 x.1.2 - 50) * c x ^ 2)) (e : D = C + 2 * A - B) : D + ∑ x ∈ N, 730 * (c x * c x) ≤ h1 u := by unfold h1; /-> ⊢ D + ∑ x ∈ N, 730 * (c x * c x) ≤ ((∫ (y : Space), gradSq u y) / 2 - 28 * ∫ (y : Space), ‖y‖⁻¹ * u y ^ 2) + 20 * ∫ (y : Space), u y ^ 2 -/ linarith only [d, a, e, b]
  refine e _ _ _ _ d a ?_
  rw [h.enB.sumS, mul_sum, ← sum_add_distrib, ← sum_sub_distrib]; refine sum_U fun p => ?_
  --> p : Orb FB  ⊢ (long)
  rw [h.enB.sumS, h.enB.sumS, sq, ← sum_δ₂ p fun r => (KK (emb nnB p).1.1 (emb nnB p).1.2 - 50) * (c (emb nnB p) * c (emb nnB r)), mul_sum, mul_sum, ← sum_add_distrib, ← sum_sub_distrib]; refine sum_U fun r => ?_
  --> r : Orb FB  ⊢ (long)
  rw [orb_δ, ip_quad (t1.o p).isP (t2.o r).isP (by omega)]; simp only [← t1.e, ← t2.e]
  simp only [FX, co, emb, (h.eB.1 _ p.1.2).2.2, (h.eB.1 _ r.1.2).2.2, Fm, vQ, hq, show Numerics.KK = KK from rfl]
  by_cases l : lB p.1 = lB r.1
  --> l : lB ↑p.fst = lB ↑r.fst  ⊢ (long)
  · rw [if_pos l, show δ (p.1 : ℕ) r.1 = if (p.1 : ℕ) = r.1 then 1 else 0 from rfl]; split_ifs <;> ring
  --> l : ¬lB ↑p.fst = lB ↑r.fst  ⊢ (long)
  · rw [δ_ne l]; ring
theorem hR (c y : XX → ℝ) (a : Orb FA → ℝ) (ha : ∀ q, a q = ∑ x ∈ ES FB nnB, co FA pcf q x * c x) :
    0 ≤ ∑ x ∈ ES FB nnB, ∑ y ∈ ES FB nnB, FX x y * (c x * c y) - qf1 (rep2 FA FA hAd) a a + 2 * ∑ x ∈ ES FB nnB, (c x - ∑ q, co FA Ptc q x * a q) * y x +
      ∑ m, (∑ x ∈ ES FB nnB, co FK rfc m x * y x + ∑ r, rep2 FK FA bmd m r * a r) ^ 2 + 1 / 100000000000000 * ∑ x ∈ ES FB nnB, y x ^ 2 := by
  have r (X u) : Rep2 (fun p (q : Orb FB) => co X u p (emb nnB q)) fun P Q => u P (nnB Q) := fun _ _ => rfl
  have f : Rep2 (fun p q : Orb FB => FX (emb nnB p) (emb nnB q)) Fm := fun p q => by simp only [FX, emb, (h.eB.1 _ p.1.2).2.2, (h.eB.1 _ q.1.2).2.2]
  have r1 := ((Rep2.self FA FA hAd).t.mul (r FA pcf)).store o1 fun _ _ => rfl
  --> r1 : Rep2 (mm2 (tp (rep2 FA FA hAd)) fun p q => co FA pcf p (emb nnB q)) o1
  have r2 := ((Rep2.self FK FA bmd).t.mul (r FA pcf)).store o2 fun _ _ => rfl
  --> r2 : Rep2 (mm2 (tp (rep2 FK FA bmd)) fun p q => co FA pcf p (emb nnB q)) o2
  have r3 := ((f.sub ((r FA pcf).mul r1)).add (r2.mul r2)).store o3 fun _ _ => rfl
  --> r3 : Rep2 ((fun p q => FX (emb nnB p) (emb nnB q)) - mm2 (fun p q => co FA pcf p (emb nnB q)) (mm2 (tp (rep2 FA FA hAd)) fun p q => co FA pcf p (emb nnB q)) + mm2 (mm2 (tp (rep2 FK FA bmd)) fun p q => co FA pcf p (emb nnB q)) (mm2 (tp (rep2 FK FA bmd)) fun p q => co FA pcf p (emb nnB q))) o3
  have r4 := (((Rep2.one FB).sub ((r FA pcf).mul (r FA Ptc))).add (r2.mul (r FK rfc))).store o4 fun _ _ => rfl
  --> r4 : Rep2 ((δ - mm2 (fun p q => co FA pcf p (emb nnB q)) fun p q => co FA Ptc p (emb nnB q)) + mm2 (mm2 (tp (rep2 FK FA bmd)) fun p q => co FA pcf p (emb nnB q)) fun p q => co FK rfc p (emb nnB q)) o4
  have r5 := (((r FK rfc).mul (r FK rfc)).add ((Rep2.one FB).smul (1 / 100000000000000))).store o5 fun _ _ => rfl
  --> r5 : Rep2 ((mm2 (fun p q => co FK rfc p (emb nnB q)) fun p q => co FK rfc p (emb nnB q)) + (1 / 100000000000000) • δ) o5
  have := psd2 h.enB.lt r3 r4 r5 (fun P Q n => ⟨if_neg n, if_neg n, if_neg n⟩) h.ob (fun p => c (emb nnB p)) fun p => y (emb nnB p)
  rw [ob_alg] at this; rw [funext ha]; simp only [h.enB.sumS]; exact this
include k1
theorem gr {X F v} (hX : X.Lt 19) (a : Tab X 37 F v) {u : Orb X → Space → ℝ} (hu : ∀ p z, u p z = WB (X.l p.1) p.2 (F p.1) z) (r s r' s') :
    ∑ p, h.S.Gr (u p) r s r' s' = nt FA FA FA FA (cX X F) r r' s s' := by
  have l1 := h.l6.o r; have l2 := h.l6.o r'; have l3 := h.l6.o s; have l4 := h.l6.o s'
  --> l1 : FA.l ↑r.fst < 6;  l2 : FA.l ↑r'.fst < 6;  l3 : FA.l ↑s.fst < 6;  l4 : FA.l ↑s'.fst < 6
  have e (p : Orb X) : h.S.Gr (u p) r s r' s' = _ := ((Gr_eq p.2 r.2 s.2 s'.2 r'.2 (a.o p) (h.bG.o r) (h.bG.o r') (h.bG.c s) (h.bT.c s') (by omega) (by have := hX.o p; omega) (by have := hX.o p; omega)).ne (fun z n => by
    --> p : Orb X;  z : Space;  n : z ≠ 0
    --> ⊢ om (xz z) * (UU (WB (X.l ↑p.fst) (↑p.snd) (F ↑p.fst)) (WB (FA.l ↑r.fst) (↑r.snd) (fG ↑r.fst)) z * UU (WB (X.l ↑p.fst) (↑p.snd) (F ↑p.fst)) (WB (FA.l ↑r'.fst) (↑r'.snd) (fG ↑r'.fst)) z * (BB (FA.l ↑s.fst) (↑s.snd) (fG ↑s.fst) z * BB (FA.l ↑s'.fst) (↑s'.snd) (fT ↑s'.fst) z)) = h.S.U (u p) r z * h.S.pt s z * (h.S.U (u p) r' z * h.S.pt s' z)
    rw [h.ptG s, h.ptT s' n, funext (hu p), show h.S.U _ r z = UU _ (WB (lA r.1) r.2 (fG r.1)) z from rfl, show h.S.U _ r' z = UU _ (WB (lA r'.1) r'.2 (fG r'.1)) z from rfl]; ring) rfl).e
  --> e : ∀ (p : Orb X), h.S.Gr (u p) r s r' s' = ∑ J ∈ range 11, ∑ ν, ∑ q ∈ range 24, ∑ μ', ∑ p_1 ∈ range 24, ∑ μ, Ga (X.l ↑p.fst) (FA.l ↑r.fst) p_1 ↑p.snd ↑r.snd ↑μ * Ga (X.l ↑p.fst) (FA.l ↑r'.fst) q ↑p.snd ↑r'.snd ↑μ' * Ga (FA.l ↑s.fst) (FA.l ↑s'.fst) J ↑s.snd ↑s'.snd ↑ν * (Ga p_1 q J ↑μ ↑μ' ↑ν * ip (pr (pot p_1 61 (pr (F ↑p.fst) (fG ↑r.fst))) (pot q 61 (pr (F ↑p.fst) (fG ↑r'.fst)))) (pr (fG ↑s.fst) (fT ↑s'.fst)))
  rw [sum_U e, Fintype.sum_sigma, nt]; simp only [cX, sum_mul (range X.n)]; symm; rw [sum_comm]
  exact sum_M fun P => (clos k1.o (hX P P.2) l1 l2 _ _ _ _ r.2 r'.2 fun p q => ip (pr (pot p 61 (pr (F P) (fG r.1))) (pot q 61 (pr (F P) (fG r'.1)))) (pr (fG s.1) (fT s'.1))).symm
theorem eV : h.S.V = gA tV :=
  (((((h.w4 k1 h.l6.up h.moA h.moG (by omega)).store (h.sA k1) h.rw' tV0 fun _ _ => rfl).ex k1.six h.l6.up h.l6 h.l6 h.l6).store (h.sA k1) h.rw' tV fun _ _ => rfl).of
    (h.wf h.bT h.bG (by omega) (h.co_ip h.l6.up ⟨fun P k => (h.bT.dv P k).mono le_rfl (by omega), h.bT.e⟩) h.ptG)).eq
theorem rP : Rep (h.S.wp (co FK rfc)) fun J P Q R S => tP (gi J R S) (ixK J P Q) :=
  ((((h.w4 k1 h.enK.lt h.moK h.moP (by omega)).store (h.sK k1) h.rw' tP0 fun _ _ => rfl).ex k1.six h.enK.lt h.l6 h.l6 h.l6).store (h.sK k1) h.rw' tP fun _ _ => rfl).of
    (h.wf h.bF h.bP le_rfl (h.co_lin h.enK.lt rfc) h.pfP)
theorem rS : Rep (h.S.wt (co FK rfc) (rep2 FK FA bmd) + h.S.wp (co FK rfc)) fun J P Q R S => tS (gi J R S) (ixK J P Q) := by
  have a := (((h.w4 k1 h.enK.lt h.moK h.moG (by omega)).store (h.sK k1) h.rw' tG0 fun _ _ => rfl).ex k1.six h.enK.lt h.l6 h.l6 h.l6).of (h.wf h.bF h.bG (by omega) (h.co_lin h.enK.lt rfc) h.ptG)
  --> a : Rep (fun p q => h.S.Wf (fun z => ∑ x ∈ ES FB nnB, co FK rfc p x * EE x z) (h.S.pt q)) fun J P Q R S => ∑ k ∈ range 11, if Tri (FK.l P) (FA.l R) k ∧ Tri (FA.l Q) (FA.l S) k then sj (FK.l P) (FA.l Q) (FA.l R) (FA.l S) J k * tG0 (gi k Q S) (ixK k P R) else 0
  exact (((a.add (.smul (2 / 11) (.kr (Rep2.self FK FA bmd) (.one FA) k1.o h.l6 h.l6))).store (h.sK k1) h.rw' tG fun _ _ => rfl).add (h.rP k1)).store (h.sK k1) h.rw' tS fun _ _ => rfl
theorem eSI : h.S.SI (co FK rfc) (rep2 FK FA bmd) iI = gA tSI := by
  refine Rep.eq (Rep.store (x := xtSI) (((((h.rS k1).wt fun _ Q _ _ => if isI Q = 1 then 1 else 0).mul (h.rS k1) (h.sK k1)).congr fun J hJ P _ Q _ R _ S _ _ => sum_R fun i hi => ?_).of ?_) (h.sA k1) h.rw' tSI fun _ _ => rfl)
  --> J : ℕ;  hJ : J < 11;  P : ℕ;  x✝⁴ : P < FA.n;  Q : ℕ;  x✝³ : Q < FA.n;  R : ℕ;  x✝² : R < FA.n;  S : ℕ
  --> x✝¹ : S < FA.n;  x✝ : Val J (FA.l P) (FA.l Q) (FA.l R) (FA.l S);  i : ℕ
  --> hi : i < mK (2 * J + (FA.l P + FA.l Q) % 2)
  --> ⊢ (if isI (qK (2 * J + (FA.l P + FA.l Q) % 2) i) = 1 then 1 else 0) * tS (gi J P Q) (ixK J (pK (2 * J + (FA.l P + FA.l Q) % 2) i) (qK (2 * J + (FA.l P + FA.l Q) % 2) i)) * tS (gi J R S) (ixK J (pK (2 * J + (FA.l P + FA.l Q) % 2) i) (qK (2 * J + (FA.l P + FA.l Q) % 2) i)) = if isI (qK (2 * J + (lA P + lA Q) % 2) i) = 1 then tS (gi J P Q) i * tS (gi J R S) i else 0
  · rw [(h.sK k1).ixi hJ hi]; /-> ⊢ … * tS (gi J P Q) i * tS (gi J R S) i = … -/ simp only [ite_mul, one_mul, zero_mul]
  --> ⊢ … = mm (fun p q r s => (if isI ↑q.fst = 1 then 1 else 0) * (h.S.wt (co FK rfc) (rep2 FK FA bmd) + h.S.wp (co FK rfc)) p q r s) (h.S.wt (co FK rfc) (rep2 FK FA bmd) + h.S.wp (co FK rfc))
  · ext p q r s; /-> p q r s : Orb FA  ⊢ h.S.SI (co FK rfc) (rep2 FK FA bmd) iI p q r s = mm … … p q r s -/ exact sum_U fun _ => sum_U fun _ => (mul_assoc ..).symm
theorem eCl (r s r' s') : h.S.Cl r s r' s' = nt FA FA FA FA (fun J P Q R S => co2 J (pr (fG P) (fG Q)) (pr (fG R) (fT S))) r r' s s' := by
  have i : HasInt volume (fun y => (∫ z, WB (lA r.1) r.2 (fG r.1) z / ‖z - y‖ * (WB (lA r'.1) r'.2 (fG r'.1) z / ‖z - y‖)) * (om (xz y) * (BB (lA s.1) s.2 (fG s.1) y * BB (lA s'.1) s'.2 (fT s'.1) y))) _ :=
    (h.S.iCl r s r' s').ne (fun z n => by rw [h.ptG s, h.ptT s' n, mul_assoc (om _)]; rfl) rfl
  --> i : HasInt volume (fun y => (∫ (z : Space), WB (lA ↑r.fst) (↑r.snd) (fG ↑r.fst) z / ‖z - y‖ * (WB (lA ↑r'.fst) (↑r'.snd) (fG ↑r'.fst) z / ‖z - y‖)) * (om (xz y) * (BB (lA ↑s.fst) (↑s.snd) (fG ↑s.fst) y * BB (lA ↑s'.fst) (↑s'.snd) (fT ↑s'.fst) y))) (h.S.Cl r s r' s')
  have l1 : lA r.1 < 6 := h.l6.o r; have l2 : lA r'.1 < 6 := h.l6.o r'
  exact i.e.symm.trans (Cl_eq r.2 r'.2 s.2 s'.2 (E := fun x => 1 / 8 * RF (lA r.1) 22 (ptc r.1) x) (continuous_const.mul (continuous_finset_sum _ fun _ _ => continuous_const.mul (FR_cont _ _))) (fun _ => rfl) (h.bG.o r) (h.bG.o r' 24) (h.bG.o s) (h.bT.o s') (by have := h.l6.o r; have := h.l6.o r'; omega) i.i)
theorem eSt : h.S.St (co FK rfc) (rep2 FK FA bmd) 730 (1 / 100000000000000) + (mm (h.S.wp (co FK rfc)) (h.S.wt (co FK rfc) (rep2 FK FA bmd)) - mm (h.S.wt (co FK rfc) (rep2 FK FA bmd)) (h.S.wp (co FK rfc))) = gA tSt := by
  have a := ((h.rClo k1).store (h.sA k1) h.rw' tC0 fun _ _ => rfl).ex k1.six h.l6.up h.l6 h.l6 h.l6
  --> a : Rep (opX (nt FA FA FA FA fun J P Q R S => cX FK fK J P Q R S + (1 / 100000000000000 - 1 / 730) * cX FB (fun P => FR (lB P) (nnB P)) J P Q R S + 1 / 730 * co2 J (pr (fG P) (fG Q)) (pr (fG R) (fT S)))) fun J P Q R S => ∑ k ∈ range 11, if Tri (FA.l P) (FA.l R) k ∧ Tri (FA.l Q) (FA.l S) k then sj (FA.l P) (FA.l Q) (FA.l R) (FA.l S) J k * tC0 (gi k Q S) (ixA k P R) else 0
  have b := (h.rS k1).sqT (h.sK k1) (h.sA k1) h.rw' sS xsS (fun _ _ _ _ _ => rfl) fun _ _ => rfl
  --> b : Rep (mm (h.S.wt (co FK rfc) (rep2 FK FA bmd) + h.S.wp (co FK rfc)) (h.S.wt (co FK rfc) (rep2 FK FA bmd) + h.S.wp (co FK rfc))) fun J P Q R S => if ixA J P Q ≤ ixA J R S then sS (gi J R S) (ixA J P Q) else sS (gi J P Q) (ixA J R S)
  have c := (h.rP k1).sqT (h.sK k1) (h.sA k1) h.rw' sP xsP (fun _ _ _ _ _ => rfl) fun _ _ => rfl
  --> c : Rep (mm (h.S.wp (co FK rfc)) (h.S.wp (co FK rfc))) fun J P Q R S => if ixA J P Q ≤ ixA J R S then sP (gi J R S) (ixA J P Q) else sP (gi J P Q) (ixA J R S)
  refine (((a.add (b.sub c)).store (h.sA k1) h.rw' tSt fun _ _ => rfl).of ?_).eq
  --> ⊢ … = opX (nt FA FA FA FA fun J P Q R S => cX FK fK J P Q R S + (1 / 100000000000000 - 1 / 730) * cX FB (fun P => FR (lB P) (nnB P)) J P Q R S + 1 / 730 * co2 J (pr (fG P) (fG Q)) (pr (fG R) (fT S))) + (mm (h.S.wt (co FK rfc) (rep2 FK FA bmd) + h.S.wp (co FK rfc)) (h.S.wt (co FK rfc) (rep2 FK FA bmd) + h.S.wp (co FK rfc)) - mm (h.S.wp (co FK rfc)) (h.S.wp (co FK rfc)))
  rw [Setup.St, add_assoc]; congr 1
  --> ⊢ h.S.Clo (co FK rfc) 730 (1 / 100000000000000) = …
  · ext r s r' s'
    --> r s r' s' : Orb FA  ⊢ h.S.Clo (co FK rfc) 730 (1 / 100000000000000) r s r' s' = opX … r s r' s'
    simp only [Setup.Clo, Pi.add_apply, Pi.smul_apply, Finset.sum_apply, smul_eq_mul, opX]
    --> ⊢ ∑ c, h.S.Gr (h.S.lin (co FK rfc c)) r s r' s' + (1 / 100000000000000 - 1 / 730) * ∑ c ∈ h.S.B1, h.S.Gr (h.S.E c) r s r' s' + 1 / 730 * h.S.Cl r s r' s' = nt FA FA FA FA (fun J P Q R S => …) r r' s s'
    rw [h.eCl k1, h.gr k1 h.enK.lt h.bF (u := fun m => h.S.lin (co FK rfc m)) (h.co_lin h.enK.lt rfc), show h.S.B1 = ES FB nnB from rfl, h.enB.sumS,
      h.gr k1 h.enB.lt h.bB (u := fun m => h.S.E (emb nnB m)) fun _ _ => rfl]
    --> ⊢ nt FA FA FA FA (cX FK fK) r r' s s' + (1 / 100000000000000 - 1 / 730) * nt FA FA FA FA (cX FB fun P => FR (lB P) (nnB P)) r r' s s' + 1 / 730 * nt FA FA FA FA (fun J P Q R S => …) r r' s s' = nt FA FA FA FA (fun J P Q R S => cX FK fK J P Q R S + (1 / 100000000000000 - 1 / 730) * cX FB (fun P => FR (lB P) (nnB P)) J P Q R S + 1 / 730 * co2 J (pr (fG P) (fG Q)) (pr (fG R) (fT S))) r r' s s'
    simp only [nt, add_mul, sum_add_distrib, mul_sum, mul_assoc]
  --> ⊢ mm … (h.S.wt (co FK rfc) (rep2 FK FA bmd) + 2 • h.S.wp (co FK rfc)) + (mm (h.S.wp (co FK rfc)) … - mm (h.S.wt (co FK rfc) (rep2 FK FA bmd)) (h.S.wp (co FK rfc))) = … - …
  · generalize h.S.wt _ _ = A; generalize h.S.wp _ = B
    --> A B : T4 (Orb FK) (Orb FA) (Orb FA) (Orb FA)
    --> ⊢ mm A (A + 2 • B) + (mm B A - mm A B) = mm (A + B) (A + B) - mm B B
    ext r s r' s'; simp only [mm, Pi.add_apply, Pi.sub_apply, Pi.smul_apply, smul_eq_mul, ← sum_sub_distrib, ← sum_add_distrib]
    --> r s r' s' : Orb FA
    --> ⊢ ∑ x, ∑ x_1, (A x x_1 r s * (A x x_1 r' s' + 2 * B x x_1 r' s') + (B x x_1 r s * A x x_1 r' s' - A x x_1 r s * B x x_1 r' s')) = ∑ x, ∑ x_1, ((A x x_1 r s + B x x_1 r s) * (A x x_1 r' s' + B x x_1 r' s') - B x x_1 r s * B x x_1 r' s')
    exact sum_U fun _ => sum_U fun _ => by ring
theorem eSt' (f : Fer (Orb FA) FF) (Ψ : FF) : dot (gA tSt) (f.G Ψ + f.GE Ψ iI) = dot (h.S.St (co FK rfc) (rep2 FK FA bmd) 730 (1 / 100000000000000)) (f.G Ψ + f.GE Ψ iI) := by
  rw [← h.eSt k1]; /-> ⊢ dot (h.S.St (co FK rfc) (rep2 FK FA bmd) 730 (1 / 100000000000000) + (mm (h.S.wp (co FK rfc)) (h.S.wt (co FK rfc) (rep2 FK FA bmd)) - mm (h.S.wt (co FK rfc) (rep2 FK FA bmd)) (h.S.wp (co FK rfc)))) (f.G Ψ + f.GE Ψ iI) = … -/ exact dot_skew _ _ _ _ fun p q r s => by simp only [Pi.add_apply, Fer.GE, G_flip f _ p q r s]
theorem eT : ∑ x ∈ ES FC nnC, (if x ∈ h.S.B1 then 1 / 100000000000000 else 1 / 730) * h.S.tl iI (fun p => dwt p.1) (7 / 6) 12 x = tau := by
  have a : Rep (W4 FC (fun P => FR (lC P) (nnC P)) fG + W4 FC (fun P => FR (lC P) (nnC P)) fP) xT :=
    ((h.w4 k1 h.enC.lt h.moC h.moG (by omega)).add (h.w4 k1 h.enC.lt h.moC h.moP (by omega))).congr fun J _ P _ Q _ R _ S _ v => by
      --> J : ℕ;  x✝⁴ : J < 11;  P : ℕ;  x✝³ : P < FC.n;  Q : ℕ;  x✝² : Q < FA.n;  R : ℕ;  x✝¹ : R < FA.n
      --> S : ℕ;  x✝ : S < FA.n;  v : Val J (FC.l P) (FA.l Q) (FA.l R) (FA.l S)  ⊢ (long)
      unfold xT; dsimp only; split_ifs with e
      --> e : (lC P + lA Q + J) % 2 = 0  ⊢ (long)
      · rw [← mul_add, ← sum_add_distrib]; congr 1; refine sum_R fun n hn => ?_
        --> n : ℕ;  hn : n < 50 - 2 * J
        --> ⊢ mzC P Q ((lC P + lA Q - J) / 2) n * (iK J n * mzG R S ((lA R + lA S - J) / 2) n) + mzC P Q ((lC P + lA Q - J) / 2) n * (iK J n * mzP R S ((lA R + lA S - J) / 2) n) = mzC P Q ((lC P + lA Q - J) / 2) n * miS R S J n
        rw [← mul_add]; /-> ⊢ mzC P Q ((lC P + lA Q - J) / 2) n * (iK J n * mzG R S ((lA R + lA S - J) / 2) n + iK J n * mzP R S ((lA R + lA S - J) / 2) n) = … -/ rfl
      --> e : ¬(lC P + lA Q + J) % 2 = 0  ⊢ 0 + 0 = 0
      · simp
  have b := (a.wt fun P Q R S => (if nnC P < cB (lC P) then 1 / 100000000000000 else 1 / 730) * (7 / 6 + 12 * if isI R = 1 then 1 else 0) * (dwt Q * dwt S)).dt a k1.o h.enC.lt h.l6 h.l6 h.l6
  have c := h.wf h.bC h.bG (by omega) (u := fun m => h.S.E (emb nnC m)) (fun _ _ => rfl) h.ptG
  --> c : (fun p q => h.S.Wf (h.S.E (emb nnC p)) (h.S.pt q)) = opX (W4 FC (fun P => FR (lC P) (nnC P)) fG)
  have d := h.wf h.bC h.bP (by omega) (u := fun m => h.S.E (emb nnC m)) (fun _ _ => rfl) h.pfP
  --> d : (fun p q => h.S.Wf (h.S.E (emb nnC p)) (h.S.pf q)) = opX (W4 FC (fun P => FR (lC P) (nnC P)) fP)
  refine .trans ?_ (b.trans ?_)
  --> ⊢ … = dot (fun p q r s => (if nnC ↑p.fst < cB (lC ↑p.fst) then 1 / 100000000000000 else 1 / 730) * (7 / 6 + 12 * if isI ↑r.fst = 1 then 1 else 0) * (dwt ↑q.fst * dwt ↑s.fst) * (W4 FC (fun P => FR (lC P) (nnC P)) fG + W4 FC (fun P => FR (lC P) (nnC P)) fP) p q r s) (W4 FC (fun P => FR (lC P) (nnC P)) fG + W4 FC (fun P => FR (lC P) (nnC P)) fP)
  · rw [h.enC.sumS]; refine sum_U fun p => ?_
    --> p : Orb FC
    --> ⊢ (if emb nnC p ∈ h.S.B1 then 1 / 100000000000000 else 1 / 730) * h.S.tl iI (fun p => dwt ↑p.fst) (7 / 6) 12 (emb nnC p) = ∑ q, ∑ r, ∑ s, … p q r s * … p q r s
    have m : emb nnC p ∈ h.S.B1 ↔ nnC p.1 < cB (lC p.1) := (h.enB.mem _).trans (and_iff_right (h.enC.lt.o p))
    rw [sum_comm, Setup.tl, mul_sum]; refine sum_U fun q => ?_
    --> q : Orb FA
    --> ⊢ … * ((7 / 6 + 12 * iI q) * ∑ r, ∑ s, dwt ↑r.fst * dwt ↑s.fst * (h.S.Wf (h.S.E (emb nnC p)) (h.S.pt q) r s + h.S.Wf (h.S.E (emb nnC p)) (h.S.pf q) r s) ^ 2) = ∑ x, ∑ s, … p x q s * … p x q s
    rw [mul_sum, mul_sum]; refine sum_U fun r => ?_
    --> r : Orb FA  ⊢ … * ((7 / 6 + 12 * iI q) * …) = ∑ s, … p r q s * … p r q s
    rw [mul_sum, mul_sum]; refine sum_U fun s => ?_
    --> s : Orb FA  ⊢ … * ((7 / 6 + 12 * iI q) * (dwt ↑r.fst * dwt ↑s.fst * …)) = …
    rw [congrFun₂ c p q, congrFun₂ d p q]; simp only [m, opX, iI, Pi.add_apply]; ring
  --> ⊢ (∑ P ∈ range FC.n, ∑ Q ∈ range FA.n, ∑ R ∈ range FA.n, ∑ S ∈ range FA.n, ∑ J ∈ range 11, if Val J (FC.l P) (FA.l Q) (FA.l R) (FA.l S) then ↑(2 * J + 1) * ((if nnC P < cB (lC P) then 1 / 100000000000000 else 1 / 730) * (7 / 6 + 12 * if isI R = 1 then 1 else 0) * (dwt Q * dwt S) * xT J P Q R S * xT J P Q R S) else 0) = tau
  · refine sum_R fun P _ => sum_R fun Q _ => sum_R fun R _ => sum_R fun S _ => ?_
    --> P : ℕ;  x✝³ : P < FC.n;  Q : ℕ;  x✝² : Q < FA.n;  R : ℕ;  x✝¹ : R < FA.n;  S : ℕ;  x✝ : S < FA.n
    --> ⊢ (∑ J ∈ range 11, …) = (if nnC P < cB (lC P) then 1 / 100000000000000 else 1 / 730) * (7 / 6 + 12 * if isI R = 1 then 1 else 0) * (dwt Q * dwt S) * ∑ J ∈ range 11, if (J ≤ lC P + lA Q ∧ lC P ≤ lA Q + J ∧ lA Q ≤ lC P + J) ∧ (J ≤ lA R + lA S ∧ lA R ≤ lA S + J ∧ lA S ≤ lA R + J) ∧ (lC P + lA Q) % 2 = (lA R + lA S) % 2 then ↑(2 * J + 1) * xT J P Q R S ^ 2 else 0
    rw [mul_sum]; refine sum_R fun J _ => ?_
    --> J : ℕ;  x✝ : J < 11  ⊢ (if … then … else 0) = … * …
    by_cases v : Val J (lC P) (lA Q) (lA R) (lA S)
    --> v : Val J (lC P) (lA Q) (lA R) (lA S)
    · refine (if_pos v).trans (.symm ((congrArg _ (if_pos v)).trans ?_)); /-> ⊢ … * (↑(2 * J + 1) * xT J P Q R S ^ 2) = ↑(2 * J + 1) * (… * xT J P Q R S * xT J P Q R S) -/ ring
    --> v : ¬Val J (lC P) (lA Q) (lA R) (lA S)
    · exact (if_neg v).trans (.symm ((congrArg _ (if_neg v)).trans (mul_zero _)))
theorem wz {x} (hx : x ∉ ES FC nnC) {e H w} (b : Tab FA e H w) (l : e ≤ 24) (q : Orb FA) {π' : Space → ℝ} (hp : ∀ z, π' z = om (xz z) * BB (lA q.1) q.2 (H q.1) z) (r s) : h.S.Wf (h.S.E x) π' r s = 0 := by
  refine ((W_eq x.2 r.2 q.2 s.2 (FR_dv x.1.1 x.1.2) (h.bG.o r) (b.o q 24) (h.bT.o s) (by have := h.l6.o q; have := h.l6.o s; omega)).ne (fun z n => ?_) (sum_eq_zero fun J hJ => ?_)).e
  --> z : Space;  n : z ≠ 0
  --> ⊢ om (xz z) * (BB (FA.l ↑q.fst) (↑q.snd) (H ↑q.fst) z * BB (FA.l ↑s.fst) (↑s.snd) (fT ↑s.fst) z * UU (WB x.fst.1 (↑x.snd) (FR x.fst.1 x.fst.2)) (WB (FA.l ↑r.fst) (↑r.snd) (fG ↑r.fst)) z) = π' z * (h.S.U (h.S.E x) r z * h.S.pt s z)
  · rw [hp, h.ptT s n, show h.S.U (h.S.E x) r z = UU (WB x.1.1 x.2 (FR x.1.1 x.1.2)) (WB (lA r.1) r.2 (fG r.1)) z from rfl]; /-> ⊢ … = om (xz z) * BB (lA ↑q.fst) (↑q.snd) (H ↑q.fst) z * (UU (WB x.fst.1 (↑x.snd) (FR x.fst.1 x.fst.2)) (WB (lA ↑r.fst) (↑r.snd) (fG ↑r.fst)) z * BB (lA ↑s.fst) (↑s.snd) (fT ↑s.fst) z) -/ ring
  --> J : ℕ;  hJ : J ∈ range 11
  --> ⊢ cou J (pr (FR x.fst.1 x.fst.2) (fG ↑r.fst)) (pr (H ↑q.fst) (fT ↑s.fst)) * GG J x.fst.1 (FA.l ↑r.fst) (FA.l ↑q.fst) (FA.l ↑s.fst) ↑x.snd ↑r.snd ↑q.snd ↑s.snd = 0
  · refine cou_zero x.2 r.2 (h.bG.o r) (h.l6.o r) (mem_range.1 hJ) (fun k => hx ((h.enC.mem x).2 ⟨by omega, ?_⟩)) _ _ _
    --> k : x.fst.1 < 16 ∧ x.fst.2 + 2 * x.fst.1 < 73  ⊢ x.fst.2 < cC x.fst.1
    rw [cC, if_pos k.1]; /-> ⊢ x.fst.2 < 73 - 2 * x.fst.1 -/ omega
theorem sys {ψ} (hs : (molecule 12 6 nuclei).IsState ψ) : ∃ (f : Fer (Orb FA) FF) (Ψ : FF), f.Deg 12 Ψ ∧ ⟪Ψ, Ψ⟫ = 1 ∧
    -240 + dot2 (rep2 FA FA hAd) (f.g Ψ) + dot (gA tV) (f.G Ψ) / 2 - 7 / 6 / 4 * dot (gA tSt) (f.G Ψ + f.GE Ψ iI) - 11 * 12 / 4 * dot (gA tSI) (f.G Ψ)
      - 17 / 11 * (11 * dot2 (mm2 (rep2 FK FA bmd) (rep2 FK FA bmd)) (f.g Ψ) - dot (kron (mm2 (rep2 FK FA bmd) (rep2 FK FA bmd)) δ) (f.G Ψ))
      - 11 / 4 * tau * dot (kron (diag fun i : Orb FA => 1 / dwt i.1) (diag fun i : Orb FA => 1 / dwt i.1)) (f.G Ψ) ≤ (molecule 12 6 nuclei).energy ψ := by
  rw [← h.eV k1, ← h.eSI k1, ← h.eT k1]; simp only [h.eSt' k1]
  --> ⊢ ∃ f Ψ, f.Deg 12 Ψ ∧ ⟪Ψ, Ψ⟫ = 1 ∧ … + dot h.S.V (f.G Ψ) / 2 - 7 / 6 / 4 * dot (h.S.St (co FK rfc) (rep2 FK FA bmd) 730 (1 / 100000000000000)) (f.G Ψ + f.GE Ψ iI) - 11 * 12 / 4 * dot (h.S.SI (co FK rfc) (rep2 FK FA bmd) iI) (f.G Ψ) - … - (11 / 4 * ∑ x ∈ ES FC nnC, (if x ∈ h.S.B1 then 1 / 100000000000000 else 1 / 730) * h.S.tl iI (fun p => dwt ↑p.fst) (7 / 6) 12 x) * … ≤ (molecule 12 6 nuclei).energy ψ
  refine h.S.red (F := FX) (d := fun p => dwt p.1) (fun i => by unfold iI; split_ifs <;> simp) (fun i => h.dw _ i.1.2) (by norm_num) (by norm_num) (by norm_num) (by norm_num) (by norm_num) (by norm_num) (fun i j => ?_)
    (fun x hx q r s => ⟨h.wz k1 hx h.bG (by omega) q (h.ptG q) r s, h.wz k1 hx h.bP le_rfl q (h.pfP q) r s⟩) h.hF h.hR hs
  --> i j : Orb FA  ⊢ ∫ (z : Space), h.S.pf i z * h.S.pf j z = δ i j
  simp only [h.pfP]; rw [(BB_om2 i.2 j.2 (h.bP.c i) (h.bP.c j)).e, orb_δ]
  --> ⊢ (∫ (x : ℝ) in -1..1, (1 - x) ^ 4 / 4 * (fP (↑i.fst) x * fP (↑j.fst) x)) * (δ (FA.l ↑i.fst) (FA.l ↑j.fst) * δ ↑i.snd ↑j.snd) = δ (FA.l ↑i.fst) (FA.l ↑j.fst) * δ ↑i.snd ↑j.snd * δ ↑i.fst ↑j.fst
  by_cases l : lA i.1 = lA j.1
  --> l : lA ↑i.fst = lA ↑j.fst
  · rw [h.orth i.1.2 j.1.2 l, mul_comm]
  --> l : ¬lA ↑i.fst = lA ↑j.fst
  · simp [δ, l]
end F2
end Ni
end
end

-- Module FerT
section
open MeasureTheory
set_option maxRecDepth 10000
set_option maxHeartbeats 800000
noncomputable section
namespace Ni
open Finset
open scoped RealInnerProductSpace
run_cmd Lean.modifyEnv fun e => Lean.Meta.congrExtension.modifyState e fun s => {lemmas := s.lemmas.insert ``Finset.sum []}
namespace Fer
variable {ι F : Type} [DecidableEq ι] [SeminormedAddCommGroup F] [InnerProductSpace ℝ F] (f : Fer ι F) (ψ : F) [Fintype ι]
set_option maxHeartbeats 300000 in
theorem cT1 (u v : ι → ℝ) (c : ι → ι → ι → ℝ) : 0 ≤ qf1 (f.g ψ) u u - qf1 (f.g ψ) v v + 2 * ⟪ψ, ψ⟫ * ∑ p, v p * v p +
    2 * ∑ s, ∑ p, ∑ q, ∑ r, c p q r * ((u s - v s) * f.G ψ s p q r + v s * (2 * δ s q * f.g ψ r p - δ s r * f.g ψ q p)) +
    ∑ p, ∑ q, ∑ r, ∑ p', ∑ q', ∑ r', c p q r * c p' q' r' * (δ p p' * f.G ψ q r q' r' +
      (2 * δ q' q * δ r' r - δ q' r * δ r' q) * f.g ψ p' p + 2 * δ q' q * f.G ψ p' r r' p - δ r' r * f.G ψ p' q p q'
      - δ q' r * f.G ψ p' q r' p - δ r' q * f.G ψ p' r q' p) := by
  obtain ⟨A, hA⟩ : ∃ A : Bool → ι → ι → ι → F, ∀ σ p q r, A σ p q r = ∑ τ, f.c τ p (f.a τ r (f.a σ q ψ)) := ⟨_, fun _ _ _ _ => rfl⟩
  obtain ⟨B, hB⟩ : ∃ A : Bool → ι → ι → ι → F, ∀ σ p q r, A σ p q r = ∑ τ, f.c σ q (f.c τ r (f.a τ p ψ)) := ⟨_, fun _ _ _ _ => rfl⟩
  have k (p q r p' q' r') : δ p p' * f.G ψ q r q' r' +
      (2 * δ q' q * δ r' r - δ q' r * δ r' q) * f.g ψ p' p + 2 * δ q' q * f.G ψ p' r r' p - δ r' r * f.G ψ p' q p q'
      - δ q' r * f.G ψ p' q r' p - δ r' q * f.G ψ p' r q' p = ∑ σ, (⟪A σ p q r, A σ p' q' r'⟫ + ⟪B σ p' q' r', B σ p q r⟫) := by
    simp only [hA, hB]; /-> ⊢ … = ∑ σ, (⟪∑ τ, (f.c τ p) ((f.a τ r) ((f.a σ q) ψ)), ∑ τ, (f.c τ p') ((f.a τ r') ((f.a σ q') ψ))⟫ + ⟪∑ τ, (f.c σ q') ((f.c τ r') ((f.a τ p') ψ)), ∑ τ, (f.c σ q) ((f.c τ r) ((f.a τ p) ψ))⟫) -/ wick [f.aa q r, f.aa q p', f.aa r p', f.aa q' r', f.aa q' p, f.aa r' p]
  have k2 (s p q r) : (u s - v s) * f.G ψ s p q r + v s * (2 * δ s q * f.g ψ r p - δ s r * f.g ψ q p) =
      u s * ∑ σ, ⟪f.a σ s ψ, A σ p q r⟫ + v s * ∑ σ, ⟪f.c σ s ψ, B σ p q r⟫ := by
    rw [sub_mul]; nth_rw 2 [f.G_T]
    --> ⊢ u s * f.G ψ s p q r - v s * f.G ψ q r s p + … = …
    simp only [hA, hB]; /-> ⊢ … = u s * ∑ σ, ⟪(f.a σ s) ψ, ∑ τ, (f.c τ p) ((f.a τ r) ((f.a σ q) ψ))⟫ + v s * ∑ σ, ⟪(f.c σ s) ψ, ∑ τ, (f.c σ q) ((f.c τ r) ((f.a τ p) ψ))⟫ -/ wick [f.aa q r, f.aa s p]
  have k3 : qf1 (fun p q => ∑ σ, ⟪f.c σ p ψ, f.c σ q ψ⟫) v v = 2 * ⟪ψ, ψ⟫ * ∑ p, v p * v p - qf1 (f.g ψ) v v := by
    have k (p q) : ∑ σ, ⟪f.c σ p ψ, f.c σ q ψ⟫ = 2 * δ p q * ⟪ψ, ψ⟫ - f.g ψ q p := by wick []
    simp only [k, qf1]; /-> ⊢ ∑ p, ∑ q, v p * v q * (2 * δ p q * ⟪ψ, ψ⟫ - f.g ψ q p) = 2 * ⟪ψ, ψ⟫ * ∑ p, v p * v p - ∑ p, ∑ q, v p * v q * f.g ψ p q -/ einsum
  simp only [k, k2]
  --> ⊢ 0 ≤ … + 2 * ∑ s, ∑ p, ∑ q, ∑ r, c p q r * (u s * ∑ σ, ⟪(f.a σ s) ψ, A σ p q r⟫ + v s * ∑ σ, ⟪(f.c σ s) ψ, B σ p q r⟫) + ∑ p, ∑ q, ∑ r, ∑ p', ∑ q', ∑ r', c p q r * c p' q' r' * ∑ σ, (⟪A σ p q r, A σ p' q' r'⟫ + ⟪B σ p' q' r', B σ p q r⟫)
  rw [sub_add_eq_add_sub, add_sub_assoc, ← k3]
  --> ⊢ 0 ≤ qf1 (f.g ψ) u u + qf1 (fun p q => ∑ σ, ⟪(f.c σ p) ψ, (f.c σ q) ψ⟫) v v + … + …
  refine (sum_nonneg fun σ (_ : σ ∈ univ) => add_nonneg
    (real_inner_self_nonneg (x := ∑ p, u p • f.a σ p ψ + ∑ p, ∑ q, ∑ r, c p q r • A σ p q r))
    (real_inner_self_nonneg (x := ∑ p, v p • f.c σ p ψ + ∑ p, ∑ q, ∑ r, c p q r • B σ p q r))).trans_eq ?_
  --> ⊢ ∑ i, (⟪∑ p, u p • (f.a i p) ψ + ∑ p, ∑ q, ∑ r, c p q r • A i p q r, ∑ p, u p • (f.a i p) ψ + ∑ p, ∑ q, ∑ r, c p q r • A i p q r⟫ + ⟪∑ p, v p • (f.c i p) ψ + ∑ p, ∑ q, ∑ r, c p q r • B i p q r, ∑ p, v p • (f.c i p) ψ + ∑ p, ∑ q, ∑ r, c p q r • B i p q r⟫) = …
  simp only [real_inner_add_add_self]
  --> ⊢ ∑ i, (⟪∑ p, u p • (f.a i p) ψ, ∑ p, u p • (f.a i p) ψ⟫ + 2 * ⟪∑ p, u p • (f.a i p) ψ, ∑ p, ∑ q, ∑ r, c p q r • A i p q r⟫ + ⟪∑ p, ∑ q, ∑ r, c p q r • A i p q r, ∑ p, ∑ q, ∑ r, c p q r • A i p q r⟫ + (⟪∑ p, v p • (f.c i p) ψ, ∑ p, v p • (f.c i p) ψ⟫ + 2 * ⟪∑ p, v p • (f.c i p) ψ, ∑ p, ∑ q, ∑ r, c p q r • B i p q r⟫ + ⟪∑ p, ∑ q, ∑ r, c p q r • B i p q r, ∑ p, ∑ q, ∑ r, c p q r • B i p q r⟫)) = …
  inner_nf; simp only [qf1, g]; einsum

def t2a (c : TT ι) : TT ι := opX c - (0.5:ℝ) • opX (opS c)
set_option maxHeartbeats 400000 in
theorem cT (u v : T2 ι ι) (c : TT ι) : 0 ≤ 2 * trc (mm2 v v) * ⟪ψ, ψ⟫ +
    dot2 (mm2 u u) (f.g ψ) - dot2 (mm2 v v) (f.g ψ) + 4 * dot2 (ct v (t2a c)) (f.g ψ) +
    dot2 (tr13 (mm (t2a c) (t2a c))) (f.g ψ) + 3 / 4 * dot2 (tr13 (mm (opX (opS c)) (opX (opS c)))) (f.g ψ) +
    dot (mm c c) (f.G ψ) + 2 * dot (leg (u - v) c) (f.G ψ) +
    dot (phT ((2:ℝ) • mm (t2a c) (t2a c)) (mm (opX (opS c)) (opX (opS c)))) (f.G ψ) := by
  refine (sum_nonneg fun k (_ : k ∈ univ) => f.cT1 ψ (u k) (v k) (c k)).trans_eq ?_
  obtain ⟨g, G, hg, hG⟩ := f.sym_ex ψ
  --> g : T2 ι ι;  G : TT ι;  hg : ∀ (p q : ι), f.g ψ p q = g p q + g q p
  --> hG : ∀ (p q r s : ι), f.G ψ p q r s = G p q r s + G r s p q + G q p s r + G s r q p  ⊢ (long)
  simp only [hg, hG, qf1, dot, dot2, trc, mm2, mm, ct, t2a, tr13, leg, phT, opX, opS, Pi.sub_apply, Pi.smul_apply, smul_eq_mul,
    show (0.5:ℝ) = 2⁻¹ by norm_num]
  einsum

end Fer
end Ni
end
end

-- Module Sos
section
open MeasureTheory
set_option maxRecDepth 10000
set_option maxHeartbeats 800000
noncomputable section
namespace Ni
open Finset
open scoped RealInnerProductSpace
section
variable {ι : Type} [Fintype ι]
theorem dA (A B G : TT ι) : dot (A + B) G = dot A G + dot B G := by simp only [dot, Pi.add_apply, add_mul, sum_add_distrib]
theorem dR (A B G : TT ι) : dot G (A + B) = dot G A + dot G B := by simp only [dot, Pi.add_apply, mul_add, sum_add_distrib]
theorem dS (A B G : TT ι) : dot (A - B) G = dot A G - dot B G := by simp only [dot, Pi.sub_apply, sub_mul, sum_sub_distrib]
theorem dM (c : ℝ) (A G : TT ι) : dot (c • A) G = c * dot A G := by simp only [dot, Pi.smul_apply, smul_eq_mul, mul_sum, mul_assoc]
theorem d2A (A B G : T2 ι ι) : dot2 (A + B) G = dot2 A G + dot2 B G := by simp only [dot2, Pi.add_apply, add_mul, sum_add_distrib]
theorem d2R (A B G : T2 ι ι) : dot2 G (A + B) = dot2 G A + dot2 G B := by simp only [dot2, Pi.add_apply, mul_add, sum_add_distrib]
theorem d2S (A B G : T2 ι ι) : dot2 (A - B) G = dot2 A G - dot2 B G := by simp only [dot2, Pi.sub_apply, sub_mul, sum_sub_distrib]
theorem d2M (c : ℝ) (A G : T2 ι ι) : dot2 (c • A) G = c * dot2 A G := by simp only [dot2, Pi.smul_apply, smul_eq_mul, mul_sum, mul_assoc]
theorem phT_eq (A B : TT ι) : opX (opS (A - (1 / 2 : ℝ) • B)) - opS (opX (opS B)) = phT A B := by rw [phT]; /-> ⊢ opX (opS (A - (1 / 2) • B)) - opS (opX (opS B)) = opX (opS (A - 0.5 • B)) - opS (opX (opS B)) -/ norm_num
end
namespace Fer
variable {ι F : Type} [DecidableEq ι] [Fintype ι] [SeminormedAddCommGroup F] [InnerProductSpace ℝ F] (f : Fer ι F)
theorem sq_nonneg (φ) (x : T2 ι ι) : 0 ≤ dot2 (mm2 x x) (f.g φ) := by
  refine (sum_nonneg fun k (_ : k ∈ univ) => f.g_psd φ (x k)).trans_eq ?_
  --> ⊢ ∑ i, qf1 (f.g φ) (x i) (x i) = dot2 (mm2 x x) (f.g φ)
  simp only [qf1, dot2, mm2, sum_mul]; rw [sum_comm]; /-> ⊢ ∑ y, ∑ x_1, ∑ q, x x_1 y * x x_1 q * f.g φ y q = ∑ x_1, ∑ q, ∑ i, x i x_1 * x i q * f.g φ x_1 q -/ exact sum_congr rfl fun _ _ => sum_comm
theorem sig_cert' {S x y : TT ι} {xn : T2 ι ι} (h : PSD4 ((kron (mm2 xn xn) δ - S - (opX (opS (mm x x - (1 / 2 : ℝ) • mm y y)) - opS (opX (opS (mm y y))))) + opW (kron (mm2 xn xn) δ - S - (opX (opS (mm x x - (1 / 2 : ℝ) • mm y y)) - opS (opX (opS (mm y y))))))) (k) (hk : k ≤ 11) (φ) (hφ : f.Eig k φ) :
    dot S (f.G φ) ≤ dot2 (tr13 (opW (mm x x)) + (3 / 2 : ℝ) • tr13 (opW (mm y y)) + (10:ℝ) • mm2 xn xn) (f.g φ) := by
  rw [phT_eq] at h; rw [show (3 / 2 : ℝ) = 1.5 by norm_num]; /-> h : PSD4 (kron (mm2 xn xn) δ - S - phT (mm x x) (mm y y) + opW (kron (mm2 xn xn) δ - S - phT (mm x x) (mm y y)))  ⊢ dot S (f.G φ) ≤ dot2 (tr13 (opW (mm x x)) + 1.5 • tr13 (opW (mm y y)) + 10 • mm2 xn xn) (f.g φ) -/ exact sig_cert h k hk φ hφ
theorem Deg.sector {f : Fer ι F} {Ψ} (d : f.Deg 12 Ψ) {h W} {E : ℝ} (H : ∀ k : ℕ, k ≤ 12 → ∀ φ, f.Eig k φ → E * ⟪φ, φ⟫ ≤ dot2 h (f.g φ) + dot W (f.G φ)) :
    E * ⟪Ψ, Ψ⟫ ≤ dot2 h (f.g Ψ) + dot W (f.G Ψ) := by
  obtain ⟨u, hu, rfl⟩ := d.dec
  --> u : ℕ → F;  hu : ∀ (k : ℕ), f.Eig (↑k) (u k);  d : f.Deg 12 (∑ k ∈ range (12 + 1), u k)
  --> ⊢ E * ⟪∑ k ∈ range (12 + 1), u k, ∑ k ∈ range (12 + 1), u k⟫ ≤ dot2 h (f.g (∑ k ∈ range (12 + 1), u k)) + dot W (f.G (∑ k ∈ range (12 + 1), u k))
  have a : f.g (∑ k ∈ range 13, u k) = ∑ k ∈ range 13, f.g (u k) := by
    ext p q; simp only [Finset.sum_apply, g, map_sum]; rw [sum_comm]
    --> p q : ι
    --> ⊢ ∑ x, ⟪∑ x_1 ∈ range 13, (f.a x p) (u x_1), ∑ x_1 ∈ range 13, (f.a x q) (u x_1)⟫ = ∑ y, ∑ x ∈ range 13, ⟪(f.a y p) (u x), (f.a y q) (u x)⟫
    exact sum_congr rfl fun σ _ => eig_inner _ (fun k => (hu k).a σ p) (fun k => (hu k).a σ q) fun i j e => by simpa using e
  have b : f.G (∑ k ∈ range 13, u k) = ∑ k ∈ range 13, f.G (u k) := by
    ext p q r s; simp only [Finset.sum_apply, G, map_sum]; rw [sum_comm (s := range 13)]
    --> p q r s : ι
    --> ⊢ ∑ x, ∑ x_1, ⟪∑ x_2 ∈ range 13, (f.a x_1 q) ((f.a x p) (u x_2)), ∑ x_2 ∈ range 13, (f.a x_1 s) ((f.a x r) (u x_2))⟫ = ∑ y, ∑ x ∈ range 13, ∑ τ, ⟪(f.a τ q) ((f.a y p) (u x)), (f.a τ s) ((f.a y r) (u x))⟫
    refine sum_congr rfl fun σ _ => ?_; rw [sum_comm]
    --> σ : Bool;  x✝ : σ ∈ univ
    --> ⊢ ∑ x, ⟪∑ x_1 ∈ range 13, (f.a x q) ((f.a σ p) (u x_1)), ∑ x_1 ∈ range 13, (f.a x s) ((f.a σ r) (u x_1))⟫ = ∑ y, ∑ x ∈ range 13, ⟪(f.a y q) ((f.a σ p) (u x)), (f.a y s) ((f.a σ r) (u x))⟫
    exact sum_congr rfl fun τ _ => eig_inner _ (fun k => ((hu k).a σ p).a τ q) (fun k => ((hu k).a σ r).a τ s) fun i j e => by simpa using e
  have a' := map_sum (AddMonoidHom.mk' (dot2 h) fun _ _ => d2R ..) (fun k => f.g (u k)) (range 13)
  --> a' : (AddMonoidHom.mk' (dot2 h) ⋯) (∑ x ∈ range 13, f.g (u x)) = ∑ x ∈ range 13, (AddMonoidHom.mk' (dot2 h) ⋯) (f.g (u x))
  have b' := map_sum (AddMonoidHom.mk' (dot W) fun _ _ => dR ..) (fun k => f.G (u k)) (range 13)
  --> b' : (AddMonoidHom.mk' (dot W) ⋯) (∑ x ∈ range 13, f.G (u x)) = ∑ x ∈ range 13, (AddMonoidHom.mk' (dot W) ⋯) (f.G (u x))
  simp only [AddMonoidHom.mk'_apply] at a' b'
  --> a' : dot2 h (∑ x ∈ range 13, f.g (u x)) = ∑ x ∈ range 13, dot2 h (f.g (u x))
  --> b' : dot W (∑ x ∈ range 13, f.G (u x)) = ∑ x ∈ range 13, dot W (f.G (u x))
  rw [a, b, a', b', eig_inner _ hu hu Nat.cast_injective, mul_sum, ← sum_add_distrib]
  --> ⊢ ∑ i ∈ range (12 + 1), E * ⟪u i, u i⟫ ≤ ∑ x ∈ range 13, (dot2 h (f.g (u x)) + dot W (f.G (u x)))
  exact sum_le_sum fun k hk => H k (Nat.le_of_lt_succ (mem_range.1 hk)) _ (hu k)
theorem sos {Q x y c W : TT ι} {u v x0 qg Xn h : T2 ι ι} {l k : ℝ} {φ}
    (hP : PSD4 ((W - (mm Q Q + (opX (opS (mm x x + (2:ℝ) • mm (opX c - (1 / 2 : ℝ) • (opX (opS c))) (opX c - (1 / 2 : ℝ) • (opX (opS c))) - (1 / 2 : ℝ) • (mm y y + mm (opX (opS c)) (opX (opS c))))) - opS (opX (opS (mm y y + mm (opX (opS c)) (opX (opS c)))))) + mm c c - kron Xn δ + (2:ℝ) • leg (u - v) c)) + opW (W - (mm Q Q + (opX (opS (mm x x + (2:ℝ) • mm (opX c - (1 / 2 : ℝ) • (opX (opS c))) (opX c - (1 / 2 : ℝ) • (opX (opS c))) - (1 / 2 : ℝ) • (mm y y + mm (opX (opS c)) (opX (opS c))))) - opS (opX (opS (mm y y + mm (opX (opS c)) (opX (opS c)))))) + mm c c - kron Xn δ + (2:ℝ) • leg (u - v) c))))
    (hp : PSD2 (h - ((tr13 (opS (mm Q Q)) + tr13 (opW (opS (mm Q Q))) - (2:ℝ) • (tr13 (mm Q Q) + tr13 (opW (mm Q Q)))) + tr13 (opW (mm x x)) + (3 / 2 : ℝ) • tr13 (opW (mm y y)) + tr13 (mm (opX c - (1 / 2 : ℝ) • (opX (opS c))) (opX c - (1 / 2 : ℝ) • (opX (opS c)))) + (3 / 4 : ℝ) • tr13 (mm (opX (opS c)) (opX (opS c))) + (2:ℝ) • tr13 (opW (leg x0 (opX x))) + (4:ℝ) • tr13 (opW (leg v (opX (opX c - (1 / 2 : ℝ) • (opX (opS c))))))
      + mm2 u u - mm2 v v + (11:ℝ) • Xn - l • (δ : T2 ι ι) - mm2 qg qg))) (hφ : f.Eig k φ) :
    -(trc (mm2 x0 x0 + (2:ℝ) • mm2 v v + (2:ℝ) • mm2 qg qg - (tr13 (opS (mm Q Q)) + tr13 (opW (opS (mm Q Q))) - (2:ℝ) • (tr13 (mm Q Q) + tr13 (opW (mm Q Q))))) + k * l) * ⟪φ, φ⟫ + (12 - k) * dot2 Xn (f.g φ) ≤ dot2 h (f.g φ) + dot W (f.G φ) := by
  have e1 : (opX c - (1 / 2 : ℝ) • (opX (opS c))) = t2a c := by rw [t2a]; /-> ⊢ opX c - (1 / 2) • opX (opS c) = opX c - 0.5 • opX (opS c) -/ norm_num
  have e2 : (tr13 (opS (mm Q Q)) + tr13 (opW (opS (mm Q Q))) - (2:ℝ) • (tr13 (mm Q Q) + tr13 (opW (mm Q Q)))) = trQ (mm Q Q) := rfl
  rw [phT_eq, e1] at hP; rw [← ct_eq, ← ct_eq, e1, e2] at hp; rw [e2]
  --> hP : PSD4 (W - (mm Q Q + phT (mm x x + 2 • mm (t2a c) (t2a c)) … + mm c c - kron Xn δ + 2 • leg (u - v) c) + opW (W - (mm Q Q + phT (mm x x + 2 • mm (t2a c) (t2a c)) … + mm c c - kron Xn δ + 2 • leg (u - v) c)))
  --> hp : PSD2 (h - (trQ (mm Q Q) + tr13 (opW (mm x x)) + (3 / 2) • tr13 (opW (mm y y)) + tr13 (mm (t2a c) (t2a c)) + … + 2 • ct x0 x + 4 • ct v (t2a c) + mm2 u u - mm2 v v + 11 • Xn - l • δ - mm2 qg qg))
  --> ⊢ -(trc (… - trQ (mm Q Q)) + k * l) * ⟪φ, φ⟫ + (12 - k) * dot2 Xn (f.g φ) ≤ dot2 h (f.g φ) + dot W (f.G φ)
  have a := f.cP φ hP; have b := f.cp φ hp; have c1 := f.cq φ qg; have c2 := f.cQ φ Q; have c3 := f.cG0 φ x0 x; have c4 := f.cG1 φ y; have c5 := f.cT φ u v c
  --> a : 0 ≤ dot (W - (mm Q Q + phT (mm x x + 2 • mm (t2a c) (t2a c)) (mm y y + mm (opX (opS c)) (opX (opS c))) + mm c c - kron Xn δ + 2 • leg (u - v) c)) (f.G φ)
  --> b : 0 ≤ dot2 (h - (trQ (mm Q Q) + tr13 (opW (mm x x)) + (3 / 2) • tr13 (opW (mm y y)) + tr13 (mm (t2a c) (t2a c)) + (3 / 4) • tr13 (mm (opX (opS c)) (opX (opS c))) + 2 • ct x0 x + 4 • ct v (t2a c) + mm2 u u - mm2 v v + 11 • Xn - l • δ - mm2 qg qg)) (f.g φ)
  --> c1 : 0 ≤ 2 * trc (mm2 qg qg) * ⟪φ, φ⟫ - dot2 (mm2 qg qg) (f.g φ)
  --> c2 : 0 ≤ dot (mm Q Q) (f.G φ) + dot2 (trQ (mm Q Q)) (f.g φ) - trc (trQ (mm Q Q)) * ⟪φ, φ⟫
  --> c3 : 0 ≤ trc (mm2 x0 x0) * ⟪φ, φ⟫ + 2 * dot2 (ct x0 x) (f.g φ) + dot2 (tr02 (mm x x)) (f.g φ) + dot (opX (opS (mm x x))) (f.G φ)
  --> c4 : 0 ≤ 3 * dot2 (tr02 (mm y y)) (f.g φ) - dot (opX (opS (mm y y))) (f.G φ) - 2 * dot (opS (opX (opS (mm y y)))) (f.G φ)
  --> c5 : 0 ≤ 2 * trc (mm2 v v) * ⟪φ, φ⟫ + dot2 (mm2 u u) (f.g φ) - dot2 (mm2 v v) (f.g φ) + 4 * dot2 (ct v (t2a c)) (f.g φ) + dot2 (tr13 (mm (t2a c) (t2a c))) (f.g φ) + 3 / 4 * dot2 (tr13 (mm (opX (opS c)) (opX (opS c)))) (f.g φ) + dot (mm c c) (f.G φ) + 2 * dot (leg (u - v) c) (f.G φ) + dot (phT (2 • mm (t2a c) (t2a c)) (mm (opX (opS c)) (opX (opS c)))) (f.G φ)
  have n1 : dot2 δ (f.g φ) = k * ⟪φ, φ⟫ := by rw [← hφ.sum φ]; /-> ⊢ dot2 δ (f.g φ) = ∑ p, ∑ σ, ⟪(f.a σ p) φ, (f.a σ p) φ⟫ -/ simp [dot2, δ, g, -Fintype.univ_bool]
  have n2 : dot (kron Xn δ) (f.G φ) = (k - 1) * dot2 Xn (f.g φ) := by
    simp only [dot, dot2, mul_sum]; refine sum_congr rfl fun p _ => ?_; rw [sum_comm]; refine sum_congr rfl fun r _ => ?_
    --> p : ι;  x✝¹ : p ∈ univ;  r : ι;  x✝ : r ∈ univ
    --> ⊢ ∑ x, ∑ s, kron Xn δ p x r s * f.G φ p x r s = (k - 1) * (Xn p r * f.g φ p r)
    rw [mul_left_comm, ← hφ.tr]; /-> ⊢ ∑ x, ∑ s, kron Xn δ p x r s * f.G φ p x r s = Xn p r * ∑ q, f.G φ p q r q -/ simp [kron, δ, mul_sum]
  have t (A B C D : T2 ι ι) : trc (A + (2:ℝ) • B + (2:ℝ) • C - D) = trc A + 2 * trc B + 2 * trc C - trc D := by simp [trc, sum_add_distrib, mul_sum]
  have p (A B C D : TT ι) : phT (A + B) (C + D) = phT A C + phT B D := by ext p q r s; simp [phT, opX, opS]; /-> p q r s : ι  ⊢ A p r s q + B p r s q - (0.5 * C p r s q + 0.5 * D p r s q) - (C p s r q + D p s r q) = A p r s q - 0.5 * C p r s q - C p s r q + (B p r s q - 0.5 * D p r s q - D p s r q) -/ ring
  rw [p] at a; rw [t]
  --> a : 0 ≤ dot (W - (mm Q Q + (phT (mm x x) (mm y y) + phT (2 • mm (t2a c) (t2a c)) (mm (opX (opS c)) (opX (opS c)))) + mm c c - kron Xn δ + 2 • leg (u - v) c)) (f.G φ)
  --> ⊢ -(trc (mm2 x0 x0) + 2 * trc (mm2 v v) + 2 * trc (mm2 qg qg) - trc (trQ (mm Q Q)) + k * l) * ⟪φ, φ⟫ + (12 - k) * dot2 Xn (f.g φ) ≤ dot2 h (f.g φ) + dot W (f.G φ)
  simp only [dA, dS, dM, d2A, d2S, d2M, n1, n2, tr02] at a b c3 c4
  --> c3 : 0 ≤ … + dot2 (tr13 (opW (mm x x))) (f.g φ) + dot (opX (opS (mm x x))) (f.G φ)
  --> c4 : 0 ≤ 3 * dot2 (tr13 (opW (mm y y))) (f.g φ) - dot (opX (opS (mm y y))) (f.G φ) - …
  --> a : 0 ≤ dot W (f.G φ) - (dot (mm Q Q) (f.G φ) + (dot (phT (mm x x) (mm y y)) (f.G φ) + dot (phT (2 • mm (t2a c) (t2a c)) (mm (opX (opS c)) (opX (opS c)))) (f.G φ)) + dot (mm c c) (f.G φ) - (k - 1) * dot2 Xn (f.g φ) + 2 * dot (leg (u - v) c) (f.G φ))
  --> b : 0 ≤ dot2 h (f.g φ) - (dot2 (trQ (mm Q Q)) (f.g φ) + dot2 (tr13 (opW (mm x x))) (f.g φ) + 3 / 2 * dot2 (tr13 (opW (mm y y))) (f.g φ) + dot2 (tr13 (mm (t2a c) (t2a c))) (f.g φ) + 3 / 4 * dot2 (tr13 (mm (opX (opS c)) (opX (opS c)))) (f.g φ) + 2 * dot2 (ct x0 x) (f.g φ) + 4 * dot2 (ct v (t2a c)) (f.g φ) + dot2 (mm2 u u) (f.g φ) - dot2 (mm2 v v) (f.g φ) + 11 * dot2 Xn (f.g φ) - l * (k * ⟪φ, φ⟫) - dot2 (mm2 qg qg) (f.g φ))
  rw [dot_phT] at a
  --> a : 0 ≤ dot W (f.G φ) - (dot (mm Q Q) (f.G φ) + (dot (opX (opS (mm x x))) (f.G φ) - dot (opX (opS (mm y y))) (f.G φ) / 2 - dot (opS (opX (opS (mm y y)))) (f.G φ) + …) + dot (mm c c) (f.G φ) - (k - 1) * dot2 Xn (f.g φ) + 2 * dot (leg (u - v) c) (f.G φ))
  linarith
end Fer
end Ni
end
end

-- Module N3
section
open MeasureTheory
set_option maxRecDepth 10000
set_option maxHeartbeats 800000
structure Ni.F3 : Prop where
  pzsR : (∀ «c» : ℕ, «c» < (22 : ℕ) → (Numerics.psd (Numerics.«mA» «c») fun «i» «j» : ℕ => (Numerics.«yzsR» («c» / (2 : ℕ)) (Numerics.«pA» «c» «i») (Numerics.«qA» «c» «i») (Numerics.«pA» «c» «j») (Numerics.«qA» «c» «j»))))
  pzeR : (∀ «c» : ℕ, «c» < (22 : ℕ) → … (the rest restates the numerics in Lean)
end

-- Module Low
section
open MeasureTheory
set_option maxRecDepth 10000
set_option maxHeartbeats 800000
noncomputable section
namespace Ni
open Finset QM Real
open scoped RealInnerProductSpace
open Numerics hiding KK fw nd gc zz OO
structure Sy : Prop where
  s : Sch FA FA mA pA qA ixA
  r : Row FA FA gi gk gp gq
  x : Six sj
theorem Sy.ex (Z : Sy) {T : TT (Orb FA)} {x} (h : Rep T x) : Rep (opX T) fun J P Q R S => ∑ k ∈ range 11, if Tri (lA P) (lA R) k ∧ Tri (lA Q) (lA S) k then sj (lA P) (lA Q) (lA R) (lA S) J k * x k P R Q S else 0 := h.ex Z.x Z.s.x Z.s.y Z.s.y Z.s.y
theorem toPsd {n m} (h : Numerics.psd n m) : Psd n m := h
theorem rtV : Rep (gA tV) fun J P Q R S => tV (gi J R S) (ixA J P Q) := Rep.self FA FA FA FA _
theorem rtSt : Rep (gA tSt) fun J P Q R S => tSt (gi J R S) (ixA J P Q) := Rep.self FA FA FA FA _
theorem rtSI : Rep (gA tSI) fun J P Q R S => tSI (gi J R S) (ixA J P Q) := Rep.self FA FA FA FA _
theorem rzsx : Rep (gA zsx) fun J P Q R S => zsx (gi J R S) (ixA J P Q) := Rep.self FA FA FA FA _
theorem rzsA (Z : Sy) : Rep (mm (gA zsx) (gA zsx)) fun J P Q R S => if ixA J P Q ≤ ixA J R S then zsA (gi J R S) (ixA J P Q) else zsA (gi J P Q) (ixA J R S) :=
  Rep.sqT (t := zsx) (rzsx) Z.s Z.s Z.r zsA xzsA (fun _ _ _ _ _ => rfl) fun _ _ => rfl
theorem rzsy : Rep (gA zsy) fun J P Q R S => zsy (gi J R S) (ixA J P Q) := Rep.self FA FA FA FA _
theorem rzsB (Z : Sy) : Rep (mm (gA zsy) (gA zsy)) fun J P Q R S => if ixA J P Q ≤ ixA J R S then zsB (gi J R S) (ixA J P Q) else zsB (gi J P Q) (ixA J R S) :=
  Rep.sqT (t := zsy) (rzsy) Z.s Z.s Z.r zsB xzsB (fun _ _ _ _ _ => rfl) fun _ _ => rfl
theorem rzsXn (Z : Sy) : Rep2 (mm2 (rep2 FA FA zsn) (rep2 FA FA zsn)) zsXn := by
  have w := (Rep2.mul (Rep2.self FA FA zsn) (Rep2.self FA FA zsn))
  --> w : Rep2 (mm2 (rep2 FA FA zsn) (rep2 FA FA zsn)) fun P Q => ∑ K ∈ range FA.n, if FA.l K = FA.l P then zsn K P * zsn K Q else 0
  exact w.store zsXn fun _ _ => rfl
theorem rzsC (Z : Sy) : Rep ((mm (gA zsx) (gA zsx)) - ((1 / 2 : ℝ) • (mm (gA zsy) (gA zsy)))) fun J P Q R S => zsC (gi J R S) (ixA J P Q) := by
  have w := (Rep.sub (rzsA Z) (Rep.smul (1 / 2) (rzsB Z)))
  --> w : Rep (mm (gA zsx) (gA zsx) - (1 / 2) • mm (gA zsy) (gA zsy)) fun J P Q R S => (if ixA J P Q ≤ ixA J R S then zsA (gi J R S) (ixA J P Q) else zsA (gi J P Q) (ixA J R S)) - 1 / 2 * if ixA J P Q ≤ ixA J R S then zsB (gi J R S) (ixA J P Q) else zsB (gi J P Q) (ixA J R S)
  exact w.store Z.s Z.r zsC fun _ _ => rfl
theorem rzsR (Z : Sy) : Rep (((kron ((mm2 (rep2 FA FA zsn) (rep2 FA FA zsn))) (δ : T2 (Orb FA) (Orb FA))) - ((1 / 4 : ℝ) • (gA tSt))) - ((opX (opS (((mm (gA zsx) (gA zsx)) - ((1 / 2 : ℝ) • (mm (gA zsy) (gA zsy))))))) - (opS (opX (opS (mm (gA zsy) (gA zsy))))))) fun J P Q R S => zsR (gi J R S) (ixA J P Q) := by
  have w := (Rep.sub (Rep.sub (Rep.kr (rzsXn Z) (Rep2.one FA) Z.s.ok Z.s.y Z.s.y) (Rep.smul (1 / 4) (rtSt))) (Rep.sub (Z.ex (Rep.s (rzsC Z))) (Rep.s (Z.ex (Rep.s (rzsB Z))))))
  exact w.store Z.s Z.r zsR fun _ _ => rfl
theorem pzsR (Z : Sy) (h : F3) : PSD4 (((((kron ((mm2 (rep2 FA FA zsn) (rep2 FA FA zsn))) (δ : T2 (Orb FA) (Orb FA))) - ((1 / 4 : ℝ) • (gA tSt))) - ((opX (opS (((mm (gA zsx) (gA zsx)) - ((1 / 2 : ℝ) • (mm (gA zsy) (gA zsy))))))) - (opS (opX (opS (mm (gA zsy) (gA zsy)))))))) + (opW ((((kron ((mm2 (rep2 FA FA zsn) (rep2 FA FA zsn))) (δ : T2 (Orb FA) (Orb FA))) - ((1 / 4 : ℝ) • (gA tSt))) - ((opX (opS (((mm (gA zsx) (gA zsx)) - ((1 / 2 : ℝ) • (mm (gA zsy) (gA zsy))))))) - (opS (opX (opS (mm (gA zsy) (gA zsy)))))))))) := by
  have w := (Rep.add (rzsR Z) (Rep.w (rzsR Z)))
  exact w.psd Z.s fun c hc => toPsd (h.pzsR c hc)
theorem rzsg (Z : Sy) : Rep2 (((tr13 (opW (mm (gA zsx) (gA zsx)))) + ((3 / 2 : ℝ) • (tr13 (opW (mm (gA zsy) (gA zsy)))))) + ((10 : ℝ) • ((mm2 (rep2 FA FA zsn) (rep2 FA FA zsn))))) zsg := by
  have w := (Rep2.add (Rep2.add (Rep.tr (Rep.w (rzsA Z)) Z.s.ok Z.s.x Z.s.y) (Rep2.smul (3 / 2) (Rep.tr (Rep.w (rzsB Z)) Z.s.ok Z.s.x Z.s.y))) (Rep2.smul (10) (rzsXn Z)))
  exact w.store zsg fun _ _ => rfl
theorem rzbb (Z : Sy) : Rep2 (mm2 (rep2 FK FA bmd) (rep2 FK FA bmd)) zbb := by
  have w := (Rep2.mul (Rep2.self FK FA bmd) (Rep2.self FK FA bmd))
  --> w : Rep2 (mm2 (rep2 FK FA bmd) (rep2 FK FA bmd)) fun P Q => ∑ K ∈ range FK.n, if FK.l K = FA.l P then bmd K P * bmd K Q else 0
  exact w.store zbb fun _ _ => rfl
theorem rzW (Z : Sy) : Rep (((((((1 / 2 : ℝ) • (gA tV)) - ((7 / 24 : ℝ) • (gA tSt))) - ((33 : ℝ) • (gA tSI))) + ((7 / 6 : ℝ) • (kron ((((tr13 (opW (mm (gA zsx) (gA zsx)))) + ((3 / 2 : ℝ) • (tr13 (opW (mm (gA zsy) (gA zsy)))))) + ((10 : ℝ) • ((mm2 (rep2 FA FA zsn) (rep2 FA FA zsn)))))) (Ni.diag fun p : Orb FA => if isI p.1 = 1 then 1 else 0)))) + ((17 / 11 : ℝ) • (kron ((mm2 (rep2 FK FA bmd) (rep2 FK FA bmd))) (δ : T2 (Orb FA) (Orb FA))))) - ((11 / 4 * tau : ℝ) • (kron (Ni.diag fun p : Orb FA => 1 / dwt p.1) (Ni.diag fun p : Orb FA => 1 / dwt p.1)))) fun J P Q R S => zW (gi J R S) (ixA J P Q) := by
  have w := (Rep.sub (Rep.add (Rep.add (Rep.sub (Rep.sub (Rep.smul (1 / 2) (rtV)) (Rep.smul (7 / 24) (rtSt))) (Rep.smul (33) (rtSI))) (Rep.smul (7 / 6) (Rep.kr (rzsg Z) (Rep2.dg FA fun P => if isI P = 1 then 1 else 0) Z.s.ok Z.s.y Z.s.y))) (Rep.smul (17 / 11) (Rep.kr (rzbb Z) (Rep2.one FA) Z.s.ok Z.s.y Z.s.y))) (Rep.smul (11 / 4 * tau) (Rep.kr (Rep2.dg FA fun P => 1 / dwt P) (Rep2.dg FA fun P => 1 / dwt P) Z.s.ok Z.s.y Z.s.y)))
  exact w.store Z.s Z.r zW fun _ _ => rfl
theorem rzh (Z : Sy) : Rep2 (((rep2 FA FA hAd) - ((77 / 6 : ℝ) • ((((tr13 (opW (mm (gA zsx) (gA zsx)))) + ((3 / 2 : ℝ) • (tr13 (opW (mm (gA zsy) (gA zsy)))))) + ((10 : ℝ) • ((mm2 (rep2 FA FA zsn) (rep2 FA FA zsn)))))))) - ((17 : ℝ) • ((mm2 (rep2 FK FA bmd) (rep2 FK FA bmd))))) zh := by
  have w := (Rep2.sub (Rep2.sub (Rep2.self FA FA hAd) (Rep2.smul (77 / 6) (rzsg Z))) (Rep2.smul (17) (rzbb Z)))
  --> w : Rep2 (rep2 FA FA hAd - (77 / 6) • (tr13 (opW (mm (gA zsx) (gA zsx))) + (3 / 2) • tr13 (opW (mm (gA zsy) (gA zsy))) + 10 • mm2 (rep2 FA FA zsn) (rep2 FA FA zsn)) - 17 • mm2 (rep2 FK FA bmd) (rep2 FK FA bmd)) fun P Q => hAd P Q - 77 / 6 * zsg P Q - 17 * zbb P Q
  exact w.store zh fun _ _ => rfl
theorem rzeQ : Rep (gA zeQ) fun J P Q R S => zeQ (gi J R S) (ixA J P Q) := Rep.self FA FA FA FA _
theorem rzex : Rep (gA zex) fun J P Q R S => zex (gi J R S) (ixA J P Q) := Rep.self FA FA FA FA _
theorem rzey : Rep (gA zey) fun J P Q R S => zey (gi J R S) (ixA J P Q) := Rep.self FA FA FA FA _
theorem rzec : Rep (gA zec) fun J P Q R S => zec (gi J R S) (ixA J P Q) := Rep.self FA FA FA FA _
theorem rzec2 (Z : Sy) : Rep (opX (opS (gA zec))) fun J P Q R S => zec2 (gi J R S) (ixA J P Q) := by
  have w := (Z.ex (Rep.s (rzec)))
  --> w : Rep (opX (opS (gA zec))) fun J P Q R S => ∑ k ∈ range 11, if Tri (lA P) (lA R) k ∧ Tri (lA Q) (lA S) k then sj (lA P) (lA Q) (lA R) (lA S) J k * if (FA.l Q + FA.l S + k) % 2 = 0 then zec (gi k S Q) (ixA k P R) else -zec (gi k S Q) (ixA k P R) else 0
  exact w.store Z.s Z.r zec2 fun _ _ => rfl
theorem rzec1 (Z : Sy) : Rep ((opX (gA zec)) - ((1 / 2 : ℝ) • ((opX (opS (gA zec)))))) fun J P Q R S => zec1 (gi J R S) (ixA J P Q) := by
  have w := (Rep.sub (Z.ex (rzec)) (Rep.smul (1 / 2) (rzec2 Z)))
  --> w : Rep (opX (gA zec) - (1 / 2) • opX (opS (gA zec))) fun J P Q R S => (∑ k ∈ range 11, if Tri (lA P) (lA R) k ∧ Tri (lA Q) (lA S) k then sj (lA P) (lA Q) (lA R) (lA S) J k * zec (gi k Q S) (ixA k P R) else 0) - 1 / 2 * zec2 (gi J R S) (ixA J P Q)
  exact w.store Z.s Z.r zec1 fun _ _ => rfl
theorem rzeTQ (Z : Sy) : Rep (mm (gA zeQ) (gA zeQ)) fun J P Q R S => if ixA J P Q ≤ ixA J R S then zeTQ (gi J R S) (ixA J P Q) else zeTQ (gi J P Q) (ixA J R S) :=
  Rep.sqT (t := zeQ) (rzeQ) Z.s Z.s Z.r zeTQ xzeTQ (fun _ _ _ _ _ => rfl) fun _ _ => rfl
theorem rzeA0 (Z : Sy) : Rep (mm (gA zex) (gA zex)) fun J P Q R S => if ixA J P Q ≤ ixA J R S then zeA0 (gi J R S) (ixA J P Q) else zeA0 (gi J P Q) (ixA J R S) :=
  Rep.sqT (t := zex) (rzex) Z.s Z.s Z.r zeA0 xzeA0 (fun _ _ _ _ _ => rfl) fun _ _ => rfl
theorem rzeA1 (Z : Sy) : Rep (mm (gA zey) (gA zey)) fun J P Q R S => if ixA J P Q ≤ ixA J R S then zeA1 (gi J R S) (ixA J P Q) else zeA1 (gi J P Q) (ixA J R S) :=
  Rep.sqT (t := zey) (rzey) Z.s Z.s Z.r zeA1 xzeA1 (fun _ _ _ _ _ => rfl) fun _ _ => rfl
theorem rzeM0 (Z : Sy) : Rep (mm (((opX (gA zec)) - ((1 / 2 : ℝ) • ((opX (opS (gA zec))))))) (((opX (gA zec)) - ((1 / 2 : ℝ) • ((opX (opS (gA zec)))))))) fun J P Q R S => if ixA J P Q ≤ ixA J R S then zeM0 (gi J R S) (ixA J P Q) else zeM0 (gi J P Q) (ixA J R S) :=
  Rep.sqT (t := zec1) (rzec1 Z) Z.s Z.s Z.r zeM0 xzeM0 (fun _ _ _ _ _ => rfl) fun _ _ => rfl
theorem rzeM1 (Z : Sy) : Rep (mm ((opX (opS (gA zec)))) ((opX (opS (gA zec))))) fun J P Q R S => if ixA J P Q ≤ ixA J R S then zeM1 (gi J R S) (ixA J P Q) else zeM1 (gi J P Q) (ixA J R S) :=
  Rep.sqT (t := zec2) (rzec2 Z) Z.s Z.s Z.r zeM1 xzeM1 (fun _ _ _ _ _ => rfl) fun _ _ => rfl
theorem rzeCC (Z : Sy) : Rep (mm (gA zec) (gA zec)) fun J P Q R S => if ixA J P Q ≤ ixA J R S then zeCC (gi J R S) (ixA J P Q) else zeCC (gi J P Q) (ixA J R S) :=
  Rep.sqT (t := zec) (rzec) Z.s Z.s Z.r zeCC xzeCC (fun _ _ _ _ _ => rfl) fun _ _ => rfl
theorem rzeB (Z : Sy) : Rep ((mm (gA zey) (gA zey)) + (mm ((opX (opS (gA zec)))) ((opX (opS (gA zec)))))) fun J P Q R S => zeB (gi J R S) (ixA J P Q) := by
  have w := (Rep.add (rzeA1 Z) (rzeM1 Z))
  --> w : Rep (mm (gA zey) (gA zey) + mm (opX (opS (gA zec))) (opX (opS (gA zec)))) fun J P Q R S => (if ixA J P Q ≤ ixA J R S then zeA1 (gi J R S) (ixA J P Q) else zeA1 (gi J P Q) (ixA J R S)) + if ixA J P Q ≤ ixA J R S then zeM1 (gi J R S) (ixA J P Q) else zeM1 (gi J P Q) (ixA J R S)
  exact w.store Z.s Z.r zeB fun _ _ => rfl
theorem rzeA (Z : Sy) : Rep (((mm (gA zex) (gA zex)) + ((2 : ℝ) • (mm (((opX (gA zec)) - ((1 / 2 : ℝ) • ((opX (opS (gA zec))))))) (((opX (gA zec)) - ((1 / 2 : ℝ) • ((opX (opS (gA zec)))))))))) - ((1 / 2 : ℝ) • (((mm (gA zey) (gA zey)) + (mm ((opX (opS (gA zec)))) ((opX (opS (gA zec))))))))) fun J P Q R S => zeA (gi J R S) (ixA J P Q) := by
  have w := (Rep.sub (Rep.add (rzeA0 Z) (Rep.smul (2) (rzeM0 Z))) (Rep.smul (1 / 2) (rzeB Z)))
  exact w.store Z.s Z.r zeA fun _ _ => rfl
theorem rzeR (Z : Sy) : Rep (((((((((1 / 2 : ℝ) • (gA tV)) - ((7 / 24 : ℝ) • (gA tSt))) - ((33 : ℝ) • (gA tSI))) + ((7 / 6 : ℝ) • (kron ((((tr13 (opW (mm (gA zsx) (gA zsx)))) + ((3 / 2 : ℝ) • (tr13 (opW (mm (gA zsy) (gA zsy)))))) + ((10 : ℝ) • ((mm2 (rep2 FA FA zsn) (rep2 FA FA zsn)))))) (Ni.diag fun p : Orb FA => if isI p.1 = 1 then 1 else 0)))) + ((17 / 11 : ℝ) • (kron ((mm2 (rep2 FK FA bmd) (rep2 FK FA bmd))) (δ : T2 (Orb FA) (Orb FA))))) - ((11 / 4 * tau : ℝ) • (kron (Ni.diag fun p : Orb FA => 1 / dwt p.1) (Ni.diag fun p : Orb FA => 1 / dwt p.1))))) - (((((mm (gA zeQ) (gA zeQ)) + ((opX (opS ((((mm (gA zex) (gA zex)) + ((2 : ℝ) • (mm (((opX (gA zec)) - ((1 / 2 : ℝ) • ((opX (opS (gA zec))))))) (((opX (gA zec)) - ((1 / 2 : ℝ) • ((opX (opS (gA zec)))))))))) - ((1 / 2 : ℝ) • (((mm (gA zey) (gA zey)) + (mm ((opX (opS (gA zec)))) ((opX (opS (gA zec)))))))))))) - (opS (opX (opS (((mm (gA zey) (gA zey)) + (mm ((opX (opS (gA zec)))) ((opX (opS (gA zec)))))))))))) + (mm (gA zec) (gA zec))) - (kron (rep2 FA FA zen) (δ : T2 (Orb FA) (Orb FA)))) + ((2 : ℝ) • (leg ((rep2 FA FA zeu) - (rep2 FA FA zev)) (gA zec))))) fun J P Q R S => zeR (gi J R S) (ixA J P Q) := by
  have w := (Rep.sub (rzW Z) (Rep.add (Rep.sub (Rep.add (Rep.add (rzeTQ Z) (Rep.sub (Z.ex (Rep.s (rzeA Z))) (Rep.s (Z.ex (Rep.s (rzeB Z)))))) (rzeCC Z)) (Rep.kr (Rep2.self FA FA zen) (Rep2.one FA) Z.s.ok Z.s.y Z.s.y)) (Rep.smul (2) (Rep.lg (Rep2.sub (Rep2.self FA FA zeu) (Rep2.self FA FA zev)) (rzec)))))
  exact w.store Z.s Z.r zeR fun _ _ => rfl
theorem pzeR (Z : Sy) (h : F3) : PSD4 (((((((((((1 / 2 : ℝ) • (gA tV)) - ((7 / 24 : ℝ) • (gA tSt))) - ((33 : ℝ) • (gA tSI))) + ((7 / 6 : ℝ) • (kron ((((tr13 (opW (mm (gA zsx) (gA zsx)))) + ((3 / 2 : ℝ) • (tr13 (opW (mm (gA zsy) (gA zsy)))))) + ((10 : ℝ) • ((mm2 (rep2 FA FA zsn) (rep2 FA FA zsn)))))) (Ni.diag fun p : Orb FA => if isI p.1 = 1 then 1 else 0)))) + ((17 / 11 : ℝ) • (kron ((mm2 (rep2 FK FA bmd) (rep2 FK FA bmd))) (δ : T2 (Orb FA) (Orb FA))))) - ((11 / 4 * tau : ℝ) • (kron (Ni.diag fun p : Orb FA => 1 / dwt p.1) (Ni.diag fun p : Orb FA => 1 / dwt p.1))))) - (((((mm (gA zeQ) (gA zeQ)) + ((opX (opS ((((mm (gA zex) (gA zex)) + ((2 : ℝ) • (mm (((opX (gA zec)) - ((1 / 2 : ℝ) • ((opX (opS (gA zec))))))) (((opX (gA zec)) - ((1 / 2 : ℝ) • ((opX (opS (gA zec)))))))))) - ((1 / 2 : ℝ) • (((mm (gA zey) (gA zey)) + (mm ((opX (opS (gA zec)))) ((opX (opS (gA zec)))))))))))) - (opS (opX (opS (((mm (gA zey) (gA zey)) + (mm ((opX (opS (gA zec)))) ((opX (opS (gA zec)))))))))))) + (mm (gA zec) (gA zec))) - (kron (rep2 FA FA zen) (δ : T2 (Orb FA) (Orb FA)))) + ((2 : ℝ) • (leg ((rep2 FA FA zeu) - (rep2 FA FA zev)) (gA zec)))))) + (opW ((((((((((1 / 2 : ℝ) • (gA tV)) - ((7 / 24 : ℝ) • (gA tSt))) - ((33 : ℝ) • (gA tSI))) + ((7 / 6 : ℝ) • (kron ((((tr13 (opW (mm (gA zsx) (gA zsx)))) + ((3 / 2 : ℝ) • (tr13 (opW (mm (gA zsy) (gA zsy)))))) + ((10 : ℝ) • ((mm2 (rep2 FA FA zsn) (rep2 FA FA zsn)))))) (Ni.diag fun p : Orb FA => if isI p.1 = 1 then 1 else 0)))) + ((17 / 11 : ℝ) • (kron ((mm2 (rep2 FK FA bmd) (rep2 FK FA bmd))) (δ : T2 (Orb FA) (Orb FA))))) - ((11 / 4 * tau : ℝ) • (kron (Ni.diag fun p : Orb FA => 1 / dwt p.1) (Ni.diag fun p : Orb FA => 1 / dwt p.1))))) - (((((mm (gA zeQ) (gA zeQ)) + ((opX (opS ((((mm (gA zex) (gA zex)) + ((2 : ℝ) • (mm (((opX (gA zec)) - ((1 / 2 : ℝ) • ((opX (opS (gA zec))))))) (((opX (gA zec)) - ((1 / 2 : ℝ) • ((opX (opS (gA zec)))))))))) - ((1 / 2 : ℝ) • (((mm (gA zey) (gA zey)) + (mm ((opX (opS (gA zec)))) ((opX (opS (gA zec)))))))))))) - (opS (opX (opS (((mm (gA zey) (gA zey)) + (mm ((opX (opS (gA zec)))) ((opX (opS (gA zec)))))))))))) + (mm (gA zec) (gA zec))) - (kron (rep2 FA FA zen) (δ : T2 (Orb FA) (Orb FA)))) + ((2 : ℝ) • (leg ((rep2 FA FA zeu) - (rep2 FA FA zev)) (gA zec)))))))) := …  -- left out, as it's much like another proof
theorem rzetq (Z : Sy) : Rep2 (((tr13 (opS (mm (gA zeQ) (gA zeQ)))) + (tr13 (opW (opS (mm (gA zeQ) (gA zeQ)))))) - ((2 : ℝ) • ((tr13 (mm (gA zeQ) (gA zeQ))) + (tr13 (opW (mm (gA zeQ) (gA zeQ))))))) zetq := by
  have w := (Rep2.sub (Rep2.add (Rep.tr (Rep.s (rzeTQ Z)) Z.s.ok Z.s.x Z.s.y) (Rep.tr (Rep.w (Rep.s (rzeTQ Z))) Z.s.ok Z.s.x Z.s.y)) (Rep2.smul (2) (Rep2.add (Rep.tr (rzeTQ Z) Z.s.ok Z.s.x Z.s.y) (Rep.tr (Rep.w (rzeTQ Z)) Z.s.ok Z.s.x Z.s.y))))
  exact w.store zetq fun _ _ => rfl
theorem rzet1 (Z : Sy) : Rep2 (tr13 (opW (leg (rep2 FA FA zex0) (opX (gA zex))))) zet1 := by
  have w := (Rep.tr (Rep.w (Rep.lg (Rep2.self FA FA zex0) (Z.ex (rzex)))) Z.s.ok Z.s.x Z.s.y)
  --> w : Rep2 (tr13 (opW (leg (rep2 FA FA zex0) (opX (gA zex))))) fun P R => ∑ Q ∈ range FA.n, ∑ J ∈ range 11, if Tri (FA.l P) (FA.l Q) J then ↑(2 * J + 1) / ↑(2 * FA.l P + 1) * ∑ K ∈ range FA.n, if FA.l K = FA.l Q then zex0 K Q * ∑ k ∈ range 11, if Tri (lA K) (lA Q) k ∧ Tri (lA P) (lA R) k then sj (lA K) (lA P) (lA Q) (lA R) J k * zex (gi k P R) (ixA k K Q) else 0 else 0 else 0
  exact w.store zet1 fun _ _ => rfl
theorem rzet2 (Z : Sy) : Rep2 (tr13 (opW (leg (rep2 FA FA zev) (opX (((opX (gA zec)) - ((1 / 2 : ℝ) • ((opX (opS (gA zec))))))))))) zet2 := by
  have w := (Rep.tr (Rep.w (Rep.lg (Rep2.self FA FA zev) (Z.ex (rzec1 Z)))) Z.s.ok Z.s.x Z.s.y)
  --> w : Rep2 (tr13 (opW (leg (rep2 FA FA zev) (opX (opX (gA zec) - (1 / 2) • opX (opS (gA zec))))))) fun P R => ∑ Q ∈ range FA.n, ∑ J ∈ range 11, if Tri (FA.l P) (FA.l Q) J then ↑(2 * J + 1) / ↑(2 * FA.l P + 1) * ∑ K ∈ range FA.n, if FA.l K = FA.l Q then zev K Q * ∑ k ∈ range 11, if Tri (lA K) (lA Q) k ∧ Tri (lA P) (lA R) k then sj (lA K) (lA P) (lA Q) (lA R) J k * zec1 (gi k P R) (ixA k K Q) else 0 else 0 else 0
  exact w.store zet2 fun _ _ => rfl
theorem rzet (Z : Sy) : Rep2 (((((rep2 FA FA hAd) - ((77 / 6 : ℝ) • ((((tr13 (opW (mm (gA zsx) (gA zsx)))) + ((3 / 2 : ℝ) • (tr13 (opW (mm (gA zsy) (gA zsy)))))) + ((10 : ℝ) • ((mm2 (rep2 FA FA zsn) (rep2 FA FA zsn)))))))) - ((17 : ℝ) • ((mm2 (rep2 FK FA bmd) (rep2 FK FA bmd)))))) - (((((((((((((((tr13 (opS (mm (gA zeQ) (gA zeQ)))) + (tr13 (opW (opS (mm (gA zeQ) (gA zeQ)))))) - ((2 : ℝ) • ((tr13 (mm (gA zeQ) (gA zeQ))) + (tr13 (opW (mm (gA zeQ) (gA zeQ)))))))) + (tr13 (opW (mm (gA zex) (gA zex))))) + ((3 / 2 : ℝ) • (tr13 (opW (mm (gA zey) (gA zey)))))) + (tr13 (mm (((opX (gA zec)) - ((1 / 2 : ℝ) • ((opX (opS (gA zec))))))) (((opX (gA zec)) - ((1 / 2 : ℝ) • ((opX (opS (gA zec)))))))))) + ((3 / 4 : ℝ) • (tr13 (mm ((opX (opS (gA zec)))) ((opX (opS (gA zec)))))))) + ((2 : ℝ) • ((tr13 (opW (leg (rep2 FA FA zex0) (opX (gA zex)))))))) + ((4 : ℝ) • ((tr13 (opW (leg (rep2 FA FA zev) (opX (((opX (gA zec)) - ((1 / 2 : ℝ) • ((opX (opS (gA zec)))))))))))))) + (mm2 (rep2 FA FA zeu) (rep2 FA FA zeu))) - (mm2 (rep2 FA FA zev) (rep2 FA FA zev))) + ((11 : ℝ) • (rep2 FA FA zen))) - ((zel : ℝ) • (δ : T2 (Orb FA) (Orb FA)))) - (mm2 (rep2 FA FA zeqg) (rep2 FA FA zeqg)))) zet := by
  have w := (Rep2.sub (rzh Z) (Rep2.sub (Rep2.sub (Rep2.add (Rep2.sub (Rep2.add (Rep2.add (Rep2.add (Rep2.add (Rep2.add (Rep2.add (Rep2.add (rzetq Z) (Rep.tr (Rep.w (rzeA0 Z)) Z.s.ok Z.s.x Z.s.y)) (Rep2.smul (3 / 2) (Rep.tr (Rep.w (rzeA1 Z)) Z.s.ok Z.s.x Z.s.y))) (Rep.tr (rzeM0 Z) Z.s.ok Z.s.x Z.s.y)) (Rep2.smul (3 / 4) (Rep.tr (rzeM1 Z) Z.s.ok Z.s.x Z.s.y))) (Rep2.smul (2) (rzet1 Z))) (Rep2.smul (4) (rzet2 Z))) (Rep2.mul (Rep2.self FA FA zeu) (Rep2.self FA FA zeu))) (Rep2.mul (Rep2.self FA FA zev) (Rep2.self FA FA zev))) (Rep2.smul (11) (Rep2.self FA FA zen))) (Rep2.smul (zel) (Rep2.one FA))) (Rep2.mul (Rep2.self FA FA zeqg) (Rep2.self FA FA zeqg))))
  exact w.store zet fun _ _ => rfl
theorem rzee (Z : Sy) : Rep2 ((((mm2 (rep2 FA FA zex0) (rep2 FA FA zex0)) + ((2 : ℝ) • (mm2 (rep2 FA FA zev) (rep2 FA FA zev)))) + ((2 : ℝ) • (mm2 (rep2 FA FA zeqg) (rep2 FA FA zeqg)))) - ((((tr13 (opS (mm (gA zeQ) (gA zeQ)))) + (tr13 (opW (opS (mm (gA zeQ) (gA zeQ)))))) - ((2 : ℝ) • ((tr13 (mm (gA zeQ) (gA zeQ))) + (tr13 (opW (mm (gA zeQ) (gA zeQ))))))))) zee := by
  have w := (Rep2.sub (Rep2.add (Rep2.add (Rep2.mul (Rep2.self FA FA zex0) (Rep2.self FA FA zex0)) (Rep2.smul (2) (Rep2.mul (Rep2.self FA FA zev) (Rep2.self FA FA zev)))) (Rep2.smul (2) (Rep2.mul (Rep2.self FA FA zeqg) (Rep2.self FA FA zeqg)))) (rzetq Z))
  exact w.store zee fun _ _ => rfl
theorem rzfQ : Rep (gA zfQ) fun J P Q R S => zfQ (gi J R S) (ixA J P Q) := Rep.self FA FA FA FA _
theorem rzfx : Rep (gA zfx) fun J P Q R S => zfx (gi J R S) (ixA J P Q) := Rep.self FA FA FA FA _
theorem rzfy : Rep (gA zfy) fun J P Q R S => zfy (gi J R S) (ixA J P Q) := Rep.self FA FA FA FA _
theorem rzfc : Rep (gA zfc) fun J P Q R S => zfc (gi J R S) (ixA J P Q) := Rep.self FA FA FA FA _
theorem rzfXn (Z : Sy) : Rep2 (mm2 (rep2 FA FA zfn) (rep2 FA FA zfn)) zfXn := by
  have w := (Rep2.mul (Rep2.self FA FA zfn) (Rep2.self FA FA zfn))
  --> w : Rep2 (mm2 (rep2 FA FA zfn) (rep2 FA FA zfn)) fun P Q => ∑ K ∈ range FA.n, if FA.l K = FA.l P then zfn K P * zfn K Q else 0
  exact w.store zfXn fun _ _ => rfl
theorem rzfc2 (Z : Sy) : Rep (opX (opS (gA zfc))) fun J P Q R S => zfc2 (gi J R S) (ixA J P Q) := by
  have w := (Z.ex (Rep.s (rzfc)))
  --> w : Rep (opX (opS (gA zfc))) fun J P Q R S => ∑ k ∈ range 11, if Tri (lA P) (lA R) k ∧ Tri (lA Q) (lA S) k then sj (lA P) (lA Q) (lA R) (lA S) J k * if (FA.l Q + FA.l S + k) % 2 = 0 then zfc (gi k S Q) (ixA k P R) else -zfc (gi k S Q) (ixA k P R) else 0
  exact w.store Z.s Z.r zfc2 fun _ _ => rfl
theorem rzfc1 (Z : Sy) : Rep ((opX (gA zfc)) - ((1 / 2 : ℝ) • ((opX (opS (gA zfc)))))) fun J P Q R S => zfc1 (gi J R S) (ixA J P Q) := by
  have w := (Rep.sub (Z.ex (rzfc)) (Rep.smul (1 / 2) (rzfc2 Z)))
  --> w : Rep (opX (gA zfc) - (1 / 2) • opX (opS (gA zfc))) fun J P Q R S => (∑ k ∈ range 11, if Tri (lA P) (lA R) k ∧ Tri (lA Q) (lA S) k then sj (lA P) (lA Q) (lA R) (lA S) J k * zfc (gi k Q S) (ixA k P R) else 0) - 1 / 2 * zfc2 (gi J R S) (ixA J P Q)
  exact w.store Z.s Z.r zfc1 fun _ _ => rfl
theorem rzfTQ (Z : Sy) : Rep (mm (gA zfQ) (gA zfQ)) fun J P Q R S => if ixA J P Q ≤ ixA J R S then zfTQ (gi J R S) (ixA J P Q) else zfTQ (gi J P Q) (ixA J R S) :=
  Rep.sqT (t := zfQ) (rzfQ) Z.s Z.s Z.r zfTQ xzfTQ (fun _ _ _ _ _ => rfl) fun _ _ => rfl
theorem rzfA0 (Z : Sy) : Rep (mm (gA zfx) (gA zfx)) fun J P Q R S => if ixA J P Q ≤ ixA J R S then zfA0 (gi J R S) (ixA J P Q) else zfA0 (gi J P Q) (ixA J R S) :=
  Rep.sqT (t := zfx) (rzfx) Z.s Z.s Z.r zfA0 xzfA0 (fun _ _ _ _ _ => rfl) fun _ _ => rfl
theorem rzfA1 (Z : Sy) : Rep (mm (gA zfy) (gA zfy)) fun J P Q R S => if ixA J P Q ≤ ixA J R S then zfA1 (gi J R S) (ixA J P Q) else zfA1 (gi J P Q) (ixA J R S) :=
  Rep.sqT (t := zfy) (rzfy) Z.s Z.s Z.r zfA1 xzfA1 (fun _ _ _ _ _ => rfl) fun _ _ => rfl
theorem rzfM0 (Z : Sy) : Rep (mm (((opX (gA zfc)) - ((1 / 2 : ℝ) • ((opX (opS (gA zfc))))))) (((opX (gA zfc)) - ((1 / 2 : ℝ) • ((opX (opS (gA zfc)))))))) fun J P Q R S => if ixA J P Q ≤ ixA J R S then zfM0 (gi J R S) (ixA J P Q) else zfM0 (gi J P Q) (ixA J R S) :=
  Rep.sqT (t := zfc1) (rzfc1 Z) Z.s Z.s Z.r zfM0 xzfM0 (fun _ _ _ _ _ => rfl) fun _ _ => rfl
theorem rzfM1 (Z : Sy) : Rep (mm ((opX (opS (gA zfc)))) ((opX (opS (gA zfc))))) fun J P Q R S => if ixA J P Q ≤ ixA J R S then zfM1 (gi J R S) (ixA J P Q) else zfM1 (gi J P Q) (ixA J R S) :=
  Rep.sqT (t := zfc2) (rzfc2 Z) Z.s Z.s Z.r zfM1 xzfM1 (fun _ _ _ _ _ => rfl) fun _ _ => rfl
theorem rzfCC (Z : Sy) : Rep (mm (gA zfc) (gA zfc)) fun J P Q R S => if ixA J P Q ≤ ixA J R S then zfCC (gi J R S) (ixA J P Q) else zfCC (gi J P Q) (ixA J R S) :=
  Rep.sqT (t := zfc) (rzfc) Z.s Z.s Z.r zfCC xzfCC (fun _ _ _ _ _ => rfl) fun _ _ => rfl
theorem rzfB (Z : Sy) : Rep ((mm (gA zfy) (gA zfy)) + (mm ((opX (opS (gA zfc)))) ((opX (opS (gA zfc)))))) fun J P Q R S => zfB (gi J R S) (ixA J P Q) := by
  have w := (Rep.add (rzfA1 Z) (rzfM1 Z))
  --> w : Rep (mm (gA zfy) (gA zfy) + mm (opX (opS (gA zfc))) (opX (opS (gA zfc)))) fun J P Q R S => (if ixA J P Q ≤ ixA J R S then zfA1 (gi J R S) (ixA J P Q) else zfA1 (gi J P Q) (ixA J R S)) + if ixA J P Q ≤ ixA J R S then zfM1 (gi J R S) (ixA J P Q) else zfM1 (gi J P Q) (ixA J R S)
  exact w.store Z.s Z.r zfB fun _ _ => rfl
theorem rzfA (Z : Sy) : Rep (((mm (gA zfx) (gA zfx)) + ((2 : ℝ) • (mm (((opX (gA zfc)) - ((1 / 2 : ℝ) • ((opX (opS (gA zfc))))))) (((opX (gA zfc)) - ((1 / 2 : ℝ) • ((opX (opS (gA zfc)))))))))) - ((1 / 2 : ℝ) • (((mm (gA zfy) (gA zfy)) + (mm ((opX (opS (gA zfc)))) ((opX (opS (gA zfc))))))))) fun J P Q R S => zfA (gi J R S) (ixA J P Q) := by
  have w := (Rep.sub (Rep.add (rzfA0 Z) (Rep.smul (2) (rzfM0 Z))) (Rep.smul (1 / 2) (rzfB Z)))
  exact w.store Z.s Z.r zfA fun _ _ => rfl
theorem rzfR (Z : Sy) : Rep (((((((((1 / 2 : ℝ) • (gA tV)) - ((7 / 24 : ℝ) • (gA tSt))) - ((33 : ℝ) • (gA tSI))) + ((7 / 6 : ℝ) • (kron ((((tr13 (opW (mm (gA zsx) (gA zsx)))) + ((3 / 2 : ℝ) • (tr13 (opW (mm (gA zsy) (gA zsy)))))) + ((10 : ℝ) • ((mm2 (rep2 FA FA zsn) (rep2 FA FA zsn)))))) (Ni.diag fun p : Orb FA => if isI p.1 = 1 then 1 else 0)))) + ((17 / 11 : ℝ) • (kron ((mm2 (rep2 FK FA bmd) (rep2 FK FA bmd))) (δ : T2 (Orb FA) (Orb FA))))) - ((11 / 4 * tau : ℝ) • (kron (Ni.diag fun p : Orb FA => 1 / dwt p.1) (Ni.diag fun p : Orb FA => 1 / dwt p.1))))) - (((((mm (gA zfQ) (gA zfQ)) + ((opX (opS ((((mm (gA zfx) (gA zfx)) + ((2 : ℝ) • (mm (((opX (gA zfc)) - ((1 / 2 : ℝ) • ((opX (opS (gA zfc))))))) (((opX (gA zfc)) - ((1 / 2 : ℝ) • ((opX (opS (gA zfc)))))))))) - ((1 / 2 : ℝ) • (((mm (gA zfy) (gA zfy)) + (mm ((opX (opS (gA zfc)))) ((opX (opS (gA zfc)))))))))))) - (opS (opX (opS (((mm (gA zfy) (gA zfy)) + (mm ((opX (opS (gA zfc)))) ((opX (opS (gA zfc)))))))))))) + (mm (gA zfc) (gA zfc))) - (kron ((mm2 (rep2 FA FA zfn) (rep2 FA FA zfn))) (δ : T2 (Orb FA) (Orb FA)))) + ((2 : ℝ) • (leg ((rep2 FA FA zfu) - (rep2 FA FA zfv)) (gA zfc))))) fun J P Q R S => zfR (gi J R S) (ixA J P Q) := by
  have w := (Rep.sub (rzW Z) (Rep.add (Rep.sub (Rep.add (Rep.add (rzfTQ Z) (Rep.sub (Z.ex (Rep.s (rzfA Z))) (Rep.s (Z.ex (Rep.s (rzfB Z)))))) (rzfCC Z)) (Rep.kr (rzfXn Z) (Rep2.one FA) Z.s.ok Z.s.y Z.s.y)) (Rep.smul (2) (Rep.lg (Rep2.sub (Rep2.self FA FA zfu) (Rep2.self FA FA zfv)) (rzfc)))))
  exact w.store Z.s Z.r zfR fun _ _ => rfl
theorem pzfR (Z : Sy) (h : F3) : PSD4 (((((((((((1 / 2 : ℝ) • (gA tV)) - ((7 / 24 : ℝ) • (gA tSt))) - ((33 : ℝ) • (gA tSI))) + ((7 / 6 : ℝ) • (kron ((((tr13 (opW (mm (gA zsx) (gA zsx)))) + ((3 / 2 : ℝ) • (tr13 (opW (mm (gA zsy) (gA zsy)))))) + ((10 : ℝ) • ((mm2 (rep2 FA FA zsn) (rep2 FA FA zsn)))))) (Ni.diag fun p : Orb FA => if isI p.1 = 1 then 1 else 0)))) + ((17 / 11 : ℝ) • (kron ((mm2 (rep2 FK FA bmd) (rep2 FK FA bmd))) (δ : T2 (Orb FA) (Orb FA))))) - ((11 / 4 * tau : ℝ) • (kron (Ni.diag fun p : Orb FA => 1 / dwt p.1) (Ni.diag fun p : Orb FA => 1 / dwt p.1))))) - (((((mm (gA zfQ) (gA zfQ)) + ((opX (opS ((((mm (gA zfx) (gA zfx)) + ((2 : ℝ) • (mm (((opX (gA zfc)) - ((1 / 2 : ℝ) • ((opX (opS (gA zfc))))))) (((opX (gA zfc)) - ((1 / 2 : ℝ) • ((opX (opS (gA zfc)))))))))) - ((1 / 2 : ℝ) • (((mm (gA zfy) (gA zfy)) + (mm ((opX (opS (gA zfc)))) ((opX (opS (gA zfc)))))))))))) - (opS (opX (opS (((mm (gA zfy) (gA zfy)) + (mm ((opX (opS (gA zfc)))) ((opX (opS (gA zfc)))))))))))) + (mm (gA zfc) (gA zfc))) - (kron ((mm2 (rep2 FA FA zfn) (rep2 FA FA zfn))) (δ : T2 (Orb FA) (Orb FA)))) + ((2 : ℝ) • (leg ((rep2 FA FA zfu) - (rep2 FA FA zfv)) (gA zfc)))))) + (opW ((((((((((1 / 2 : ℝ) • (gA tV)) - ((7 / 24 : ℝ) • (gA tSt))) - ((33 : ℝ) • (gA tSI))) + ((7 / 6 : ℝ) • (kron ((((tr13 (opW (mm (gA zsx) (gA zsx)))) + ((3 / 2 : ℝ) • (tr13 (opW (mm (gA zsy) (gA zsy)))))) + ((10 : ℝ) • ((mm2 (rep2 FA FA zsn) (rep2 FA FA zsn)))))) (Ni.diag fun p : Orb FA => if isI p.1 = 1 then 1 else 0)))) + ((17 / 11 : ℝ) • (kron ((mm2 (rep2 FK FA bmd) (rep2 FK FA bmd))) (δ : T2 (Orb FA) (Orb FA))))) - ((11 / 4 * tau : ℝ) • (kron (Ni.diag fun p : Orb FA => 1 / dwt p.1) (Ni.diag fun p : Orb FA => 1 / dwt p.1))))) - (((((mm (gA zfQ) (gA zfQ)) + ((opX (opS ((((mm (gA zfx) (gA zfx)) + ((2 : ℝ) • (mm (((opX (gA zfc)) - ((1 / 2 : ℝ) • ((opX (opS (gA zfc))))))) (((opX (gA zfc)) - ((1 / 2 : ℝ) • ((opX (opS (gA zfc)))))))))) - ((1 / 2 : ℝ) • (((mm (gA zfy) (gA zfy)) + (mm ((opX (opS (gA zfc)))) ((opX (opS (gA zfc)))))))))))) - (opS (opX (opS (((mm (gA zfy) (gA zfy)) + (mm ((opX (opS (gA zfc)))) ((opX (opS (gA zfc)))))))))))) + (mm (gA zfc) (gA zfc))) - (kron ((mm2 (rep2 FA FA zfn) (rep2 FA FA zfn))) (δ : T2 (Orb FA) (Orb FA)))) + ((2 : ℝ) • (leg ((rep2 FA FA zfu) - (rep2 FA FA zfv)) (gA zfc)))))))) := …  -- left out, as it's much like another proof
theorem rzftq (Z : Sy) : Rep2 (((tr13 (opS (mm (gA zfQ) (gA zfQ)))) + (tr13 (opW (opS (mm (gA zfQ) (gA zfQ)))))) - ((2 : ℝ) • ((tr13 (mm (gA zfQ) (gA zfQ))) + (tr13 (opW (mm (gA zfQ) (gA zfQ))))))) zftq := by
  have w := (Rep2.sub (Rep2.add (Rep.tr (Rep.s (rzfTQ Z)) Z.s.ok Z.s.x Z.s.y) (Rep.tr (Rep.w (Rep.s (rzfTQ Z))) Z.s.ok Z.s.x Z.s.y)) (Rep2.smul (2) (Rep2.add (Rep.tr (rzfTQ Z) Z.s.ok Z.s.x Z.s.y) (Rep.tr (Rep.w (rzfTQ Z)) Z.s.ok Z.s.x Z.s.y))))
  exact w.store zftq fun _ _ => rfl
theorem rzft1 (Z : Sy) : Rep2 (tr13 (opW (leg (rep2 FA FA zfx0) (opX (gA zfx))))) zft1 := by
  have w := (Rep.tr (Rep.w (Rep.lg (Rep2.self FA FA zfx0) (Z.ex (rzfx)))) Z.s.ok Z.s.x Z.s.y)
  --> w : Rep2 (tr13 (opW (leg (rep2 FA FA zfx0) (opX (gA zfx))))) fun P R => ∑ Q ∈ range FA.n, ∑ J ∈ range 11, if Tri (FA.l P) (FA.l Q) J then ↑(2 * J + 1) / ↑(2 * FA.l P + 1) * ∑ K ∈ range FA.n, if FA.l K = FA.l Q then zfx0 K Q * ∑ k ∈ range 11, if Tri (lA K) (lA Q) k ∧ Tri (lA P) (lA R) k then sj (lA K) (lA P) (lA Q) (lA R) J k * zfx (gi k P R) (ixA k K Q) else 0 else 0 else 0
  exact w.store zft1 fun _ _ => rfl
theorem rzft2 (Z : Sy) : Rep2 (tr13 (opW (leg (rep2 FA FA zfv) (opX (((opX (gA zfc)) - ((1 / 2 : ℝ) • ((opX (opS (gA zfc))))))))))) zft2 := by
  have w := (Rep.tr (Rep.w (Rep.lg (Rep2.self FA FA zfv) (Z.ex (rzfc1 Z)))) Z.s.ok Z.s.x Z.s.y)
  --> w : Rep2 (tr13 (opW (leg (rep2 FA FA zfv) (opX (opX (gA zfc) - (1 / 2) • opX (opS (gA zfc))))))) fun P R => ∑ Q ∈ range FA.n, ∑ J ∈ range 11, if Tri (FA.l P) (FA.l Q) J then ↑(2 * J + 1) / ↑(2 * FA.l P + 1) * ∑ K ∈ range FA.n, if FA.l K = FA.l Q then zfv K Q * ∑ k ∈ range 11, if Tri (lA K) (lA Q) k ∧ Tri (lA P) (lA R) k then sj (lA K) (lA P) (lA Q) (lA R) J k * zfc1 (gi k P R) (ixA k K Q) else 0 else 0 else 0
  exact w.store zft2 fun _ _ => rfl
theorem rzft (Z : Sy) : Rep2 (((((rep2 FA FA hAd) - ((77 / 6 : ℝ) • ((((tr13 (opW (mm (gA zsx) (gA zsx)))) + ((3 / 2 : ℝ) • (tr13 (opW (mm (gA zsy) (gA zsy)))))) + ((10 : ℝ) • ((mm2 (rep2 FA FA zsn) (rep2 FA FA zsn)))))))) - ((17 : ℝ) • ((mm2 (rep2 FK FA bmd) (rep2 FK FA bmd)))))) - (((((((((((((((tr13 (opS (mm (gA zfQ) (gA zfQ)))) + (tr13 (opW (opS (mm (gA zfQ) (gA zfQ)))))) - ((2 : ℝ) • ((tr13 (mm (gA zfQ) (gA zfQ))) + (tr13 (opW (mm (gA zfQ) (gA zfQ)))))))) + (tr13 (opW (mm (gA zfx) (gA zfx))))) + ((3 / 2 : ℝ) • (tr13 (opW (mm (gA zfy) (gA zfy)))))) + (tr13 (mm (((opX (gA zfc)) - ((1 / 2 : ℝ) • ((opX (opS (gA zfc))))))) (((opX (gA zfc)) - ((1 / 2 : ℝ) • ((opX (opS (gA zfc)))))))))) + ((3 / 4 : ℝ) • (tr13 (mm ((opX (opS (gA zfc)))) ((opX (opS (gA zfc)))))))) + ((2 : ℝ) • ((tr13 (opW (leg (rep2 FA FA zfx0) (opX (gA zfx)))))))) + ((4 : ℝ) • ((tr13 (opW (leg (rep2 FA FA zfv) (opX (((opX (gA zfc)) - ((1 / 2 : ℝ) • ((opX (opS (gA zfc)))))))))))))) + (mm2 (rep2 FA FA zfu) (rep2 FA FA zfu))) - (mm2 (rep2 FA FA zfv) (rep2 FA FA zfv))) + ((11 : ℝ) • ((mm2 (rep2 FA FA zfn) (rep2 FA FA zfn))))) - ((zfl : ℝ) • (δ : T2 (Orb FA) (Orb FA)))) - (mm2 (rep2 FA FA zfqg) (rep2 FA FA zfqg)))) zft := by
  have w := (Rep2.sub (rzh Z) (Rep2.sub (Rep2.sub (Rep2.add (Rep2.sub (Rep2.add (Rep2.add (Rep2.add (Rep2.add (Rep2.add (Rep2.add (Rep2.add (rzftq Z) (Rep.tr (Rep.w (rzfA0 Z)) Z.s.ok Z.s.x Z.s.y)) (Rep2.smul (3 / 2) (Rep.tr (Rep.w (rzfA1 Z)) Z.s.ok Z.s.x Z.s.y))) (Rep.tr (rzfM0 Z) Z.s.ok Z.s.x Z.s.y)) (Rep2.smul (3 / 4) (Rep.tr (rzfM1 Z) Z.s.ok Z.s.x Z.s.y))) (Rep2.smul (2) (rzft1 Z))) (Rep2.smul (4) (rzft2 Z))) (Rep2.mul (Rep2.self FA FA zfu) (Rep2.self FA FA zfu))) (Rep2.mul (Rep2.self FA FA zfv) (Rep2.self FA FA zfv))) (Rep2.smul (11) (rzfXn Z))) (Rep2.smul (zfl) (Rep2.one FA))) (Rep2.mul (Rep2.self FA FA zfqg) (Rep2.self FA FA zfqg))))
  exact w.store zft fun _ _ => rfl
theorem rzfe (Z : Sy) : Rep2 ((((mm2 (rep2 FA FA zfx0) (rep2 FA FA zfx0)) + ((2 : ℝ) • (mm2 (rep2 FA FA zfv) (rep2 FA FA zfv)))) + ((2 : ℝ) • (mm2 (rep2 FA FA zfqg) (rep2 FA FA zfqg)))) - ((((tr13 (opS (mm (gA zfQ) (gA zfQ)))) + (tr13 (opW (opS (mm (gA zfQ) (gA zfQ)))))) - ((2 : ℝ) • ((tr13 (mm (gA zfQ) (gA zfQ))) + (tr13 (opW (mm (gA zfQ) (gA zfQ))))))))) zfe := by
  have w := (Rep2.sub (Rep2.add (Rep2.add (Rep2.mul (Rep2.self FA FA zfx0) (Rep2.self FA FA zfx0)) (Rep2.smul (2) (Rep2.mul (Rep2.self FA FA zfv) (Rep2.self FA FA zfv)))) (Rep2.smul (2) (Rep2.mul (Rep2.self FA FA zfqg) (Rep2.self FA FA zfqg)))) (rzftq Z))
  exact w.store zfe fun _ _ => rfl
theorem low (Z : Sy) (h : F3) {F : Type} [SeminormedAddCommGroup F] [InnerProductSpace ℝ F] (f : Fer (Orb FA) F) (Ψ : F) (d : f.Deg 12 Ψ) (n : ⟪Ψ, Ψ⟫ = 1) :
    lowB ≤ -240 + dot2 (rep2 FA FA hAd) (f.g Ψ) + dot (gA tV) (f.G Ψ) / 2 - 7 / 6 / 4 * dot (gA tSt) (f.G Ψ + f.GE Ψ iI) - 11 * 12 / 4 * dot (gA tSI) (f.G Ψ)
      - 17 / 11 * (11 * dot2 (mm2 (rep2 FK FA bmd) (rep2 FK FA bmd)) (f.g Ψ) - dot (kron (mm2 (rep2 FK FA bmd) (rep2 FK FA bmd)) δ) (f.G Ψ))
      - 11 / 4 * tau * dot (kron (Ni.diag fun i : Orb FA => 1 / dwt i.1) (Ni.diag fun i : Orb FA => 1 / dwt i.1)) (f.G Ψ) := by
  have s := d.sig (I := iI) (fun t => by unfold iI; split_ifs <;> norm_num) (f.sig_cert' (pzsR Z h))
  --> s : dot ((1 / 4) • gA tSt) (f.GE Ψ iI) ≤ 11 * dot2 (tr13 (opW (mm (gA zsx) (gA zsx))) + (3 / 2) • tr13 (opW (mm (gA zsy) (gA zsy))) + 10 • mm2 (rep2 FA FA zsn) (rep2 FA FA zsn)) (f.g Ψ) - dot (kron (tr13 (opW (mm (gA zsx) (gA zsx))) + (3 / 2) • tr13 (opW (mm (gA zsy) (gA zsy))) + 10 • mm2 (rep2 FA FA zsn) (rep2 FA FA zsn)) (diag iI)) (f.G Ψ)
  have t := d.sector (h := ((((rep2 FA FA hAd) - ((77 / 6 : ℝ) • ((((tr13 (opW (mm (gA zsx) (gA zsx)))) + ((3 / 2 : ℝ) • (tr13 (opW (mm (gA zsy) (gA zsy)))))) + ((10 : ℝ) • ((mm2 (rep2 FA FA zsn) (rep2 FA FA zsn)))))))) - ((17 : ℝ) • ((mm2 (rep2 FK FA bmd) (rep2 FK FA bmd))))))) (W := ((((((((1 / 2 : ℝ) • (gA tV)) - ((7 / 24 : ℝ) • (gA tSt))) - ((33 : ℝ) • (gA tSI))) + ((7 / 6 : ℝ) • (kron ((((tr13 (opW (mm (gA zsx) (gA zsx)))) + ((3 / 2 : ℝ) • (tr13 (opW (mm (gA zsy) (gA zsy)))))) + ((10 : ℝ) • ((mm2 (rep2 FA FA zsn) (rep2 FA FA zsn)))))) (Ni.diag fun p : Orb FA => if isI p.1 = 1 then 1 else 0)))) + ((17 / 11 : ℝ) • (kron ((mm2 (rep2 FK FA bmd) (rep2 FK FA bmd))) (δ : T2 (Orb FA) (Orb FA))))) - ((11 / 4 * tau : ℝ) • (kron (Ni.diag fun p : Orb FA => 1 / dwt p.1) (Ni.diag fun p : Orb FA => 1 / dwt p.1)))))) (E := lowB + 240) fun k hk φ hφ => by
    --> k : ℕ;  hk : k ≤ 12;  φ : F;  hφ : f.Eig (↑k) φ  ⊢ (long)
    have p : 0 ≤ ⟪φ, φ⟫ := real_inner_self_nonneg
    obtain rfl | hk := hk.eq_or_lt
    --> hk : 12 ≤ 12;  hφ : f.Eig (↑12) φ  ⊢ (long)
    · refine le_trans ?_ (f.sos (pzeR Z h) ((rzet Z).psd Z.s.x (toPsd h.pzet)) hφ)
      --> ⊢ (lowB + 240) * ⟪φ, φ⟫ ≤ -(trc (mm2 (rep2 FA FA zex0) (rep2 FA FA zex0) + 2 • mm2 (rep2 FA FA zev) (rep2 FA FA zev) + 2 • mm2 (rep2 FA FA zeqg) (rep2 FA FA zeqg) - (tr13 (opS (mm (gA zeQ) (gA zeQ))) + tr13 (opW (opS (mm (gA zeQ) (gA zeQ)))) - 2 • (tr13 (mm (gA zeQ) (gA zeQ)) + tr13 (opW (mm (gA zeQ) (gA zeQ)))))) + ↑12 * zel) * ⟪φ, φ⟫ + (12 - ↑12) * dot2 (rep2 FA FA zen) (f.g φ)
      rw [(rzee Z).tr]; have := mul_le_mul_of_nonneg_right h.zeE p
      --> this : lowB * ⟪φ, φ⟫ ≤ (-240 - ∑ P ∈ range nA, ↑(2 * lA P + 1) * zee P P - 12 * zel) * ⟪φ, φ⟫
      --> ⊢ (lowB + 240) * ⟪φ, φ⟫ ≤ -(∑ P ∈ range FA.n, ↑(2 * FA.l P + 1) * zee P P + ↑12 * zel) * ⟪φ, φ⟫ + …
      simp only [Nat.cast_ofNat, sub_self, zero_mul]; /-> ⊢ (lowB + 240) * ⟪φ, φ⟫ ≤ -(∑ x ∈ range nA, ↑(2 * lA x + 1) * zee x x + 12 * zel) * ⟪φ, φ⟫ + 0 -/ linarith
    --> hk : k < 12  ⊢ (long)
    · refine le_trans ?_ (f.sos (pzfR Z h) ((rzft Z).psd Z.s.x (toPsd h.pzft)) hφ)
      --> ⊢ (lowB + 240) * ⟪φ, φ⟫ ≤ -(trc (mm2 (rep2 FA FA zfx0) (rep2 FA FA zfx0) + 2 • mm2 (rep2 FA FA zfv) (rep2 FA FA zfv) + 2 • mm2 (rep2 FA FA zfqg) (rep2 FA FA zfqg) - (tr13 (opS (mm (gA zfQ) (gA zfQ))) + tr13 (opW (opS (mm (gA zfQ) (gA zfQ)))) - 2 • (tr13 (mm (gA zfQ) (gA zfQ)) + tr13 (opW (mm (gA zfQ) (gA zfQ)))))) + ↑k * zfl) * ⟪φ, φ⟫ + (12 - ↑k) * dot2 (mm2 (rep2 FA FA zfn) (rep2 FA FA zfn)) (f.g φ)
      rw [(rzfe Z).tr]; have := mul_le_mul_of_nonneg_right h.zfE p
      --> this : lowB * ⟪φ, φ⟫ ≤ (-240 - ∑ P ∈ range nA, ↑(2 * lA P + 1) * zfe P P - 11 * zfl) * ⟪φ, φ⟫
      --> ⊢ (lowB + 240) * ⟪φ, φ⟫ ≤ -(∑ P ∈ range FA.n, ↑(2 * FA.l P + 1) * zfe P P + ↑k * zfl) * ⟪φ, φ⟫ + …
      have l : (k : ℝ) ≤ 11 := by exact_mod_cast Nat.le_of_lt_succ hk
      have a := mul_nonneg (mul_nonneg (sub_nonneg.2 l) h.pos) p
      --> a : 0 ≤ (11 - ↑k) * zfl * ⟪φ, φ⟫
      have b := mul_nonneg (show (0:ℝ) ≤ 12 - k by linarith) (f.sq_nonneg φ (rep2 FA FA zfn))
      --> b : 0 ≤ (12 - ↑k) * dot2 (mm2 (rep2 FA FA zfn) (rep2 FA FA zfn)) (f.g φ)
      linarith
  have e : iI = fun p : Orb FA => if isI p.1 = 1 then 1 else 0 := rfl
  rw [← e] at t
  simp only [n, dA, dS, dM, dR, d2A, d2S, d2M] at s t ⊢
  --> s : 1 / 4 * dot (gA tSt) (f.GE Ψ iI) ≤ 11 * (dot2 (tr13 (opW (mm (gA zsx) (gA zsx)))) (f.g Ψ) + 3 / 2 * dot2 (tr13 (opW (mm (gA zsy) (gA zsy)))) (f.g Ψ) + 10 * dot2 (mm2 (rep2 FA FA zsn) (rep2 FA FA zsn)) (f.g Ψ)) - …
  --> ⊢ lowB ≤ … - 7 / 6 / 4 * (dot (gA tSt) (f.G Ψ) + dot (gA tSt) (f.GE Ψ iI)) - 11 * 12 / 4 * dot (gA tSI) (f.G Ψ) - … - …
  linarith
end Ni
end
end

-- Module N4
section
open MeasureTheory
set_option maxRecDepth 10000
set_option maxHeartbeats 800000
structure Ni.F4 : Prop where
  sh : (∀ «P» : ℕ, «P» < Numerics.«unS» → (∀ «i» : ℕ, «i» < (Numerics.«uN» (Numerics.«uL» «P»)) → ((Numerics.«uL» ((Numerics.«uO» (Numerics.«uL» «P»)) + «i»)) = (Numerics.«uL» «P»))))
  orb : (∀ «p» : ℕ, «p» < Numerics.«unO» → (((Numerics.«uS» «p») < Numerics.«unS») ∧ … (the rest restates the numerics in Lean)
end

-- Module Up1
section
open MeasureTheory
set_option maxRecDepth 10000
set_option maxHeartbeats 800000
noncomputable section
namespace Ni.U
run_cmd Lean.modifyEnv fun e => Lean.Meta.congrExtension.modifyState e fun s => {lemmas := s.lemmas.insert ``Finset.sum []}
open Finset QM QM.Harmonic Real Numerics
open scoped RealInnerProductSpace
abbrev μP : Measure ℝ := volume.restrict (Set.Ioi 0)
theorem int_e {c : ℝ} (hc : 0 < c) (n : ℕ) : HasInt μP (fun r => r ^ n * exp (-(c * r))) (n.factorial / c ^ (n + 1)) := by
  have := Real.integral_rpow_mul_exp_neg_mul_Ioi (a := n + 1) (by positivity) hc
  --> this : ∫ (t : ℝ) in Set.Ioi 0, t ^ (↑n + 1 - 1) * rexp (-(c * t)) = (1 / c) ^ (↑n + 1) * Gamma (↑n + 1)
  rw [Real.Gamma_nat_eq_factorial, add_sub_cancel_right, ← Nat.cast_succ] at this
  --> this : ∫ (t : ℝ) in Set.Ioi 0, t ^ ↑n * rexp (-(c * t)) = (1 / c) ^ ↑n.succ * ↑n.factorial
  simp only [Real.rpow_natCast] at this
  --> this : ∫ (t : ℝ) in Set.Ioi 0, t ^ n * rexp (-(c * t)) = (1 / c) ^ n.succ * ↑n.factorial
  exact ⟨.of_integral_ne_zero (by rw [this]; positivity), this.trans (by rw [one_div, inv_pow]; simp only [Nat.succ_eq_add_one]; /-> ⊢ (c ^ (n + 1))⁻¹ * ↑n.factorial = ↑n.factorial / c ^ (n + 1) -/ ring)⟩
theorem int_um (n) : HasInt μP (fun r => r ^ n * exp (-(56 * r))) (um n) := int_e (by norm_num) n
theorem onP {f g : ℝ → ℝ} {a b} (h : HasInt μP f a) (e : ∀ r, 0 < r → f r = g r) (k : a = b) : HasInt μP g b :=
  h.ae ((ae_restrict_mem measurableSet_Ioi).mono e) k
def tl : ℕ → ℝ → ℝ
  | 0, r => exp (-(56 * r)) / 56
  | n + 1, r => (r ^ (n + 1) * exp (-(56 * r)) + (n + 1) * tl n r) / 56
theorem tl_d (n r) : HasDerivAt (tl n) (-(r ^ n * exp (-(56 * r)))) r := by
  have d := ((hasDerivAt_id' r).const_mul (56:ℝ)).fun_neg.exp
  --> d : HasDerivAt (fun x => rexp (-(56 * x))) (rexp (-(56 * r)) * -(56 * 1)) r
  induction n with
  --> ⊢ HasDerivAt (tl 0) (-(r ^ 0 * rexp (-(56 * r)))) r
  | zero => exact (d.div_const 56).congr_deriv (by ring)
  --> ih : HasDerivAt (tl n) (-(r ^ n * rexp (-(56 * r)))) r
  --> ⊢ HasDerivAt (tl (n + 1)) (-(r ^ (n + 1) * rexp (-(56 * r)))) r
  | succ n ih => exact ((((hasDerivAt_pow (n + 1) r).fun_mul d).fun_add (ih.const_mul (n + 1 : ℝ))).div_const 56).congr_deriv (by push_cast; /-> ⊢ ((↑n + 1) * r ^ n * rexp (-(56 * r)) + r ^ (n + 1) * (rexp (-(56 * r)) * -(56 * 1)) + (↑n + 1) * -(r ^ n * rexp (-(56 * r)))) / 56 = -(r ^ (n + 1) * rexp (-(56 * r))) -/ ring)
theorem tl_0 (n) : tl n 0 = um n := by
  induction n with
  --> ⊢ tl 0 0 = um 0
  | zero => simp [tl, um]
  --> ih : tl n 0 = um n  ⊢ tl (n + 1) 0 = um (n + 1)
  | succ n ih => rw [tl, ih, um, um, Nat.factorial_succ]; push_cast; field_simp; /-> ⊢ (0 ^ (n + 1) * rexp (-(56 * 0)) * 56 ^ (n + 1) + (↑n + 1) * ↑n.factorial) * 56 ^ (n + 1 + 1) = 56 * (↑n + 1) * ↑n.factorial * 56 ^ (n + 1) -/ ring
theorem int_lo (n) {R} (h : 0 < R) : HasInt (volume.restrict (Set.Ioo 0 R)) (fun r => r ^ n * exp (-(56 * r))) (um n - tl n R) := by
  refine ⟨IntegrableOn.mono_set (int_um n).i Set.Ioo_subset_Ioi_self, ?_⟩
  --> ⊢ ∫ (x : ℝ) in Set.Ioo 0 R, x ^ n * rexp (-(56 * x)) = um n - tl n R
  rw [← integral_Ioc_eq_integral_Ioo, ← intervalIntegral.integral_of_le h.le, intervalIntegral.integral_eq_sub_of_hasDerivAt (f := fun r => -tl n r)
    (fun r _ => (tl_d n r).fun_neg.congr_deriv (neg_neg _)) (Continuous.intervalIntegrable (by fun_prop) _ _), tl_0]; /-> ⊢ -tl n R - -um n = um n - tl n R -/ ring
theorem join {f : ℝ → ℝ} {R a b} (h : 0 < R) (x : HasInt (volume.restrict (Set.Ioo 0 R)) f a) (y : HasInt (volume.restrict (Set.Ioi R)) f b) : HasInt μP f (a + b) := by
  rw [Measure.restrict_congr_set Ioo_ae_eq_Ioc] at x
  --> x : HasInt (volume.restrict (Set.Ioc 0 R)) f a
  rw [μP, ← Set.Ioc_union_Ioi_eq_Ioi h.le]
  --> ⊢ HasInt (volume.restrict (Set.Ioc 0 R ∪ Set.Ioi R)) f (a + b)
  exact ⟨IntegrableOn.union x.i y.i, by rw [setIntegral_union Set.Ioc_disjoint_Ioi_same measurableSet_Ioi x.i y.i, x.e, y.e]⟩
theorem int_hi (n) {R} (h : 0 < R) : HasInt (volume.restrict (Set.Ioi R)) (fun r => r ^ n * exp (-(56 * r))) (tl n R) := by
  have i := IntegrableOn.mono_set (int_um n).i (Set.Ioi_subset_Ioi h.le)
  --> i : IntegrableOn (fun r => r ^ n * rexp (-(56 * r))) (Set.Ioi R) volume
  exact ⟨i, by linarith [(join h (int_lo n h) (.of i)).e, (int_um n).e]⟩
theorem int_uA (a n) : HasInt μP (fun r => r ^ a * exp (-(56 * r)) * tl n r) (uA a n) := by
  have e (r : ℝ) : exp (-(112 * r)) = exp (-(56 * r)) * exp (-(56 * r)) := by rw [← exp_add]; congr 1; /-> ⊢ -(112 * r) = -(56 * r) + -(56 * r) -/ ring
  have i := int_e (c := 112) (by norm_num)
  --> i : ∀ (n : ℕ), HasInt μP (fun r => r ^ n * rexp (-(112 * r))) (↑n.factorial / 112 ^ (n + 1))
  induction n with
  --> ⊢ HasInt μP (fun r => r ^ a * rexp (-(56 * r)) * tl 0 r) (uA a 0)
  | zero => exact ((i a).mul (1 / 56)).congr (fun r => by rw [e, tl]; ring) (by rw [uA, if_pos rfl, um2]; /-> ⊢ 1 / 56 * (↑a.factorial / 112 ^ (a + 1)) = ↑a.factorial / 112 ^ (a + 1) / 56 -/ ring)
  | succ n ih =>
    --> ih : HasInt μP (fun r => r ^ a * rexp (-(56 * r)) * tl n r) (uA a n)
    --> ⊢ HasInt μP (fun r => r ^ a * rexp (-(56 * r)) * tl (n + 1) r) (uA a (n + 1))
    refine (((i (a + (n + 1))).add (ih.mul (n + 1))).mul (1 / 56)).congr (fun r => by rw [e, tl]; ring) ?_
    --> ⊢ 1 / 56 * (↑(a + (n + 1)).factorial / 112 ^ (a + (n + 1) + 1) + (↑n + 1) * uA a n) = uA a (n + 1)
    rw [uA.eq_1 a (n + 1), if_neg (by omega), um2]; push_cast; /-> ⊢ … = (↑(a + (n + 1)).factorial / 112 ^ (a + (n + 1) + 1) + (↑n + 1) * uA a n) / 56 -/ ring
theorem polar {F : Space → ℝ} (f : ℝ → ℝ) (g : Space → ℝ) (i : Integrable F) (e : ∀ r, 0 < r → ∀ ω, ‖ω‖ = 1 → r ^ 2 * F (r • ω) = f r * g ω) :
    ∫ z, F z = (∫ r, f r ∂μP) * SI g := by
  rw [integral_radius_solidAngle i, ← integral_mul_const]
  --> ⊢ ∫ (r : ℝ) in Set.Ioi 0, r ^ 2 * ∫ (ω : Space), F (r • ω) ∂solidAngle = ∫ (a : ℝ), f a * SI g ∂μP
  refine setIntegral_congr_fun measurableSet_Ioi fun r hr => ?_
  --> r : ℝ;  hr : r ∈ Set.Ioi 0  ⊢ r ^ 2 * ∫ (ω : Space), F (r • ω) ∂solidAngle = f r * SI g
  exact (SI_mul _ _).symm.trans ((SI_congr (e r hr)).trans (SI_mul _ _))
def ob (c : ℝ) (n l m : ℕ) (z : Space) : ℝ := ‖z‖ ^ n * exp (-(c * ‖z‖)) * Y l m z
theorem ob_T {c} (h : 0 < c) (n l m) : Trial (ob c n l m) := by unfold ob Y; /-> ⊢ Trial fun z => ‖z‖ ^ n * rexp (-(c * ‖z‖)) * solidHarmonic l (↑m - ↑l) z -/ fun_prop (disch := assumption)
theorem Y_hom {l} (m : M l) (r : ℝ) (ω) : Y l m (r • ω) = r ^ l * Y l m ω := solidHarmonic_smul (M_mem m) r ω
theorem ob_rs {l} (m : M l) (c n) {r : ℝ} {ω} (hr : 0 < r) (h : ‖ω‖ = 1) : ob c n l m (r • ω) = r ^ (n + l) * exp (-(c * r)) * Y l m ω := by
  rw [ob, norm_rs hr h, Y_hom]; /-> ⊢ r ^ n * rexp (-(c * r)) * (r ^ l * Y l (↑m) ω) = r ^ (n + l) * rexp (-(c * r)) * Y l (↑m) ω -/ ring
theorem ob_pot {l} (m : M l) (n) {y : Space} (hy : y ≠ 0) : ∫ z, ob 56 n l m z / ‖y - z‖ =
    4 * π / (2 * l + 1) * ((um (n + l + 2 + l) - tl (n + l + 2 + l) ‖y‖) / ‖y‖ ^ (l + 1) + ‖y‖ ^ l * tl (n + 1) ‖y‖) * Y l m (dir y) := by
  have T := ob_T (c := 56) (by norm_num) n l m
  --> T : Trial (ob 56 n l ↑m)
  have R := norm_pos_iff.2 hy
  --> R : 0 < ‖y‖
  simp only [norm_sub_rev y]
  --> ⊢ ∫ (z : Space), ob 56 n l (↑m) z / ‖z - y‖ = …
  rw [integral_radius_solidAngle (Decays.integrable (by fun_prop))]
  --> ⊢ ∫ (r : ℝ) in Set.Ioi 0, r ^ 2 * ∫ (ω : Space), ob 56 n l (↑m) (r • ω) / ‖r • ω - y‖ ∂solidAngle = …
  have j := (join (f := fun r => r ^ (n + l + 2) * exp (-(56 * r)) * ∫ c in (-1)..1, (√(r ^ 2 + ‖y‖ ^ 2 - 2 * r * ‖y‖ * c))⁻¹ * lf 0 l c) R
    (((int_lo (n + l + 2 + l) R).mul (2 / (2 * l + 1) / ‖y‖ ^ (l + 1))).ae ((ae_restrict_mem measurableSet_Ioo).mono fun r h => by
      --> r : ℝ;  h : r ∈ Set.Ioo 0 ‖y‖
      --> ⊢ 2 / (2 * ↑l + 1) / ‖y‖ ^ (l + 1) * (r ^ (n + l + 2 + l) * rexp (-(56 * r))) = r ^ (n + l + 2) * rexp (-(56 * r)) * ∫ (c : ℝ) in -1..1, (√(r ^ 2 + ‖y‖ ^ 2 - 2 * r * ‖y‖ * c))⁻¹ * lf 0 l c
      rw [← int_I, (laplace h.1 h.2 l).e]; ring) rfl)
    (((int_hi (n + 1) R).mul (2 / (2 * l + 1) * ‖y‖ ^ l)).ae ((ae_restrict_mem measurableSet_Ioi).mono fun r h => by
      --> r : ℝ;  h : r ∈ Set.Ioi ‖y‖
      --> ⊢ 2 / (2 * ↑l + 1) * ‖y‖ ^ l * (r ^ (n + 1) * rexp (-(56 * r))) = r ^ (n + l + 2) * rexp (-(56 * r)) * ∫ (c : ℝ) in -1..1, (√(r ^ 2 + ‖y‖ ^ 2 - 2 * r * ‖y‖ * c))⁻¹ * lf 0 l c
      have := R.trans h
      --> this : 0 < r
      rw [← int_I, add_comm (r ^ 2), mul_right_comm 2 r, (laplace R h l).e]; field_simp; ring) rfl)).mul (2 * π * Y l m (dir y))
  --> j : HasInt μP (fun x => 2 * π * Y l (↑m) (dir y) * (x ^ (n + l + 2) * rexp (-(56 * x)) * ∫ (c : ℝ) in -1..1, (√(x ^ 2 + ‖y‖ ^ 2 - 2 * x * ‖y‖ * c))⁻¹ * lf 0 l c)) (2 * π * Y l (↑m) (dir y) * (2 / (2 * ↑l + 1) / ‖y‖ ^ (l + 1) * (um (n + l + 2 + l) - tl (n + l + 2 + l) ‖y‖) + 2 / (2 * ↑l + 1) * ‖y‖ ^ l * tl (n + 1) ‖y‖))
  refine (j.ae ?_ (by ring)).e
  --> ⊢ ∀ᵐ (z : ℝ) ∂μP, 2 * π * Y l (↑m) (dir y) * (z ^ (n + l + 2) * rexp (-(56 * z)) * ∫ (c : ℝ) in -1..1, (√(z ^ 2 + ‖y‖ ^ 2 - 2 * z * ‖y‖ * c))⁻¹ * lf 0 l c) = z ^ 2 * ∫ (ω : Space), ob 56 n l (↑m) (z • ω) / ‖z • ω - y‖ ∂solidAngle
  filter_upwards [ae_restrict_mem measurableSet_Ioi, ae_restrict_of_ae (show ∀ᵐ r : ℝ, r ≠ ‖y‖ by simp [ae_iff])] with r hr ne
  --> r : ℝ;  hr : r ∈ Set.Ioi 0;  ne : r ≠ ‖y‖
  --> ⊢ 2 * π * Y l (↑m) (dir y) * (r ^ (n + l + 2) * rexp (-(56 * r)) * ∫ (c : ℝ) in -1..1, (√(r ^ 2 + ‖y‖ ^ 2 - 2 * r * ‖y‖ * c))⁻¹ * lf 0 l c) = r ^ 2 * ∫ (ω : Space), ob 56 n l (↑m) (r • ω) / ‖r • ω - y‖ ∂solidAngle
  replace hr : 0 < r := hr
  have F := funk (F := fun c => (√(r ^ 2 + ‖y‖ ^ 2 - 2 * r * ‖y‖ * c))⁻¹) (.inv₀ (by fun_prop) fun c hc => (sqrt_pos.2 (by
    --> c : ℝ;  hc : c ∈ Set.Icc (-1) 1  ⊢ 0 < r ^ 2 + ‖y‖ ^ 2 - 2 * r * ‖y‖ * c
    nlinarith [sq_pos_of_ne_zero (sub_ne_zero.2 ne), mul_nonneg (mul_pos hr R).le (sub_nonneg.2 hc.2)])).ne') m (dir_norm hy)
  --> F : (SI fun ω => (√(r ^ 2 + ‖y‖ ^ 2 - 2 * r * ‖y‖ * ⟪ω, dir y⟫))⁻¹ * Y l (↑m) ω) = (2 * π * ∫ (c : ℝ) in -1..1, (√(r ^ 2 + ‖y‖ ^ 2 - 2 * r * ‖y‖ * c))⁻¹ * lf 0 l c) * Y l (↑m) (dir y)
  change _ = _ * SI _
  --> ⊢ … = r ^ 2 * SI fun ω => …
  rw [SI_congr (g := fun ω => r ^ (n + l) * exp (-(56 * r)) * ((√(r ^ 2 + ‖y‖ ^ 2 - 2 * r * ‖y‖ * ⟪ω, dir y⟫))⁻¹ * Y l m ω)) fun ω h => ?_, SI_mul, F]
  --> ⊢ … = r ^ 2 * (r ^ (n + l) * rexp (-(56 * r)) * ((2 * π * ∫ (c : ℝ) in -1..1, (√(r ^ 2 + ‖y‖ ^ 2 - 2 * r * ‖y‖ * c))⁻¹ * lf 0 l c) * Y l (↑m) (dir y)))
  · ring
  --> ω : Space;  h : ‖ω‖ = 1
  --> ⊢ … = r ^ (n + l) * rexp (-(56 * r)) * ((√(r ^ 2 + ‖y‖ ^ 2 - 2 * r * ‖y‖ * ⟪ω, dir y⟫))⁻¹ * Y l (↑m) ω)
  have : ‖r • ω - y‖ ^ 2 = r ^ 2 + ‖y‖ ^ 2 - 2 * r * ‖y‖ * ⟪ω, dir y⟫ := by
    rw [norm_sub_sq_real, norm_rs hr h, dir, real_inner_smul_left, real_inner_smul_right]; field_simp; /-> ⊢ r * (r - 2 * ⟪ω, y⟫) + ‖y‖ ^ 2 = r ^ 2 + ‖y‖ ^ 2 - r * 2 * ⟪ω, y⟫ -/ ring
  rw [← this, sqrt_sq (norm_nonneg _), ob_rs m _ _ hr h]; /-> ⊢ r ^ (n + l) * rexp (-(56 * r)) * Y l (↑m) ω / ‖r • ω - y‖ = r ^ (n + l) * rexp (-(56 * r)) * (‖r • ω - y‖⁻¹ * Y l (↑m) ω) -/ ring
def gg (ρ σ : Space → ℝ) : ℝ := ∫ y, ∫ z, ρ y * σ z / ‖y - z‖
theorem gg_ob {l k} (m : M l) (μ : M k) (i n) : gg (ob 56 i k μ) (ob 56 n l m) = uR0 l (n + l) (i + k) * (δ k l * δ (μ : ℕ) m) := by
  simp only [gg, mul_div_assoc, integral_const_mul]
  --> ⊢ ∫ (y : Space), ob 56 i k (↑μ) y * ∫ (a : Space), ob 56 n l (↑m) a / ‖y - a‖ = …
  set f := fun r : ℝ => r ^ (i + k + 2) * exp (-(56 * r)) * (4 * π / (2 * l + 1) * ((um (n + l + 2 + l) - tl (n + l + 2 + l) r) / r ^ (l + 1) + r ^ l * tl (n + 1) r)) with hf
  have I : Integrable fun y => ob 56 i k μ y * ∫ z, ob 56 n l m z / ‖y - z‖ := by
    have := (((Weight.inv_norm Onto.fst_sub_snd).mul_rapid ((ob_T (c := 56) (by norm_num) i k μ).rapid.tensor (ob_T (c := 56) (by norm_num) n l m).rapid)).integrable).integral_prod_left
    --> this : Integrable (fun x => ∫ (y : Space), ‖(x, y).1 - (x, y).2‖⁻¹ * (ob 56 i k ↑μ (x, y).1 * ob 56 n l ↑m (x, y).2)) volume
    refine this.congr (.of_forall fun y => ?_)
    --> y : Space
    --> ⊢ (fun x => ∫ (y : Space), ‖(x, y).1 - (x, y).2‖⁻¹ * (ob 56 i k ↑μ (x, y).1 * ob 56 n l ↑m (x, y).2)) y = … y
    simp only [← integral_const_mul]; congr 1; funext z; /-> z : Space  ⊢ ‖y - z‖⁻¹ * (ob 56 i k (↑μ) y * ob 56 n l (↑m) z) = ob 56 i k (↑μ) y * (ob 56 n l (↑m) z / ‖y - z‖) -/ ring
  rw [polar f (fun ω => Y k μ ω * Y l m ω) I fun r hr ω h => by
    --> r : ℝ;  hr : 0 < r;  ω : Space;  h : ‖ω‖ = 1
    --> ⊢ r ^ 2 * (ob 56 i k (↑μ) (r • ω) * ∫ (z : Space), ob 56 n l (↑m) z / ‖r • ω - z‖) = f r * (Y k (↑μ) ω * Y l (↑m) ω)
    rw [ob_pot m n (norm_pos_iff.1 (by rwa [norm_rs hr h])), ob_rs μ _ _ hr h, norm_rs hr h, dir_rs hr h, hf]; ring, Y_δ]
  --> ⊢ (∫ (r : ℝ), f r ∂μP) * (δ k l * δ ↑μ ↑m) = uR0 l (n + l) (i + k) * (δ k l * δ ↑μ ↑m)
  by_cases e : k = l
  swap; /-> e : ¬k = l -/ simp [δ_ne e]
  --> e : k = l
  subst e; congr 1
  --> m : M k
  --> hf : f = fun r => r ^ (i + k + 2) * rexp (-(56 * r)) * (4 * π / (2 * ↑k + 1) * ((um (n + k + 2 + k) - tl (n + k + 2 + k) r) / r ^ (k + 1) + r ^ k * tl (n + 1) r))
  --> I : Integrable (fun y => ob 56 i k (↑μ) y * ∫ (z : Space), ob 56 n k (↑m) z / ‖y - z‖) volume
  --> ⊢ ∫ (r : ℝ), f r ∂μP = uR0 k (n + k) (i + k)
  refine (onP (((((int_um (i + 1)).mul (um (n + k + 2 + k))).sub (int_uA (i + 1) (n + k + 2 + k))).add (int_uA (i + k + 2 + k) (n + 1))).mul (4 * π / (2 * k + 1)))
    (fun r hr => by rw [hf]; field_simp; ring) ?_).e
  --> ⊢ 4 * π / (2 * ↑k + 1) * (um (n + k + 2 + k) * um (i + 1) - uA (i + 1) (n + k + 2 + k) + uA (i + k + 2 + k) (n + 1)) = uR0 k (n + k) (i + k)
  rw [uR0, show i + k + 1 - k = i + 1 by omega, show n + k + 1 - k = n + 1 by omega]
theorem gg_comm {ρ σ} (a : Trial ρ) (b : Trial σ) : gg ρ σ = gg σ ρ := by
  rw [gg, integral_integral_swap]
  · unfold gg; congr 1; funext y; congr 1; funext z; rw [norm_sub_rev]; ring
  refine (((Weight.inv_norm Onto.fst_sub_snd).mul_rapid (a.rapid.tensor b.rapid)).integrable).congr (.of_forall fun y => ?_)
  simp only [Function.uncurry]; ring
structure Den (ρ : Space → ℝ) (d : ℕ → ℝ) (G : ℕ → ℕ → ℝ) : Prop where
  e : ∀ r : ℝ, 0 < r → ∀ ω, ‖ω‖ = 1 → ρ (r • ω) = (∑ n ∈ range 73, d n * r ^ n) * exp (-(56 * r)) * ∑ ν ∈ range 37, ∑ k ∈ range 19, G ν k * Y k (ν + k - 18) ω
  v : ∀ n ν k, d n ≠ 0 → G ν k ≠ 0 → k ≤ n ∧ 18 ≤ ν + k ∧ ν ≤ 18 + k
theorem Den.ex {ρ d G} (h : Den ρ d G) {z} (hz : z ≠ 0) :
    ρ z = ∑ x ∈ (range 37 ×ˢ range 19) ×ˢ range 73, d x.2 * G x.1.1 x.1.2 * ob 56 (x.2 - x.1.2) x.1.2 (x.1.1 + x.1.2 - 18) z := by
  obtain ⟨r, ω, hr, o, rfl⟩ : ∃ (r : ℝ) (ω : Space), 0 < r ∧ ‖ω‖ = 1 ∧ z = r • ω :=
    ⟨_, _, norm_pos_iff.2 hz, dir_norm hz, by rw [dir, smul_inv_smul₀ (norm_ne_zero_iff.2 hz)]⟩
  --> ⊢ ρ (r • ω) = ∑ x ∈ (range 37 ×ˢ range 19) ×ˢ range 73, d x.2 * G x.1.1 x.1.2 * ob 56 (x.2 - x.1.2) x.1.2 (x.1.1 + x.1.2 - 18) (r • ω)
  rw [h.e r hr ω o]; simp only [sum_product, mul_sum]
  --> ⊢ ∑ i ∈ range 37, ∑ i_1 ∈ range 19, (∑ n ∈ range 73, d n * r ^ n) * rexp (-(56 * r)) * (G i i_1 * Y i_1 (i + i_1 - 18) ω) = ∑ x ∈ range 37, ∑ y ∈ range 19, ∑ y_1 ∈ range 73, d y_1 * G x y * ob 56 (y_1 - y) y (x + y - 18) (r • ω)
  refine sum_R fun ν _ => sum_R fun k _ => ?_
  --> ν : ℕ;  x✝¹ : ν < 37;  k : ℕ;  x✝ : k < 19
  --> ⊢ … * (G ν k * Y k (ν + k - 18) ω) = ∑ y ∈ range 73, d y * G ν k * ob 56 (y - k) k (ν + k - 18) (r • ω)
  simp only [sum_mul]; refine sum_R fun n _ => ?_
  --> n : ℕ;  x✝ : n < 73
  --> ⊢ d n * r ^ n * rexp (-(56 * r)) * (G ν k * Y k (ν + k - 18) ω) = d n * G ν k * ob 56 (n - k) k (ν + k - 18) (r • ω)
  by_cases a : d n = 0; /-> a : d n = 0 -/ simp [a]
  --> a : ¬d n = 0
  by_cases b : G ν k = 0; /-> b : G ν k = 0 -/ simp [b]
  --> b : ¬G ν k = 0
  have v := h.v n ν k a b
  --> v : k ≤ n ∧ 18 ≤ ν + k ∧ ν ≤ 18 + k
  rw [ob_rs (l := k) ⟨ν + k - 18, by omega⟩ _ _ hr o, Nat.sub_add_cancel v.1]; /-> ⊢ … = d n * G ν k * (r ^ n * rexp (-(56 * r)) * Y k (↑⟨ν + k - 18, ⋯⟩) ω) -/ ring
theorem Den.gg {ρ σ d e G H} (a : Den ρ d G) (b : Den σ e H) :
    gg ρ σ = ∑ ν ∈ range 37, ∑ k ∈ range 19, (∑ n ∈ range 73, e n * ∑ m ∈ range 73, d m * uR0 k n m) * (G ν k * H ν k) := by
  have c {ρ' σ' : Space → ℝ} (x : ∀ z ≠ 0, ρ z = ρ' z) (y : ∀ z ≠ 0, σ z = σ' z) : U.gg ρ σ = U.gg ρ' σ' :=
    integral_congr_ae ((ae_ne0 0).mono fun u k => integral_congr_ae ((ae_ne0 0).mono fun v l => by simp only [x u k, y v l]))
  have E : Slater.Expands Trial U.gg := (elements_molecule 12 6 []).two
  rw [c (fun _ => a.ex) (fun _ => b.ex), E _ _ _ _ _ (fun _ _ => ob_T (by norm_num) ..) (fun _ _ => ob_T (by norm_num) ..), ← sum_product' (range 37), sum_product]
  --> ⊢ ∑ x ∈ range 37 ×ˢ range 19, ∑ y ∈ range 73, ∑ j ∈ (range 37 ×ˢ range 19) ×ˢ range 73, d (x, y).2 * G (x, y).1.1 (x, y).1.2 * U.gg (ob 56 ((x, y).2 - (x, y).1.2) (x, y).1.2 ((x, y).1.1 + (x, y).1.2 - 18)) (ob 56 (j.2 - j.1.2) j.1.2 (j.1.1 + j.1.2 - 18)) * (e j.2 * H j.1.1 j.1.2) = ∑ x ∈ range 37 ×ˢ range 19, (∑ n ∈ range 73, e n * ∑ m ∈ range 73, d m * uR0 x.2 n m) * (G x.1 x.2 * H x.1 x.2)
  refine sum_congr rfl fun x hx => ?_
  --> x : ℕ × ℕ;  hx : x ∈ range 37 ×ˢ range 19
  --> ⊢ ∑ y ∈ range 73, ∑ j ∈ (range 37 ×ˢ range 19) ×ˢ range 73, d (x, y).2 * G (x, y).1.1 (x, y).1.2 * U.gg (ob 56 ((x, y).2 - (x, y).1.2) (x, y).1.2 ((x, y).1.1 + (x, y).1.2 - 18)) (ob 56 (j.2 - j.1.2) j.1.2 (j.1.1 + j.1.2 - 18)) * (e j.2 * H j.1.1 j.1.2) = (∑ n ∈ range 73, e n * ∑ m ∈ range 73, d m * uR0 x.2 n m) * (G x.1 x.2 * H x.1 x.2)
  simp only [mul_sum, sum_mul]; rw [sum_comm (s := range 73) (t := range 73)]
  --> ⊢ ∑ y ∈ range 73, ∑ j ∈ (range 37 ×ˢ range 19) ×ˢ range 73, d y * G x.1 x.2 * U.gg (ob 56 (y - x.2) x.2 (x.1 + x.2 - 18)) … * (e j.2 * H j.1.1 j.1.2) = ∑ y ∈ range 73, ∑ x_1 ∈ range 73, e x_1 * (d y * uR0 x.2 x_1 y) * (G x.1 x.2 * H x.1 x.2)
  refine sum_R fun m _ => ?_
  --> m : ℕ;  x✝ : m < 73
  --> ⊢ ∑ j ∈ (range 37 ×ˢ range 19) ×ˢ range 73, d m * G x.1 x.2 * U.gg (ob 56 (m - x.2) x.2 (x.1 + x.2 - 18)) … * (e j.2 * H j.1.1 j.1.2) = ∑ x_1 ∈ range 73, e x_1 * (d m * uR0 x.2 x_1 m) * (G x.1 x.2 * H x.1 x.2)
  rw [sum_product_right]; refine sum_R fun n _ => ?_
  --> n : ℕ;  x✝ : n < 73
  --> ⊢ ∑ x_1 ∈ range 37 ×ˢ range 19, d m * G x.1 x.2 * U.gg … (ob 56 ((x_1, n).2 - (x_1, n).1.2) (x_1, n).1.2 ((x_1, n).1.1 + (x_1, n).1.2 - 18)) * (e (x_1, n).2 * H (x_1, n).1.1 (x_1, n).1.2) = e n * (d m * uR0 x.2 n m) * (G x.1 x.2 * H x.1 x.2)
  trans ∑ y ∈ range 37 ×ˢ range 19, if x = y then e n * (d m * uR0 y.2 n m) * (G x.1 x.2 * H y.1 y.2) else 0
  swap; /-> ⊢ (∑ y ∈ range 37 ×ˢ range 19, if x = y then e n * (d m * uR0 y.2 n m) * (G x.1 x.2 * H y.1 y.2) else 0) = … -/ rw [sum_ite_eq, if_pos hx]
  --> ⊢ … = ∑ y ∈ range 37 ×ˢ range 19, if x = y then e n * (d m * uR0 y.2 n m) * (G x.1 x.2 * H y.1 y.2) else 0
  refine sum_congr rfl fun y _ => ?_
  --> y : ℕ × ℕ;  x✝ : y ∈ range 37 ×ˢ range 19
  --> ⊢ d m * G x.1 x.2 * U.gg … (ob 56 ((y, n).2 - (y, n).1.2) (y, n).1.2 ((y, n).1.1 + (y, n).1.2 - 18)) * (e (y, n).2 * H (y, n).1.1 (y, n).1.2) = …
  obtain ⟨ν, k⟩ := x; obtain ⟨μ, l⟩ := y; dsimp only
  --> ν k : ℕ;  hx : (ν, k) ∈ range 37 ×ˢ range 19;  μ l : ℕ;  x✝ : (μ, l) ∈ range 37 ×ˢ range 19
  --> ⊢ d m * G ν k * U.gg (ob 56 (m - k) k (ν + k - 18)) (ob 56 (n - l) l (μ + l - 18)) * (e n * H μ l) = if (ν, k) = (μ, l) then e n * (d m * uR0 l n m) * (G ν k * H μ l) else 0
  by_cases a1 : d m = 0; /-> a1 : d m = 0 -/ simp [a1]
  --> a1 : ¬d m = 0
  by_cases a2 : G ν k = 0; /-> a2 : G ν k = 0 -/ simp [a2]
  --> a2 : ¬G ν k = 0
  by_cases b1 : e n = 0; /-> b1 : e n = 0 -/ simp [b1]
  --> b1 : ¬e n = 0
  by_cases b2 : H μ l = 0; /-> b2 : H μ l = 0 -/ simp [b2]
  --> b2 : ¬H μ l = 0
  have v := a.v _ _ _ a1 a2; have w := b.v _ _ _ b1 b2
  --> v : k ≤ m ∧ 18 ≤ ν + k ∧ ν ≤ 18 + k;  w : l ≤ n ∧ 18 ≤ μ + l ∧ μ ≤ 18 + l
  rw [gg_ob (l := l) (k := k) ⟨μ + l - 18, by omega⟩ ⟨ν + k - 18, by omega⟩, Nat.sub_add_cancel v.1, Nat.sub_add_cancel w.1]
  --> ⊢ d m * G ν k * (uR0 l n m * (δ k l * δ ↑⟨ν + k - 18, ⋯⟩ ↑⟨μ + l - 18, ⋯⟩)) * (e n * H μ l) = …
  simp only [δ, Prod.mk.injEq]; /-> ⊢ d m * G ν k * (uR0 l n m * ((if k = l then 1 else 0) * if ν + k - 18 = μ + l - 18 then 1 else 0)) * (e n * H μ l) = if ν = μ ∧ k = l then … else 0 -/ split_ifs <;> first | ring1 | omega
theorem e28 (r : ℝ) : exp (-(56 * r)) = exp (-(28 * r)) * exp (-(28 * r)) := by rw [← exp_add]; congr 1; /-> ⊢ -(56 * r) = -(28 * r) + -(28 * r) -/ ring
theorem ob_ov {l k} (m : M l) (n : M k) (i j) : ∫ z, ob 28 i l m z * ob 28 j k n z = um (2 * l + i + j + 2) * (δ l k * δ (m : ℕ) n) := by
  have a := ob_T (c := 28) (by norm_num) i l m; have b := ob_T (c := 28) (by norm_num) j k n
  --> a : Trial (ob 28 i l ↑m);  b : Trial (ob 28 j k ↑n)
  rw [polar (fun r => r ^ (l + k + i + j + 2) * exp (-(56 * r))) (fun ω => Y l m ω * Y k n ω) (a.mul_tempered b.tempered).integrable fun r hr ω h => by
    --> r : ℝ;  hr : 0 < r;  ω : Space;  h : ‖ω‖ = 1
    --> ⊢ r ^ 2 * (ob 28 i l (↑m) (r • ω) * ob 28 j k (↑n) (r • ω)) = r ^ (l + k + i + j + 2) * rexp (-(56 * r)) * (Y l (↑m) ω * Y k (↑n) ω)
    rw [ob_rs m _ _ hr h, ob_rs n _ _ hr h, e28]; ring, Y_δ, (int_um _).e]
  --> ⊢ um (l + k + i + j + 2) * (δ l k * δ ↑m ↑n) = um (2 * l + i + j + 2) * (δ l k * δ ↑m ↑n)
  by_cases e : l = k
  --> e : l = k
  · congr 2; /-> ⊢ l + k + i + j + 2 = 2 * l + i + j + 2 -/ omega
  --> e : ¬l = k
  · simp [δ_ne e]
theorem Y_cd (l m) : ContDiff ℝ (⊤ : ℕ∞) (Y l m) := contDiff_solidHarmonic _ _
theorem Y_eu {l} (m : M l) (ω : Space) : ∑ k, ω k * pd (unit k) (Y l m) ω = l * Y l m ω := pd_solidHarmonic (M_mem m) ω
theorem ob_pd {l} (m : M l) (i) (t : Fin 3) {r : ℝ} {ω : Space} (hr : 0 < r) (h : ‖ω‖ = 1) :
    pd (unit t) (ob 28 i l m) (r • ω) = r ^ (i + l) * exp (-(28 * r)) / r * ((i - 28 * r) * ω t * Y l m ω + pd (unit t) (Y l m) ω) := by
  have z : r • ω ≠ 0 := norm_pos_iff.1 (by rwa [norm_rs hr h])
  have dn : DifferentiableAt ℝ (fun y : Space => ‖y‖) (r • ω) := differentiableAt_id.norm ℝ z
  have d : HasDerivAt (fun r => r ^ i * exp (-(28 * r))) (r ^ i * exp (-(28 * r)) * (i - 28 * r) / r) ‖r • ω‖ := by
    rw [norm_rs hr h]
    --> ⊢ HasDerivAt (fun r => r ^ i * rexp (-(28 * r))) (r ^ i * rexp (-(28 * r)) * (↑i - 28 * r) / r) r
    refine ((hasDerivAt_pow i r).fun_mul ((hasDerivAt_id' r).const_mul (28:ℝ)).fun_neg.exp).congr_deriv ?_
    --> ⊢ ↑i * r ^ (i - 1) * rexp (-(28 * r)) + r ^ i * (rexp (-(28 * r)) * -(28 * 1)) = … / r
    cases i <;> push_cast <;> field_simp <;> ring
  have p := pd_norm t z; simp only [sub_zero] at p
  --> p : pd (unit t) (fun y => ‖y‖) (r • ω) = ((r • ω).ofLp t - WithLp.ofLp 0 t) / ‖r • ω‖
  have q : pd (unit t) (Y l m) (r • ω) = r ^ l * pd (unit t) (Y l m) ω / r := by
    rw [← pd_const_mul]; simp only [← Y_hom]; rw [pd, pd, fderiv_comp_smul]; /-> ⊢ (fderiv ℝ (Y l ↑m) (r • ω)) (unit t) = (r • fderiv ℝ (Y l ↑m) (r • ω)) (unit t) / r -/ simp [hr.ne']
  unfold ob
  --> ⊢ pd (unit t) (fun z => ‖z‖ ^ i * rexp (-(28 * ‖z‖)) * Y l (↑m) z) (r • ω) = …
  rw [pd_mul (by fun_prop) ((Y_cd l m).differentiable (by simp) _), pd_comp (f := fun y : Space => ‖y‖) d dn, p, q, norm_rs hr h, Y_hom]
  --> ⊢ r ^ i * rexp (-(28 * r)) * (↑i - 28 * r) / r * (((r • ω).ofLp t - WithLp.ofLp 0 t) / r) * (r ^ l * Y l (↑m) ω) + r ^ i * rexp (-(28 * r)) * (r ^ l * pd (unit t) (Y l ↑m) ω / r) = …
  simp only [PiLp.smul_apply, PiLp.zero_apply, smul_eq_mul]; field_simp; /-> ⊢ r ^ i * r ^ l * ((↑i - 28 * r) * (r * ω.ofLp t - 0) * Y l (↑m) ω + r * pd (unit t) (Y l ↑m) ω) = r * r ^ (i + l) * … -/ ring
theorem Y_grad {l k} (m : M l) (n : M k) : SI (fun ω => ∑ t, pd (unit t) (Y l m) ω * pd (unit t) (Y k n) ω - l * k * (Y l m ω * Y k n ω)) = l * (l + 1) * (δ l k * δ (m : ℕ) n) := by
  have e {l} (m : M l) (ω) : pd ω (Y l m) ω = l * Y l m ω := by
    rw [← Y_eu]; simp only [pd, ← smul_eq_mul, ← map_smul, ← map_sum]; congr 1
    --> ⊢ ω = ∑ x, ω.ofLp x • unit x
    ext t; /-> t : Fin 3  ⊢ ω.ofLp t = (∑ x, ω.ofLp x • unit x).ofLp t -/ simp [unit, Pi.single_apply]
  have := eigen (Y_cd l m) (Y_hom m) (lap_solidHarmonic _ _) (Y_cd k n)
  --> this : ∑ k_1, ∫ (ω : Space), tangent k_1 (Y l ↑m) ω * tangent k_1 (Y k ↑n) ω ∂solidAngle = ↑l * (↑l + 1) * ∫ (ω : Space), Y l (↑m) ω * Y k (↑n) ω ∂solidAngle
  rw [sum_tangent (Y_cd l m) (Y_cd k n)] at this
  --> this : ∫ (ω : Space), ∑ k_1, pd (unit k_1) (Y l ↑m) ω * pd (unit k_1) (Y k ↑n) ω - pd ω (Y l ↑m) ω * pd ω (Y k ↑n) ω ∂solidAngle = …
  rw [← Y_δ]; /-> ⊢ … = ↑l * (↑l + 1) * SI fun ω => Y l (↑m) ω * Y k (↑n) ω -/ exact (SI_congr fun ω _ => by simp only [e]; ring).trans this
def hh := form₁ fun y : Space => -(28 / ‖y‖)
theorem ob_h {l k} (m : M l) (n : M k) (i j) : hh (ob 28 i l m) (ob 28 j k n) =
    ((i:ℝ) * j / 2 * um (2 * l + i + j) - (14 * i + 14 * j + 28) * um (2 * l + i + j + 1) + 392 * um (2 * l + i + j + 2)) * (δ l k * δ (m : ℕ) n) := by
  have a := ob_T (c := 28) (by norm_num) i l m; have b := ob_T (c := 28) (by norm_num) j k n
  --> a : Trial (ob 28 i l ↑m);  b : Trial (ob 28 j k ↑n)
  rw [hh, form₁, integral_radius_solidAngle (Decays.integrable (by fun_prop))]
  --> ⊢ ∫ (r : ℝ) in Set.Ioi 0, r ^ 2 * ∫ (ω : Space), ∑ k_1, pd (unit k_1) (ob 28 i l ↑m) (r • ω) * pd (unit k_1) (ob 28 j k ↑n) (r • ω) / 2 + -(28 / ‖r • ω‖) * (ob 28 i l (↑m) (r • ω) * ob 28 j k (↑n) (r • ω)) ∂solidAngle = …
  have c (l m v) : Continuous (pd v (Y l m)) := ((Y_cd l m).continuous_fderiv (by simp)).clm_apply continuous_const
  refine (onP (((((int_um (2 * l + i + j)).mul ((i * j + l * (2 * l + i + j + 1)) / 2)).sub ((int_um (2 * l + i + j + 1)).mul (14 * i + 14 * j + 28 * l + 28))).add
    ((int_um (2 * l + i + j + 2)).mul 392)).mul (δ l k * δ (m : ℕ) n)) (fun r hr => ?_) ?_).e
  swap
  --> ⊢ δ l k * δ ↑m ↑n * ((↑i * ↑j + ↑l * (2 * ↑l + ↑i + ↑j + 1)) / 2 * um (2 * l + i + j) - (14 * ↑i + 14 * ↑j + 28 * ↑l + 28) * um (2 * l + i + j + 1) + 392 * um (2 * l + i + j + 2)) = …
  · have : um (2 * l + i + j + 1) = (2 * l + i + j + 1) / 56 * um (2 * l + i + j) := by rw [← tl_0, tl, tl_0]; push_cast; /-> ⊢ (0 ^ (2 * l + i + j + 1) * rexp (-(56 * 0)) + (2 * ↑l + ↑i + ↑j + 1) * um (2 * l + i + j)) / 56 = … -/ ring
    rw [this]; /-> ⊢ δ l k * δ ↑m ↑n * (… - (14 * ↑i + 14 * ↑j + 28 * ↑l + 28) * ((2 * ↑l + ↑i + ↑j + 1) / 56 * um (2 * l + i + j)) + 392 * um (2 * l + i + j + 2)) = (↑i * ↑j / 2 * um (2 * l + i + j) - (14 * ↑i + 14 * ↑j + 28) * ((2 * ↑l + ↑i + ↑j + 1) / 56 * um (2 * l + i + j)) + 392 * um (2 * l + i + j + 2)) * (δ l k * δ ↑m ↑n) -/ ring
  --> r : ℝ;  hr : 0 < r
  --> ⊢ δ l k * δ ↑m ↑n * ((↑i * ↑j + ↑l * (2 * ↑l + ↑i + ↑j + 1)) / 2 * (r ^ (2 * l + i + j) * rexp (-(56 * r))) - (14 * ↑i + 14 * ↑j + 28 * ↑l + 28) * (r ^ (2 * l + i + j + 1) * rexp (-(56 * r))) + 392 * (r ^ (2 * l + i + j + 2) * rexp (-(56 * r)))) = …
  change _ = _ * SI _
  --> ⊢ … = r ^ 2 * SI fun ω => …
  rw [← SI_mul, SI_lin univ ![r ^ (l + k + i + j) * exp (-(56 * r)) / 2, r ^ (l + k + i + j) * exp (-(56 * r)) * ((i - 28 * r + l) * (j - 28 * r + k) / 2 - 28 * r)]
    ![fun ω => ∑ t, pd (unit t) (Y l m) ω * pd (unit t) (Y k n) ω - l * k * (Y l m ω * Y k n ω), fun ω => Y l m ω * Y k n ω] (fun ω h => ?_)
    (Fin.forall_fin_two.2 ⟨by simp only [Matrix.cons_val_zero]; fun_prop, by simp only [Matrix.cons_val_one, Matrix.cons_val_zero]; /-> ⊢ Continuous fun ω => Y l (↑m) ω * Y k (↑n) ω -/ fun_prop⟩)]
  --> ⊢ … = ∑ k_1, ![r ^ (l + k + i + j) * rexp (-(56 * r)) / 2, r ^ (l + k + i + j) * rexp (-(56 * r)) * ((↑i - 28 * r + ↑l) * (↑j - 28 * r + ↑k) / 2 - 28 * r)] k_1 * SI (![fun ω => ∑ t, pd (unit t) (Y l ↑m) ω * pd (unit t) (Y k ↑n) ω - ↑l * ↑k * (Y l (↑m) ω * Y k (↑n) ω), fun ω => Y l (↑m) ω * Y k (↑n) ω] k_1)
  · simp only [Fin.sum_univ_two, Matrix.cons_val_one, Matrix.cons_val_zero]; rw [Y_grad, Y_δ]
    --> ⊢ … = … * (↑l * (↑l + 1) * (δ l k * δ ↑m ↑n)) + … * (δ l k * δ ↑m ↑n)
    by_cases e : l = k
    --> e : l = k
    · subst e; /-> n : M l;  b : Trial (ob 28 j l ↑n)  ⊢ δ l l * δ ↑m ↑n * … = r ^ (l + l + i + j) * rexp (-(56 * r)) / 2 * (↑l * (↑l + 1) * (δ l l * δ ↑m ↑n)) + r ^ (l + l + i + j) * rexp (-(56 * r)) * ((↑i - 28 * r + ↑l) * (↑j - 28 * r + ↑l) / 2 - 28 * r) * (δ l l * δ ↑m ↑n) -/ ring
    --> e : ¬l = k
    · simp [δ_ne e]
  --> ω : Space;  h : ‖ω‖ = 1
  --> ⊢ r ^ 2 * (… + …) = ∑ k_1, ![r ^ (l + k + i + j) * rexp (-(56 * r)) / 2, r ^ (l + k + i + j) * rexp (-(56 * r)) * ((↑i - 28 * r + ↑l) * (↑j - 28 * r + ↑k) / 2 - 28 * r)] k_1 * ![fun ω => ∑ t, pd (unit t) (Y l ↑m) ω * pd (unit t) (Y k ↑n) ω - ↑l * ↑k * (Y l (↑m) ω * Y k (↑n) ω), fun ω => Y l (↑m) ω * Y k (↑n) ω] k_1 ω
  have u := Y_eu m ω; have v := Y_eu n ω
  --> u : ∑ k, ω.ofLp k * pd (unit k) (Y l ↑m) ω = ↑l * Y l (↑m) ω
  --> v : ∑ k_1, ω.ofLp k_1 * pd (unit k_1) (Y k ↑n) ω = ↑k * Y k (↑n) ω
  have w := EuclideanSpace.real_norm_sq_eq ω; rw [h] at w
  --> w : 1 ^ 2 = ∑ i, ω.ofLp i ^ 2
  have s : ∑ t, pd (unit t) (ob 28 i l m) (r • ω) * pd (unit t) (ob 28 j k n) (r • ω) / 2 = (r ^ (i + l) * exp (-(28 * r)) / r) * (r ^ (j + k) * exp (-(28 * r)) / r) / 2 *
      (∑ t, pd (unit t) (Y l m) ω * pd (unit t) (Y k n) ω + ((i - 28 * r) * (j - 28 * r) + (i - 28 * r) * k + (j - 28 * r) * l) * (Y l m ω * Y k n ω)) := by
    simp only [ob_pd _ _ _ hr h, Fin.sum_univ_three] at u v w ⊢
    --> u : ω.ofLp 0 * pd (unit 0) (Y l ↑m) ω + ω.ofLp 1 * pd (unit 1) (Y l ↑m) ω + ω.ofLp 2 * pd (unit 2) (Y l ↑m) ω = ↑l * Y l (↑m) ω
    --> v : ω.ofLp 0 * pd (unit 0) (Y k ↑n) ω + ω.ofLp 1 * pd (unit 1) (Y k ↑n) ω + ω.ofLp 2 * pd (unit 2) (Y k ↑n) ω = ↑k * Y k (↑n) ω
    --> w : 1 ^ 2 = ω.ofLp 0 ^ 2 + ω.ofLp 1 ^ 2 + ω.ofLp 2 ^ 2  ⊢ (long)
    generalize r ^ (i + l) * exp (-(28 * r)) / r = A; generalize r ^ (j + k) * exp (-(28 * r)) / r = B
    --> A B : ℝ  ⊢ (long)
    generalize i - 28 * r = x; generalize j - 28 * r = y
    --> x y : ℝ  ⊢ (long)
    linear_combination A * B / 2 * (y * Y k n ω * u + x * Y l m ω * v - x * y * Y l m ω * Y k n ω * w)
  simp only [Fin.sum_univ_two, Matrix.cons_val_one, Matrix.cons_val_zero]
  --> ⊢ … = … * (… - ↑l * ↑k * (Y l (↑m) ω * Y k (↑n) ω)) + r ^ (l + k + i + j) * rexp (-(56 * r)) * ((↑i - 28 * r + ↑l) * (↑j - 28 * r + ↑k) / 2 - 28 * r) * (Y l (↑m) ω * Y k (↑n) ω)
  rw [s, ob_rs m _ _ hr h, ob_rs n _ _ hr h, e28, norm_rs hr h]; field_simp; /-> ⊢ r ^ (i + l) * r ^ (j + k) * (… + ((↑i - r * 28) * (↑j - r * 28 + ↑k) + (↑j - r * 28) * ↑l) * Y l (↑m) ω * Y k (↑n) ω + -(r * 28 * 2 * Y l (↑m) ω * Y k (↑n) ω)) = r ^ (l + k + i + j) * (∑ t, pd (unit t) (Y l ↑m) ω * pd (unit t) (Y k ↑n) ω - ↑k * ↑l * Y l (↑m) ω * Y k (↑n) ω + Y l (↑m) ω * Y k (↑n) ω * ((↑j - r * 28 + ↑k) * (↑i - r * 28 + ↑l) - r * 28 * 2)) -/ ring
end Ni.U
end
end

-- Module N5
section
open MeasureTheory
set_option maxRecDepth 10000
set_option maxHeartbeats 800000
structure Ni.F5 : Prop where
  det : (∀ «D» : ℕ, «D» < Numerics.«ynD» → ((∀ «i» : ℕ, «i» < (11 : ℕ) → ((Numerics.«yD» «D» «i») < (Numerics.«yD» «D» («i» + (1 : ℕ))))) ∧ ((∀ «i» : ℕ, «i» < (12 : ℕ) → ((Numerics.«yD» «D» «i») < ((2 : ℕ) * Numerics.«unO»))) ∧ ((∑ «i» ∈ Finset.range (12 : ℕ), … (the rest restates the numerics in Lean)
end

-- Module Up2
section
open MeasureTheory
set_option maxRecDepth 10000
set_option maxHeartbeats 800000
noncomputable section
namespace NiC
run_cmd Lean.modifyEnv fun e => Lean.Meta.congrExtension.modifyState e fun s => {lemmas := s.lemmas.insert ``Finset.sum []}
open Finset QM.CI Numerics
theorem sR {V : Type} [AddCommMonoid V] {n} {f g : ℕ → V} (h : ∀ i < n, f i = g i) : ∑ i ∈ range n, f i = ∑ i ∈ range n, g i := sum_congr rfl fun i hi => h i (mem_range.1 hi)
def Inc (n : ℕ) (f : ℕ → ℕ) : Prop := ∀ i j, i < j → j < n → f i < f j
def Im (n : ℕ) (f : ℕ → ℕ) : Finset ℕ := (range n).image f
theorem Inc.lt {n f} (h : Inc n f) {i j} (a : i < n) (b : j < n) : f i < f j ↔ i < j := by
  rcases lt_trichotomy i j with k | rfl | k
  --> k : i < j
  · have := h i j k b; /-> this : f i < f j -/ omega
  --> b : i < n  ⊢ f i < f i ↔ i < i
  · simp
  --> k : j < i
  · have := h j i k a; /-> this : f j < f i -/ omega
theorem Inc.eq {n f} (h : Inc n f) {i j} (a : i < n) (b : j < n) : f i = f j ↔ i = j := by
  have := h.lt a b; have := h.lt b a; omega
theorem Inc.inj {n f} (h : Inc n f) : Set.InjOn f (range n) := fun i a j b => (h.eq (by simpa using a) (by simpa using b)).1
theorem dl_lt {n i t} (h : t < n) : ydl i t < n + 1 := by unfold ydl; split_ifs <;> omega
theorem Inc.dl {n f} (h : Inc (n + 1) f) (i) : Inc n fun t => f (ydl i t) :=
  fun a b k l => h _ _ (by unfold ydl; split_ifs <;> omega) (dl_lt l)
theorem Inc.same {n f g} (h : Inc n f) (k : Inc n g) : Im n f = Im n g ↔ ∀ t < n, f t = g t := by
  refine ⟨fun e t ht => ?_, fun e => image_congr fun t ht => e t (by simpa using ht)⟩
  --> e : Im n f = Im n g;  t : ℕ;  ht : t < n
  have r (f : ℕ → ℕ) : Set.range (fun i : Fin n => f i) = Im n f := by ext x; /-> x : ℕ  ⊢ (x ∈ Set.range fun i => f ↑i) ↔ x ∈ ↑(Im n f) -/ simp [Im, Fin.exists_iff]
  have := (StrictMono.range_inj (f := fun i : Fin n => f i) (g := fun i : Fin n => g i) (fun a b l => h _ _ l b.2) (fun a b l => k _ _ l b.2)).1 (by rw [r, r, e])
  --> this : (fun i => f ↑i) = fun i => g ↑i
  exact congrFun this ⟨t, ht⟩
theorem Inc.an {n f m} (h : Inc (n + 1) f) (b : ∀ i < n + 1, f i < m) (L : ℕ → QM.CI.Vec → ℝ) (hL : ∀ p (c : ℝ) u, L p (c • u) = c * L p u) :
    ∑ p ∈ range m, L p (ann p (basis (Im (n + 1) f))) = ∑ i ∈ range (n + 1), (-1) ^ i * L (f i) (basis (Im n fun t => f (ydl i t))) := by
  rw [← sum_subset (s₁ := Im (n + 1) f) (image_subset_iff.2 (by simpa only [mem_range] using b)) fun p _ k => by
    --> p : ℕ;  x✝ : p ∈ range m;  k : p ∉ Im (n + 1) f  ⊢ L p ((ann p) (basis (Im (n + 1) f))) = 0
    rw [ann_basis, if_neg k]; /-> ⊢ L p 0 = 0 -/ simpa using hL p 0 0]
  --> ⊢ ∑ x ∈ Im (n + 1) f, L x ((ann x) (basis (Im (n + 1) f))) = …
  refine (sum_image h.inj).trans (sR fun i hi => ?_)
  --> i : ℕ;  hi : i < n + 1
  --> ⊢ L (f i) ((ann (f i)) (basis (Im (n + 1) f))) = (-1) ^ i * L (f i) (basis (Im n fun t => f (ydl i t)))
  rw [ann_basis, if_pos (show f i ∈ Im (n + 1) f from mem_image_of_mem f (mem_range.2 hi)), hL]
  --> ⊢ phase (f i) (Im (n + 1) f) * L (f i) (basis ((Im (n + 1) f).erase (f i))) = …
  congr 1
  --> ⊢ phase (f i) (Im (n + 1) f) = (-1) ^ i
  · rw [phase, Im, prod_image h.inj, ← prod_filter, prod_const]; congr 1
    --> ⊢ #({a ∈ range (n + 1) | f a < f i}) = i
    conv_rhs => rw [← card_range i]
    --> ⊢ #({a ∈ range (n + 1) | f a < f i}) = #(range i)
    congr 1; ext t; simp only [mem_filter, mem_range]
    --> t : ℕ  ⊢ t < n + 1 ∧ f t < f i ↔ t < i
    exact ⟨fun k => (h.lt k.1 hi).1 k.2, fun k => ⟨by omega, h _ _ k hi⟩⟩
  --> ⊢ L (f i) (basis ((Im (n + 1) f).erase (f i))) = L (f i) (basis (Im n fun t => f (ydl i t)))
  · congr 2; ext x; simp only [Im, mem_erase, mem_image, mem_range]; constructor
    --> x : ℕ  ⊢ (x ≠ f i ∧ ∃ a < n + 1, f a = x) → ∃ a < n, f (ydl i a) = x
    · rintro ⟨a, t, ht, rfl⟩
      --> t : ℕ;  ht : t < n + 1;  a : f t ≠ f i  ⊢ ∃ a < n, f (ydl i a) = f t
      have : t ≠ i := fun k => a (k ▸ rfl)
      refine ⟨if t < i then t else t - 1, by split_ifs <;> omega, ?_⟩
      --> ⊢ f (ydl i (if t < i then t else t - 1)) = f t
      congr 1; unfold ydl; /-> ⊢ (if (if t < i then t else t - 1) < i then if t < i then t else t - 1 else (if t < i then t else t - 1) + 1) = t -/ split_ifs <;> omega
    --> x : ℕ  ⊢ (∃ a < n, f (ydl i a) = x) → x ≠ f i ∧ ∃ a < n + 1, f a = x
    · rintro ⟨t, ht, rfl⟩
      --> t : ℕ;  ht : t < n  ⊢ f (ydl i t) ≠ f i ∧ ∃ a < n + 1, f a = f (ydl i t)
      refine ⟨fun k => ?_, _, dl_lt ht, rfl⟩
      --> k : f (ydl i t) = f i  ⊢ False
      have := (h.eq (dl_lt ht) hi).1 k
      --> this : ydl i t = i
      unfold ydl at this; /-> this : (if t < i then t else t + 1) = i -/ split_ifs at this <;> omega
theorem tri1 (F : ℕ → ℕ → ℝ) (n) : ∑ i ∈ range (n + 1), ∑ j ∈ range n, F i j = ∑ i ∈ range (n + 1), ∑ j ∈ range i, (F i j + F j (i - 1)) := by
  induction n with
  --> ⊢ ∑ i ∈ range (0 + 1), ∑ j ∈ range 0, F i j = ∑ i ∈ range (0 + 1), ∑ j ∈ range i, (F i j + F j (i - 1))
  | zero => simp
  | succ n ih =>
    --> ih : ∑ i ∈ range (n + 1), ∑ j ∈ range n, F i j = ∑ i ∈ range (n + 1), ∑ j ∈ range i, (F i j + F j (i - 1))
    --> ⊢ ∑ i ∈ range (n + 1 + 1), ∑ j ∈ range (n + 1), F i j = ∑ i ∈ range (n + 1 + 1), …
    rw [sum_range_succ _ (n + 1), sum_range_succ (fun i => ∑ j ∈ range i, (F i j + F j (i - 1))), ← ih, sR fun i _ => sum_range_succ (F i) n, sum_add_distrib, sum_add_distrib, Nat.add_sub_cancel]; /-> ⊢ ∑ x ∈ range (n + 1), ∑ x_1 ∈ range n, F x x_1 + ∑ x ∈ range (n + 1), F x n + ∑ j ∈ range (n + 1), F (n + 1) j = ∑ i ∈ range (n + 1), ∑ j ∈ range n, F i j + (∑ x ∈ range (n + 1), F (n + 1) x + ∑ x ∈ range (n + 1), F x n) -/ ring
theorem Inc.an2 {f m} (h : Inc 12 f) (b : ∀ i < 12, f i < m) (G : ℕ → ℕ → ℝ) (u) :
    ∑ p ∈ range m, ∑ r ∈ range m, G p r * dot m u (ann r (ann p (basis (Im 12 f)))) =
    ∑ i ∈ range 12, ∑ j ∈ range i, (G (f i) (f j) - G (f j) (f i)) * ((-1) ^ (i + j) * dot m u (basis (Im 10 fun t => f (ydl i (ydl j t))))) := by
  rw [h.an (n := 11) b (fun p w => ∑ r ∈ range m, G p r * dot m u (ann r w)) fun p c w => by
    --> p : ℕ;  c : ℝ;  w : Vec
    --> ⊢ ∑ r ∈ range m, G p r * ((dot m) u) ((ann r) (c • w)) = c * ∑ r ∈ range m, G p r * ((dot m) u) ((ann r) w)
    simp only [map_smul, smul_eq_mul, mul_sum]; /-> ⊢ ∑ r ∈ range m, G p r * (c * ((dot m) u) ((ann r) w)) = ∑ i ∈ range m, c * (G p i * ((dot m) u) ((ann i) w)) -/ exact sR fun _ _ => by ring]
  --> ⊢ ∑ i ∈ range (11 + 1), (-1) ^ i * ∑ r ∈ range m, G (f i) r * ((dot m) u) ((ann r) (basis (Im 11 fun t => f (ydl i t)))) = …
  rw [sR fun i _ => by
    --> i : ℕ;  x✝ : i < 11 + 1
    --> ⊢ (-1) ^ i * ∑ r ∈ range m, G (f i) r * ((dot m) u) ((ann r) (basis (Im 11 fun t => f (ydl i t)))) = ?m.121 i
    rw [(h.dl (n := 11) i).an (n := 10) (fun t k => b _ (dl_lt k)) (fun r w => G (f i) r * dot m u w) fun p c w => by
      --> p : ℕ;  c : ℝ;  w : Vec  ⊢ G (f i) p * ((dot m) u) (c • w) = c * (G (f i) p * ((dot m) u) w)
      simp only [map_smul, smul_eq_mul]; ring, mul_sum], tri1]
  --> ⊢ ∑ i ∈ range (11 + 1), ∑ j ∈ range i, ((-1) ^ i * ((-1) ^ j * (G (f i) (f (ydl i j)) * …)) + (-1) ^ j * ((-1) ^ (i - 1) * (G (f j) (f (ydl j (i - 1))) * ((dot m) u) (basis (Im 10 fun t => f (ydl j (ydl (i - 1) t))))))) = ∑ i ∈ range 12, ∑ j ∈ range i, (G (f i) (f j) - G (f j) (f i)) * ((-1) ^ (i + j) * ((dot m) u) (basis (Im 10 fun t => f (ydl i (ydl j t)))))
  refine sR fun i _ => sR fun j k => ?_
  --> i : ℕ;  x✝ : i < 11 + 1;  j : ℕ;  k : j < i
  --> ⊢ (-1) ^ i * ((-1) ^ j * (G (f i) (f (ydl i j)) * ((dot m) u) (basis (Im 10 fun t => f (ydl i (ydl j t)))))) + (-1) ^ j * ((-1) ^ (i - 1) * (G (f j) (f (ydl j (i - 1))) * ((dot m) u) (basis (Im 10 fun t => f (ydl j (ydl (i - 1) t)))))) = (G (f i) (f j) - G (f j) (f i)) * ((-1) ^ (i + j) * ((dot m) u) (basis (Im 10 fun t => f (ydl i (ydl j t)))))
  have e (t) : ydl j (ydl (i - 1) t) = ydl i (ydl j t) := by unfold ydl; /-> ⊢ (if (if t < i - 1 then t else t + 1) < j then if t < i - 1 then t else t + 1 else (if t < i - 1 then t else t + 1) + 1) = if (if t < j then t else t + 1) < i then if t < j then t else t + 1 else (if t < j then t else t + 1) + 1 -/ split_ifs <;> omega
  obtain ⟨i, rfl⟩ : ∃ t, i = t + 1 := ⟨i - 1, by omega⟩
  --> ⊢ (-1) ^ (i + 1) * ((-1) ^ j * (G (f (i + 1)) (f (ydl (i + 1) j)) * ((dot m) u) (basis (Im 10 fun t => f (ydl (i + 1) (ydl j t)))))) + (-1) ^ j * ((-1) ^ (i + 1 - 1) * (G (f j) (f (ydl j (i + 1 - 1))) * ((dot m) u) (basis (Im 10 fun t => f (ydl j (ydl (i + 1 - 1) t)))))) = (G (f (i + 1)) (f j) - G (f j) (f (i + 1))) * ((-1) ^ (i + 1 + j) * ((dot m) u) (basis (Im 10 fun t => f (ydl (i + 1) (ydl j t)))))
  simp only [e]
  --> ⊢ … + (-1) ^ j * ((-1) ^ (i + 1 - 1) * (G (f j) (f (ydl j (i + 1 - 1))) * …)) = (G (f (i + 1)) (f j) - G (f j) (f (i + 1))) * ((-1) ^ (i + 1 + j) * ((dot m) u) (basis (Im 10 fun t => f (ydl (i + 1) (ydl j t)))))
  rw [Nat.add_sub_cancel, show ydl (i + 1) j = j from if_pos k, show ydl j i = i + 1 from if_neg (by omega)]; /-> ⊢ (-1) ^ (i + 1) * ((-1) ^ j * (G (f (i + 1)) (f j) * …)) + (-1) ^ j * ((-1) ^ i * (G (f j) (f (i + 1)) * …)) = … -/ ring
theorem tri2 (F : ℕ → ℕ → ℝ) (n) (s : ∀ a < n, ∀ b < n, F a b = F b a) : ∑ a ∈ range n, ∑ b ∈ range n, F a b = ∑ a ∈ range n, (F a a + 2 * ∑ t ∈ range a, F a (a - 1 - t)) := by
  induction n with
  --> s : ∀ a < 0, ∀ b < 0, F a b = F b a
  --> ⊢ ∑ a ∈ range 0, ∑ b ∈ range 0, F a b = ∑ a ∈ range 0, (F a a + 2 * ∑ t ∈ range a, F a (a - 1 - t))
  | zero => simp
  | succ n ih =>
    --> ih : (∀ a < n, ∀ b < n, F a b = F b a) → ∑ a ∈ range n, ∑ b ∈ range n, F a b = ∑ a ∈ range n, (F a a + 2 * ∑ t ∈ range a, F a (a - 1 - t))
    --> s : ∀ a < n + 1, ∀ b < n + 1, F a b = F b a
    --> ⊢ ∑ a ∈ range (n + 1), ∑ b ∈ range (n + 1), F a b = ∑ a ∈ range (n + 1), …
    rw [sum_range_succ (fun a => F a a + _), ← ih fun a _ b _ => s a (by omega) b (by omega), sum_range_reflect]
    --> ⊢ … = ∑ a ∈ range n, ∑ b ∈ range n, F a b + (F n n + 2 * ∑ j ∈ range n, F n j)
    simp only [sum_range_succ, sum_add_distrib]
    --> ⊢ ∑ x ∈ range n, ∑ b ∈ range n, F x b + ∑ b ∈ range n, F n b + (∑ x ∈ range n, F x n + F n n) = ∑ x ∈ range n, ∑ b ∈ range n, F x b + (F n n + 2 * ∑ b ∈ range n, F n b)
    rw [sR (f := fun a => F a n) fun a _ => s a (by omega) n (by omega)]; /-> ⊢ … + (∑ i ∈ range n, F n i + F n n) = … -/ ring
def Nn (m : ℕ) (n : ℝ) (u : QM.CI.Vec) : Prop := ∑ r ∈ range m, cre r (ann r u) = n • u
theorem Nn.an {m n u p} (h : Nn m n u) (hp : p < m) : Nn m (n - 1) (ann p u) := by
  have := congrArg (ann p) h
  --> this : (ann p) (∑ r ∈ range m, (cre r) ((ann r) u)) = (ann p) (n • u)
  simp only [map_sum, ann_cre, ann_ann p, map_neg, sub_neg_eq_add, sum_add_distrib, sum_ite_eq, mem_range, hp, if_true, map_smul] at this
  --> this : (ann p) u + ∑ x ∈ range m, (cre x) ((ann x) ((ann p) u)) = n • (ann p) u
  rw [Nn, sub_smul, ← this]; /-> ⊢ ∑ r ∈ range m, (cre r) ((ann r) ((ann p) u)) = (ann p) u + ∑ x ∈ range m, (cre x) ((ann x) ((ann p) u)) - 1 • (ann p) u -/ simp
theorem Nn.dt {m n u} (h : Nn m n u) (w) : ∑ r ∈ range m, dot m (ann r u) (ann r w) = n * dot m u w := by
  have := congrArg (fun x => dot m x w) h
  --> this : ((dot m) (∑ r ∈ range m, (cre r) ((ann r) u))) w = ((dot m) (n • u)) w
  simp only [map_sum, LinearMap.sum_apply, map_smul, LinearMap.smul_apply, smul_eq_mul] at this
  --> this : ∑ d ∈ range m, ((dot m) ((cre d) ((ann d) u))) w = n * ((dot m) u) w
  rw [← this]; /-> ⊢ ∑ r ∈ range m, ((dot m) ((ann r) u)) ((ann r) w) = ∑ d ∈ range m, ((dot m) ((cre d) ((ann d) u))) w -/ exact sR fun r k => (dot_cre k _ _).symm
theorem Nn_sec {m s u} (h : u ∈ sector m s 6 6) : Nn m 12 u := by
  funext A
  --> A : Finset ℕ  ⊢ (∑ r ∈ range m, (cre r) ((ann r) u)) A = (12 • u) A
  have e (r) : cre r (ann r u) A = if r ∈ A then u A else 0 := by
    split_ifs with k
    --> k : r ∈ A  ⊢ (cre r) ((ann r) u) A = u A
    · have := congrFun (ann_cre r r u) A
      --> this : (ann r) ((cre r) u) A = ((if r = r then u else 0) - (cre r) ((ann r) u)) A
      rw [ann_apply, if_pos k, if_pos rfl, Pi.sub_apply] at this; /-> this : 0 = u A - (cre r) ((ann r) u) A -/ linarith
    --> k : r ∉ A  ⊢ (cre r) ((ann r) u) A = 0
    · rw [cre_apply, if_neg k]
  simp only [Finset.sum_apply, e, Pi.smul_apply, smul_eq_mul]
  --> ⊢ (∑ c ∈ range m, if c ∈ A then u A else 0) = 12 * u A
  by_cases z : u A = 0
  --> z : u A = 0
  · simp [z]
  --> z : ¬u A = 0
  obtain ⟨a, b, -⟩ := mem_sector.1 h A z
  --> a : A ⊆ range m;  b : #A = 6 + 6
  rw [sum_ite_mem, inter_eq_right.2 a, sum_const, b]; /-> ⊢ (6 + 6) • u A = 12 * u A -/ simp
def vv : QM.CI.Vec := ∑ D ∈ range ynD, yC D • basis (Im 12 (yD D))
def cf (a : ℕ) : ℝ := yc (ye a / 256) (ysg (ye a))
def Gam (p q r s : ℕ) : ℝ := dot (2 * unO) (ann r (ann p vv)) (ann s (ann q vv))
def QQ (G : ℕ → ℕ → ℕ → ℕ → ℝ) : ℝ := ∑ p ∈ range (2 * unO), ∑ q ∈ range (2 * unO), ∑ r ∈ range (2 * unO), ∑ s ∈ range (2 * unO), G p q r s * Gam p q r s
def WW (G : ℕ → ℕ → ℕ → ℕ → ℝ) (e f : ℕ) : ℝ := G (yp1 e) (yp1 f) (yp2 e) (yp2 f) - G (yp1 e) (yp2 f) (yp2 e) (yp1 f)
section
variable (h : Ni.F5)
include h
theorem inc {D} (k : D < ynD) : Inc 12 (yD D) := by
  intro i j l
  --> i j : ℕ;  l : i < j  ⊢ j < 12 → yD D i < yD D j
  induction j, l using Nat.le_induction with
  --> ⊢ i.succ < 12 → yD D i < yD D i.succ
  | base => exact fun _ => (h.det D k).1 i (by omega)
  --> hmn✝ : i.succ ≤ j;  ih : j < 12 → yD D i < yD D j  ⊢ j + 1 < 12 → yD D i < yD D (j + 1)
  | succ j _ ih => exact fun _ => (ih (by omega)).trans ((h.det D k).1 j (by omega))
theorem sec : vv ∈ sector (2 * unO) (· % 2) 6 6 := by
  refine Submodule.sum_mem _ fun D k => Submodule.smul_mem _ _ (basis_mem ?_)
  --> D : ℕ;  k : D ∈ range ynD
  --> ⊢ Im 12 (yD D) ⊆ range (2 * unO) ∧ #(Im 12 (yD D)) = 6 + 6 ∧ #({p ∈ Im 12 (yD D) | p % 2 = 0}) = 6 ∧ #({p ∈ Im 12 (yD D) | p % 2 = 1}) = 6
  rw [mem_range] at k
  --> k : D < ynD
  have i := (inc h k).inj
  --> i : Set.InjOn (yD D) ↑(range 12)
  obtain ⟨-, a, b⟩ := h.det D k
  --> a : ∀ i < 12, yD D i < 2 * unO;  b : ∑ i ∈ range 12, yD D i % 2 = 6
  have c : #(Im 12 (yD D)) = 12 := by rw [Im, card_image_of_injOn i, card_range]
  have d : #{p ∈ Im 12 (yD D) | p % 2 = 1} = 6 := by
    rw [card_filter, Im, sum_image i, ← b]; /-> ⊢ (∑ x ∈ range 12, if yD D x % 2 = 1 then 1 else 0) = ∑ i ∈ range 12, yD D i % 2 -/ exact sR fun _ _ => by split_ifs <;> omega
  refine ⟨image_subset_iff.2 (by simpa only [mem_range] using a), c, ?_, d⟩
  --> ⊢ #({p ∈ Im 12 (yD D) | p % 2 = 0}) = 6
  have := card_filter_add_card_filter_not (s := Im 12 (yD D)) (fun p => p % 2 = 0)
  --> this : #({p ∈ Im 12 (yD D) | p % 2 = 0}) + #({a ∈ Im 12 (yD D) | ¬a % 2 = 0}) = #(Im 12 (yD D))
  simp only [Nat.mod_two_not_eq_zero] at this ⊢; /-> this : #({p ∈ Im 12 (yD D) | p % 2 = 0}) + #({x ∈ Im 12 (yD D) | x % 2 = 1}) = #(Im 12 (yD D)) -/ omega
theorem srt {a b} (l : a < b) : b < ynE → yk a < yk b ∨ yk a = yk b ∧ ye a < ye b := by
  induction b, l using Nat.le_induction with
  --> ⊢ a.succ < ynE → yk a < yk a.succ ∨ yk a = yk a.succ ∧ ye a < ye a.succ
  | base => exact fun _ => h.srt a (by omega)
  --> j : ℕ;  hmn✝ : a.succ ≤ j;  ih : j < ynE → yk a < yk j ∨ yk a = yk j ∧ ye a < ye j
  --> ⊢ j + 1 < ynE → yk a < yk (j + 1) ∨ yk a = yk (j + 1) ∧ ye a < ye (j + 1)
  | succ j _ ih => intro _; have := ih (by omega); have := h.srt j (by omega); /-> a✝ : j + 1 < ynE;  this✝ : yk a < yk j ∨ yk a = yk j ∧ ye a < ye j;  this : yk j < yk (j + 1) ∨ yk j = yk (j + 1) ∧ ye j < ye (j + 1) -/ omega
theorem reidx (F : ℕ → ℕ → ℕ → ℝ) : ∑ a ∈ range ynE, F (ye a / 256) (ye a % 16) (ye a / 16 % 16) = ∑ D ∈ range ynD, ∑ i ∈ range 12, ∑ j ∈ range i, F D i j := by
  let f (a : ℕ) : ℕ × (_ : ℕ) × ℕ := (ye a / 256, ⟨ye a % 16, ye a / 16 % 16⟩)
  have i : Set.InjOn f (range ynE) := by
    intro a ha b hb e
    --> a : ℕ;  ha : a ∈ ↑(range ynE);  b : ℕ;  hb : b ∈ ↑(range ynE);  e : f a = f b  ⊢ a = b
    simp only [f, coe_range, Set.mem_Iio, Prod.mk.injEq, Sigma.mk.injEq, heq_eq_eq] at ha hb e
    --> ha : a < ynE;  hb : b < ynE
    --> e : ye a / 256 = ye b / 256 ∧ ye a % 16 = ye b % 16 ∧ ye a / 16 % 16 = ye b / 16 % 16
    have e1 : ye a = ye b := by omega
    have e2 : yk a = yk b := by rw [(h.ent a ha).2.1, (h.ent b hb).2.1, e1]
    clear e
    rcases lt_trichotomy a b with k | k | k
    --> k : a < b
    · have := srt h k hb; /-> this : yk a < yk b ∨ yk a = yk b ∧ ye a < ye b -/ omega
    --> k : a = b
    · exact k
    --> k : b < a
    · have := srt h k ha; /-> this : yk b < yk a ∨ yk b = yk a ∧ ye b < ye a -/ omega
  have e : (range ynE).image f = range ynD ×ˢ (range 12).sigma range := by
    refine eq_of_subset_of_card_le (image_subset_iff.2 fun a k => ?_) ?_
    --> a : ℕ;  k : a ∈ range ynE  ⊢ f a ∈ range ynD ×ˢ (range 12).sigma range
    · simpa only [mem_product, mem_sigma, mem_range] using (h.ent a (mem_range.1 k)).1
    --> ⊢ #(range ynD ×ˢ (range 12).sigma range) ≤ #(image f (range ynE))
    · rw [card_image_of_injOn i, card_product, card_range, card_range, ynE]; /-> ⊢ ynD * #((range 12).sigma range) ≤ ynD * 66 -/ exact Nat.mul_le_mul_left _ (by decide)
  have := sum_image (f := fun x : ℕ × (_ : ℕ) × ℕ => F x.1 x.2.1 x.2.2) i
  --> this : ∑ x ∈ image f (range ynE), F x.1 x.2.fst x.2.snd = ∑ x ∈ range ynE, F (f x).1 (f x).2.fst (f x).2.snd
  rw [e, sum_product] at this; simp only [sum_sigma] at this; /-> this : ∑ x ∈ range ynD, ∑ a ∈ range 12, ∑ s ∈ range a, F x a s = ∑ x ∈ range ynE, F (f x).1 (f x).2.fst (f x).2.snd -/ exact this.symm
theorem key (G : ℕ → ℕ → ℝ) (u) : ∑ p ∈ range (2 * unO), ∑ r ∈ range (2 * unO), G p r * dot (2 * unO) u (ann r (ann p vv)) =
    ∑ a ∈ range ynE, (cf a * (G (yp1 (ye a)) (yp2 (ye a)) - G (yp2 (ye a)) (yp1 (ye a)))) * dot (2 * unO) (basis (Im 10 (yK (ye a)))) u := by
  trans ∑ D ∈ range ynD, yC D * ∑ p ∈ range (2 * unO), ∑ r ∈ range (2 * unO), G p r * dot (2 * unO) u (ann r (ann p (basis (Im 12 (yD D)))))
  --> ⊢ … = ∑ D ∈ range ynD, yC D * ∑ p ∈ range (2 * unO), ∑ r ∈ range (2 * unO), G p r * ((dot (2 * unO)) u) ((ann r) ((ann p) (basis (Im 12 (yD D)))))
  · simp only [vv, map_sum, map_smul, smul_eq_mul, mul_sum]
    --> ⊢ ∑ p ∈ range (2 * unO), ∑ r ∈ range (2 * unO), ∑ i ∈ range ynD, G p r * (yC i * ((dot (2 * unO)) u) ((ann r) ((ann p) (basis (Im 12 (yD i)))))) = ∑ D ∈ range ynD, ∑ i ∈ range (2 * unO), ∑ i_1 ∈ range (2 * unO), yC D * (G i i_1 * ((dot (2 * unO)) u) ((ann i_1) ((ann i) (basis (Im 12 (yD D))))))
    rw [sR fun _ _ => sum_comm, sum_comm]; /-> ⊢ ∑ y ∈ range ynD, ∑ x ∈ range (2 * unO), ∑ x_1 ∈ range (2 * unO), G x x_1 * (yC y * ((dot (2 * unO)) u) ((ann x_1) ((ann x) (basis (Im 12 (yD y)))))) = … -/ exact sR fun _ _ => sR fun _ _ => sR fun _ _ => by ring
  --> ⊢ ∑ D ∈ range ynD, yC D * ∑ p ∈ range (2 * unO), ∑ r ∈ range (2 * unO), G p r * ((dot (2 * unO)) u) ((ann r) ((ann p) (basis (Im 12 (yD D))))) = …
  rw [sR fun D k => by rw [(inc h k).an2 (h.det D k).2.1]]
  --> ⊢ ∑ i ∈ range ynD, yC i * ∑ i_1 ∈ range 12, ∑ j ∈ range i_1, (G (yD i i_1) (yD i j) - G (yD i j) (yD i i_1)) * ((-1) ^ (i_1 + j) * ((dot (2 * unO)) u) (basis (Im 10 fun t => yD i (ydl i_1 (ydl j t))))) = …
  simp only [mul_sum]; rw [← reidx h]
  --> ⊢ ∑ a ∈ range ynE, yC (ye a / 256) * ((G (yD (ye a / 256) (ye a % 16)) (yD (ye a / 256) (ye a / 16 % 16)) - G (yD (ye a / 256) (ye a / 16 % 16)) (yD (ye a / 256) (ye a % 16))) * ((-1) ^ (ye a % 16 + ye a / 16 % 16) * ((dot (2 * unO)) u) (basis (Im 10 fun t => yD (ye a / 256) (ydl (ye a % 16) (ydl (ye a / 16 % 16) t)))))) = …
  refine sR fun a _ => ?_
  --> a : ℕ;  x✝ : a < ynE  ⊢ (long)
  rw [cf, yc, ysg, ← neg_one_pow_eq_pow_mod_two, dot_comm]; unfold yp1 yp2 yK; /-> ⊢ yC (ye a / 256) * (… * ((-1) ^ (ye a % 16 + ye a / 16 % 16) * ((dot (2 * unO)) …) u)) = yC (ye a / 256) * (-1) ^ (ye a % 16 + ye a / 16 % 16) * (G (yD (ye a / 256) (ye a % 16)) (yD (ye a / 256) (ye a / 16 % 16)) - G (yD (ye a / 256) (ye a / 16 % 16)) (yD (ye a / 256) (ye a % 16))) * ((dot (2 * unO)) (basis (Im 10 fun t => yD (ye a / 256) (ydl (ye a % 16) (ydl (ye a / 16 % 16) t))))) u -/ ring
theorem bnd {a} (k : a < ynE) : yp1 (ye a) < 2 * unO ∧ yp2 (ye a) < 2 * unO ∧ yp2 (ye a) < yp1 (ye a) := by
  obtain ⟨x, y, z⟩ := (h.ent a k).1
  --> x : ye a / 256 < ynD;  y : ye a % 16 < 12;  z : ye a / 16 % 16 < ye a % 16
  exact ⟨(h.det _ x).2.1 _ y, (h.det _ x).2.1 _ (z.trans y), inc h x _ _ z y⟩
theorem quad (G : ℕ → ℕ → ℕ → ℕ → ℝ) (s : ∀ {p q r s}, p < 2 * unO → q < 2 * unO → r < 2 * unO → s < 2 * unO → G p q r s = G r s p q ∧ G p q r s = G q p s r) :
    QQ G = 2 * ∑ a ∈ range ynE, cf a * (cf a * WW G (ye a) (ye a) + 2 * ∑ t ∈ range (yw a),
      if ysame (ye a) (ye (a - 1 - t)) = 1 then cf (a - 1 - t) * WW G (ye a) (ye (a - 1 - t)) else 0) := by
  have sm (e f) : ysame e f = 1 ↔ ∀ t < 10, yK e t = yK f t := by
    have z : ∑ t ∈ range 10, (if yK e t = yK f t then 0 else 1 : ℕ) = 0 ↔ ∀ t < 10, yK e t = yK f t := by
      rw [Finset.sum_eq_zero_iff]; /-> ⊢ (∀ i ∈ range 10, (if yK e i = yK f i then 0 else 1) = 0) ↔ ∀ t < 10, yK e t = yK f t -/ simp only [Finset.mem_range, ite_eq_left_iff, one_ne_zero, imp_false, not_not]
    rw [← z]; unfold ysame; generalize ∑ t ∈ range 10, (if yK e t = yK f t then 0 else 1 : ℕ) = n; split_ifs with k; /-> n : ℕ;  k : n = 0  ⊢ 1 = 1 ↔ n = 0 -/ exacts [iff_of_true rfl k, iff_of_false (by decide) k]
  have d {a b} (x : a < ynE) (y : b < ynE) : dot (2 * unO) (basis (Im 10 (yK (ye a)))) (basis (Im 10 (yK (ye b)))) = if ysame (ye a) (ye b) = 1 then 1 else 0 := by
    have i {a} (x : a < ynE) : Inc 10 (yK (ye a)) := ((inc h (h.ent a x).1.1).dl _).dl _
    rw [dot_basis (A := Im 10 (yK (ye a))) (image_subset_iff.2 fun t k => mem_range.2 ((h.det _ (h.ent a x).1.1).2.1 _ (dl_lt (dl_lt (mem_range.1 k))))), basis, Pi.single_apply]
    --> ⊢ (if Im 10 (yK (ye a)) = Im 10 (yK (ye b)) then 1 else 0) = if ysame (ye a) (ye b) = 1 then 1 else 0
    exact if_congr (by rw [sm, (i x).same (i y)]) rfl rfl
  trans 2 * ∑ a ∈ range ynE, ∑ b ∈ range ynE, cf a * if ysame (ye a) (ye b) = 1 then cf b * WW G (ye a) (ye b) else 0
  --> ⊢ QQ G = 2 * ∑ a ∈ range ynE, ∑ b ∈ range ynE, cf a * if ysame (ye a) (ye b) = 1 then cf b * WW G (ye a) (ye b) else 0
  · rw [QQ, sR fun _ _ => sum_comm]; simp only [Gam]
    --> ⊢ ∑ i ∈ range (2 * unO), ∑ y ∈ range (2 * unO), ∑ x ∈ range (2 * unO), ∑ s ∈ range (2 * unO), G i x y s * ((dot (2 * unO)) ((ann y) ((ann i) vv))) ((ann s) ((ann x) vv)) = …
    rw [sR fun p _ => sR fun r _ => key h (fun q s => G p q r s) _, sR fun _ _ => sum_comm, sum_comm, sR fun b _ => key h _ _, sum_comm]
    --> ⊢ ∑ y ∈ range ynE, ∑ x ∈ range ynE, cf y * (cf x * (G (yp1 (ye y)) (yp1 (ye x)) (yp2 (ye y)) (yp2 (ye x)) - G (yp1 (ye y)) (yp2 (ye x)) (yp2 (ye y)) (yp1 (ye x))) - cf x * (G (yp2 (ye y)) (yp1 (ye x)) (yp1 (ye y)) (yp2 (ye x)) - G (yp2 (ye y)) (yp2 (ye x)) (yp1 (ye y)) (yp1 (ye x)))) * ((dot (2 * unO)) (basis (Im 10 (yK (ye y))))) (basis (Im 10 (yK (ye x)))) = …
    simp only [mul_sum]
    --> ⊢ … = ∑ i ∈ range ynE, ∑ i_1 ∈ range ynE, 2 * (cf i * if ysame (ye i) (ye i_1) = 1 then cf i_1 * WW G (ye i) (ye i_1) else 0)
    refine sR fun a x => sR fun b y => ?_
    --> a : ℕ;  x : a < ynE;  b : ℕ;  y : b < ynE
    --> ⊢ cf a * (cf b * (G (yp1 (ye a)) (yp1 (ye b)) (yp2 (ye a)) (yp2 (ye b)) - G (yp1 (ye a)) (yp2 (ye b)) (yp2 (ye a)) (yp1 (ye b))) - cf b * (G (yp2 (ye a)) (yp1 (ye b)) (yp1 (ye a)) (yp2 (ye b)) - G (yp2 (ye a)) (yp2 (ye b)) (yp1 (ye a)) (yp1 (ye b)))) * ((dot (2 * unO)) (basis (Im 10 (yK (ye a))))) (basis (Im 10 (yK (ye b)))) = 2 * (cf a * if ysame (ye a) (ye b) = 1 then cf b * WW G (ye a) (ye b) else 0)
    obtain ⟨a1, a2, -⟩ := bnd h x; obtain ⟨b1, b2, -⟩ := bnd h y
    --> a1 : yp1 (ye a) < 2 * unO;  a2 : yp2 (ye a) < 2 * unO;  b1 : yp1 (ye b) < 2 * unO
    --> b2 : yp2 (ye b) < 2 * unO
    rw [d x y, (s a2 b1 a1 b2).1, (s a2 b2 a1 b1).1, WW]; /-> ⊢ (cf a * (… - cf b * (G (yp1 (ye a)) (yp2 (ye b)) (yp2 (ye a)) (yp1 (ye b)) - G (yp1 (ye a)) (yp1 (ye b)) (yp2 (ye a)) (yp2 (ye b)))) * if ysame (ye a) (ye b) = 1 then 1 else 0) = 2 * (cf a * if ysame (ye a) (ye b) = 1 then cf b * (G (yp1 (ye a)) (yp1 (ye b)) (yp2 (ye a)) (yp2 (ye b)) - G (yp1 (ye a)) (yp2 (ye b)) (yp2 (ye a)) (yp1 (ye b))) else 0) -/ split_ifs <;> ring
  --> ⊢ (2 * ∑ a ∈ range ynE, ∑ b ∈ range ynE, cf a * if ysame (ye a) (ye b) = 1 then cf b * WW G (ye a) (ye b) else 0) = …
  congr 1; rw [tri2]
  --> ⊢ ∑ a ∈ range ynE, ((cf a * if ysame (ye a) (ye a) = 1 then cf a * WW G (ye a) (ye a) else 0) + 2 * ∑ t ∈ range a, cf a * …) = ∑ a ∈ range ynE, cf a * (cf a * WW G (ye a) (ye a) + 2 * ∑ t ∈ range (yw a), if ysame (ye a) (ye (a - 1 - t)) = 1 then cf (a - 1 - t) * WW G (ye a) (ye (a - 1 - t)) else 0)
  · refine sR fun a x => ?_
    --> a : ℕ;  x : a < ynE
    --> ⊢ ((cf a * if ysame (ye a) (ye a) = 1 then cf a * WW G (ye a) (ye a) else 0) + 2 * ∑ t ∈ range a, cf a * if ysame (ye a) (ye (a - 1 - t)) = 1 then cf (a - 1 - t) * WW G (ye a) (ye (a - 1 - t)) else 0) = cf a * (cf a * WW G (ye a) (ye a) + 2 * ∑ t ∈ range (yw a), if ysame (ye a) (ye (a - 1 - t)) = 1 then cf (a - 1 - t) * WW G (ye a) (ye (a - 1 - t)) else 0)
    obtain ⟨-, k, l, m⟩ := h.ent a x
    --> k : yk a = ykey (ye a);  l : yw a ≤ a;  m : yw a = a ∨ yk (a - yw a - 1) < yk a
    rw [if_pos ((sm _ _).2 fun _ _ => rfl), ← mul_sum, ← sum_subset (range_mono l)]; /-> ⊢ cf a * (cf a * WW G (ye a) (ye a)) + 2 * (cf a * ∑ x ∈ range (yw a), if ysame (ye a) (ye (a - 1 - x)) = 1 then cf (a - 1 - x) * WW G (ye a) (ye (a - 1 - x)) else 0) = … -/ ring
    --> ⊢ ∀ x ∈ range a, x ∉ range (yw a) → (if ysame (ye a) (ye (a - 1 - x)) = 1 then cf (a - 1 - x) * WW G (ye a) (ye (a - 1 - x)) else 0) = 0
    intro t u v; rw [mem_range] at u v
    --> t : ℕ;  u : t < a;  v : ¬t < yw a
    --> ⊢ (if ysame (ye a) (ye (a - 1 - t)) = 1 then cf (a - 1 - t) * WW G (ye a) (ye (a - 1 - t)) else 0) = 0
    refine if_neg fun e => ?_
    --> e : ysame (ye a) (ye (a - 1 - t)) = 1  ⊢ False
    have : yk (a - 1 - t) = yk a := by rw [k, (h.ent _ (by omega)).2.1, ykey, ykey, sR fun i w => by rw [← (sm _ _).1 e i w]]
    rcases (by omega : a - 1 - t < a - yw a - 1 ∨ a - 1 - t = a - yw a - 1) with w | w
    --> w : a - 1 - t < a - yw a - 1
    · have := srt h w (by omega); /-> this : yk (a - 1 - t) < yk (a - yw a - 1) ∨ yk (a - 1 - t) = yk (a - yw a - 1) ∧ ye (a - 1 - t) < ye (a - yw a - 1) -/ omega
    --> w : a - 1 - t = a - yw a - 1
    · rw [w] at this; /-> this : yk (a - yw a - 1) = yk a -/ omega
  --> ⊢ ∀ a < ynE, ∀ b < ynE, (cf a * …) = cf b * if ysame (ye b) (ye a) = 1 then cf a * WW G (ye b) (ye a) else 0
  · intro a x b y
    --> a : ℕ;  x : a < ynE;  b : ℕ;  y : b < ynE
    obtain ⟨a1, a2, -⟩ := bnd h x; obtain ⟨b1, b2, -⟩ := bnd h y
    --> a1 : yp1 (ye a) < 2 * unO;  a2 : yp2 (ye a) < 2 * unO;  b1 : yp1 (ye b) < 2 * unO
    --> b2 : yp2 (ye b) < 2 * unO
    have : ysame (ye b) (ye a) = 1 ↔ ysame (ye a) (ye b) = 1 := by rw [sm, sm]; /-> ⊢ (∀ t < 10, yK (ye b) t = yK (ye a) t) ↔ ∀ t < 10, yK (ye a) t = yK (ye b) t -/ simp only [eq_comm]
    simp only [this, WW]
    --> ⊢ (cf a * if ysame (ye a) (ye b) = 1 then cf b * (G (yp1 (ye a)) (yp1 (ye b)) (yp2 (ye a)) (yp2 (ye b)) - G (yp1 (ye a)) (yp2 (ye b)) (yp2 (ye a)) (yp1 (ye b))) else 0) = cf b * if ysame (ye a) (ye b) = 1 then cf a * (G (yp1 (ye b)) (yp1 (ye a)) (yp2 (ye b)) (yp2 (ye a)) - G (yp1 (ye b)) (yp2 (ye a)) (yp2 (ye b)) (yp1 (ye a))) else 0
    rw [(s a1 b1 a2 b2).2, (s a1 b2 a2 b1).2, (s b2 a1 b1 a2).1]; /-> ⊢ (cf a * if ysame (ye a) (ye b) = 1 then cf b * … else 0) = cf b * if ysame (ye a) (ye b) = 1 then cf a * (G (yp1 (ye b)) (yp1 (ye a)) (yp2 (ye b)) (yp2 (ye a)) - G (yp1 (ye b)) (yp2 (ye a)) (yp2 (ye b)) (yp1 (ye a))) else 0 -/ split_ifs <;> ring
theorem one (H : ℕ → ℕ → ℝ) : QQ (fun p q r s => if r = s then H p q else 0) = 11 * ∑ p ∈ range (2 * unO), ∑ q ∈ range (2 * unO), H p q * dot (2 * unO) (ann p vv) (ann q vv) := by
  simp only [QQ, mul_sum]
  --> ⊢ ∑ p ∈ range (2 * unO), ∑ q ∈ range (2 * unO), ∑ r ∈ range (2 * unO), ∑ s ∈ range (2 * unO), (if r = s then H p q else 0) * Gam p q r s = ∑ i ∈ range (2 * unO), ∑ i_1 ∈ range (2 * unO), 11 * (H i i_1 * ((dot (2 * unO)) ((ann i) vv)) ((ann i_1) vv))
  refine sR fun p k => sR fun q _ => ?_
  --> p : ℕ;  k : p < 2 * unO;  q : ℕ;  x✝ : q < 2 * unO
  --> ⊢ … = 11 * (H p q * ((dot (2 * unO)) ((ann p) vv)) ((ann q) vv))
  rw [sR (g := fun r => H p q * Gam p q r r) fun r k => by simp [k], ← mul_sum]; unfold Gam
  --> ⊢ H p q * ∑ i ∈ range (2 * unO), ((dot (2 * unO)) ((ann i) ((ann p) vv))) ((ann i) ((ann q) vv)) = …
  rw [((Nn_sec (sec h)).an k).dt]; /-> ⊢ H p q * ((12 - 1) * …) = 11 * (H p q * ((dot (2 * unO)) ((ann p) vv)) ((ann q) vv)) -/ ring
theorem norm_vv : dot (2 * unO) vv vv = yN := by
  have a := one h fun p q => if p = q then 1 else 0
  --> a : (QQ fun p q r s => if r = s then if p = q then 1 else 0 else 0) = 11 * ∑ p ∈ range (2 * unO), ∑ q ∈ range (2 * unO), (if p = q then 1 else 0) * ((dot (2 * unO)) ((ann p) vv)) ((ann q) vv)
  rw [sR (g := fun p => dot (2 * unO) (ann p vv) (ann p vv)) fun r k => by simp [k], (Nn_sec (sec h)).dt,
    quad h _ (by intros; constructor <;> split_ifs <;> first | rfl | omega), sR (g := fun a => cf a * cf a) fun a x => ?_] at a
  --> a : 2 * ∑ i ∈ range ynE, cf i * cf i = 11 * (12 * ((dot (2 * unO)) vv) vv)
  · unfold cf at a; rw [yN]; /-> a : 2 * ∑ i ∈ range ynE, yc (ye i / 256) (ysg (ye i)) * yc (ye i / 256) (ysg (ye i)) = 11 * (12 * ((dot (2 * unO)) vv) vv)  ⊢ ((dot (2 * unO)) vv) vv = (∑ a ∈ range ynE, yc (ye a / 256) (ysg (ye a)) * yc (ye a / 256) (ysg (ye a))) / 66 -/ linarith
  --> a✝ : 2 * ∑ a ∈ range ynE, cf a * (cf a * WW (fun p q r s => if r = s then if p = q then 1 else 0 else 0) (ye a) (ye a) + 2 * ∑ t ∈ range (yw a), if ysame (ye a) (ye (a - 1 - t)) = 1 then cf (a - 1 - t) * WW (fun p q r s => if r = s then if p = q then 1 else 0 else 0) (ye a) (ye (a - 1 - t)) else 0) = 11 * (12 * ((dot (2 * unO)) vv) vv)
  --> a : ℕ;  x : a < ynE
  --> ⊢ cf a * (cf a * WW (fun p q r s => if r = s then if p = q then 1 else 0 else 0) (ye a) (ye a) + 2 * ∑ t ∈ range (yw a), if ysame (ye a) (ye (a - 1 - t)) = 1 then cf (a - 1 - t) * WW (fun p q r s => if r = s then if p = q then 1 else 0 else 0) (ye a) (ye (a - 1 - t)) else 0) = cf a * cf a
  rw [sum_eq_zero fun t k => ?_]
  --> ⊢ cf a * (… + 2 * 0) = cf a * cf a
  · simp [WW, (bnd h x).2.2.ne]
  --> t : ℕ;  k : t ∈ range (yw a)  ⊢ (if ysame (ye a) (ye (a - 1 - t)) = 1 then … else 0) = 0
  rcases h.dis a x t (mem_range.1 k) with e | e
  swap; /-> e : ysame (ye a) (ye (a - 1 - t)) = 0 -/ simp [e]
  --> e : yov (ye a) (ye (a - 1 - t)) = 0
  unfold yov at e; split_ifs at e with w
  --> w : ¬(yp1 (ye a) = yp1 (ye (a - 1 - t)) ∧ yp2 (ye a) = yp2 (ye (a - 1 - t)) ∨ yp1 (ye a) = yp2 (ye (a - 1 - t)) ∧ yp2 (ye a) = yp1 (ye (a - 1 - t)))
  --> e : 0 = 0
  simp only [WW, ← ite_and]
  --> ⊢ (if ysame (ye a) (ye (a - 1 - t)) = 1 then cf (a - 1 - t) * ((if yp2 (ye a) = yp2 (ye (a - 1 - t)) ∧ yp1 (ye a) = yp1 (ye (a - 1 - t)) then 1 else 0) - if yp2 (ye a) = yp1 (ye (a - 1 - t)) ∧ yp1 (ye a) = yp2 (ye (a - 1 - t)) then 1 else 0) else 0) = 0
  rw [if_neg fun k : _ ∧ _ => w (.inl k.symm), if_neg fun k : _ ∧ _ => w (.inr k.symm)]; /-> ⊢ (if ysame (ye a) (ye (a - 1 - t)) = 1 then cf (a - 1 - t) * (0 - 0) else 0) = 0 -/ simp
theorem ener {H : ℕ → ℕ → ℝ} {g : ℕ → ℕ → ℕ → ℕ → ℝ} (e1 : ∀ {p q}, p < 2 * unO → q < 2 * unO → u1 (p / 2) (q / 2) = H p q / 11)
    (e2 : ∀ {p q r s}, p < 2 * unO → q < 2 * unO → r < 2 * unO → s < 2 * unO → ue (p / 2) (q / 2) (r / 2) (s / 2) = g p q r s)
    (s0 : ∀ p q, H p q = H q p) (s1 : ∀ p q r s, g p q r s = g r s p q) (s2 : ∀ p q r s, g p q r s = g q p s r) :
    QM.CI.element (2 * unO) (· % 2) 0 H g vv vv = yE := by
  obtain ⟨K, hK⟩ : ∃ K : ℕ → ℕ → ℝ, ∀ p q, K p q = if p % 2 = q % 2 then H p q else 0 := ⟨_, fun _ _ => rfl⟩
  obtain ⟨J, hJ⟩ : ∃ J : ℕ → ℕ → ℕ → ℕ → ℝ, ∀ p q r s, J p q r s = if p % 2 = q % 2 ∧ r % 2 = s % 2 then g p q r s else 0 := ⟨_, fun _ _ _ _ => rfl⟩
  have e {p q r s} (a : p < 2 * unO) (b : q < 2 * unO) (c : r < 2 * unO) (d : s < 2 * unO) :
      yg p q r s = J p q r s + (if r = s then K p q else 0) / 11 + (if p = q then K r s else 0) / 11 := by
    rw [yg, e1 a b, e1 c d, e2 a b c d, hK, hK, hJ]
    --> ⊢ (if p % 2 = q % 2 ∧ r % 2 = s % 2 then if p = q ∨ r = s then (g p q r s + if r = s then H p q / 11 else 0) + if p = q then H r s / 11 else 0 else g p q r s else 0) = (if p % 2 = q % 2 ∧ r % 2 = s % 2 then g p q r s else 0) + (if r = s then if p % 2 = q % 2 then H p q else 0 else 0) / 11 + (if p = q then if r % 2 = s % 2 then H r s else 0 else 0) / 11
    split_ifs <;> first | ring1 | omega
  have k0 (p q) : K p q = K q p := by rw [hK, hK, s0]; /-> ⊢ (if p % 2 = q % 2 then H q p else 0) = if q % 2 = p % 2 then H q p else 0 -/ exact if_congr eq_comm rfl rfl
  have a : QQ yg = 2 * yE := quad h yg fun {p q r s} a b c d => by
    --> p q r s : ℕ;  a : p < 2 * unO;  b : q < 2 * unO;  c : r < 2 * unO;  d : s < 2 * unO
    --> ⊢ yg p q r s = yg r s p q ∧ yg p q r s = yg q p s r
    rw [e a b c d, e c d a b, e b a d c, hJ, hJ, hJ, s1 r s p q, s2 q p s r, k0 q p, k0 s r]
    constructor <;> split_ifs <;> first | ring1 | omega
  have b : QQ yg = QQ J + QQ (fun p q r s => if r = s then K p q else 0) / 11 + QQ (fun p q r s => if p = q then K r s else 0) / 11 := by
    simp only [QQ, sum_div, ← sum_add_distrib]
    --> ⊢ ∑ p ∈ range (2 * unO), ∑ q ∈ range (2 * unO), ∑ r ∈ range (2 * unO), ∑ s ∈ range (2 * unO), yg p q r s * Gam p q r s = ∑ x ∈ range (2 * unO), ∑ x_1 ∈ range (2 * unO), ∑ x_2 ∈ range (2 * unO), ∑ x_3 ∈ range (2 * unO), (J x x_1 x_2 x_3 * Gam x x_1 x_2 x_3 + (if x_2 = x_3 then K x x_1 else 0) * Gam x x_1 x_2 x_3 / 11 + (if x = x_1 then K x_2 x_3 else 0) * Gam x x_1 x_2 x_3 / 11)
    exact sR fun p a => sR fun q b => sR fun r c => sR fun s d => by rw [e a b c d]; /-> p : ℕ;  a : p < 2 * unO;  q : ℕ;  b : q < 2 * unO;  r : ℕ;  c : r < 2 * unO;  s : ℕ;  d : s < 2 * unO  ⊢ (J p q r s + (if r = s then K p q else 0) / 11 + (if p = q then K r s else 0) / 11) * Gam p q r s = J p q r s * Gam p q r s + (if r = s then K p q else 0) * Gam p q r s / 11 + (if p = q then K r s else 0) * Gam p q r s / 11 -/ ring
  have c (G : ℕ → ℕ → ℕ → ℕ → ℝ) : QQ G = QQ fun p q r s => G r s p q := by
    unfold QQ
    --> ⊢ ∑ p ∈ range (2 * unO), ∑ q ∈ range (2 * unO), ∑ r ∈ range (2 * unO), ∑ s ∈ range (2 * unO), G p q r s * Gam p q r s = ∑ p ∈ range (2 * unO), ∑ q ∈ range (2 * unO), ∑ r ∈ range (2 * unO), ∑ s ∈ range (2 * unO), (fun p q r s => G r s p q) p q r s * Gam p q r s
    rw [sR fun _ _ => sum_comm, sum_comm]; refine sR fun r _ => ?_
    --> r : ℕ;  x✝ : r < 2 * unO
    --> ⊢ ∑ x ∈ range (2 * unO), ∑ x_1 ∈ range (2 * unO), ∑ s ∈ range (2 * unO), G x x_1 r s * Gam x x_1 r s = ∑ q ∈ range (2 * unO), ∑ r_1 ∈ range (2 * unO), ∑ s ∈ range (2 * unO), (fun p q r s => G r s p q) r q r_1 s * Gam r q r_1 s
    rw [sR fun _ _ => sum_comm, sum_comm]; refine sR fun s _ => sR fun p _ => sR fun q _ => ?_
    --> s : ℕ;  x✝² : s < 2 * unO;  p : ℕ;  x✝¹ : p < 2 * unO;  q : ℕ;  x✝ : q < 2 * unO
    --> ⊢ G p q r s * Gam p q r s = (fun p q r s => G r s p q) r s p q * Gam r s p q
    rw [Gam, Gam, ann_ann r p, ann_ann s q]; /-> ⊢ G p q r s * ((dot (2 * unO)) (-(ann p) ((ann r) vv))) (-(ann q) ((ann s) vv)) = (fun p q r s => G r s p q) r s p q * ((dot (2 * unO)) ((ann p) ((ann r) vv))) ((ann q) ((ann s) vv)) -/ simp
  rw [c fun p q r s => if p = q then K r s else 0, one h, a] at b
  --> b : 2 * yE = QQ J + (11 * ∑ p ∈ range (2 * unO), ∑ q ∈ range (2 * unO), K p q * ((dot (2 * unO)) ((ann p) vv)) ((ann q) vv)) / 11 + (11 * ∑ p ∈ range (2 * unO), ∑ q ∈ range (2 * unO), K p q * ((dot (2 * unO)) ((ann p) vv)) ((ann q) vv)) / 11
  simp only [QM.CI.element, ← hK, ← hJ]; simp only [QQ, Gam] at b; linarith
end
end NiC
end
end

-- Module Up3
section
open MeasureTheory
set_option maxRecDepth 10000
set_option maxHeartbeats 800000
noncomputable section
namespace Ni.U
run_cmd Lean.modifyEnv fun e => Lean.Meta.congrExtension.modifyState e fun s => {lemmas := s.lemmas.insert ``Finset.sum []}
open Finset QM Real Numerics
def raw (P l m : ℕ) (z : Space) : ℝ := ∑ i ∈ range (37 - l), uar P i * ob 28 i l m z
def orb (P m : ℕ) (z : Space) : ℝ := ∑ i ∈ range (uN (uL P)), ugn P i * raw (uO (uL P) + i) (uL P) m z
theorem raw_T (P l m) : Trial (raw P l m) := Trial.sum _ fun _ _ => (ob_T (by norm_num) ..).const_mul _
theorem orb_T (P m) : Trial (orb P m) := Trial.sum _ fun _ _ => (raw_T ..).const_mul _
def Bil (B : (Space → ℝ) → (Space → ℝ) → ℝ) : Prop := ∀ (s t : Finset ℕ) (c d : ℕ → ℝ) (u w : ℕ → Space → ℝ), (∀ i, Trial (u i)) → (∀ i, Trial (w i)) →
  B (fun x => ∑ i ∈ s, c i * u i x) (fun x => ∑ j ∈ t, d j * w j x) = ∑ i ∈ s, ∑ j ∈ t, c i * B (u i) (w j) * d j
theorem Bil.ex {B} (b : Bil B) {P Q m n} {f : ℕ → ℕ → ℝ} {c : ℝ} (e : ∀ i j, B (ob 28 i (uL P) m) (ob 28 j (uL Q) n) = f i j * c) :
    B (orb P m) (orb Q n) = (∑ i ∈ range (uN (uL P)), ∑ j ∈ range (uN (uL Q)), ugn P i * ugn Q j *
      ∑ a ∈ range (37 - uL P), ∑ b ∈ range (37 - uL Q), uar (uO (uL P) + i) a * uar (uO (uL Q) + j) b * f a b) * c := by
  refine (b _ _ _ _ _ _ (fun _ => raw_T ..) fun _ => raw_T ..).trans ?_
  --> ⊢ ∑ i ∈ range (uN (uL P)), ∑ j ∈ range (uN (uL Q)), ugn P i * B (raw (uO (uL P) + i) (uL P) m) (raw (uO (uL Q) + j) (uL Q) n) * ugn Q j = …
  simp only [sum_mul]; refine sum_R fun i _ => sum_R fun j _ => ?_
  --> i : ℕ;  x✝¹ : i < uN (uL P);  j : ℕ;  x✝ : j < uN (uL Q)  ⊢ … = (ugn P i * ugn Q j * …) * c
  unfold raw; rw [b _ _ _ _ _ _ (fun _ => ob_T (by norm_num) ..) fun _ => ob_T (by norm_num) ..]
  --> ⊢ (ugn P i * ∑ i_1 ∈ range (37 - uL P), ∑ j_1 ∈ range (37 - uL Q), uar (uO (uL P) + i) i_1 * B (ob 28 i_1 (uL P) m) (ob 28 j_1 (uL Q) n) * uar (uO (uL Q) + j) j_1) * ugn Q j = …
  simp only [sum_mul, mul_sum]; /-> ⊢ ∑ i_1 ∈ range (37 - uL P), ∑ i_2 ∈ range (37 - uL Q), ugn P i * (uar (uO (uL P) + i) i_1 * B (ob 28 i_1 (uL P) m) (ob 28 i_2 (uL Q) n) * uar (uO (uL Q) + j) i_2) * ugn Q j = ∑ i_1 ∈ range (37 - uL P), ∑ i_2 ∈ range (37 - uL Q), ugn P i * ugn Q j * (uar (uO (uL P) + i) i_1 * uar (uO (uL Q) + j) i_2 * f i_1 i_2) * c -/ exact sum_R fun _ _ => sum_R fun _ _ => by rw [e]; /-> x✝² : x✝³ < 37 - uL P;  x✝ : x✝¹ < 37 - uL Q  ⊢ ugn P i * (uar (uO (uL P) + i) x✝³ * (f x✝³ x✝¹ * c) * uar (uO (uL Q) + j) x✝¹) * ugn Q j = ugn P i * ugn Q j * (uar (uO (uL P) + i) x✝³ * uar (uO (uL Q) + j) x✝¹ * f x✝³ x✝¹) * c -/ ring
theorem bil_ov : Bil fun f g => ∫ z, f z * g z := fun s t c d u w a b =>
  ((HasInt.sum s fun i => HasInt.sum t fun j => (HasInt.of ((a i).mul_tempered (b j).tempered).integrable).mul (c i * d j)).congr
    (fun x => by rw [sum_mul_sum]; exact sum_congr rfl fun _ _ => sum_congr rfl fun _ _ => by ring) (sum_congr rfl fun _ _ => sum_congr rfl fun _ _ => by ring)).e
theorem bil_h : Bil hh := fun s t c d u w a b => form₁_sum_sum (by fun_prop) s t c d (fun i _ => a i) fun i _ => b i
theorem uGx_eq {u v} (a : uUm u < 2 * uUl u + 1) (b : uUm v < 2 * uUl v + 1) (c : uUl u < 10) (d : uUl v < 10) {n k} (hk : k < 19) :
    uGx u v n k = if 18 ≤ n + k ∧ n ≤ 18 + k then Ga (uUl u) (uUl v) k (uUm u) (uUm v) (n + k - 18) else 0 := by
  rw [uGx]; split_ifs; swap; /-> h✝ : ¬(18 ≤ n + k ∧ n ≤ 18 + k)  ⊢ 0 = 0 -/ rfl
  --> h✝ : 18 ≤ n + k ∧ n ≤ 18 + k
  --> ⊢ uGa (uUl u) (uUl v) k (uUm u) (uUm v) (n + k - 18) = Ga (uUl u) (uUl v) k (uUm u) (uUm v) (n + k - 18)
  rw [← Gat_eq a b (by omega) (by omega)]; /-> ⊢ uGa (uUl u) (uUl v) k (uUm u) (uUm v) (n + k - 18) = Gat (uUl u) (uUl v) k (uUm u) (uUm v) (n + k - 18) -/ rfl
def ph (p : ℕ) := orb (uS p) (uM p)
def GX (p q ν k : ℕ) : ℝ := if k < 19 then uGx (uU p) (uU q) ν k else 0
def rp (P : ℕ) (r : ℝ) : ℝ := ∑ i ∈ range (uN (uL P)), ugn P i * ∑ a ∈ range (37 - uL P), uar (uO (uL P) + i) a * r ^ (uL P + a)
section
variable (h : F4)
include h
theorem ph_on : Orbitals unO ph := by
  refine ⟨fun _ _ => orb_T .., fun p hp q hq => ?_⟩
  --> p : ℕ;  hp : p < unO;  q : ℕ;  hq : q < unO
  --> ⊢ ∫ (y : Space), ph p y * ph q y = if p = q then 1 else 0
  obtain ⟨hP, -, a, -⟩ := h.orb p hp; obtain ⟨hQ, -, b, -⟩ := h.orb q hq
  --> hP : uS p < unS;  a : uM p < 2 * uL (uS p) + 1;  hQ : uS q < unS;  b : uM q < 2 * uL (uS q) + 1
  have i : p = q ↔ uS p = uS q ∧ uM p = uM q := ⟨by rintro rfl; simp, by have := h.inj p hp q hq; /-> this : uS p ≠ uS q ∨ uM p ≠ uM q ∨ p = q  ⊢ uS p = uS q ∧ uM p = uM q → p = q -/ tauto⟩
  refine (bil_ov.ex (ob_ov ⟨_, a⟩ ⟨_, b⟩)).trans ?_
  --> ⊢ (∑ i ∈ range (uN (uL (uS p))), ∑ j ∈ range (uN (uL (uS q))), ugn (uS p) i * ugn (uS q) j * ∑ a ∈ range (37 - uL (uS p)), ∑ b ∈ range (37 - uL (uS q)), uar (uO (uL (uS p)) + i) a * uar (uO (uL (uS q)) + j) b * um (2 * uL (uS p) + a + b + 2)) * (δ (uL (uS p)) (uL (uS q)) * δ ↑⟨uM p, a⟩ ↑⟨uM q, b⟩) = if p = q then 1 else 0
  simp only [i]; clear i a b
  --> ⊢ … * (δ (uL (uS p)) (uL (uS q)) * δ (uM p) (uM q)) = if uS p = uS q ∧ uM p = uM q then 1 else 0
  generalize uS p = P at *; generalize uS q = Q at *
  --> P : ℕ;  hP : P < unS;  Q : ℕ;  hQ : Q < unS
  --> ⊢ (∑ i ∈ range (uN (uL P)), ∑ j ∈ range (uN (uL Q)), ugn P i * ugn Q j * ∑ a ∈ range (37 - uL P), ∑ b ∈ range (37 - uL Q), uar (uO (uL P) + i) a * uar (uO (uL Q) + j) b * um (2 * uL P + a + b + 2)) * (δ (uL P) (uL Q) * δ (uM p) (uM q)) = if P = Q ∧ uM p = uM q then 1 else 0
  by_cases m : uM p = uM q
  swap; /-> m : ¬uM p = uM q -/ simp [δ_ne m, m]
  --> m : uM p = uM q
  by_cases l : uL P = uL Q
  swap; /-> l : ¬uL P = uL Q -/ simp [δ_ne l, show P ≠ Q from fun e => l (e ▸ rfl)]
  --> l : uL P = uL Q
  obtain ⟨B, hB⟩ : ∃ B : ℕ → (ℕ → ℝ) → (ℕ → ℝ) → ℝ, ∀ l x y, B l x y = ∑ i ∈ range (uN l), ∑ j ∈ range (uN l), x i * y j * uG l i j := ⟨_, fun _ _ _ => rfl⟩
  have n (P) : B (uL P) (ug P) (ug P) = un2 P := hB ..
  have o := gram_s unS uL uN uG (fun l i j => if_congr and_comm (sum_comm.trans (sum_R fun _ _ => sum_R fun _ _ => by rw [add_right_comm (2 * l)]; ring)) rfl)
    ua ug B hB (fun P i => by rw [ug]; simp only [hB]) fun P k => n P ▸ h.pos P k
  --> o : ∀ P < unS, ∀ Q < unS, P ≠ Q → uL P = uL Q → B (uL P) (ug P) (ug Q) = 0
  trans B (uL P) (ug P) (ug Q) * ((√(un2 P))⁻¹ * (√(un2 Q))⁻¹)
  --> ⊢ … = B (uL P) (ug P) (ug Q) * ((√(un2 P))⁻¹ * (√(un2 Q))⁻¹)
  · rw [← l, m, δ_self, δ_self, mul_one, mul_one, hB]; simp only [sum_mul]
    --> ⊢ ∑ i ∈ range (uN (uL P)), ∑ j ∈ range (uN (uL P)), ugn P i * ugn Q j * ∑ a ∈ range (37 - uL P), ∑ b ∈ range (37 - uL P), uar (uO (uL P) + i) a * uar (uO (uL P) + j) b * um (2 * uL P + a + b + 2) = ∑ i ∈ range (uN (uL P)), ∑ i_1 ∈ range (uN (uL P)), ug P i * ug Q i_1 * uG (uL P) i i_1 * ((√(un2 P))⁻¹ * (√(un2 Q))⁻¹)
    exact sum_R fun i a => sum_R fun j b => by rw [uG, if_pos ⟨a, b⟩, ugn, ugn]; /-> i : ℕ;  a : i < uN (uL P);  j : ℕ;  b : j < uN (uL P)  ⊢ ug P i / √(un2 P) * (ug Q j / √(un2 Q)) * … = (ug P i * ug Q j * ∑ m ∈ range (37 - uL P), ∑ n ∈ range (37 - uL P), uar (uO (uL P) + i) m * uar (uO (uL P) + j) n * um (2 * uL P + m + n + 2)) * ((√(un2 P))⁻¹ * (√(un2 Q))⁻¹) -/ ring
  --> ⊢ B (uL P) (ug P) (ug Q) * ((√(un2 P))⁻¹ * (√(un2 Q))⁻¹) = if P = Q ∧ uM p = uM q then 1 else 0
  by_cases e : P = Q
  --> e : P = Q
  · subst e; /-> hQ : P < unS;  l : uL P = uL P  ⊢ B (uL P) (ug P) (ug P) * ((√(un2 P))⁻¹ * (√(un2 P))⁻¹) = if P = P ∧ uM p = uM q then 1 else 0 -/ rw [if_pos ⟨rfl, m⟩, n, ← mul_inv, mul_self_sqrt (h.pos P hP).le, mul_inv_cancel₀ (h.pos P hP).ne']
  --> e : ¬P = Q
  · simp [o P hP Q hQ e l, e]
theorem ph_h {p q} (hp : p < unO) (hq : q < unO) : u1 p q = hh (ph p) (ph q) / 11 := by
  obtain ⟨hP, -, a, -⟩ := h.orb p hp; obtain ⟨hQ, -, b, -⟩ := h.orb q hq
  --> hP : uS p < unS;  a : uM p < 2 * uL (uS p) + 1;  hQ : uS q < unS;  b : uM q < 2 * uL (uS q) + 1
  rw [ph, ph, bil_h.ex (ob_h ⟨_, a⟩ ⟨_, b⟩), u1]; dsimp only
  by_cases m : uM p = uM q
  swap; /-> m : ¬uM p = uM q  ⊢ (long) -/ simp [δ_ne m, m]
  --> m : uM p = uM q  ⊢ (long)
  by_cases l : uL (uS p) = uL (uS q)
  swap; /-> l : ¬uL (uS p) = uL (uS q)  ⊢ (long) -/ simp [δ_ne l, l]
  --> l : uL (uS p) = uL (uS q)  ⊢ (long)
  rw [if_pos ⟨l, m⟩, uh, ← l, m, δ_self, δ_self, mul_one, mul_one]; congr 1
  exact sum_R fun i a => sum_R fun j b => by rw [uhr, h.sh _ hP i a]
theorem ud_eq {P Q} (hP : P < unS) (hQ : Q < unS) : (∀ r : ℝ, ∑ n ∈ range 73, ud (uX P Q) n * r ^ n = rp P r * rp Q r) ∧ (∀ n < uL P + uL Q, ud (uX P Q) n = 0) ∧
    ∀ k, Tri (uL P) (uL Q) k ∧ (uL P + uL Q + k) % 2 = 0 → ukk (uX P Q) (k / 2) = k ∧ ukv (uX P Q) k = 1 ∧ ∀ n, uT (uX P Q) (k / 2) n = ∑ m ∈ range 73, ud (uX P Q) m * uR0 k n m := by
  have e := h.pr P hP Q hQ
  --> e : uP (uX P Q) = P ∧ uQ (uX P Q) = Q ∨ uP (uX P Q) = Q ∧ uQ (uX P Q) = P
  generalize uX P Q = x at *
  --> x : ℕ;  e : uP x = P ∧ uQ x = Q ∨ uP x = Q ∧ uQ x = P
  --> ⊢ (∀ (r : ℝ), ∑ n ∈ range 73, ud x n * r ^ n = rp P r * rp Q r) ∧ (∀ n < uL P + uL Q, ud x n = 0) ∧ ∀ (k : ℕ), … → ukk x (k / 2) = k ∧ ukv x k = 1 ∧ ∀ (n : ℕ), uT x (k / 2) n = ∑ m ∈ range 73, ud x m * uR0 k n m
  have a : uP x < unS := by omega
  have b : uQ x < unS := by omega
  have s (f : ℕ → ℝ) : ∑ n ∈ range 73, ud x n * f n = ∑ i ∈ range (uN (uL (uP x))), ugn (uP x) i * ∑ j ∈ range (uN (uL (uQ x))), ugn (uQ x) j *
      ∑ n ∈ range 73, udr (uO (uL (uP x)) + i) (uO (uL (uQ x)) + j) n * f n := by
    simp only [ud, sum_mul, mul_sum]; rw [sum_comm]; refine sum_R fun _ _ => ?_
    --> x✝ : x✝¹ < uN (uL (uP x))
    --> ⊢ ∑ x_1 ∈ range 73, ∑ i ∈ range (uN (uL (uQ x))), ugn (uP x) x✝¹ * (ugn (uQ x) i * udr (uO (uL (uP x)) + x✝¹) (uO (uL (uQ x)) + i) x_1) * f x_1 = ∑ i ∈ range (uN (uL (uQ x))), ∑ i_1 ∈ range 73, ugn (uP x) x✝¹ * (ugn (uQ x) i * (udr (uO (uL (uP x)) + x✝¹) (uO (uL (uQ x)) + i) i_1 * f i_1))
    rw [sum_comm]; /-> ⊢ ∑ y ∈ range (uN (uL (uQ x))), ∑ x_1 ∈ range 73, ugn (uP x) x✝¹ * (ugn (uQ x) y * udr (uO (uL (uP x)) + x✝¹) (uO (uL (uQ x)) + y) x_1) * f x_1 = … -/ exact sum_R fun _ _ => sum_R fun _ _ => by ring
  have l : uL (uP x) = uL P ∧ uL (uQ x) = uL Q ∨ uL (uP x) = uL Q ∧ uL (uQ x) = uL P := by rcases e with ⟨rfl, rfl⟩ | ⟨rfl, rfl⟩ <;> simp
  refine ⟨fun r => ?_, fun n k => ?_, fun k t => ?_⟩
  --> r : ℝ  ⊢ ∑ n ∈ range 73, ud x n * r ^ n = rp P r * rp Q r
  · trans rp (uP x) r * rp (uQ x) r
    swap; /-> ⊢ rp (uP x) r * rp (uQ x) r = rp P r * rp Q r -/ rcases e with ⟨rfl, rfl⟩ | ⟨rfl, rfl⟩ <;> ring
    --> ⊢ ∑ n ∈ range 73, ud x n * r ^ n = rp (uP x) r * rp (uQ x) r
    rw [s, rp, rp, sum_mul_sum]; refine sum_R fun i hi => ?_
    --> i : ℕ;  hi : i < uN (uL (uP x))
    --> ⊢ ugn (uP x) i * ∑ j ∈ range (uN (uL (uQ x))), ugn (uQ x) j * ∑ n ∈ range 73, udr (uO (uL (uP x)) + i) (uO (uL (uQ x)) + j) n * r ^ n = ∑ j ∈ range (uN (uL (uQ x))), (ugn (uP x) i * ∑ a ∈ range (37 - uL (uP x)), uar (uO (uL (uP x)) + i) a * r ^ (uL (uP x) + a)) * (ugn (uQ x) j * ∑ a ∈ range (37 - uL (uQ x)), uar (uO (uL (uQ x)) + j) a * r ^ (uL (uQ x) + a))
    rw [mul_sum]; refine sum_R fun j hj => ?_
    --> j : ℕ;  hj : j < uN (uL (uQ x))  ⊢ ugn (uP x) i * (ugn (uQ x) j * …) = …
    rw [mul_mul_mul_comm, ← mul_assoc, sum_mul_sum]; congr 1
    --> ⊢ … = ∑ i_1 ∈ range (37 - uL (uP x)), ∑ j_1 ∈ range (37 - uL (uQ x)), uar (uO (uL (uP x)) + i) i_1 * r ^ (uL (uP x) + i_1) * (uar (uO (uL (uQ x)) + j) j_1 * r ^ (uL (uQ x) + j_1))
    simp only [udr, h.sh _ a i hi, h.sh _ b j hj, sum_mul]; rw [sum_comm]; refine sum_R fun u _ => ?_
    --> u : ℕ;  x✝ : u < 37 - uL (uP x)
    --> ⊢ ∑ x_1 ∈ range 73, ∑ i_1 ∈ range (37 - uL (uQ x)), (if uL (uP x) + u + (uL (uQ x) + i_1) = x_1 then uar (uO (uL (uP x)) + i) u * uar (uO (uL (uQ x)) + j) i_1 else 0) * r ^ x_1 = ∑ j_1 ∈ range (37 - uL (uQ x)), uar (uO (uL (uP x)) + i) u * r ^ (uL (uP x) + u) * …
    rw [sum_comm]; refine sum_R fun v _ => ?_
    --> v : ℕ;  x✝ : v < 37 - uL (uQ x)
    --> ⊢ ∑ x_1 ∈ range 73, (if uL (uP x) + u + (uL (uQ x) + v) = x_1 then uar (uO (uL (uP x)) + i) u * uar (uO (uL (uQ x)) + j) v else 0) * r ^ x_1 = … * (uar (uO (uL (uQ x)) + j) v * r ^ (uL (uQ x) + v))
    simp only [ite_mul, zero_mul]; rw [sum_ite_eq, if_pos (mem_range.2 (by omega))]; /-> ⊢ … * r ^ (uL (uP x) + u + (uL (uQ x) + v)) = … -/ ring
  --> n : ℕ;  k : n < uL P + uL Q  ⊢ ud x n = 0
  · refine sum_eq_zero fun i hi => mul_eq_zero_of_right _ (sum_eq_zero fun j hj => mul_eq_zero_of_right _ (sum_eq_zero fun _ _ => sum_eq_zero fun _ _ => if_neg ?_))
    --> i : ℕ;  hi : i ∈ range (uN (uL (uP x)));  j : ℕ;  hj : j ∈ range (uN (uL (uQ x)))
    --> x✝² : x✝³ ∈ range (37 - uL (uO (uL (uP x)) + i));  x✝ : x✝¹ ∈ range (37 - uL (uO (uL (uQ x)) + j))
    --> ⊢ ¬uL (uO (uL (uP x)) + i) + x✝³ + (uL (uO (uL (uQ x)) + j) + x✝¹) = n
    rw [h.sh _ a i (mem_range.1 hi), h.sh _ b j (mem_range.1 hj)]; /-> ⊢ ¬uL (uP x) + x✝³ + (uL (uQ x) + x✝¹) = n -/ omega
  --> k : ℕ;  t : Tri (uL P) (uL Q) k ∧ (uL P + uL Q + k) % 2 = 0
  unfold Tri at t
  --> t : (k ≤ uL P + uL Q ∧ uL P ≤ uL Q + k ∧ uL Q ≤ uL P + k) ∧ (uL P + uL Q + k) % 2 = 0
  have u : ukk x (k / 2) = k := by unfold ukk; /-> ⊢ 2 * (k / 2) + (uL (uP x) + uL (uQ x)) % 2 = k -/ omega
  have v : ukv x k = 1 := if_pos (by omega)
  refine ⟨u, v, fun n => ?_⟩
  --> n : ℕ
  rw [uT, u, if_pos v, s]; refine sum_R fun i hi => congrArg _ (sum_R fun j hj => ?_)
  --> i : ℕ;  hi : i < uN (uL (uP x));  j : ℕ;  hj : j < uN (uL (uQ x))
  --> ⊢ ugn (uQ x) j * uTr (uO (uL (uP x)) + i) (uO (uL (uQ x)) + j) (k / 2) n = ugn (uQ x) j * ∑ n_1 ∈ range 73, udr (uO (uL (uP x)) + i) (uO (uL (uQ x)) + j) n_1 * uR0 k n n_1
  rw [uTr, h.sh _ a i hi, h.sh _ b j hj, ← ukk, u]
theorem gx_eq {p q} (hp : p < unO) (hq : q < unO) {n k} (hk : k < 19) :
    uGx (uU p) (uU q) n k = if 18 ≤ n + k ∧ n ≤ 18 + k then Ga (uL (uS p)) (uL (uS q)) k (uM p) (uM q) (n + k - 18) else 0 := by
  obtain ⟨-, a1, a2, -, a3, a4⟩ := h.orb p hp; obtain ⟨-, b1, b2, -, b3, b4⟩ := h.orb q hq
  --> a1 : uL (uS p) < 10;  a2 : uM p < 2 * uL (uS p) + 1;  a3 : uUl (uU p) = uL (uS p)
  --> a4 : uUm (uU p) = uM p;  b1 : uL (uS q) < 10;  b2 : uM q < 2 * uL (uS q) + 1
  --> b3 : uUl (uU q) = uL (uS q);  b4 : uUm (uU q) = uM q
  rw [uGx_eq (by omega) (by omega) (by omega) (by omega) hk, a3, a4, b3, b4]
theorem gx_ne {p q} (hp : p < unO) (hq : q < unO) {n k} (hk : k < 19) (e : uGx (uU p) (uU q) n k ≠ 0) :
    (18 ≤ n + k ∧ n ≤ 18 + k) ∧ Tri (uL (uS p)) (uL (uS q)) k ∧ (uL (uS p) + uL (uS q) + k) % 2 = 0 := by
  rw [gx_eq h hp hq hk] at e; split_ifs at e with w
  --> w : 18 ≤ n + k ∧ n ≤ 18 + k;  e : Ga (uL (uS p)) (uL (uS q)) k (uM p) (uM q) (n + k - 18) ≠ 0
  · exact ⟨w, by_contra fun z => e (Ga_zero ⟨_, (h.orb p hp).2.2.1⟩ ⟨_, (h.orb q hq).2.2.1⟩ ⟨n + k - 18, by omega⟩ z)⟩
  --> w : ¬(18 ≤ n + k ∧ n ≤ 18 + k);  e : 0 ≠ 0
  · exact (e rfl).elim
theorem ph_den {p q} (hp : p < unO) (hq : q < unO) : Den (ph p * ph q) (ud (uX (uS p) (uS q))) (GX p q) := by
  obtain ⟨hP, a1, a, -⟩ := h.orb p hp; obtain ⟨hQ, b1, b, -⟩ := h.orb q hq
  --> hP : uS p < unS;  a1 : uL (uS p) < 10;  a : uM p < 2 * uL (uS p) + 1;  hQ : uS q < unS
  --> b1 : uL (uS q) < 10;  b : uM q < 2 * uL (uS q) + 1
  obtain ⟨u, v, -⟩ := ud_eq h hP hQ
  --> u : ∀ (r : ℝ), ∑ n ∈ range 73, ud (uX (uS p) (uS q)) n * r ^ n = rp (uS p) r * rp (uS q) r
  --> v : ∀ n < uL (uS p) + uL (uS q), ud (uX (uS p) (uS q)) n = 0
  refine ⟨fun r hr ω o => ?_, fun n ν k x y => ?_⟩
  --> r : ℝ;  hr : 0 < r;  ω : Space;  o : ‖ω‖ = 1
  --> ⊢ (ph p * ph q) (r • ω) = (∑ n ∈ range 73, ud (uX (uS p) (uS q)) n * r ^ n) * rexp (-(56 * r)) * ∑ ν ∈ range 37, ∑ k ∈ range 19, GX p q ν k * Y k (ν + k - 18) ω
  · have e {P m} (a : m < 2 * uL P + 1) : orb P m (r • ω) = rp P r * (exp (-(28 * r)) * Y (uL P) m ω) := by
      simp only [orb, raw, rp, sum_mul, mul_sum]; /-> ⊢ ∑ i ∈ range (uN (uL P)), ∑ i_1 ∈ range (37 - uL P), ugn P i * (uar (uO (uL P) + i) i_1 * ob 28 i_1 (uL P) m (r • ω)) = ∑ i ∈ range (uN (uL P)), ∑ i_1 ∈ range (37 - uL P), ugn P i * (uar (uO (uL P) + i) i_1 * r ^ (uL P + i_1)) * (rexp (-(28 * r)) * Y (uL P) m ω) -/ exact sum_R fun _ _ => sum_R fun _ _ => by rw [ob_rs ⟨m, a⟩ _ _ hr o]; /-> x✝² : x✝³ < uN (uL P);  x✝ : x✝¹ < 37 - uL P  ⊢ ugn P x✝³ * (uar (uO (uL P) + x✝³) x✝¹ * (r ^ (x✝¹ + uL P) * rexp (-(28 * r)) * Y (uL P) (↑⟨m, a⟩) ω)) = ugn P x✝³ * (uar (uO (uL P) + x✝³) x✝¹ * r ^ (uL P + x✝¹)) * (rexp (-(28 * r)) * Y (uL P) m ω) -/ ring
    have g : ∑ ν ∈ range 37, ∑ k ∈ range 19, GX p q ν k * Y k (ν + k - 18) ω = Y (uL (uS p)) (uM p) ω * Y (uL (uS q)) (uM q) ω := by
      rw [Y_mul (n := 19) ⟨_, a⟩ ⟨_, b⟩ (by omega) o, sum_comm]; refine sum_R fun k hk => ?_
      --> k : ℕ;  hk : k < 19
      --> ⊢ ∑ x ∈ range 37, GX p q x k * Y k (x + k - 18) ω = ∑ k_1, Ga (uL (uS p)) (uL (uS q)) k ↑⟨uM p, a⟩ ↑⟨uM q, b⟩ ↑k_1 * Y k (↑k_1) ω
      simp only [GX, if_pos hk, gx_eq h hp hq hk, ite_mul, zero_mul]; rw [← sum_filter]
      --> ⊢ ∑ a ∈ range 37 with 18 ≤ a + k ∧ a ≤ 18 + k, Ga (uL (uS p)) (uL (uS q)) k (uM p) (uM q) (a + k - 18) * Y k (a + k - 18) ω = ∑ k_1, Ga (uL (uS p)) (uL (uS q)) k (uM p) (uM q) ↑k_1 * Y k (↑k_1) ω
      refine sum_bij (fun ν w => ⟨ν + k - 18, by have := (mem_filter.1 w).2; omega⟩) (by simp) (fun x w y z e => ?_) (fun x _ => ⟨x + 18 - k, ?_, ?_⟩) fun _ _ => rfl
      --> x : ℕ;  w : x ∈ {a ∈ range 37 | 18 ≤ a + k ∧ a ≤ 18 + k};  y : ℕ
      --> z : y ∈ {a ∈ range 37 | 18 ≤ a + k ∧ a ≤ 18 + k};  e : ⟨x + k - 18, ⋯⟩ = ⟨y + k - 18, ⋯⟩  ⊢ x = y
      · have := (mem_filter.1 w).2; have := (mem_filter.1 z).2; have := congrArg Fin.val e; dsimp only at this; /-> this✝¹ : 18 ≤ x + k ∧ x ≤ 18 + k;  this✝ : 18 ≤ y + k ∧ y ≤ 18 + k;  this : x + k - 18 = y + k - 18 -/ omega
      --> x : M k;  x✝ : x ∈ univ  ⊢ ↑x + 18 - k ∈ {a ∈ range 37 | 18 ≤ a + k ∧ a ≤ 18 + k}
      · rw [mem_filter, mem_range]; /-> ⊢ ↑x + 18 - k < 37 ∧ 18 ≤ ↑x + 18 - k + k ∧ ↑x + 18 - k ≤ 18 + k -/ omega
      --> x : M k;  x✝ : x ∈ univ  ⊢ ⟨↑x + 18 - k + k - 18, ⋯⟩ = x
      · ext; dsimp only; /-> ⊢ ↑x + 18 - k + k - 18 = ↑x -/ omega
    rw [g, u, Pi.mul_apply, ph, ph, e a, e b, e28]; /-> ⊢ rp (uS p) r * (rexp (-(28 * r)) * Y (uL (uS p)) (uM p) ω) * (rp (uS q) r * (rexp (-(28 * r)) * Y (uL (uS q)) (uM q) ω)) = rp (uS p) r * rp (uS q) r * (rexp (-(28 * r)) * rexp (-(28 * r))) * (Y (uL (uS p)) (uM p) ω * Y (uL (uS q)) (uM q) ω) -/ ring
  --> n ν k : ℕ;  x : ud (uX (uS p) (uS q)) n ≠ 0;  y : GX p q ν k ≠ 0  ⊢ k ≤ n ∧ 18 ≤ ν + k ∧ ν ≤ 18 + k
  rw [GX] at y; split_ifs at y with hk
  --> hk : k < 19;  y : uGx (uU p) (uU q) ν k ≠ 0
  · have := gx_ne h hp hq hk y; have := mt (v n) x; unfold Tri at *; /-> this✝ : (18 ≤ ν + k ∧ ν ≤ 18 + k) ∧ (k ≤ uL (uS p) + uL (uS q) ∧ uL (uS p) ≤ uL (uS q) + k ∧ uL (uS q) ≤ uL (uS p) + k) ∧ (uL (uS p) + uL (uS q) + k) % 2 = 0;  this : ¬n < uL (uS p) + uL (uS q) -/ omega
  --> hk : ¬k < 19;  y : 0 ≠ 0
  · exact (y rfl).elim
theorem ph_g {p q r s} (hp : p < unO) (hq : q < unO) (hr : r < unO) (hs : s < unO) : ue p q r s = gg (ph p * ph q) (ph r * ph s) := by
  obtain ⟨hP, a1, -, a2, -⟩ := h.orb p hp; obtain ⟨hQ, b1, -, b2, -⟩ := h.orb q hq
  --> hP : uS p < unS;  a1 : uL (uS p) < 10;  a2 : uU p < 100;  hQ : uS q < unS;  b1 : uL (uS q) < 10
  --> b2 : uU q < 100
  obtain ⟨hR, c1, -, c2, -⟩ := h.orb r hr; obtain ⟨hS, d1, -, d2, -⟩ := h.orb s hs
  --> hR : uS r < unS;  c1 : uL (uS r) < 10;  c2 : uU r < 100;  hS : uS s < unS;  d1 : uL (uS s) < 10
  --> d2 : uU s < 100
  rw [(ph_den h hp hq).gg (ph_den h hr hs), ue]
  set F := fun ν => uks (uX (uS p) (uS q)) (uX (uS r) (uS s)) (uU p) (uU q) (uU r) (uU s) ν
    (max (Numerics.am (uL (uS p)) (uL (uS q))) (Numerics.am (uL (uS r)) (uL (uS s)))) (min (uL (uS p) + uL (uS q)) (uL (uS r) + uL (uS s))) with hF
  trans ∑ ν ∈ range 37, F ν
  --> ⊢ (∑ t ∈ range (uNt (uU p) (uU q)), if uNz (uU r) (uU s) (uMu (uU p) (uU q) t) = 0 then 0 else uks (uX (uS p) (uS q)) (uX (uS r) (uS s)) (uU p) (uU q) (uU r) (uU s) (uMu (uU p) (uU q) t) (max (Numerics.am (uL (uS p)) (uL (uS q))) (Numerics.am (uL (uS r)) (uL (uS s)))) (min (uL (uS p) + uL (uS q)) (uL (uS r) + uL (uS s)))) = ∑ ν ∈ range 37, F ν
  · rw [← sum_fiberwise_of_maps_to' (t := range 37) (g := uMu (uU p) (uU q)) (fun t k => mem_range.2 (h.mu _ a2 _ b2 t (mem_range.1 k))) fun ν => if uNz (uU r) (uU s) ν = 0 then 0 else F ν]
    --> ⊢ (∑ j ∈ range 37, ∑ i ∈ range (uNt (uU p) (uU q)) with uMu (uU p) (uU q) i = j, if uNz (uU r) (uU s) j = 0 then 0 else F j) = ∑ ν ∈ range 37, F ν
    refine sum_R fun ν k => ?_
    --> ν : ℕ;  k : ν < 37
    --> ⊢ (∑ i ∈ range (uNt (uU p) (uU q)) with uMu (uU p) (uU q) i = ν, if uNz (uU r) (uU s) ν = 0 then 0 else F ν) = F ν
    split_ifs with z
    --> z : uNz (uU r) (uU s) ν = 0  ⊢ ∑ i ∈ range (uNt (uU p) (uU q)) with uMu (uU p) (uU q) i = ν, 0 = F ν
    · obtain ⟨-, y⟩ := (h.nz _ c2 _ d2 ν k).resolve_right fun e => e.1 z
      --> y : ∀ k < 19, uGx (uU r) (uU s) ν k = 0
      rw [sum_const_zero]; /-> ⊢ 0 = F ν -/ exact (sum_eq_zero fun j _ => by rw [y _ (by omega)]; ring).symm
    --> z : ¬uNz (uU r) (uU s) ν = 0
    --> ⊢ ∑ i ∈ range (uNt (uU p) (uU q)) with uMu (uU p) (uU q) i = ν, F ν = F ν
    rcases h.nz _ a2 _ b2 ν k with ⟨-, y⟩ | ⟨-, y⟩
    --> y : ∀ k < 19, uGx (uU p) (uU q) ν k = 0
    · rw [show F ν = 0 from sum_eq_zero fun j _ => by rw [y _ (by omega)]; ring, sum_const_zero]
    --> y : (∑ t ∈ range (uNt (uU p) (uU q)), if uMu (uU p) (uU q) t = ν then 1 else 0) = 1
    · rw [sum_const, card_filter, y, one_smul]
  --> ⊢ ∑ ν ∈ range 37, F ν = ∑ ν ∈ range 37, ∑ k ∈ range 19, (∑ n ∈ range 73, ud (uX (uS r) (uS s)) n * ∑ m ∈ range 73, ud (uX (uS p) (uS q)) m * uR0 k n m) * (GX p q ν k * GX r s ν k)
  refine sum_R fun ν _ => ?_
  --> ν : ℕ;  x✝ : ν < 37
  --> ⊢ F ν = ∑ k ∈ range 19, (∑ n ∈ range 73, ud (uX (uS r) (uS s)) n * ∑ m ∈ range 73, ud (uX (uS p) (uS q)) m * uR0 k n m) * (GX p q ν k * GX r s ν k)
  have t {k} (hk : k < 19) (e : uGx (uU p) (uU q) ν k * uGx (uU r) (uU s) ν k ≠ 0) :=
    And.intro (gx_ne h hp hq hk (left_ne_zero_of_mul e)).2 (gx_ne h hr hs hk (right_ne_zero_of_mul e)).2
  --> t : ∀ {k : ℕ}, k < 19 → uGx (uU p) (uU q) ν k * uGx (uU r) (uU s) ν k ≠ 0 → (Tri (uL (uS p)) (uL (uS q)) k ∧ (uL (uS p) + uL (uS q) + k) % 2 = 0) ∧ Tri (uL (uS r)) (uL (uS s)) k ∧ (uL (uS r) + uL (uS s) + k) % 2 = 0
  trans ∑ k ∈ range 19, uRt (uX (uS p) (uS q)) (uX (uS r) (uS s)) (k / 2) * (uGx (uU p) (uU q) ν k * uGx (uU r) (uU s) ν k)
  --> ⊢ F ν = ∑ k ∈ range 19, uRt (uX (uS p) (uS q)) (uX (uS r) (uS s)) (k / 2) * (uGx (uU p) (uU q) ν k * uGx (uU r) (uU s) ν k)
  · simp only [hF, uks, Numerics.am]; clear hF F
    generalize uL (uS p) = a at *; generalize uL (uS q) = b at *; generalize uL (uS r) = c at *; generalize uL (uS s) = d at *
    --> a : ℕ;  a1 : a < 10;  b : ℕ;  b1 : b < 10;  c : ℕ;  c1 : c < 10;  d : ℕ;  d1 : d < 10
    --> t : ∀ {k : ℕ}, k < 19 → … → (Tri a b k ∧ (a + b + k) % 2 = 0) ∧ Tri c d k ∧ (c + d + k) % 2 = 0
    --> ⊢ ∑ j ∈ range ((min (a + b) (c + d) + 2 - max (b - a + (a - b)) (d - c + (c - d))) / 2), uRt (uX (uS p) (uS q)) (uX (uS r) (uS s)) ((min (a + b) (c + d) - 2 * j) / 2) * (uGx (uU p) (uU q) ν (min (a + b) (c + d) - 2 * j) * uGx (uU r) (uU s) ν (min (a + b) (c + d) - 2 * j)) = …
    refine sum_bij_ne_zero (fun j _ _ => min (a + b) (c + d) - 2 * j) (fun _ _ _ => mem_range.2 (by omega)) (fun i x _ j y _ e => by rw [mem_range] at x y; omega)
      (fun k x y => ?_) fun _ _ _ => rfl
    --> k : ℕ;  x : k ∈ range 19
    --> y : uRt (uX (uS p) (uS q)) (uX (uS r) (uS s)) (k / 2) * (uGx (uU p) (uU q) ν k * uGx (uU r) (uU s) ν k) ≠ 0
    --> ⊢ ∃ a_1, ∃ (_ : a_1 ∈ …) (_ : uRt (uX (uS p) (uS q)) (uX (uS r) (uS s)) ((min (a + b) (c + d) - 2 * a_1) / 2) * (uGx (uU p) (uU q) ν (min (a + b) (c + d) - 2 * a_1) * uGx (uU r) (uU s) ν (min (a + b) (c + d) - 2 * a_1)) ≠ 0), min (a + b) (c + d) - 2 * a_1 = k
    have w := t (mem_range.1 x) (right_ne_zero_of_mul y); unfold Tri at w
    --> w : ((k ≤ a + b ∧ a ≤ b + k ∧ b ≤ a + k) ∧ (a + b + k) % 2 = 0) ∧ (k ≤ c + d ∧ c ≤ d + k ∧ d ≤ c + k) ∧ (c + d + k) % 2 = 0
    have e : min (a + b) (c + d) - 2 * ((min (a + b) (c + d) - k) / 2) = k := by omega
    exact ⟨(min (a + b) (c + d) - k) / 2, mem_range.2 (by omega), by rwa [e], e⟩
  --> ⊢ ∑ k ∈ range 19, uRt (uX (uS p) (uS q)) (uX (uS r) (uS s)) (k / 2) * (uGx (uU p) (uU q) ν k * uGx (uU r) (uU s) ν k) = …
  refine sum_R fun k hk => ?_
  --> k : ℕ;  hk : k < 19
  --> ⊢ uRt (uX (uS p) (uS q)) (uX (uS r) (uS s)) (k / 2) * (uGx (uU p) (uU q) ν k * uGx (uU r) (uU s) ν k) = (∑ n ∈ range 73, ud (uX (uS r) (uS s)) n * ∑ m ∈ range 73, ud (uX (uS p) (uS q)) m * uR0 k n m) * (GX p q ν k * GX r s ν k)
  rw [GX, GX, if_pos hk, if_pos hk]
  --> ⊢ … = … * (uGx (uU p) (uU q) ν k * uGx (uU r) (uU s) ν k)
  by_cases z : uGx (uU p) (uU q) ν k * uGx (uU r) (uU s) ν k = 0
  --> z : uGx (uU p) (uU q) ν k * uGx (uU r) (uU s) ν k = 0
  · rw [z, mul_zero, mul_zero]
  --> z : ¬uGx (uU p) (uU q) ν k * uGx (uU r) (uU s) ν k = 0
  obtain ⟨x1, x2, x3⟩ := (ud_eq h hP hQ).2.2 k (t hk z).1
  --> x1 : ukk (uX (uS p) (uS q)) (k / 2) = k;  x2 : ukv (uX (uS p) (uS q)) k = 1
  --> x3 : ∀ (n : ℕ), uT (uX (uS p) (uS q)) (k / 2) n = ∑ m ∈ range 73, ud (uX (uS p) (uS q)) m * uR0 k n m
  rw [uRt, x1, if_pos ⟨x2, ((ud_eq h hR hS).2.2 k (t hk z).2).2.1⟩]; /-> ⊢ (∑ n ∈ range 73, ud (uX (uS r) (uS s)) n * uT (uX (uS p) (uS q)) (k / 2) n) * … = … -/ simp only [x3]
theorem upper (k : F5) : quantity < upB := by
  have hb := CI.SpinOrbitals.interleave (φ := fun _ => ph) fun _ _ => ph_on h
  --> hb : CI.SpinOrbitals (2 * unO) (fun x => x % 2) fun p => ph (p / 2)
  have s := NiC.sec k
  --> s : NiC.vv ∈ CI.sector (2 * unO) (fun x => x % 2) 6 6
  refine (regular_molecule 12 6 nuclei).groundEnergy_lt (φ := CI.wave 12 6 _ _ _ NiC.vv) ((smoothable_pauli 6).admits (CI.trial_wave hb) CI.pauli_wave) ?_
  --> ⊢ (molecule 12 6 nuclei).energy (CI.wave 12 6 (2 * unO) (fun x => x % 2) (fun p => ph (p / 2)) NiC.vv) < upB * ∫ (x : Config 12), CI.wave 12 6 (2 * unO) (fun x => x % 2) (fun p => ph (p / 2)) NiC.vv x ^ 2
  have z : (!₂[0, 0, 0] : Space) = 0 := by ext i; fin_cases i <;> rfl
  have E : Elements (form (molecule 12 6 nuclei)) 0 hh gg := by
    have := elements_molecule 12 6 nuclei
    --> this : Elements (form (molecule 12 6 nuclei)) (nuclearRepulsion nuclei) (form₁ fun y => -(List.map (fun n => n.1 / ‖y - n.2‖) nuclei).sum) fun ρ σ => ∫ (y : Space) (z : Space), ρ y * σ z / ‖y - z‖
    rwa [show nuclearRepulsion nuclei = 0 by simp [nuclei, nuclearRepulsion],
      show (fun y => -(nuclei.map fun n => n.1 / ‖y - n.2‖).sum) = fun y : Space => -(28 / ‖y‖) by simp [nuclei, z]] at this
  have T (p q) : Trial (ph p * ph q) := (orb_T ..).mul_tempered (orb_T ..).tempered
  simp only [sq]
  --> ⊢ … < upB * ∫ (x : Config 12), … * CI.wave 12 6 (2 * unO) (fun x => x % 2) (fun p => ph (p / 2)) NiC.vv x
  rw [← form_self, CI.element_wave E hb rfl s s, CI.overlap_wave hb rfl s s, NiC.norm_vv k,
    NiC.ener k (fun _ _ => ph_h h (by omega) (by omega)) (fun _ _ _ _ => ph_g h (by omega) (by omega) (by omega) (by omega))
      (fun _ _ => form₁_comm) (fun _ _ _ _ => gg_comm (T ..) (T ..)) fun _ _ _ _ => congrArg₂ gg (mul_comm ..) (mul_comm ..)]
  --> ⊢ yE < upB * yN
  exact (div_lt_iff₀ k.up.1).1 k.up.2
end
end Ni.U
end
end

-- Module Main
section
open MeasureTheory
set_option maxRecDepth 10000
set_option maxHeartbeats 800000
noncomputable section
namespace Ni
theorem lower (h1 : F1) (h2 : F2) (h3 : F3) : Numerics.lowB ≤ quantity := by
  refine (QM.regular_molecule 12 6 nuclei).le_groundEnergy_iff_states.2 fun ψ hs => ?_
  --> ψ : (Fin 12 → Space) → ℝ;  hs : (molecule 12 6 nuclei).IsState ψ
  --> ⊢ Numerics.lowB ≤ (molecule 12 6 nuclei).energy ψ
  obtain ⟨f, Ψ, d, n, e⟩ := h2.sys h1 hs
  --> f : Fer (Orb FA) FF;  Ψ : FF;  d : f.Deg 12 Ψ;  n : inner ℝ Ψ Ψ = 1
  exact (low ⟨h2.sA h1, h2.rw', h1.six⟩ h3 f Ψ d n).trans e
end Ni
end
end

set_option maxRecDepth 100000 in
theorem Ni.facts1 (h : Facts) : Ni.F1 := ⟨h.1⟩

set_option maxRecDepth 100000 in
theorem Ni.facts2 (h : Facts) : Ni.F2 := …  -- left out, as it's much like another proof

set_option maxRecDepth 100000 in
theorem Ni.facts3 (h : Facts) : Ni.F3 := …  -- left out, as it's much like another proof

set_option maxRecDepth 100000 in
theorem Ni.facts4 (h : Facts) : Ni.F4 := …  -- left out, as it's much like another proof

set_option maxRecDepth 100000 in
theorem Ni.facts5 (h : Facts) : Ni.F5 := …  -- left out, as it's much like another proof

theorem main : Facts → Claim (-1381.426615) ∧ ¬Claim (-1381.398403) :=
  fun h => ⟨le_of_eq_of_le (by unfold Numerics.lowB; norm_num) (Ni.lower (Ni.facts1 h) (Ni.facts2 h) (Ni.facts3 h)),
    not_le.2 (lt_of_lt_of_eq (Ni.U.upper (Ni.facts4 h) (Ni.facts5 h)) (by unfold Numerics.upB; /-> ⊢ -1381.398403 = -1381.398403 -/ norm_num))⟩
```
